# Free energy of a membrane between two hard walls: bounds proved in Lean

## Problem

Each site of an L by L torus carries a real height φ between −1 and 1. The curvature Δφ(x) is the sum of the heights of the four neighbours of x, minus 4φ(x). Let Z(L) be the integral of exp(−(1/2) Σ (Δφ(x))²) over all the heights, with Lebesgue measure. The number is the limit of log Z(L) / L².

## Result

The exact value is between -0.31937541671433722 and -0.31937541671391023. The gap is 1.3e-12 of its size. This result is probabilistic: some of the numerical facts use random numbers, and the proof shows that the chance of a false bound passing is at most 10⁻⁹.

## The claim in Lean 4

```lean
import Mathlib

namespace Problem

noncomputable section

abbrev Site (L : ℕ) := ZMod L × ZMod L

def curvature {L : ℕ} (φ : Site L → ℝ) (x : Site L) : ℝ :=
  φ (x + (1, 0)) + φ (x - (1, 0)) + φ (x + (0, 1)) + φ (x - (0, 1)) - 4 * φ x

def betweenWalls (L : ℕ) : Set (Site L → ℝ) := Set.univ.pi fun _ => Set.Icc (-1) 1

def partition (L : ℕ) [NeZero L] : ℝ :=
  ∫ φ in betweenWalls L, Real.exp (-∑ x : Site L, curvature φ x ^ 2 / 2)

end

end Problem

noncomputable def value : ℝ :=
  Filter.limsup (fun L : ℕ => Real.log (Problem.partition (L + 1)) / ((L : ℝ) + 1) ^ 2) Filter.atTop

def Lower (b : ℝ) : Prop := b ≤ value

def Upper (b : ℝ) : Prop := value ≤ b
```

## Numerical facts for the lower bound

The proof assumes some finite numerical facts, as the proposition `Facts`, with their definitions in the namespace `Numerics`. They were checked in ball arithmetic by a generated program, which isn't shown.

Some assertions are random. `Passes d` says that those hold for a draw `d` of independent uniform numbers, whose law is `Chance.law`. Of them, `Facts` says only that they hold with probability above 10⁻⁹.

## Proof for the lower bound

Comments that start with `-->` or `/->` are Lean's own output: what is new in the first goal and its hypotheses before the next tactic, apart from very long entries. In them, … is a subterm that hasn't changed since that goal or hypothesis was last shown.

```lean
section -- A.Acc

def Facts.Qua0 (h : Facts) := h.1
def Facts.Qua1 (h : Facts) := h.2.1
def Facts.Har0 (h : Facts) := h.2.2.1
def Facts.Har1 (h : Facts) := h.2.2.2.1
def Facts.Har2 (h : Facts) := h.2.2.2.2.1
def Facts.Har3 (h : Facts) := h.2.2.2.2.2.1
def Facts.Loc0 (h : Facts) := h.2.2.2.2.2.2.1
def Facts.Loc1 (h : Facts) := h.2.2.2.2.2.2.2.1

-- Left out here: 39 repetitive declarations (Loc2, Lay0, One0, …, last).
noncomputable section
open Real Finset Matrix
namespace Mp
variable {ι σ τ : Type} [Fintype ι] [Fintype σ] [Fintype τ]
def L2 : Seminorm ℝ (σ → ℝ) := (normSeminorm ℝ (EuclideanSpace ℝ σ)).comp (WithLp.linearEquiv 2 ℝ _).symm.toLinearMap
lemma L2_eq (f : σ → ℝ) : L2 f = √(∑ s, f s ^ 2) := by simp [L2, EuclideanSpace.norm_eq]
lemma L2_sq (f : σ → ℝ) : L2 f ^ 2 = ∑ s, f s ^ 2 := by rw [L2_eq, sq_sqrt (by positivity)]
lemma L2_cs (f g : σ → ℝ) : |∑ s, f s * g s| ≤ L2 f * L2 g :=
  abs_le_of_sq_le_sq (by rw [mul_pow, L2_sq, L2_sq]; apply sum_mul_sq_le_sq_mul_sq) (by positivity)
lemma L2_le {f : σ → ℝ} {e : ℝ} (h : ∀ s, |f s| ≤ e) : L2 f ≤ √(Fintype.card σ) * e := by
  obtain _ | ⟨⟨s⟩⟩ := isEmpty_or_nonempty σ; /-> h✝ : IsEmpty σ -/ simp [L2_eq]
  --> s : σ
  grw [L2_eq, sum_le_sum fun s _ => sq_le_sq.2 ((h s).trans (le_abs_self _))]; /-> ⊢ √(∑ i, e ^ 2) ≤ √↑(Fintype.card σ) * e -/ simp [(abs_nonneg _).trans (h s)]

abbrev Mat (ι) := Matrix ι ι ℝ
variable {a b c d a' b' : ι → ℝ} {X X' : σ → Mat ι} {Y : τ → Mat ι} {O O' : Mat ι} {k l : ℝ}
def tp (X : σ → Mat ι) (s) := (X s)ᵀ
def mu (X : σ → Mat ι) (Y : τ → Mat ι) (s : σ × τ) := X s.1 * Y s.2
infixl:70 " ⊠ " => mu
def un (O : Mat ι) (_ : Unit) := O
def wv (a b : ι → ℝ) : (σ → Mat ι) →ₗ[ℝ] σ × ι × ι → ℝ where
  toFun X p := a p.2.1 * X p.1 p.2.1 p.2.2 * b p.2.2
  map_add' _ _ := by ext; simp; /-> x✝ : σ × ι × ι  ⊢ a x✝.2.1 * (x✝² x✝.1 x✝.2.1 x✝.2.2 + x✝¹ x✝.1 x✝.2.1 x✝.2.2) * b x✝.2.2 = a x✝.2.1 * x✝² x✝.1 x✝.2.1 x✝.2.2 * b x✝.2.2 + a x✝.2.1 * x✝¹ x✝.1 x✝.2.1 x✝.2.2 * b x✝.2.2 -/ ring
  map_smul' _ _ := by ext; simp; /-> x✝ : σ × ι × ι  ⊢ a x✝.2.1 * (x✝² * x✝¹ x✝.1 x✝.2.1 x✝.2.2) * b x✝.2.2 = x✝² * (a x✝.2.1 * x✝¹ x✝.1 x✝.2.1 x✝.2.2 * b x✝.2.2) -/ ring
def wn (a b : ι → ℝ) : Seminorm ℝ (σ → Mat ι) := L2.comp (wv a b)
lemma wn_eq : wn a b X = √(∑ s, ∑ i, ∑ j, (a i * X s i j * b j) ^ 2) := by simp [wn, L2_eq, wv, Fintype.sum_prod_type]
lemma wn_sq : wn a b X ^ 2 = ∑ s, ∑ i, ∑ j, (a i * X s i j * b j) ^ 2 := by rw [wn_eq, sq_sqrt (by positivity)]
lemma wn_tp : wn a b (tp X) = wn b a X := by
  rw [wn_eq, wn_eq]; congr! 2; rw [sum_comm]; congr! 3; simp [tp]; /-> x✝² : σ;  a✝² : x✝² ∈ univ;  x✝¹ : ι;  a✝¹ : x✝¹ ∈ univ;  x✝ : ι;  a✝ : x✝ ∈ univ  ⊢ a x✝ * X x✝² x✝¹ x✝ * b x✝¹ = b x✝¹ * X x✝² x✝¹ x✝ * a x✝ -/ ring
lemma wn_equiv (e : τ ≃ σ) : wn a b (X ∘ e) = wn a b X := by rw [wn_eq, wn_eq, ← e.sum_comp]; /-> ⊢ √(∑ s, ∑ i, ∑ j, (a i * (X ∘ ⇑e) s i j * b j) ^ 2) = √(∑ i, ∑ i_1, ∑ j, (a i_1 * X (e i) i_1 j * b j) ^ 2) -/ rfl
lemma wn_mono (k0 : 0 ≤ k) (l0 : 0 ≤ l) (h : ∀ i, a i ^ 2 ≤ (k * a' i) ^ 2) (g : ∀ i, b i ^ 2 ≤ (l * b' i) ^ 2) : wn a b X ≤ k * l * wn a' b' X := by
  refine le_of_sq_le_sq ?_ (by positivity)
  --> ⊢ (wn a b) X ^ 2 ≤ (k * l * (wn a' b') X) ^ 2
  simp only [mul_pow, wn_sq, mul_sum]; gcongr 3; grw [h, g]; /-> x✝¹ : σ;  a✝² : x✝¹ ∈ univ;  x✝ : ι;  a✝¹ : x✝ ∈ univ;  x : ι;  a✝ : x ∈ univ  ⊢ (k * a' x✝) ^ 2 * X x✝¹ x✝ x ^ 2 * (l * b' x) ^ 2 ≤ k ^ 2 * l ^ 2 * (a' x✝ ^ 2 * X x✝¹ x✝ x ^ 2 * b' x ^ 2) -/ linarith only
lemma wn_l (k0 : 0 ≤ k) : wn (k • a) b X ≤ k * wn a b X := by simpa using wn_mono (X := X) (a := k • a) (b := b) k0 zero_le_one (fun _ => le_rfl) fun _ => by rw [one_mul]
lemma wn_r (k0 : 0 ≤ k) : wn a (k • b) X ≤ k * wn a b X := by grw [← wn_tp, wn_l k0, wn_tp]
def mn (a b : ι → ℝ) : Seminorm ℝ (Mat ι) := (wn (σ := Unit) a b).comp LinearMap.const
lemma mn_un : wn a b (un O) = mn a b O := rfl
lemma mn_sq : mn a b O ^ 2 = ∑ i, ∑ j, (a i * O i j * b j) ^ 2 := by simp [← mn_un, wn_sq, un]
lemma mn_tp : mn a b Oᵀ = mn b a O := wn_tp (X := un O)

/-- `X` is a contraction from the weights `b` to the weights `a`. -/
def OB (X : σ → Mat ι) (a b : ι → ℝ) := ∀ v : ι → ℝ, ∑ s, ∑ i, (a i * ∑ j, X s i j * v j) ^ 2 ≤ ∑ j, (b j * v j) ^ 2
lemma OB.mul (h : OB X a b) (g : OB Y b c) : OB (X ⊠ Y) a c := fun v => by
  --> ⊢ ∑ s, ∑ i, (a i * ∑ j, (X ⊠ Y) s i j * v j) ^ 2 ≤ ∑ j, (c j * v j) ^ 2
  grw [← g v, Fintype.sum_prod_type_right]
  --> ⊢ ∑ y, ∑ x, ∑ i, (a i * ∑ j, (X ⊠ Y) (x, y) i j * v j) ^ 2 ≤ ∑ s, ∑ i, (b i * ∑ j, Y s i j * v j) ^ 2
  refine sum_le_sum fun t _ => le_of_eq_of_le ?_ (h _)
  --> t : τ;  x✝ : t ∈ univ
  --> ⊢ ∑ x, ∑ i, (a i * ∑ j, (X ⊠ Y) (x, t) i j * v j) ^ 2 = ∑ s, ∑ i, (a i * ∑ j, X s i j * ∑ j_1, Y t j j_1 * v j_1) ^ 2
  congr! 4; /-> x✝¹ : σ;  a✝¹ : x✝¹ ∈ univ;  x✝ : ι;  a✝ : x✝ ∈ univ  ⊢ ∑ j, (X ⊠ Y) (x✝¹, t) x✝ j * v j = ∑ j, X x✝¹ x✝ j * ∑ j_1, Y t j j_1 * v j_1 -/ exact (congrFun (mulVec_mulVec ..) _).symm
lemma OB.equiv (h : OB X a b) (e : τ ≃ σ) (g : ∀ s, Y s = X (e s)) : OB Y a b := fun v => by
  --> ⊢ ∑ s, ∑ i, (a i * ∑ j, Y s i j * v j) ^ 2 ≤ ∑ j, (b j * v j) ^ 2
  grw [← h v, ← e.sum_comp]; /-> ⊢ ∑ s, ∑ i, (a i * ∑ j, Y s i j * v j) ^ 2 ≤ ∑ i, ∑ i_1, (a i_1 * ∑ j, X (e i) i_1 j * v j) ^ 2 -/ simp [g]
lemma OB.mulT (h : OB (tp X) b a) (g : OB (tp Y) c b) : OB (tp (X ⊠ Y)) c a := (g.mul h).equiv (.prodComm ..) fun _ => transpose_mul ..
lemma OB.lin (h : OB X a b) (g : OB X c d) (k0 : 0 ≤ k) (l0 : 0 ≤ l) (ha : ∀ i, a' i ^ 2 ≤ k * a i ^ 2 + l * c i ^ 2)
    (hb : ∀ i, k * b i ^ 2 + l * d i ^ 2 ≤ b' i ^ 2) : OB X a' b' := fun v => by
  --> ⊢ ∑ s, ∑ i, (a' i * ∑ j, X s i j * v j) ^ 2 ≤ ∑ j, (b' j * v j) ^ 2
  specialize h v; specialize g v
  --> g : ∑ s, ∑ i, (c i * ∑ j, X s i j * v j) ^ 2 ≤ ∑ j, (d j * v j) ^ 2
  --> h : ∑ s, ∑ i, (a i * ∑ j, X s i j * v j) ^ 2 ≤ ∑ j, (b j * v j) ^ 2
  simp only [mul_pow] at *
  --> g : ∑ x, ∑ x_1, c x_1 ^ 2 * (∑ j, X x x_1 j * v j) ^ 2 ≤ ∑ x, d x ^ 2 * v x ^ 2
  --> h : ∑ x, ∑ x_1, a x_1 ^ 2 * (∑ j, X x x_1 j * v j) ^ 2 ≤ ∑ x, b x ^ 2 * v x ^ 2
  --> ⊢ ∑ x, ∑ x_1, a' x_1 ^ 2 * (∑ j, X x x_1 j * v j) ^ 2 ≤ ∑ x, b' x ^ 2 * v x ^ 2
  grw [ha, ← hb]; simp only [add_mul, sum_add_distrib, mul_assoc, ← mul_sum]; /-> ⊢ k * ∑ i, ∑ i_1, a i_1 ^ 2 * (∑ j, X i i_1 j * v j) ^ 2 + l * ∑ i, ∑ i_1, c i_1 ^ 2 * (∑ j, X i i_1 j * v j) ^ 2 ≤ k * ∑ i, b i ^ 2 * v i ^ 2 + l * ∑ i, d i ^ 2 * v i ^ 2 -/ grw [h, g]
lemma OB.smul (h : OB X a b) (k : ℝ) : OB X (k • a) (k • b) := h.lin h (sq_nonneg k) le_rfl (by simp [mul_pow]) (by simp [mul_pow])
lemma OB.left (h : OB X a b) : wn a c (X ⊠ Y) ≤ wn b c Y := by
  rw [wn_eq, wn_eq, Fintype.sum_prod_type_right]; gcongr √(∑ t, ?_) with t
  --> t : τ;  a✝ : t ∈ univ
  --> ⊢ ∑ x, ∑ i, ∑ j, (a i * (X ⊠ Y) (x, t) i j * c j) ^ 2 ≤ ∑ i, ∑ j, (b i * Y t i j * c j) ^ 2
  rw [sum_comm_cycle, sum_comm (γ := ι) (α := ι)]; gcongr with j
  --> j : ι;  a✝ : j ∈ univ
  --> ⊢ ∑ x, ∑ y, (a y * (X ⊠ Y) (x, t) y j * c j) ^ 2 ≤ ∑ x, (b x * Y t x j * c j) ^ 2
  simpa only [mu, mul_apply, mul_assoc, sum_mul] using h (Y t · j * c j)
lemma OB.right (h : OB (tp X) a b) : wn c a (Y ⊠ X) ≤ wn c b Y := by
  grw [← wn_tp (X := Y), ← h.left, ← wn_tp, ← wn_equiv (.prodComm σ τ)]
  --> ⊢ (wn a c) (tp (Y ⊠ X) ∘ ⇑(Equiv.prodComm σ τ)) ≤ (wn a c) (tp X ⊠ tp Y)
  exact le_of_eq (congrArg _ (funext fun _ => transpose_mul ..))
lemma wn_unl : wn a b (fun s => O * X s) = wn a b (un O ⊠ X) := (wn_equiv (.punitProd σ)).symm
lemma wn_unr : wn a b (fun s => X s * O) = wn a b (X ⊠ un O) := (wn_equiv (.prodPUnit σ)).symm

def dt (O : Mat ι) : Mat ι →ₗ[ℝ] ℝ where
  toFun O' := ∑ i, ∑ j, O i j * O' i j
  map_add' _ _ := by simp [mul_add, sum_add_distrib]
  map_smul' _ _ := by simp [mul_sum, mul_left_comm]
lemma dt_eq : dt O O' = ∑ i, ∑ j, O i j * O' i j := rfl
lemma dt_tr : dt O O' = (O * O'ᵀ).trace := rfl
lemma dt_sy (O O' : Mat ι) : dt O O' = dt O' O := by simp [dt, mul_comm]
lemma wn_cs (h : a * a' = 1) (g : b * b' = 1) : |∑ s, dt (X s) (X' s)| ≤ wn a b X * wn a' b' X' := by
  refine le_of_eq_of_le ?_ (L2_cs _ _)
  --> ⊢ |∑ s, (dt (X s)) (X' s)| = |∑ s, (wv a b) X s * (wv a' b') X' s|
  simp only [Fintype.sum_prod_type, dt_eq]; congr! 4 with s _ i _ j
  --> s : σ;  a✝² : s ∈ univ;  i : ι;  a✝¹ : i ∈ univ;  j : ι;  a✝ : j ∈ univ
  --> ⊢ X s i j * X' s i j = (wv a b) X (s, i, j) * (wv a' b') X' (s, i, j)
  have := congr($h i * $g j); simp [wv] at this ⊢; /-> this : a i * a' i * (b j * b' j) = 1  ⊢ X s i j * X' s i j = a i * X s i j * b j * (a' i * X' s i j * b' j) -/ linear_combination -(X s i j * X' s i j * this)
lemma mn_cs (h : a * a' = 1) (g : b * b' = 1) : |dt O O'| ≤ mn a b O * mn a' b' O' := by
  grw [← mn_un, ← mn_un, ← wn_cs h g]; /-> ⊢ |(dt O) O'| ≤ |∑ s, (dt (un O s)) (un O' s)| -/ simp [un]
def tf (X Y : σ → Mat ι) : Module.End ℝ (Mat ι) where
  toFun O := ∑ s, (X s)ᵀ * O * Y s
  map_add' _ _ := by simp [mul_add, add_mul, sum_add_distrib]
  map_smul' _ _ := by simp [smul_sum]
lemma tf_eq : tf X X' O = ∑ s, (X s)ᵀ * O * X' s := rfl
lemma tf_mu {Y'} : tf (X ⊠ Y) (X' ⊠ Y') = tf Y Y' * tf X X' := by
  ext1; /-> x✝ : Mat ι  ⊢ (tf (X ⊠ Y) (X' ⊠ Y')) x✝ = (tf Y Y' * tf X X') x✝ -/ simp only [Module.End.mul_apply, tf_eq, Fintype.sum_prod_type_right, mu, transpose_mul, mul_sum, sum_mul, mul_assoc]
lemma dt_l (A : Mat ι) : dt O (A * O') = dt (Aᵀ * O) O' := by rw [dt_tr, dt_tr, transpose_mul, ← mul_assoc, trace_mul_cycle]
lemma dt_r (A : Mat ι) : dt O (O' * A) = dt (O * Aᵀ) O' := by simp [dt_tr, mul_assoc]
lemma tf_mid : dt O' (tf X X' O) = ∑ s, dt (X s * O') (O * X' s) := by simp only [tf_eq, map_sum, mul_assoc, dt_l _ᵀ]; /-> ⊢ ∑ x, (dt ((X x)ᵀᵀ * O')) (O * X' x) = ∑ s, (dt (X s * O')) (O * X' s) -/ rfl
lemma tf_adj : dt O' (tf X X' O) = dt O (tf (tp X) (tp X') O') := by
  simp only [tf_mid, dt_sy _ (O * _), tp, dt_r _ᵀ]; /-> ⊢ ∑ x, (dt (O * X' x)) (X x * O') = ∑ s, (dt ((X s)ᵀ * O * (X' s)ᵀᵀ)) O' -/ simp [dt_l (X _), mul_assoc]
lemma tf_env : dt O' (tf X X' O) = ∑ s, dt (X s) (O * X' s * O'ᵀ) := by simp [tf_mid, dt_r _ᵀ]
lemma tf_le (h : OB X a c) (g : OB (tp X') c a) (e : a * b = 1) (f : c * b' = 1) : mn b' c (tf X X' O) ≤ mn b a O := by
  have e' (i) : c i * b' i = 1 := congrFun f i
  let Z : Mat ι := of fun i j => (b' i * c j) ^ 2 * tf X X' O i j
  have k : |dt Z (tf X X' O)| ≤ mn c b' Z * mn b a O := by
    grw [tf_mid, wn_cs e (mul_comm c b' ▸ f), wn_unr, wn_unl, h.left, g.right]; /-> ⊢ (wn c b') (un Z) * (wn b a) (un O) ≤ (mn c b') Z * (mn b a) O -/ rfl
  rw [show dt Z _ = mn b' c (tf X X' O) ^ 2 by rw [mn_sq, dt_eq]; congr! 2; simp [Z]; /-> x✝¹ : ι;  a✝¹ : x✝¹ ∈ univ;  x✝ : ι;  a✝ : x✝ ∈ univ  ⊢ (b' x✝¹ * c x✝) ^ 2 * (tf X X') O x✝¹ x✝ * (tf X X') O x✝¹ x✝ = (b' x✝¹ * (tf X X') O x✝¹ x✝ * c x✝) ^ 2 -/ ring,
    show mn c b' Z = mn b' c (tf X X' O) by
      simp only [← mn_un, wn_eq, un, Z, of_apply]; congr! 5 with _ _ i _ j; linear_combination b' i * c j * tf X X' O i j * congr($(e' i) * $(e' j)), abs_sq] at k
  --> k : (mn b' c) ((tf X X') O) ^ 2 ≤ (mn b' c) ((tf X X') O) * (mn b a) O
  nlinarith [apply_nonneg (mn b a) O]

lemma OB_un : OB (un O) b c ↔ ∀ x y : ι → ℝ, 2 * ((b * x) ⬝ᵥ O *ᵥ y) ≤ ∑ i, x i ^ 2 + ∑ i, (c i * y i) ^ 2 := by
  simp only [OB, un, Fintype.sum_unique, dotProduct, mulVec, mul_sum _ _ (2 : ℝ), ← sub_le_iff_le_add', ← sum_sub_distrib, Pi.mul_apply]
  --> ⊢ (∀ (v : ι → ℝ), ∑ i, (b i * ∑ j, O i j * v j) ^ 2 ≤ ∑ j, (c j * v j) ^ 2) ↔ ∀ (x y : ι → ℝ), ∑ x_1, (2 * (b x_1 * x x_1 * ∑ x, O x_1 x * y x) - x x_1 ^ 2) ≤ ∑ i, (c i * y i) ^ 2
  exact ⟨fun h x y => le_trans (sum_le_sum fun i _ => by linarith [sq_nonneg (x i - b i * ∑ j, O i j * y j)]) (h y),
    fun h y => le_trans (sum_le_sum fun i _ => by linarith) (h (fun i => b i * ∑ j, O i j * y j) y)⟩
lemma OB.step (o : OB (un O) b a) (h : OB X a c) (g : OB X' a d) (e : a * b = 1) (f : c * b' = 1) : OB (un (tf X X' O)) b' d := by
  rw [OB_un] at *
  --> o : ∀ (x y : ι → ℝ), 2 * (b * x) ⬝ᵥ O *ᵥ y ≤ ∑ i, x i ^ 2 + ∑ i, (a i * y i) ^ 2
  --> ⊢ ∀ (x y : ι → ℝ), 2 * (b' * x) ⬝ᵥ (tf X X') O *ᵥ y ≤ ∑ i, x i ^ 2 + ∑ i, (d i * y i) ^ 2
  intro x y
  --> x y : ι → ℝ
  have := sum_le_sum (s := univ) fun s _ => o (a * X s *ᵥ (b' * x)) (X' s *ᵥ y)
  --> this : ∑ i, 2 * (b * (a * X i *ᵥ (b' * x))) ⬝ᵥ O *ᵥ X' i *ᵥ y ≤ ∑ i, (∑ i_1, (a * X i *ᵥ (b' * x)) i_1 ^ 2 + ∑ i_1, (a i_1 * (X' i *ᵥ y) i_1) ^ 2)
  rw [sum_add_distrib, ← mul_sum] at this
  --> this : 2 * ∑ i, … ≤ ∑ x_1, ∑ i, (a * X x_1 *ᵥ (b' * x)) i ^ 2 + ∑ x, ∑ i, (a i * (X' x *ᵥ y) i) ^ 2
  refine le_trans ?_ ((this.trans (add_le_add (h _) (g _))).trans ?_)
  --> ⊢ 2 * (b' * x) ⬝ᵥ (tf X X') O *ᵥ y ≤ 2 * ∑ i, (b * (a * X i *ᵥ (b' * x))) ⬝ᵥ O *ᵥ X' i *ᵥ y
  · simp only [← mul_assoc, mul_comm b a, e, one_mul, tf_eq, sum_mulVec, dotProduct_sum, ← mulVec_mulVec, dotProduct_mulVec (b' * x), vecMul_transpose, le_refl]
  --> ⊢ ∑ j, (c j * (b' * x) j) ^ 2 + ∑ j, (d j * y j) ^ 2 ≤ ∑ i, x i ^ 2 + ∑ i, (d i * y i) ^ 2
  · simp [← mul_assoc, show ∀ i, c i * b' i = 1 from congrFun f]

def act (U : Matrix τ σ ℝ) (X : σ → Mat ι) (t) := ∑ s, U t s • X s
lemma act_mul {ρ : Type} (V : Matrix ρ τ ℝ) (U : Matrix τ σ ℝ) : act V (act U X) = act (V * U) X := by
  ext1; simp only [act, mul_apply, smul_sum, sum_smul, mul_smul]; /-> x✝ : ρ  ⊢ ∑ s, ∑ x, V x✝ s • U s x • X x = ∑ x, ∑ x_1, V x✝ x_1 • U x_1 x • X x -/ exact sum_comm
lemma act_mu (U : Mat σ) (V : Mat τ) : act U X ⊠ act V Y = act (kroneckerMap (· * ·) U V) (X ⊠ Y) := by
  ext1; simp only [act, mu, sum_mul_sum, Fintype.sum_prod_type, smul_mul_smul_comm]; /-> x✝ : σ × τ  ⊢ ∑ x, ∑ x_1, (U x✝.1 x * V x✝.2 x_1) • (X x * Y x_1) = ∑ x, ∑ x_1, kroneckerMap (fun x1 x2 => x1 * x2) U V x✝ (x, x_1) • (X x * Y x_1) -/ rfl
lemma act_tp (U : Mat σ) : tp (act U X) = act U (tp X) := by ext1; /-> x✝ : σ  ⊢ tp (act U X) x✝ = act U (tp X) x✝ -/ simp [tp, act, transpose_sum]
lemma tf_act [DecidableEq σ] {U : Mat σ} (h : Uᵀ * U = 1) : tf (act U X) (act U X') = tf X X' := by
  trans tf X (act Uᵀ (act U X')); swap
  --> ⊢ tf X (act Uᵀ (act U X')) = tf X X'
  · rw [act_mul, h]; congr; ext1; /-> x✝ : σ  ⊢ act 1 X' x✝ = X' x✝ -/ simp [act, one_apply]
  --> ⊢ tf (act U X) (act U X') = tf X (act Uᵀ (act U X'))
  generalize act U X' = Z
  --> Z : σ → Mat ι  ⊢ tf (act U X) Z = tf X (act Uᵀ Z)
  ext1; simp [tf, act, transpose_sum, sum_mul, mul_sum]; /-> x✝ : Mat ι  ⊢ ∑ x, ∑ x_1, U x x_1 • ((X x_1)ᵀ * x✝ * Z x) = ∑ s, ∑ x, U x s • ((X s)ᵀ * x✝ * Z x) -/ exact sum_comm

end Mp
end
end

section -- A.Kernel


/-! Dot products in fixed point. -/
noncomputable section
set_option maxHeartbeats 400000
open Real Finset Numerics
namespace Fx
macro:max "P%" n:num : term => pure (Lean.Syntax.mkNumLit (toString (2 ^ n.getNat)))
macro "BIG" : term => `((18446744073709551615 : ℕ))
def Cd (c : ℕ) (x e : ℝ) := c < BIG → |kv c - x| ≤ e
variable {a b c d i j k m : ℕ} {x y e f : ℝ} {A B : ℕ → ℕ}
lemma dv (a b : ℕ) : ((a / b : ℕ) : ℝ) ≤ a / b ∧ (a / b : ℝ) ≤ (a / b : ℕ) + 1 :=
  ⟨Nat.cast_div_le, Nat.floor_div_eq_div (K := ℝ) a b ▸ (Nat.lt_floor_add_one _).le⟩
lemma dmo (a b : ℕ) (h : 0 < b := by omega) : (a : ℝ) = b * (a / b : ℕ) + (a % b : ℕ) ∧ (0 : ℝ) ≤ (a % b : ℕ) ∧ (a % b : ℕ) ≤ (b : ℝ) :=
  mod_cast And.intro (Nat.div_add_mod a b).symm (And.intro (Nat.zero_le (a % b)) (Nat.mod_lt a h).le)
lemma Cd.mono (h : Cd c x e) (g : |x - y| + e ≤ f) : Cd c y f := fun k => by grw [abs_sub_le _ x, h k, add_comm, g]
lemma Cd.eq (h : Cd c x e) (g : x = y) (k : e ≤ f) : Cd c y f := h.mono (by simpa [g])
lemma kv0 : kv P%63 = 0 := by simp [kv]
lemma Cd.zero : Cd P%63 0 0 := by simp [Cd, kv0]
lemma Cd.add (h : Cd a x e) (g : Cd b y f) : Cd (kadd a b) (x + y) (e + f) := fun k => by
  --> ⊢ |kv (kadd a b) - (x + y)| ≤ e + f
  obtain ⟨p, q, r⟩ : a < BIG ∧ b < BIG ∧ kadd a b + P%63 = a + b := by unfold kadd ksub at *; split_ifs at * <;> omega
  grw [← h p, ← g q, ← abs_add_le]; rify at r; /-> r : ↑(kadd a b) + 9223372036854775808 = ↑a + ↑b  ⊢ |kv (kadd a b) - (x + y)| ≤ |kv a - x + (kv b - y)| -/ exact le_of_eq (congrArg _ (by unfold kv; /-> ⊢ ↑(kadd a b) - 9223372036854775808 - (x + y) = ↑a - 9223372036854775808 - x + (↑b - 9223372036854775808 - y) -/ linarith))
def kfold (f : ℕ → ℕ) : ℕ → ℕ | 0 => P%63 | k + 1 => kadd (kfold f k) (f k)
lemma Cd.fold {x : Fin k → ℝ} (h : ∀ s : Fin k, Cd (A s) (x s) e) : Cd (kfold A k) (∑ s, x s) (k * e) := by
  induction' k with k ih; /-> x : Fin 0 → ℝ;  h : ∀ (s : Fin 0), Cd (A ↑s) (x s) e  ⊢ Cd (kfold A 0) (∑ s, x s) (↑0 * e) -/ simpa [kfold] using Cd.zero
  --> ih : ∀ {x : Fin k → ℝ}, (∀ (s : Fin k), Cd (A ↑s) (x s) e) → Cd (kfold A k) (∑ s, x s) (↑k * e)
  --> x : Fin (k + 1) → ℝ;  h : ∀ (s : Fin (k + 1)), Cd (A ↑s) (x s) e
  --> ⊢ Cd (kfold A (k + 1)) (∑ s, x s) (↑(k + 1) * e)
  exact ((ih (h ·.castSucc)).add (h (.last k))).eq (Fin.sum_univ_castSucc _).symm (by simp [add_mul])
lemma dist_eq (a b) : (Numerics.dist a b : ℝ) = |(a : ℝ) - b| := by rw [Numerics.dist, Nat.cast_sub min_le_max]; simp [max_sub_min_eq_abs']
lemma Cd.sg (h : |k - Numerics.dist a c * x| ≤ e) : Cd (ksg a c k) ((a - c) * x) e := by
  rw [dist_eq] at h
  --> h : |↑k - |↑a - ↑c| * x| ≤ e
  unfold ksg ksub Cd kv; split_ifs with p q
  --> p : c ≤ a
  --> ⊢ 9223372036854775808 + k < 18446744073709551615 → |↑(9223372036854775808 + k) - 9223372036854775808 - (↑a - ↑c) * x| ≤ e
  · rw [abs_of_nonneg (a := (a : ℝ) - c) (by simpa)] at h; /-> h : |↑k - (↑a - ↑c) * x| ≤ e -/ simp [h]
  --> p : ¬c ≤ a;  q : k ≤ 9223372036854775808
  --> ⊢ 9223372036854775808 - k < 18446744073709551615 → |↑(9223372036854775808 - k) - 9223372036854775808 - (↑a - ↑c) * x| ≤ e
  · rw [abs_of_neg (a := (a : ℝ) - c) (by simpa using p), ← abs_neg] at h; push_cast [q]; /-> h : |(-(↑k - -(↑a - ↑c) * x))| ≤ e  ⊢ … → |9223372036854775808 - ↑k - 9223372036854775808 - (↑a - ↑c) * x| ≤ e -/ exact fun _ => le_of_eq_of_le (by ring_nf) h
  --> p : ¬c ≤ a;  q : ¬k ≤ 9223372036854775808
  --> ⊢ 18446744073709551615 < 18446744073709551615 → |↑18446744073709551615 - 9223372036854775808 - (↑a - ↑c) * x| ≤ e
  simp
lemma kmd_eq : kmd a m = a * m / P%32 := by
  have := congr($(Nat.div_add_mod a P%32) * $(Nat.div_add_mod m P%32))
  --> this : (4294967296 * (a / 4294967296) + a % 4294967296) * (4294967296 * (m / 4294967296) + m % 4294967296) = a * m
  have k := congr(a / P%32 * $(Nat.div_add_mod m P%32))
  --> k : a / 4294967296 * (4294967296 * (m / 4294967296) + m % 4294967296) = a / 4294967296 * m
  rw [kmd, ← Nat.mul_add_div (by omega), ← this, ← k]; congr 1; /-> ⊢ 4294967296 * (a / 4294967296 * (4294967296 * (m / 4294967296) + m % 4294967296) + a % 4294967296 * (m / 4294967296)) + a % 4294967296 * (m % 4294967296) = (4294967296 * (a / 4294967296) + a % 4294967296) * (4294967296 * (m / 4294967296) + m % 4294967296) -/ ring
lemma Cd.scale (h : |a - c - x| ≤ e) : Cd (kscale a c m d) (x * (m / P%32 / d)) (1 + e * (m / P%32 / d)) := by
  refine (sg (x := m / P%32 / d) (e := 1) ?_).mono (by grw [← sub_mul, abs_mul, h, abs_of_nonneg (by positivity), add_comm])
  --> ⊢ |↑(kmd (Numerics.dist a c) m / d) - ↑(Numerics.dist a c) * (↑m / 4294967296 / ↑d)| ≤ 1
  generalize Numerics.dist a c = a
  --> h : |↑a✝ - ↑c - x| ≤ e  ⊢ |↑(kmd a m / d) - ↑a * (↑m / 4294967296 / ↑d)| ≤ 1
  rw [kmd_eq, Nat.div_div_eq_div_mul]
  --> ⊢ |↑(a * m / (4294967296 * d)) - ↑a * (↑m / 4294967296 / ↑d)| ≤ 1
  have := dv (a * m) (P%32 * d)
  --> this : ↑(a * m / (4294967296 * d)) ≤ ↑(a * m) / ↑(4294967296 * d) ∧ ↑(a * m) / ↑(4294967296 * d) ≤ ↑(a * m / (4294967296 * d)) + 1
  push_cast at this; rw [abs_le]; /-> this : ↑(a * m / (4294967296 * d)) ≤ ↑a * ↑m / (4294967296 * ↑d) ∧ ↑a * ↑m / (4294967296 * ↑d) ≤ ↑(a * m / (4294967296 * d)) + 1  ⊢ -1 ≤ … ∧ ↑(a * m / (4294967296 * d)) - ↑a * (↑m / 4294967296 / ↑d) ≤ 1 -/ exact ⟨by linear_combination this.2, by linear_combination this.1⟩
lemma kmh_ok (a b) : |kmh a b - a * (b / P%64 : ℝ)| ≤ 3 := by
  obtain ⟨p, p0, p1⟩ := dmo a P%32; obtain ⟨q, q0, q1⟩ := dmo b P%32
  --> p : ↑a = ↑4294967296 * ↑(a / 4294967296) + ↑(a % 4294967296);  p0 : 0 ≤ ↑(a % 4294967296)
  --> p1 : ↑(a % 4294967296) ≤ ↑4294967296;  q : ↑b = ↑4294967296 * ↑(b / 4294967296) + ↑(b % 4294967296)
  --> q0 : 0 ≤ ↑(b % 4294967296);  q1 : ↑(b % 4294967296) ≤ ↑4294967296
  have := dv (a / P%32 * (b % P%32)) P%32; have := dv (a % P%32 * (b / P%32)) P%32
  --> this✝ : ↑(a / 4294967296 * (b % 4294967296) / 4294967296) ≤ ↑(a / 4294967296 * (b % 4294967296)) / ↑4294967296 ∧ ↑(a / 4294967296 * (b % 4294967296)) / ↑4294967296 ≤ ↑(a / 4294967296 * (b % 4294967296) / 4294967296) + 1
  --> this : ↑(a % 4294967296 * (b / 4294967296) / 4294967296) ≤ ↑(a % 4294967296 * (b / 4294967296)) / ↑4294967296 ∧ ↑(a % 4294967296 * (b / 4294967296)) / ↑4294967296 ≤ ↑(a % 4294967296 * (b / 4294967296) / 4294967296) + 1
  rw [kmh, p, q, abs_le]; push_cast at *; constructor <;> linarith [mul_nonneg p0 q0, mul_le_mul p1 q1 q0 (by simp)]
lemma kv_le (h : a < BIG) : |kv a| ≤ P%63 := by rify at h; rw [kv, abs_le]; /-> h : ↑a < 18446744073709551615  ⊢ -9223372036854775808 ≤ ↑a - 9223372036854775808 ∧ ↑a - 9223372036854775808 ≤ 9223372036854775808 -/ exact ⟨by simp, by linarith⟩
lemma Cd.mul (h : a < BIG → kv a = x) (g : |m - P%64 * y| ≤ 1) : Cd (kmul a m) (x * y) 3.5 := by
  unfold kmul; split_ifs with p; swap; /-> p : ¬a < 18446744073709551615  ⊢ Cd 18446744073709551615 (x * y) 3.5 -/ simp [Cd]
  --> p : a < 18446744073709551615
  --> ⊢ Cd (ksg a 9223372036854775808 (kmh (Numerics.dist a 9223372036854775808) m)) (x * y) 3.5
  refine (sg (kmh_ok ..)).mono ?_
  --> ⊢ |(↑a - ↑9223372036854775808) * (↑m / 18446744073709551616) - x * y| + 3 ≤ 3.5
  grw [← h p, show _ - _ = kv a * (m - P%64 * y) / P%64 by simp [kv]; ring, abs_div, abs_mul, g, kv_le p]; /-> ⊢ 9223372036854775808 * 1 / |18446744073709551616| + 3 ≤ 3.5 -/ norm_num

def lop (m : ℕ → ℕ → ℕ) (i j k : ℕ) := ∑ l ∈ range (k % P%32), (m ((i % P%32 + l % P%32) % P%32) ((j % P%32 + l % P%32) % P%32) - 0 - 0)
lemma lop_eq {m} (h : i + j + k < P%32) : lop m i j k = ∑ l ∈ range k, m (i + l) (j + l) :=
  sum_congr (congrArg _ (by omega)) fun l g => by rw [mem_range] at g; /-> g : l < k  ⊢ m ((i % 4294967296 + l % 4294967296) % 4294967296) ((j % 4294967296 + l % 4294967296) % 4294967296) - 0 - 0 = m (i + l) (j + l) -/ exact congrArg₂ m (by omega) (by omega)
def s4 (f : ℕ → ℕ) := f 0 + f 1 + (f 2 + f 3)
def rd (A : ℕ → ℕ) (x i : ℕ) := A (x * 4 + i) - 0
def t1 (a b : ℕ → ℕ) := s4 (fun i => a i / P%38 * (b i / P%38)) + (P%29 - s4 (fun i => a i / P%38 + b i / P%38) % P%29) * P%25
def t2 (a b : ℕ → ℕ) := s4 (fun i => a i / P%38 * (b i % P%38) / P%14 + b i / P%38 * (a i % P%38) / P%14) +
  s4 (fun i => a i % P%38 / 128 * (b i % P%38 / 128)) / P%38 + (P%41 - s4 (fun i => a i % P%38 + b i % P%38) % P%41) * P%11
def t3 (a b : ℕ → ℕ) := s4 (fun i => a i / P%19 * b i) / P%12 + (P%48 - (s4 (a · / P%19) + s4 b * P%29) % P%48) * 8
def t4 (a b c d : ℕ → ℕ) := s4 (fun i => (a i * b i + c i * d i) / P%11) + (P%35 - s4 (fun i => a i + b i + (c i + d i)) % P%35) * P%19
def K1 (A B) := lop fun x y => t1 (rd A x) (rd B y)
def K2 (A B) := lop fun x y => t2 (rd A x) (rd B y)
def K3 (A) := lop fun x y => t3 (rd A x) fun i => (st (y * 1 + 0) - 0) / P%16 ^ i % P%16
def K4 (A B) := lop fun x y => t4 (rd A x · / P%33) (rd B y · / P%33) (rd A x · % P%31) (rd B y · % P%31)
lemma all4 {P : ℕ → Prop} (h : ∀ i < 4, P i) : P 0 ∧ P 1 ∧ P 2 ∧ P 3 := by simp [h]
lemma sub_mod (h : a < b) : ((b - a % b : ℕ) : ℝ) = b - a := by rw [Nat.mod_eq_of_lt h, Nat.cast_sub h.le]
lemma sum_blk (g : ℕ → ℝ) : ∑ l ∈ range (b * k), g l = ∑ l ∈ range k, ∑ r ∈ range b, g (b * l + r) := by
  induction k <;> simp [mul_add, sum_range_add, *]
lemma sum_near {ι} {s : Finset ι} {f g : ι → ℝ} (h : ∀ l ∈ s, |f l - g l| ≤ e) : |∑ l ∈ s, f l - ∑ l ∈ s, g l| ≤ #s * e := by
  grw [← sum_sub_distrib, abs_sum_le_sum_abs, sum_le_sum h]; /-> ⊢ ∑ i ∈ s, e ≤ ↑(#s) * e -/ simp
lemma blocks {f g : ℕ → ℝ} (h : ∀ l < k, |f l - x - ∑ r ∈ range 4, g (4 * l + r)| ≤ e) : |∑ l ∈ range k, f l - k * x - ∑ l ∈ range (4 * k), g l| ≤ k * e := by
  simpa [sum_blk] using sum_near fun l k => h l (mem_range.1 k)
lemma t12_ok (h : ∀ i < 4, A i < BIG ∧ B i < BIG) : |t1 A B * P%13 + t2 A B / P%11 - (13510799150546944 * P%13 - 1 / 512) - ∑ i ∈ range 4, kv (A i) * kv (B i) / P%63| ≤ 1 / 400 := by
  have (a b : ℕ) : |((a / P%38 * (b / P%38) : ℕ) - (a / P%38 + b / P%38 : ℕ) * P%25) * P%24 + (a / P%38 * (b % P%38) / P%14 + b / P%38 * (a % P%38) / P%14 : ℕ) +
      (a % P%38 / 128 * (b % P%38 / 128) : ℕ) / P%38 - (a % P%38 + b % P%38 : ℕ) * P%11 + P%74 + 1 - kv a * kv b / P%52| ≤ 1.02 := by
    obtain ⟨p, p0, p1⟩ := dmo a P%38; obtain ⟨q, q0, q1⟩ := dmo b P%38
    --> p : ↑a = ↑274877906944 * ↑(a / 274877906944) + ↑(a % 274877906944);  p0 : 0 ≤ ↑(a % 274877906944)
    --> p1 : ↑(a % 274877906944) ≤ ↑274877906944
    --> q : ↑b = ↑274877906944 * ↑(b / 274877906944) + ↑(b % 274877906944);  q0 : 0 ≤ ↑(b % 274877906944)
    --> q1 : ↑(b % 274877906944) ≤ ↑274877906944
    rw [kv, kv, p, q, abs_le]; clear p q h
    generalize a / P%38 = A, b / P%38 = B, a % P%38 = a, b % P%38 = b at *
    --> A B : ℕ;  p0 : 0 ≤ ↑a;  p1 : ↑a ≤ ↑274877906944;  q0 : 0 ≤ ↑b;  q1 : ↑b ≤ ↑274877906944  ⊢ (long)
    obtain ⟨p, r0, r1⟩ := dmo a 128; obtain ⟨q, s0, s1⟩ := dmo b 128
    --> p : ↑a = ↑128 * ↑(a / 128) + ↑(a % 128);  r0 : 0 ≤ ↑(a % 128);  r1 : ↑(a % 128) ≤ ↑128
    --> q : ↑b = ↑128 * ↑(b / 128) + ↑(b % 128);  s0 : 0 ≤ ↑(b % 128);  s1 : ↑(b % 128) ≤ ↑128  ⊢ (long)
    have := And.intro (dv (A * b) P%14) (dv (B * a) P%14)
    --> this : (↑(A * b / 16384) ≤ ↑(A * b) / ↑16384 ∧ ↑(A * b) / ↑16384 ≤ ↑(A * b / 16384) + 1) ∧ ↑(B * a / 16384) ≤ ↑(B * a) / ↑16384 ∧ ↑(B * a) / ↑16384 ≤ ↑(B * a / 16384) + 1
    --> ⊢ (long)
    push_cast [p, q] at this p1 q0 q1 ⊢
    --> this : (↑(A * b / 16384) ≤ ↑A * (128 * ↑(b / 128) + ↑(b % 128)) / 16384 ∧ ↑A * (128 * ↑(b / 128) + ↑(b % 128)) / 16384 ≤ ↑(A * b / 16384) + 1) ∧ ↑(B * a / 16384) ≤ ↑B * (128 * ↑(a / 128) + ↑(a % 128)) / 16384 ∧ ↑B * (128 * ↑(a / 128) + ↑(a % 128)) / 16384 ≤ ↑(B * a / 16384) + 1
    --> p1 : 128 * ↑(a / 128) + ↑(a % 128) ≤ 274877906944;  q0 : 0 ≤ 128 * ↑(b / 128) + ↑(b % 128)
    --> q1 : 128 * ↑(b / 128) + ↑(b % 128) ≤ 274877906944  ⊢ (long)
    constructor <;> linarith [mul_nonneg r0 s0, mul_nonneg r0 q0, mul_nonneg s0 (a / 128).cast_nonneg, mul_le_mul p1 s1 s0 (by simp), mul_le_mul q1 r1 r0 (by simp)]
  replace this := all4 fun i _ => abs_le.1 (this (A i) (B i))
  replace h := all4 h
  --> h : (A 0 < 18446744073709551615 ∧ B 0 < 18446744073709551615) ∧ (A 1 < 18446744073709551615 ∧ B 1 < 18446744073709551615) ∧ (A 2 < 18446744073709551615 ∧ B 2 < 18446744073709551615) ∧ A 3 < 18446744073709551615 ∧ B 3 < 18446744073709551615
  simp (disch := omega) only [t1, t2, s4, Nat.cast_add, Nat.cast_mul, sub_mod, sum_range_succ, sum_range_zero]
  have k := dv (s4 fun i => A i % P%38 / 128 * (B i % P%38 / 128)) P%38
  --> k : ↑((s4 fun i => A i % 274877906944 / 128 * (B i % 274877906944 / 128)) / 274877906944) ≤ ↑(s4 fun i => A i % 274877906944 / 128 * (B i % 274877906944 / 128)) / ↑274877906944 ∧ ↑(s4 fun i => A i % 274877906944 / 128 * (B i % 274877906944 / 128)) / ↑274877906944 ≤ ↑((s4 fun i => A i % 274877906944 / 128 * (B i % 274877906944 / 128)) / 274877906944) + 1
  --> ⊢ (long)
  push_cast [s4, abs_le] at this k ⊢; constructor <;> linarith only [this, k]
def full (A B i j k) := kfull (K1 A B i j k) (K2 A B i j k) k
lemma Cd.full (z : ℕ → ℝ) (g : i + j + k < P%32) (h : ∀ l < 4 * k, (A (i * 4 + l) < BIG ∧ B (j * 4 + l) < BIG) ∧ z l = kv (A (i * 4 + l)) * kv (B (j * 4 + l)) / P%63) :
    Cd (full A B i j k) (∑ l ∈ range (4 * k), z l) (1 / 2 + k / 400) := by
  have e (A i l r) : rd A (i + l) r = A (i * 4 + (4 * l + r)) := congrArg A (by omega)
  have := blocks (k := k) (g := z) (f := fun l => t1 (rd A (i + l)) (rd B (j + l)) * P%13 + t2 (rd A (i + l)) (rd B (j + l)) / P%11)
      (x := 13510799150546944 * P%13 - 1 / 512) (e := 1 / 400) fun l _ => by
    --> l : ℕ;  x✝ : l < k
    --> ⊢ |↑(t1 (rd A (i + l)) (rd B (j + l))) * 8192 + ↑(t2 (rd A (i + l)) (rd B (j + l))) / 2048 - (13510799150546944 * 8192 - 1 / 512) - ∑ r ∈ range 4, z (4 * l + r)| ≤ 1 / 400
    refine le_of_eq_of_le (congrArg (|_ - ·|) (sum_congr rfl fun r p => ?_)) (t12_ok fun r _ => ?_) <;> rw [e, e]
    --> r : ℕ;  p : r ∈ range 4
    --> ⊢ z (4 * l + r) = kv (A (i * 4 + (4 * l + r))) * kv (B (j * 4 + (4 * l + r))) / 9223372036854775808
    exacts [(h _ (by simp at p; omega)).2, (h _ (by omega)).1]
  --> this : |∑ l ∈ range k, (↑(t1 (rd A (i + l)) (rd B (j + l))) * 8192 + ↑(t2 (rd A (i + l)) (rd B (j + l))) / 2048) - ↑k * (13510799150546944 * 8192 - 1 / 512) - ∑ l ∈ range (4 * k), z l| ≤ ↑k * (1 / 400)
  simp only [sum_add_distrib, ← sum_mul, ← sum_div, ← Nat.cast_sum] at this
  --> this : |↑(∑ x ∈ range k, t1 (rd A (i + x)) (rd B (j + x))) * 8192 + ↑(∑ x ∈ range k, t2 (rd A (i + x)) (rd B (j + x))) / 2048 - … - ∑ l ∈ range (4 * k), z l| ≤ ↑k * (1 / 400)
  rw [Fx.full, K1, K2, lop_eq g, lop_eq g]
  --> ⊢ Cd (kfull (∑ l ∈ range k, t1 (rd A (i + l)) (rd B (j + l))) (∑ l ∈ range k, t2 (rd A (i + l)) (rd B (j + l))) k) (∑ l ∈ range (4 * k), z l) (1 / 2 + ↑k / 400)
  generalize (∑ l ∈ range k, t1 _ _) = a, (∑ l ∈ range k, t2 _ _) = b at *
  --> a b : ℕ;  this : |↑a * 8192 + ↑b / 2048 - … - ∑ l ∈ range (4 * k), z l| ≤ ↑k * (1 / 400)
  --> ⊢ Cd (kfull a b k) (∑ l ∈ range (4 * k), z l) (1 / 2 + ↑k / 400)
  unfold kfull ksub Cd; split_ifs with p; swap; /-> p : ¬k * 13510799150546944 ≤ a + 1125899906842624  ⊢ 18446744073709551615 * 8192 + (b + 1024 + 4 * k) / 2048 < 18446744073709551615 → |kv (18446744073709551615 * 8192 + (b + 1024 + 4 * k) / 2048) - ∑ l ∈ range (4 * k), z l| ≤ 1 / 2 + ↑k / 400 -/ omega
  --> p : k * 13510799150546944 ≤ a + 1125899906842624
  --> ⊢ (a + 1125899906842624 - k * 13510799150546944) * 8192 + (b + 1024 + 4 * k) / 2048 < 18446744073709551615 → |kv ((a + 1125899906842624 - k * 13510799150546944) * 8192 + (b + 1024 + 4 * k) / 2048) - ∑ l ∈ range (4 * k), z l| ≤ 1 / 2 + ↑k / 400
  have q := dv (b + P%10 + 4 * k) P%11
  --> q : ↑((b + 1024 + 4 * k) / 2048) ≤ ↑(b + 1024 + 4 * k) / ↑2048 ∧ ↑(b + 1024 + 4 * k) / ↑2048 ≤ ↑((b + 1024 + 4 * k) / 2048) + 1
  push_cast [kv, p, abs_le] at this q ⊢; intro; constructor <;> linarith only [this, q]
lemma t3_ok (h : ∀ i < 4, A i < BIG ∧ B i < P%16) : |t3 A B - 3 * P%49 - ∑ i ∈ range 4, kv (A i) * (B i - P%15) / P%31| ≤ 33 := by
  have (a b : ℕ) (h : b < P%16) : |((a / P%19 : ℕ) * P%19 - a : ℝ) * (b - P%15)| ≤ P%34 := by
    have := dv a P%19; rify at h; push_cast at this
    --> this : ↑(a / 524288) ≤ ↑a / 524288 ∧ ↑a / 524288 ≤ ↑(a / 524288) + 1;  h : ↑b < 65536
    rw [abs_mul, show (P%34 : ℝ) = P%19 * P%15 by norm_num]; /-> ⊢ |↑(a / 524288) * 524288 - ↑a| * |↑b - 32768| ≤ 524288 * 32768 -/ gcongr <;> rw [abs_le] <;> constructor <;> linarith [b.cast_nonneg (α := ℝ)]
  replace this := all4 fun i k => abs_le.1 (this (A i) (B i) (h i k).2)
  replace h := all4 h
  --> h : (A 0 < 18446744073709551615 ∧ B 0 < 65536) ∧ (A 1 < 18446744073709551615 ∧ B 1 < 65536) ∧ (A 2 < 18446744073709551615 ∧ B 2 < 65536) ∧ A 3 < 18446744073709551615 ∧ B 3 < 65536
  simp (disch := omega) only [t3, s4, Nat.cast_add, Nat.cast_mul, sub_mod, sum_range_succ, sum_range_zero]
  have k := dv (s4 fun i => A i / P%19 * B i) P%12
  --> k : ↑((s4 fun i => A i / 524288 * B i) / 4096) ≤ ↑(s4 fun i => A i / 524288 * B i) / ↑4096 ∧ ↑(s4 fun i => A i / 524288 * B i) / ↑4096 ≤ ↑((s4 fun i => A i / 524288 * B i) / 4096) + 1
  --> ⊢ (long)
  push_cast [s4, kv, abs_le] at k ⊢; constructor <;> linarith only [this, k]
lemma K3_ok (z : ℕ → ℝ) (g : i + j + k < P%32) (h : ∀ l < 4 * k, A (i * 4 + l) < BIG ∧ z l = kv (A (i * 4 + l)) * ((st (j + l / 4) / P%16 ^ (l % 4) % P%16 : ℕ) - P%15) / P%31) :
    |K3 A i j k - k * (3 * P%49) - ∑ l ∈ range (4 * k), z l| ≤ k * 33 := by
  have e (l r) : rd A (i + l) r = A (i * 4 + (4 * l + r)) := congrArg A (by omega)
  rw [K3, lop_eq g, Nat.cast_sum]
  --> ⊢ |∑ x ∈ range k, ↑(t3 (rd A (i + x)) fun i => (st ((j + x) * 1 + 0) - 0) / 65536 ^ i % 65536) - ↑k * (3 * 562949953421312) - ∑ l ∈ range (4 * k), z l| ≤ ↑k * 33
  refine blocks fun l _ => le_of_eq_of_le (congrArg (|_ - ·|) (sum_congr rfl fun r p => ?_)) (t3_ok fun r _ => ⟨by rw [e]; exact (h _ (by omega)).1, by omega⟩)
  --> l : ℕ;  x✝ : l < k;  r : ℕ;  p : r ∈ range 4
  --> ⊢ z (4 * l + r) = kv (rd A (i + l) r) * (↑((st ((j + l) * 1 + 0) - 0) / 65536 ^ r % 65536) - 32768) / 2147483648
  rw [mem_range] at p
  --> p : r < 4
  rw [(h _ (by omega)).2, e, show (4 * l + r) / 4 = l by omega]; /-> ⊢ kv (A (i * 4 + (4 * l + r))) * (↑(st (j + l) / 65536 ^ ((4 * l + r) % 4) % 65536) - 32768) / 2147483648 = kv (A (i * 4 + (4 * l + r))) * … / 2147483648 -/ simp [Nat.mod_eq_of_lt p]
lemma t4_ok {C D : ℕ → ℕ} (h : ∀ i < 4, A i + B i + C i + D i < P%33) :
    |(t4 A B C D : ℝ) - 3 * P%52 - ∑ i ∈ range 4, ((A i - P%30) * (B i - P%30) + (C i - P%30) * (D i - P%30) : ℝ) / P%11| ≤ 4 := by
  replace h := all4 h
  --> h : A 0 + B 0 + C 0 + D 0 < 8589934592 ∧ A 1 + B 1 + C 1 + D 1 < 8589934592 ∧ A 2 + B 2 + C 2 + D 2 < 8589934592 ∧ A 3 + B 3 + C 3 + D 3 < 8589934592
  simp (disch := omega) only [t4, s4, Nat.cast_add, Nat.cast_mul, sub_mod, sum_range_succ, sum_range_zero]
  have k := all4 fun i _ => dv (A i * B i + C i * D i) P%11
  push_cast [abs_le] at k ⊢; constructor <;> linarith only [k]
def Pk (A : ℕ → ℕ) (i k : ℕ) (a : ℕ → ℕ) := ∀ l < 4 * k, a (2 * l) < P%31 ∧ a (2 * l + 1) < P%31 ∧ A (i * 4 + l) = a (2 * l) * P%33 + a (2 * l + 1)
lemma K4_ok {a b} (g : i + j + k < P%32) (p : Pk A i k a) (q : Pk B j k b) :
    |K4 A B i j k - (k * 3 * P%52 : ℕ) - ∑ l ∈ range (8 * k), (a l - P%30 : ℝ) * (b l - P%30) / P%11| ≤ k * 4 := by
  rw [K4, lop_eq g, Nat.cast_sum, show 8 * k = 2 * (4 * k) by omega, sum_blk, mul_assoc]; push_cast
  --> ⊢ |∑ x ∈ range k, ↑(t4 (fun x_1 => rd A (i + x) x_1 / 8589934592) (fun x_1 => rd B (j + x) x_1 / 8589934592) (fun x_1 => rd A (i + x) x_1 % 2147483648) fun x_1 => rd B (j + x) x_1 % 2147483648) - ↑k * 13510798882111488 - ∑ l ∈ range (4 * k), ∑ r ∈ range 2, (↑(a (2 * l + r)) - 1073741824) * (↑(b (2 * l + r)) - 1073741824) / 2048| ≤ ↑k * 4
  refine blocks fun l _ => ?_
  --> l : ℕ;  x✝ : l < k
  --> ⊢ |↑(t4 (fun x => rd A (i + l) x / 8589934592) (fun x => rd B (j + l) x / 8589934592) (fun x => rd A (i + l) x % 2147483648) fun x => rd B (j + l) x % 2147483648) - 13510798882111488 - ∑ r ∈ range 4, ∑ r_1 ∈ range 2, (↑(a (2 * (4 * l + r) + r_1)) - 1073741824) * (↑(b (2 * (4 * l + r) + r_1)) - 1073741824) / 2048| ≤ 4
  have e {A i a r} (p : Pk A i k a) (h : r < 4) : rd A (i + l) r < P%64 ∧ a (2 * (4 * l + r) + 0) = rd A (i + l) r / P%33 ∧ a (2 * (4 * l + r) + 1) = rd A (i + l) r % P%31 := by
    specialize p (4 * l + r) (by omega)
    --> p : a (2 * (4 * l + r)) < 2147483648 ∧ a (2 * (4 * l + r) + 1) < 2147483648 ∧ A (i * 4 + (4 * l + r)) = a (2 * (4 * l + r)) * 8589934592 + a (2 * (4 * l + r) + 1)
    rw [add_zero, show rd A (i + l) r = A (i * 4 + (4 * l + r)) from congrArg A (by omega)]; /-> ⊢ A (i * 4 + (4 * l + r)) < 18446744073709551616 ∧ a (2 * (4 * l + r)) = A (i * 4 + (4 * l + r)) / 8589934592 ∧ a (2 * (4 * l + r) + 1) = A (i * 4 + (4 * l + r)) % 2147483648 -/ omega
  refine le_of_eq_of_le (congrArg₂ (|_ - · - ·|) (by norm_num) (sum_congr rfl fun r h => ?_)) (t4_ok fun r h => by have := e p h; have := e q h; omega)
  --> r : ℕ;  h : r ∈ range 4
  --> ⊢ … = ((↑(rd A (i + l) r / 8589934592) - 1073741824) * (↑(rd B (j + l) r / 8589934592) - 1073741824) + (↑(rd A (i + l) r % 2147483648) - 1073741824) * (↑(rd B (j + l) r % 2147483648) - 1073741824)) / 2048
  simp only [sum_range_succ, sum_range_zero, e p (mem_range.1 h), e q (mem_range.1 h)]; /-> ⊢ 0 + … / 2048 + … / 2048 = ((↑(rd A (i + l) r / 8589934592) - 1073741824) * (↑(rd B (j + l) r / 8589934592) - 1073741824) + (↑(rd A (i + l) r % 2147483648) - 1073741824) * (↑(rd B (j + l) r % 2147483648) - 1073741824)) / 2048 -/ ring

def Len (z : ℕ → ℕ → ℕ → ℕ) (b : ℕ) (L : ℕ → ℕ → ℕ) := ∀ r t, L r t ≤ 125 ∧ ∀ l < 125 * b, L r t * b ≤ l → z r l t = 0
set_option quotPrecheck false in notation "ls% " z:max b:max => fun r t k d => if ∑ l ∈ range (min k d * b), z r ((k - d) * b + l) t = 0 then k - d else k
notation "ll% " s:max => fun r t => s r t (s r t (s r t (s r t (s r t (s r t (s r t 125 64) 32) 16) 8) 4) 2) 1
lemma Len.mk {z L} (s) (hs : s = ls% z b) (hL : L = ll% s) : Len z b L := fun r t => by
  --> ⊢ L r t ≤ 125 ∧ ∀ l < 125 * b, L r t * b ≤ l → z r l t = 0
  let P (k) := k ≤ 125 ∧ ∀ l < 125 * b, k * b ≤ l → z r l t = 0
  have (k d) (h : P k) : P (s r t k d) := by
    simp only [hs, sum_eq_zero_iff, mem_range]; split_ifs with g; swap; /-> g : ¬∀ i < min k d * b, z r ((k - d) * b + i) t = 0  ⊢ P k -/ exact h
    --> g : ∀ i < min k d * b, z r ((k - d) * b + i) t = 0  ⊢ P (k - d)
    refine ⟨(Nat.sub_le ..).trans h.1, fun l p q => (le_or_gt (k * b) l).elim (h.2 l p) fun w => ?_⟩
    --> l : ℕ;  p : l < 125 * b;  q : (k - d) * b ≤ l;  w : l < k * b  ⊢ z r l t = 0
    obtain ⟨l, rfl⟩ := Nat.exists_eq_add_of_le q
    --> p : (k - d) * b + l < 125 * b;  q : (k - d) * b ≤ (k - d) * b + l;  w : (k - d) * b + l < k * b
    --> ⊢ z r ((k - d) * b + l) t = 0
    exact g l (by linarith [congr($(Nat.sub_add_min_cancel k d) * b)])
  rw [hL]; change P _; iterate 7 apply this
  --> ⊢ P 125
  exact ⟨le_rfl, by omega⟩

end Fx
end
end

section -- A.Move

/-! Products of coded vectors with the tensors. -/
noncomputable section
set_option maxHeartbeats 200000
open Real Finset Numerics Mp Matrix
namespace Fx
abbrev Bd := Fin 2000
abbrev S := Fin 20
def qz (u s a b : ℕ) : ℝ := qq u s a b - P%52
def TT (u : ℕ) (s : S) : Mat Bd := of fun a b => hh (bond u) a * qz u s a b * hh (bond (fl u)) b * rr (u / 2) / P%63
def W (d : ℕ) (a : Bd) := ww d a
def IW (d : ℕ) (a : Bd) := (ww d a)⁻¹
lemma qz0 {u s a b} (h : ¬((s + a + b) % 2 = 0 ∧ a < 2 * dim u ∧ b < 2 * dim (fl u))) : qz u s a b = 0 := by rw [qz, qq, if_neg h]; /-> ⊢ ↑4503599627370496 - 4503599627370496 = 0 -/ simp
lemma TT_tp (u) : tp (TT u) = TT (fl u) := by
  have : fl (fl u) = u ∧ fl u / 2 = u / 2 ∧ (fl u % 2 = 0 ↔ ¬u % 2 = 0) := by unfold fl; /-> ⊢ u + 1 - u % 2 * 2 + 1 - (u + 1 - u % 2 * 2) % 2 * 2 = u ∧ (u + 1 - u % 2 * 2) / 2 = u / 2 ∧ ((u + 1 - u % 2 * 2) % 2 = 0 ↔ ¬u % 2 = 0) -/ omega
  ext s a b; simp only [tp, TT, transpose_apply, of_apply, qz, qq, this, ite_not, add_right_comm s.1 b, and_comm (a := b.1 < _)]; /-> s : S;  a b : Bd  ⊢ (long) -/ ring
lemma bond6 (u) : bond u < 6 := if h : u < 16 then (by decide : ∀ u < 16, bond u < 6) u h else by simp [bond, h]
lemma sum_bd (f : ℕ → ℝ) : ∑ a : Bd, f a = ∑ l ∈ range 1000, f (2 * l + 0) + ∑ l ∈ range 1000, f (2 * l + 1) := by
  rw [← sum_range, sum_blk (b := 2) (k := 1000), ← sum_add_distrib]; /-> ⊢ ∑ l ∈ range 1000, ∑ r ∈ range 2, f (2 * l + r) = ∑ x ∈ range 1000, (f (2 * x + 0) + f (2 * x + 1)) -/ exact sum_congr rfl fun _ _ => by simp [sum_range_succ]
lemma sum_par (f : ℕ → ℝ) (p) (h : ∀ a, a % 2 ≠ p % 2 → f a = 0) : ∑ a : Bd, f a = ∑ l ∈ range 1000, f (2 * l + p % 2) := by
  obtain k | k := p.mod_two_eq_zero_or_one <;> rw [k] at h ⊢ <;> simp [sum_bd, h]
lemma sum_cut {f : ℕ → ℝ} {k} (i) (p : i ≤ k ∧ k ≤ 125) (h : ∀ l < 1000, 8 * k ≤ l → f l = 0) :
    ∑ l ∈ range 1000, f l = ∑ l ∈ range (4 * (2 * i)), f l + ∑ l ∈ range (8 * (k - i)), f (8 * i + l) := by
  rw [show 4 * (2 * i) = 8 * i by omega, ← sum_range_add]; /-> ⊢ ∑ l ∈ range 1000, f l = ∑ x ∈ range (8 * i + 8 * (k - i)), f x -/ exact (sum_subset (range_mono (by omega)) fun l p q => h l (mem_range.1 p) (by simp at q; omega)).symm
def zz (c : ℕ) (x : ℝ) := if c < BIG then kv c else x
lemma Cd.zz {c x e} (h : Cd c x e) (e0 : 0 ≤ e) : |zz c x - x| ≤ e := by unfold Fx.zz; split; exact h ‹_›; /-> h✝ : ¬c < 18446744073709551615  ⊢ |x - x| ≤ e -/ simpa
lemma L2_mono {σ} [Fintype σ] {f g : σ → ℝ} (h : ∀ s, |f s| ≤ g s) : L2 f ≤ L2 g := by
  rw [L2_eq, L2_eq]; /-> ⊢ √(∑ s, f s ^ 2) ≤ √(∑ s, g s ^ 2) -/ exact sqrt_le_sqrt (sum_le_sum fun s _ => sq_le_sq.2 ((h s).trans (le_abs_self _)))
lemma L2_prod {σ τ} [Fintype σ] [Fintype τ] {f : σ × τ → ℝ} {e} (h : ∀ s, L2 (f <| Prod.mk s ·) ≤ e) : L2 f ≤ √(Fintype.card σ) * e :=
  le_of_eq_of_le (by rw [L2_eq, L2_eq]; simp only [L2_sq, Fintype.sum_prod_type]) (L2_le fun s => (abs_of_nonneg (by simp)).trans_le (h s))

structure Vec (f : ℕ → ℕ → ℕ) (X N : ℕ → ℕ) (L : ℕ → ℕ → ℕ) : Prop where
  eq : ∀ v, ∀ p < 2, ∀ l < 1000, X ((2 * v + p) * 1000 + l) = f v (2 * l + p)
  len : ∀ r t, ∀ l < 1000, L r t * 8 ≤ l → Numerics.dist (X (r * 1000 + l)) P%63 < t
  ok : ∀ r, N r < 999 → N r ≤ 125 ∧ r < P%22 ∧ ∀ l < 1000, X (r * 1000 + l) < BIG ∧ (N r * 8 ≤ l → X (r * 1000 + l) = P%63)
variable {f : ℕ → ℕ → ℕ} {X N : ℕ → ℕ} {L : ℕ → ℕ → ℕ} {u v d : ℕ}
lemma Vec.of (f X N L z) (s : ℕ → ℕ → ℕ → ℕ → ℕ) (hs : s = ls% z 8) (hL : L = ll% s) (hz : z = fun r l t => if Numerics.dist (X (r * 1000 + l)) P%63 < t then 0 else 1)
    (hX : X = fun p => f (p / 2000) (2 * (p % 1000) + p / 1000 % 2)) (hN : N = fun r => if L r 9223372036854775807 = 0 ∧ r < P%22 then L r 1 else 999) : Vec f X N L := by
  have h := Len.mk s hs hL
  --> h : Len z 8 L
  clear hs hL; subst hz hN
  --> h : Len (fun r l t => if Numerics.dist (X (r * 1000 + l)) 9223372036854775808 < t then 0 else 1) 8 L
  --> ⊢ Vec f X (fun r => if L r 9223372036854775807 = 0 ∧ r < 4194304 then L r 1 else 999) L
  have k (r t l p q) := zero_ne_one.ite_eq_left_iff.1 ((h r t).2 l p q)
  --> k : ∀ (r t l : ℕ), l < 125 * 8 → L r t * 8 ≤ l → Numerics.dist (X (r * 1000 + l)) 9223372036854775808 < t
  refine ⟨fun _ _ _ _ _ => by rw [hX]; exact congrArg₂ f (by omega) (by omega), k, fun r => ?_⟩
  --> r : ℕ
  --> ⊢ (if … then L r 1 else 999) < 999 → (if L r 9223372036854775807 = 0 ∧ r < 4194304 then L r 1 else 999) ≤ 125 ∧ r < 4194304 ∧ ∀ l < 1000, X (r * 1000 + l) < 18446744073709551615 ∧ ((if L r 9223372036854775807 = 0 ∧ r < 4194304 then L r 1 else 999) * 8 ≤ l → X (r * 1000 + l) = 9223372036854775808)
  split_ifs with p; swap; /-> p : ¬(L r 9223372036854775807 = 0 ∧ r < 4194304)  ⊢ 999 < 999 → 999 ≤ 125 ∧ r < 4194304 ∧ ∀ l < 1000, … ∧ (999 * 8 ≤ l → …) -/ simp
  --> p : L r 9223372036854775807 = 0 ∧ r < 4194304
  --> ⊢ L r 1 < 999 → L r 1 ≤ 125 ∧ r < 4194304 ∧ ∀ l < 1000, … ∧ (L r 1 * 8 ≤ l → …)
  refine fun _ => ⟨(h ..).1, p.2, fun l q => ?_⟩
  --> x✝ : L r 1 < 999;  l : ℕ;  q : l < 1000
  have := k r 1 l q; have := k r 9223372036854775807 l q
  --> this✝ : L r 1 * 8 ≤ l → Numerics.dist (X (r * 1000 + l)) 9223372036854775808 < 1
  --> this : L r 9223372036854775807 * 8 ≤ l → Numerics.dist (X (r * 1000 + l)) 9223372036854775808 < 9223372036854775807
  unfold Numerics.dist at *; omega
def Rep (h f : ℕ → ℕ) (x : Bd → ℝ) := ∀ a : Bd, f a < BIG → kv (f a) = x a * h a
def Move (f : ℕ → ℕ → ℕ) (D : ℕ → ℕ → ℕ → ℕ → ℕ → ℕ) := ∀ v, ∀ u < 16, ∀ x, Rep (hh (bond u)) (f v) x → ∀ (s : S) (m) (b : Bd),
  Cd (D v u s b m) ((x ᵥ* TT u s) b * ho u b) (2.13 + if m = 125 then 0 else rm u b / (500000 : ℝ))
lemma rcode_ok {q m} (h : rcode q m < BIG) : kv (rcode q m) = (q - P%52) * m := by
  simpa [sub_eq_zero, rcode] using Cd.sg (x := m) (e := 0) (by simp) h
lemma rok_ok {r l q m} (h : rok r l q m = 0) : (8 * rlen r ≤ l → q = P%52) ∧ (l < 8 * rlen r → sh (8 * rpos r + l) < BIG ∧ kv (sh (8 * rpos r + l)) = (q - P%52) * m ∧
    (8 * rhead r ≤ l → (q - P%52 : ℝ) = (st (2 * rpos r + l / 4) / P%16 ^ (l % 4) % P%16 : ℕ) - P%15)) := by
  rw [rok, zero_ne_one.ite_eq_left_iff] at h
  --> h : if l < 8 * rlen r then sh (8 * rpos r + l) = rcode q m ∧ rcode q m < 18446744073709551615 ∧ (l < 8 * rhead r ∨ st (2 * rpos r + l / 4) / 65536 ^ (l % 4) % 65536 + 4503599627370496 = q + 32768) else q = 4503599627370496
  split_ifs at h with p; swap; /-> p : ¬l < 8 * rlen r;  h : q = 4503599627370496 -/ exact ⟨fun _ => h, (absurd · p)⟩
  --> p : l < 8 * rlen r
  --> h : sh (8 * rpos r + l) = rcode q m ∧ rcode q m < 18446744073709551615 ∧ (l < 8 * rhead r ∨ st (2 * rpos r + l / 4) / 65536 ^ (l % 4) % 65536 + 4503599627370496 = q + 32768)
  rw [h.1]; refine ⟨by omega, fun _ => ⟨h.2.1, rcode_ok h.2.1, fun k => ?_⟩⟩
  --> k : 8 * rhead r ≤ l
  --> ⊢ ↑q - 4503599627370496 = ↑(st (2 * rpos r + l / 4) / 65536 ^ (l % 4) % 65536) - 32768
  have := congrArg (Nat.cast (R := ℝ)) (h.2.2.resolve_left k.not_gt)
  --> this : ↑(st (2 * rpos r + l / 4) / 65536 ^ (l % 4) % 65536 + 4503599627370496) = ↑(q + 32768)
  push_cast at this; /-> this : ↑(st (2 * rpos r + l / 4) / 65536 ^ (l % 4) % 65536) + 4503599627370496 = ↑q + 32768 -/ linarith only [this]
variable (F : Facts)
include F
lemma Move.of (D X) (N : ℕ → ℕ) (k1 k2 k3) (K R : ℕ → ℕ → ℕ → ℕ → ℕ → ℕ) (h1 : k1 = K1 X sh) (h2 : k2 = K2 X sh) (h3 : k3 = K3 X)
    (hK : K = fun v r h k m => if k = 0 then P%63 else kadd (kfull (k1 (v * 250) (2 * r) (2 * h)) (k2 (v * 250) (2 * r) (2 * h)) (2 * h))
      (kscale (k3 (v * 250 + 2 * h) (2 * r + 2 * h) (2 * (k - h))) ((k - h) * 3 * P%50) m 1))
    (hR : R = fun v r n f m => if n < 999 then K v (rpos r) (min (min n (rlen r)) (rhead r + f)) (min n (rlen r)) m else BIG)
    (hD : D = fun v u s b f => R (2 * v + (s + b) % 2) ((u * 20 + s) * 2000 + b) (N (2 * v + (s + b) % 2)) f (rm u b)) (h : Vec f X N L) : Move f D := fun v u hu x hx s m b => by
  --> ⊢ Cd (D v u (↑s) (↑b) m) ((x ᵥ* TT u s) b * ↑(ho u ↑b)) (2.13 + if m = 125 then 0 else ↑(rm u ↑b) / 500000)
  obtain ⟨r1, r2⟩ := F.Ten3 u hu s s.2 b b.2
  --> r1 : rpos ((u * 20 + ↑s) * 2000 + ↑b) < 268435456
  --> r2 : ∀ l < 1000, rok ((u * 20 + ↑s) * 2000 + ↑b) l (qq u (↑s) (2 * l + (↑s + ↑b) % 2) ↑b) (rm u ↑b) = 0
  rw [hD]; beta_reduce
  --> ⊢ Cd (R (2 * v + (↑s + ↑b) % 2) ((u * 20 + ↑s) * 2000 + ↑b) (N (2 * v + (↑s + ↑b) % 2)) m (rm u ↑b)) ((x ᵥ* TT u s) b * ↑(ho u ↑b)) …
  have e := h.eq v ((s + b) % 2) (by omega)
  --> e : ∀ l < 1000, X ((2 * v + (↑s + ↑b) % 2) * 1000 + l) = f v (2 * l + (↑s + ↑b) % 2)
  generalize (u * 20 + s) * 2000 + b = r, 2 * v + (s + b) % 2 = w at r1 r2 e ⊢
  --> r w : ℕ;  r1 : rpos r < 268435456
  --> r2 : ∀ l < 1000, rok r l (qq u (↑s) (2 * l + (↑s + ↑b) % 2) ↑b) (rm u ↑b) = 0
  --> e : ∀ l < 1000, X (w * 1000 + l) = f v (2 * l + (↑s + ↑b) % 2)
  --> ⊢ Cd (R w r (N w) m (rm u ↑b)) ((x ᵥ* TT u s) b * ↑(ho u ↑b)) …
  rw [hR, hK, h1, h2, h3]; beta_reduce; clear hD hR hK h1 h2 h3
  replace r2 (l) (p : l < 1000) := rok_ok (r2 l p)
  --> r2 : ∀ l < 1000, (8 * rlen r ≤ l → qq u (↑s) (2 * l + (↑s + ↑b) % 2) ↑b = 4503599627370496) ∧ (l < 8 * rlen r → sh (8 * rpos r + l) < 18446744073709551615 ∧ kv (sh (8 * rpos r + l)) = (↑… - 4503599627370496) * ↑(rm u ↑b) ∧ (8 * rhead r ≤ l → ↑(qq u (↑s) (2 * l + (↑s + ↑b) % 2) ↑b) - 4503599627370496 = ↑(st (2 * rpos r + l / 4) / 65536 ^ (l % 4) % 65536) - 32768))
  --> ⊢ (long)
  by_cases n : N w < 999; swap; /-> n : ¬N w < 999  ⊢ (long) -/ simp [n, Cd]
  --> n : N w < 999  ⊢ (long)
  obtain ⟨n1, n2, n3⟩ := h.ok w n
  --> n1 : N w ≤ 125;  n2 : w < 4194304
  --> n3 : ∀ l < 1000, X (w * 1000 + l) < 18446744073709551615 ∧ (N w * 8 ≤ l → X (w * 1000 + l) = 9223372036854775808)
  --> ⊢ (long)
  let z (l) := kv (X (w * 1000 + l)) * qz u s (2 * l + (s + b) % 2) b / P%31
  rw [if_pos n, show _ * (ho u b : ℝ) = ∑ l ∈ range 1000, z l * (rm u b / P%32 / (1 : ℕ)) from .trans ?_
    ((sum_par (fun a => kv (f v a) * qz u s a b / P%31 * (rm u b / P%32 / (1 : ℕ))) (s + b) fun a h => by simp [qz0 (u := u) (s := s) (a := a) (b := b) (by omega)]).trans
    (sum_congr rfl fun l h => by rw [← e l (mem_range.1 h)]))]
  swap
  --> ⊢ (x ᵥ* TT u s) b * ↑(ho u ↑b) = ∑ a, kv (f v ↑a) * qz u ↑s ↑a ↑b / 2147483648 * (↑(rm u ↑b) / 4294967296 / ↑1)
  · rw [vecMul, dotProduct, sum_mul]; refine sum_congr rfl fun a _ => ?_
    --> a : Bd;  x✝ : a ∈ univ
    --> ⊢ x a * TT u s a b * ↑(ho u ↑b) = kv (f v ↑a) * qz u ↑s ↑a ↑b / 2147483648 * (↑(rm u ↑b) / 4294967296 / ↑1)
    simp only [TT, of_apply]
    --> ⊢ x a * (↑(hh (bond u) ↑a) * qz u ↑s ↑a ↑b * ↑(hh (bond (fl u)) ↑b) * ↑(rr (u / 2)) / 9223372036854775808) * ↑(ho u ↑b) = …
    by_cases p : a.1 = 2 * (a / 2) + (s + b) % 2; swap; rw [qz0 (by omega)]; /-> p : ¬↑a = 2 * (↑a / 2) + (↑s + ↑b) % 2  ⊢ x a * (↑(hh (bond u) ↑a) * 0 * ↑(hh (bond (fl u)) ↑b) * ↑(rr (u / 2)) / 9223372036854775808) * ↑(ho u ↑b) = kv (f v ↑a) * 0 / 2147483648 * (↑(rm u ↑b) / 4294967296 / ↑1) -/ simp
    --> p : ↑a = 2 * (↑a / 2) + (↑s + ↑b) % 2
    rw [hx a (by rw [p, ← e _ (by omega)]; exact (n3 _ (by omega)).1), rm]; push_cast; /-> ⊢ … = x a * ↑(hh (bond u) ↑a) * qz u ↑s ↑a ↑b / 2147483648 * (↑(hh (bond (fl u)) ↑b) * ↑(ho u ↑b) * ↑(rr (u / 2)) / 4294967296 / 1) -/ ring
  generalize hk : min (N w) (rlen r) = k; generalize hi : min k _ = i
  --> k : ℕ;  hk : min (N w) (rlen r) = k;  i : ℕ;  hi : min k (rhead r + m) = i
  --> ⊢ Cd (if k = 0 then 9223372036854775808 else kadd (kfull (K1 X sh (w * 250) (2 * rpos r) (2 * i)) (K2 X sh (w * 250) (2 * rpos r) (2 * i)) (2 * i)) (kscale (K3 X (w * 250 + 2 * i) (2 * rpos r + 2 * i) (2 * (k - i))) ((k - i) * 3 * 1125899906842624) (rm u ↑b) 1)) (∑ l ∈ range 1000, z l * (↑(rm u ↑b) / 4294967296 / ↑1)) …
  rw [sum_cut (k := k) i (by omega) fun l p q => ?_]; swap
  --> l : ℕ;  p : l < 1000;  q : 8 * k ≤ l  ⊢ z l * (↑(rm u ↑b) / 4294967296 / ↑1) = 0
  · by_cases c : 8 * rlen r ≤ l; simp [z, qz, (r2 l p).1 c]; /-> c : ¬8 * rlen r ≤ l -/ simp [z, (n3 l p).2 (by omega), kv0]
  --> ⊢ Cd … (∑ l ∈ range (4 * (2 * i)), … + ∑ l ∈ range (8 * (k - i)), z (8 * i + l) * (↑(rm u ↑b) / 4294967296 / ↑1)) …
  by_cases k0 : k = 0
  --> k0 : k = 0
  · simp [k0, show i = 0 by omega, Cd, kv0]; /-> ⊢ 0 ≤ 2.13 + if m = 125 then 0 else ↑(rm u ↑b) / 500000 -/ positivity
  --> k0 : ¬k = 0
  rw [if_neg k0, show 8 * (k - i) = 4 * (2 * (k - i)) by omega, ← sum_mul _ (z <| 8 * i + ·)]
  --> ⊢ Cd (kadd … …) (… + (∑ i_1 ∈ range (4 * (2 * (k - i))), z (8 * i + i_1)) * (↑(rm u ↑b) / 4294967296 / ↑1)) …
  refine ((Cd.full (A := X) (B := sh) (i := w * 250) (j := 2 * rpos r) (k := 2 * i) _ (by omega) fun l p => ?_).add (Cd.scale (le_of_eq_of_le ?e
    (K3_ok (A := X) (i := w * 250 + 2 * i) (j := 2 * rpos r + 2 * i) (k := 2 * (k - i)) (z <| 8 * i + ·) (by omega) fun l p => ?_)))).eq rfl ?_
  case e => congr 3; push_cast; /-> ⊢ ↑(k - i) * 3 * 1125899906842624 = 2 * ↑(k - i) * (3 * 562949953421312) -/ ring
  --> l : ℕ;  p : l < 4 * (2 * i)
  --> ⊢ (X (w * 250 * 4 + l) < 18446744073709551615 ∧ sh (2 * rpos r * 4 + l) < 18446744073709551615) ∧ … = kv (X (w * 250 * 4 + l)) * kv (sh (2 * rpos r * 4 + l)) / 9223372036854775808
  · replace r2 := (r2 l (by omega)).2 (by omega)
    --> r2 : sh (8 * rpos r + l) < 18446744073709551615 ∧ kv (sh (8 * rpos r + l)) = (↑(qq u (↑s) (2 * l + (↑s + ↑b) % 2) ↑b) - 4503599627370496) * ↑(rm u ↑b) ∧ (8 * rhead r ≤ l → ↑(qq u (↑s) (2 * l + (↑s + ↑b) % 2) ↑b) - 4503599627370496 = ↑(st (2 * rpos r + l / 4) / 65536 ^ (l % 4) % 65536) - 32768)
    rw [show w * 250 * 4 = w * 1000 by omega, show 2 * rpos r * 4 = 8 * rpos r by omega, r2.2.1]
    --> ⊢ (X (w * 1000 + l) < 18446744073709551615 ∧ sh (8 * rpos r + l) < 18446744073709551615) ∧ … = kv (X (w * 1000 + l)) * ((↑(qq u (↑s) (2 * l + (↑s + ↑b) % 2) ↑b) - 4503599627370496) * ↑(rm u ↑b)) / 9223372036854775808
    exact ⟨⟨(n3 l (by omega)).1, r2.1⟩, by simp [z, qz]; /-> ⊢ kv (X (w * 1000 + l)) * … / 2147483648 * (↑(rm u ↑b) / 4294967296) = kv (X (w * 1000 + l)) * ((↑(qq u (↑s) (2 * l + (↑s + ↑b) % 2) ↑b) - 4503599627370496) * ↑(rm u ↑b)) / 9223372036854775808 -/ ring⟩
  --> l : ℕ;  p : l < 4 * (2 * (k - i))
  --> ⊢ X ((w * 250 + 2 * i) * 4 + l) < 18446744073709551615 ∧ z (8 * i + l) = kv (X ((w * 250 + 2 * i) * 4 + l)) * (↑(st (2 * rpos r + 2 * i + l / 4) / 65536 ^ (l % 4) % 65536) - 32768) / 2147483648
  · have := ((r2 (8 * i + l) (by omega)).2 (by omega)).2.2 (by omega)
    --> this : ↑(qq u (↑s) (2 * (8 * i + l) + (↑s + ↑b) % 2) ↑b) - 4503599627370496 = ↑(st (2 * rpos r + (8 * i + l) / 4) / 65536 ^ ((8 * i + l) % 4) % 65536) - 32768
    rw [show (w * 250 + 2 * i) * 4 + l = w * 1000 + (8 * i + l) by omega, show _ + l / 4 = 2 * rpos r + (8 * i + l) / 4 by omega, show l % 4 = (8 * i + l) % 4 by omega]
    --> ⊢ X (w * 1000 + (8 * i + l)) < 18446744073709551615 ∧ z (8 * i + l) = kv (X (w * 1000 + (8 * i + l))) * (↑(st (2 * rpos r + (8 * i + l) / 4) / 65536 ^ ((8 * i + l) % 4) % 65536) - 32768) / 2147483648
    exact ⟨(n3 _ (by omega)).1, congrArg (_ * · / _) this⟩
  --> ⊢ 1 / 2 + ↑(2 * i) / 400 + (1 + ↑(2 * (k - i)) * 33 * (↑(rm u ↑b) / 4294967296 / ↑1)) ≤ 2.13 + …
  grw [show 2 * i ≤ 250 by omega]; split
  --> h✝ : m = 125
  --> ⊢ 1 / 2 + ↑250 / 400 + (1 + ↑(2 * (k - i)) * 33 * (↑(rm u ↑b) / 4294967296 / ↑1)) ≤ 2.13 + 0
  · norm_num [show k - i = 0 by omega]
  --> h✝ : ¬m = 125
  --> ⊢ 1 / 2 + ↑250 / 400 + (1 + ↑(2 * (k - i)) * 33 * (↑(rm u ↑b) / 4294967296 / ↑1)) ≤ 2.13 + ↑(rm u ↑b) / 500000
  grw [show k - i ≤ 125 by omega]; push_cast; /-> ⊢ 1 / 2 + 250 / 400 + (1 + 250 * 33 * (↑(rm u ↑b) / 4294967296 / 1)) ≤ 2.13 + ↑(rm u ↑b) / 500000 -/ linarith only [(rm u b).cast_nonneg (α := ℝ)]

lemma wpos (hd : d < 6) (a : Bd) : (0 : ℝ) < hh d a ∧ 0 < ww d a :=
  have h := F.Ten0 d hd a a.2 0 two_pos; ⟨mod_cast h.1, by linarith [h.2.2.1]⟩
lemma W1 (d) (hd : d < 6 := by decide) : W d * IW d = 1 := funext fun a => mul_inv_cancel₀ (wpos F hd a).2.ne'
omit F in lemma rep_ex {c H : ℕ → ℕ} {x e : Bd → ℝ} (p : ∀ b : Bd, (0 : ℝ) < H b) (h : ∀ b : Bd, Cd (c b) (x b * H b) (e b)) (e0 : ∀ b, 0 ≤ e b) :
    ∃ y, Rep H c y ∧ ∀ b, |y b - x b| ≤ e b / H b := by
  refine ⟨fun b => zz (c b) (x b * H b) / H b, fun b k => by simp only [div_mul_cancel₀ _ (p b).ne', zz, if_pos k], fun b => ?_⟩
  --> b : Bd  ⊢ |(fun b => zz (c ↑b) (x b * ↑(H ↑b)) / ↑(H ↑b)) b - x b| ≤ e b / ↑(H ↑b)
  grw [← (h b).zz (e0 b), div_sub' (p b).ne', abs_div, Nat.abs_cast, mul_comm]
lemma hpos (hu : u < 16) (a : Bd) : (0 : ℝ) < ho u a := mod_cast ((F.Ten1 u hu).2.2.2 a a.2 0 two_pos).1
lemma rep_L2 {c : ℕ → ℕ} {x : Bd → ℝ} (k : ℕ) (hu : u < 16) (h : ∀ b : Bd, Cd (c b) (x b * ho u b) (k * (2.13 + rm u b / 500000))) :
    ∃ y, Rep (ho u) c y ∧ L2 ((y - x) * W (bond (fl u))) ≤ k * mr 2 := by
  refine (rep_ex (hpos F hu) h fun _ => by positivity).imp fun y => .imp_right fun h => ?_
  --> y : Bd → ℝ;  h : ∀ (b : Bd), |y b - x b| ≤ ↑k * (2.13 + ↑(rm u ↑b) / 500000) / ↑(ho u ↑b)
  --> ⊢ L2 ((y - x) * W (bond (fl u))) ≤ ↑k * mr 2
  grw [← (F.Ten1 u hu).1, sum_range, ← L2_eq, ← Real.norm_natCast k, ← map_smul_eq_mul]
  --> ⊢ L2 ((y - x) * W (bond (fl u))) ≤ L2 (↑k • fun i => (2.13 + ↑(rm u ↑i) / 500000) * ww (bond (fl u)) ↑i / ↑(ho u ↑i))
  refine L2_mono fun b => ?_
  --> b : Bd  ⊢ |((y - x) * W (bond (fl u))) b| ≤ … b
  simp only [Pi.mul_apply, Pi.sub_apply, Pi.smul_apply, smul_eq_mul, W]
  --> ⊢ |(y b - x b) * ww (bond (fl u)) ↑b| ≤ ↑k * ((2.13 + ↑(rm u ↑b) / 500000) * ww (bond (fl u)) ↑b / ↑(ho u ↑b))
  grw [abs_mul, h, abs_of_pos (wpos F (bond6 _) b).2]; /-> ⊢ ↑k * (2.13 + ↑(rm u ↑b) / 500000) / ↑(ho u ↑b) * ww (bond (fl u)) ↑b ≤ … -/ exact le_of_eq (by ring)
omit F in def Edge (f : ℕ → ℕ → ℕ) (E : ℕ → ℕ → ℕ → ℕ) := ∀ v, ∀ u < 16, ∀ x : S → _, (∀ s : S, Rep (hh (bond u)) (f (v * 20 + s)) (x s)) →
  ∃ y, Rep (ho u) (E v u) y ∧ L2 ((y - ∑ s, x s ᵥ* TT u s) * W (bond (fl u))) ≤ 20 * mr 2
lemma Edge.of (D : ℕ → ℕ → ℕ → ℕ → ℕ → ℕ) (E) (e : E = fun v u b => kfold (fun s => D (v * 20 + s) u s b 0) 20) (h : Move f D) : Edge f E :=
  e ▸ fun _ u hu _ k => rep_L2 F 20 hu fun b => by rw [Finset.sum_apply, sum_mul]; /-> ⊢ Cd ((fun v u b => kfold (fun s => D (v * 20 + s) u s b 0) 20) x✝¹ u ↑b) (∑ i, (x✝ i ᵥ* TT u i) b * ↑(ho u ↑b)) (↑20 * (2.13 + ↑(rm u ↑b) / 500000)) -/ exact .fold fun s => h _ u hu _ (k s) s 0 b

open Lean in macro:max "inst% " s:str y:ident : term => do
  let rec go : List String → Array Term → MacroM Term
  | [], a => pure (Syntax.mkApp a[0]! (a.extract 1))
  | w :: l, a => do
    let x := mkIdent (if w.endsWith ".of" then w.toName else .mkSimple (w.replace "@" y.getId.eraseMacroScopes.toString))
    go l (a.push (← if w.startsWith "=" then `(by first | exact $x | exact rfl) else pure x))
  go (s.getString.splitOn " ") #[]
macro:max "vec% " x:ident : term => `((inst% "Vec.of @f @ @n @l @z @s =@s =@l =@z =@ =@n" $x))
macro:max "move% " x:ident : term => `(((inst% "Move.of F @d @ @n @1 @2 @3 @k @r =@1 =@2 =@3 =@k =@r =@d" $x) (vec% $x)))
macro:max "edge% " x:ident : term => `(((inst% "Edge.of F @d @e =@e" $x) (move% $x)))
open Lean in partial def peelGo (P pf : Expr) : Expr → Expr × Expr
  | .mdata _ b => peelGo P pf b
  | .letE n t v b d =>
    let (g, p) := peelGo P (mkApp2 (pf.liftLooseBVars 0 1) (.bvar 0) (mkApp2 (.const ``Eq.refl [1]) t (.bvar 0))) b
    (.forallE n t (.forallE (.mkSimple s!"={n}") (mkApp3 (.const ``Eq [1]) t (.bvar 0) (v.liftLooseBVars 0 1)) (g.liftLooseBVars 0 1) .default) .default, .letE n t v p d)
  | b => (.app P b, pf)
open Lean in
/-- Unfolds the right side of the goal, and turns its local definitions into variables with equations. -/
elab "unlet" : tactic => Elab.Tactic.liftMetaTactic fun g => do
  let .app P e := (← instantiateMVars (← g.getType)).consumeMData | failure
  let b := (← getConstInfo e.getAppFn.constName!).value!.beta e.getAppArgs
  let t := (peelGo P P b).1
  let m ← Meta.mkFreshExprSyntheticOpaqueMVar t
  g.assign (peelGo P (mkApp2 (.const ``id [0]) t m) b).2
  return [(← m.mvarId!.introNP t.getNumHeadForalls).2]

end Fx
end
end

section -- A.Gap

/-! A long ring is close to an open chain, if the transfer map contracts areas. -/
noncomputable section
set_option maxHeartbeats 200000
open Real Finset Matrix
namespace Mp
variable {ι σ τ : Type} [Fintype ι] [Fintype σ] [Fintype τ] [DecidableEq ι] {F : Module.End ℝ (Mat ι)} {θ : ℝ}
lemma dt_self (x : Mat ι) : dt x x = mn 1 1 x ^ 2 := by rw [mn_sq]; /-> ⊢ (dt x) x = ∑ i, ∑ j, (1 i * x i j * 1 j) ^ 2 -/ simp [dt, sq]
lemma dt_nn (x : Mat ι) : 0 ≤ dt x x := dt_self x ▸ sq_nonneg _
lemma dt_sq (x y : Mat ι) : dt x y ^ 2 ≤ dt x x * dt y y := by grw [← sq_abs, mn_cs (one_mul 1) (one_mul 1), mul_pow, dt_self, dt_self]
lemma dt_sub (x y z : Mat ι) (t : ℝ) : dt (x - t • y) z = dt x z - t * dt y z := by simp [dt_sy _ z]
def area (x y : Mat ι) := dt x x * dt y y - dt x y ^ 2
lemma area_sy (x y : Mat ι) : area x y = area y x := by rw [area, area, dt_sy x y, mul_comm]
lemma area_sub (x y : Mat ι) (t : ℝ) : area x (y - t • x) = area x y := by simp [area, dt_sub, dt_sy y x]; /-> ⊢ (dt x) x * ((dt y) y - t * (dt x) y - t * ((dt x) y - t * (dt x) x)) - ((dt x) y - t * (dt x) x) ^ 2 = (dt x) x * (dt y) y - (dt x) y ^ 2 -/ ring
lemma area_eq (x y : Mat ι) : ∃ t : ℝ, area x y = dt x x * dt (y - t • x) (y - t • x) := by
  use dt x y / dt x x
  --> ⊢ area x y = (dt x) x * (dt (y - ((dt x) y / (dt x) x) • x)) (y - ((dt x) y / (dt x) x) • x)
  rw [← area_sub x y (dt x y / dt x x), area, sub_eq_self]
  --> ⊢ (dt x) (y - ((dt x) y / (dt x) x) • x) ^ 2 = 0
  by_cases h : dt x x = 0 <;> simp [h]; /-> h : (dt x) x = 0  ⊢ (dt x) y = 0 -/ simpa [h] using dt_sq x y
def Gap (F : Module.End ℝ (Mat ι)) (θ : ℝ) := 0 ≤ θ ∧ ∀ x y, area (F x) (F y) ≤ θ ^ 2 * area x y
lemma Gap.of {a b : ℝ} (q : Mat ι) (a0 : 0 ≤ a) (b0 : 0 ≤ b) (h : ∀ x, dt (F x) (F x) ≤ a * dt x x)
    (g : ∀ x, dt q x = 0 → dt (F x) (F x) ≤ b * dt x x) : Gap F √(a * b) := by
  have k (x y) (z : dt q x = 0) : area (F x) (F y) ≤ √(a * b) ^ 2 * area x y := by
    obtain ⟨t, e⟩ := area_eq x y
    --> t : ℝ;  e : area x y = (dt x) x * (dt (y - t • x)) (y - t • x)
    grw [e, ← area_sub _ _ t, ← map_smul, ← map_sub, area, ← sq_nonneg (dt _ _), sq_sqrt (by positivity),
      mul_le_mul (g x z) (h _) (dt_nn _) (mul_nonneg b0 (dt_nn _))]; /-> ⊢ b * (dt x) x * (a * (dt (y - t • x)) (y - t • x)) - 0 ≤ a * b * ((dt x) x * (dt (y - t • x)) (y - t • x)) -/ linarith only
  refine ⟨by simp, fun x y => ?_⟩
  --> x y : Mat ι  ⊢ area (F x) (F y) ≤ √(a * b) ^ 2 * area x y
  by_cases z : dt q x = 0; /-> z : (dt q) x = 0 -/ exact k x y z
  --> z : ¬(dt q) x = 0
  simpa [area_sy (_ - _), area_sub] using k (y - (dt q y / dt q x) • x) x (by simp [z])
lemma Gap.pow (h : Gap F θ) (k : ℕ) : Gap (F ^ k) (θ ^ k) := ⟨pow_nonneg h.1 _, fun x y => by
  --> ⊢ area ((F ^ k) x) ((F ^ k) y) ≤ (θ ^ k) ^ 2 * area x y
  induction' k with k ih; /-> ⊢ area ((F ^ 0) x) ((F ^ 0) y) ≤ (θ ^ 0) ^ 2 * area x y -/ simp
  --> ih : area ((F ^ k) x) ((F ^ k) y) ≤ (θ ^ k) ^ 2 * area x y
  --> ⊢ area ((F ^ (k + 1)) x) ((F ^ (k + 1)) y) ≤ (θ ^ (k + 1)) ^ 2 * area x y
  grw [pow_succ' F, Module.End.mul_apply, Module.End.mul_apply, h.2, ih]; /-> ⊢ θ ^ 2 * ((θ ^ k) ^ 2 * area x y) ≤ (θ ^ (k + 1)) ^ 2 * area x y -/ exact le_of_eq (by ring)⟩
lemma Gap.det (h : Gap F θ) (a b x y) : |dt a (F x) * dt b (F y) - dt a (F y) * dt b (F x)| ≤ θ * mn 1 1 a * mn 1 1 b * mn 1 1 x * mn 1 1 y := by
  obtain ⟨t, e⟩ := area_eq (F x) (F y)
  --> t : ℝ;  e : area (F x) (F y) = (dt (F x)) (F x) * (dt (F y - t • F x)) (F y - t • F x)
  have k : area x y ≤ dt x x * dt y y := sub_le_self _ (sq_nonneg _)
  have := h.1
  --> this : 0 ≤ θ
  refine abs_le_of_sq_le_sq (le_trans (b := dt a a * dt b b * area (F x) (F y)) ?_ ?_) (by positivity); swap
  --> ⊢ (dt a) a * (dt b) b * area (F x) (F y) ≤ (θ * (mn 1 1) a * (mn 1 1) b * (mn 1 1) x * (mn 1 1) y) ^ 2
  · simp only [dt_self] at k ⊢; grw [h.2, k]; /-> k : area x y ≤ (mn 1 1) x ^ 2 * (mn 1 1) y ^ 2  ⊢ (mn 1 1) a ^ 2 * (mn 1 1) b ^ 2 * (θ ^ 2 * ((mn 1 1) x ^ 2 * (mn 1 1) y ^ 2)) ≤ … -/ linarith only
  --> ⊢ ((dt a) (F x) * (dt b) (F y) - (dt a) (F y) * (dt b) (F x)) ^ 2 ≤ (dt a) a * (dt b) b * area (F x) (F y)
  rw [e]; generalize F x = x, F y = y
  --> e : area (F x✝) (F y✝) = (dt (F x✝)) (F x✝) * (dt (F y✝ - t • F x✝)) (F y✝ - t • F x✝)
  --> k : area x✝ y✝ ≤ (dt x✝) x✝ * (dt y✝) y✝
  --> ⊢ ((dt a) x * (dt b) y - (dt a) y * (dt b) x) ^ 2 ≤ (dt a) a * (dt b) b * ((dt x) x * (dt (y - t • x)) (y - t • x))
  have c := dt_sq (dt a x • b - dt b x • a) (y - t • x)
  --> c : (dt ((dt a) x • b - (dt b) x • a)) (y - t • x) ^ 2 ≤ (dt ((dt a) x • b - (dt b) x • a)) ((dt a) x • b - (dt b) x • a) * (dt (y - t • x)) (y - t • x)
  have sm (t : ℝ) (x y : Mat ι) : dt (t • x) y = t * dt x y := by simp [dt_sy _ y]
  have : dt (dt a x • b - dt b x • a) (dt a x • b - dt b x • a) ≤ dt a a * dt b b * dt x x := by
    have k := dt_sq (dt x x • a - dt a x • x) (dt x x • b - dt b x • x)
    --> k : (dt ((dt x) x • a - (dt a) x • x)) ((dt x) x • b - (dt b) x • x) ^ 2 ≤ (dt ((dt x) x • a - (dt a) x • x)) ((dt x) x • a - (dt a) x • x) * (dt ((dt x) x • b - (dt b) x • x)) ((dt x) x • b - (dt b) x • x)
    simp [dt_sub, sm, dt_sy x a, dt_sy x b, dt_sy b a] at k ⊢
    --> k : ((dt x) x * ((dt x) x * (dt a) b - (dt b) x * (dt a) x) - (dt a) x * ((dt x) x * (dt b) x - (dt b) x * (dt x) x)) ^ 2 ≤ ((dt x) x * ((dt x) x * (dt a) a - (dt a) x * (dt a) x) - (dt a) x * ((dt x) x * (dt a) x - (dt a) x * (dt x) x)) * ((dt x) x * ((dt x) x * (dt b) b - (dt b) x * (dt b) x) - (dt b) x * ((dt x) x * (dt b) x - (dt b) x * (dt x) x))
    --> ⊢ (dt a) x * ((dt a) x * (dt b) b - (dt b) x * (dt a) b) ≤ (dt a) a * (dt b) b * (dt x) x + (dt b) x * ((dt a) x * (dt a) b - (dt b) x * (dt a) a)
    obtain z | z := (dt_nn x).eq_or_lt'
    --> z : (dt x) x = 0
    · simp [show ∀ a, dt a x = 0 by simpa [z] using (dt_sq · x)]
    --> z : 0 < (dt x) x
    exact le_of_mul_le_mul_left (by linarith only [k, (by positivity : 0 ≤ dt x x ^ 4 * dt a b ^ 2)]) (pow_pos z 3)
  have p := dt_nn (y - t • x)
  --> p : 0 ≤ (dt (y - t • x)) (y - t • x)
  grw [← mul_assoc, ← this, ← c]; simp [dt_sub, sm]; /-> ⊢ … ≤ ((dt a) x * ((dt b) y - t * (dt b) x) - (dt b) x * ((dt a) y - t * (dt a) x)) ^ 2 -/ linarith only

def str (F : Module.End ℝ (Mat ι)) := ∑ i, ∑ j, F (single i j 1) i j
lemma tf_single (X Y : σ → Mat ι) (i j a b) : tf X Y (single i j 1) a b = ∑ s, X s i a * Y s j b := by
  simp [tf, Matrix.sum_apply, mul_apply, single_apply, ite_and]
lemma str_tf (X Y : σ → Mat ι) : str (tf X Y) = ∑ s, (X s).trace * (Y s).trace := by
  simp only [str, tf_single, trace, sum_mul_sum]; /-> ⊢ ∑ x, ∑ x_1, ∑ s, X s x x * Y s x_1 x_1 = ∑ s, ∑ i, ∑ j, Matrix.diag (X s) i * Matrix.diag (Y s) j -/ exact sum_comm_cycle
lemma expand (x : Mat ι) : ∑ i, ∑ j, x i j • single i j (1 : ℝ) = x := by simp [← matrix_eq_sum_single]
lemma str_comm (F G : Module.End ℝ (Mat ι)) : str (F * G) = str (G * F) := by
  have (F : _) : str F = LinearMap.trace ℝ (Mat ι) F := by
    simp [LinearMap.trace_eq_matrix_trace ℝ (stdBasis ℝ ι ι), trace, LinearMap.toMatrix_apply, Fintype.sum_prod_type, stdBasis_eq_single]
    --> ⊢ str F = ∑ x, ∑ x_1, ((stdBasis ℝ ι ι).repr (F (single x x_1 1))) (x, x_1)
    simp [str, stdBasis]
  rw [this, this, LinearMap.trace_mul_comm]

lemma Gap.base (h : Gap F θ) (p q) (X Y : σ → Mat ι) (M M' : τ → Mat ι) : |str (tf M M' * F * tf X Y) * dt q (F p) - dt q (F (tf X Y (tf M M' (F p))))| ≤
    θ * mn 1 1 p * mn 1 1 q * (wn 1 1 M * wn 1 1 M') * (wn 1 1 X * wn 1 1 Y) := by
  let r {σ : Type} [Fintype σ] (X : σ → Mat ι) (i) := √(∑ a, ∑ s, X s i a ^ 2)
  have c {σ : Type} [Fintype σ] (X : σ → Mat ι) : L2 (r X) = wn 1 1 X := by
    rw [wn_eq, ← sum_comm_cycle, L2_eq]; congr! 2; rw [sq_sqrt (by positivity)]; /-> x✝ : ι;  a✝ : x✝ ∈ univ  ⊢ ∑ a, ∑ s, X s x✝ a ^ 2 = ∑ y, ∑ z, (1 x✝ * X z x✝ y * 1 y) ^ 2 -/ simp
  have a (M : τ → _) (X : σ → _) : ∑ i, r (tp M) i * r X i ≤ wn 1 1 M * wn 1 1 X := by grw [← wn_tp, ← c, ← c, ← L2_cs, ← le_abs_self]
  have b {σ : Type} [Fintype σ] (X Y : σ → Mat ι) (i j) : mn 1 1 (tf X Y (single i j 1)) ≤ r X i * r Y j := by
    refine le_of_sq_le_sq ?_ (by positivity)
    --> ⊢ (mn 1 1) ((tf X Y) (single i j 1)) ^ 2 ≤ (r X i * r Y j) ^ 2
    rw [mul_pow, sq_sqrt (by positivity), sq_sqrt (by positivity), mn_sq, sum_mul_sum]; gcongr 2
    --> a✝¹ : i ∈ univ;  a✝ : j ∈ univ
    --> ⊢ (1 i * (tf X Y) (single i✝ j✝ 1) i j * 1 j) ^ 2 ≤ (∑ s, X s i✝ i ^ 2) * ∑ s, Y s j✝ j ^ 2
    simp [tf_single, sum_mul_sq_le_sq_mul_sq]
  have := h.1
  --> this : 0 ≤ θ
  trans θ * mn 1 1 p * mn 1 1 q * ((∑ i, r (tp M) i * r X i) * ∑ i, r (tp M') i * r Y i); swap
  --> ⊢ θ * (mn 1 1) p * (mn 1 1) q * ((∑ i, r (tp M) i * r X i) * ∑ i, r (tp M') i * r Y i) ≤ …
  · grw [a, a]; /-> ⊢ θ * (mn 1 1) p * (mn 1 1) q * ((wn 1 1) M * (wn 1 1) X * ((wn 1 1) M' * (wn 1 1) Y)) ≤ … -/ linarith only
  --> ⊢ … ≤ θ * (mn 1 1) p * (mn 1 1) q * ((∑ i, r (tp M) i * r X i) * ∑ i, r (tp M') i * r Y i)
  rw [← expand (tf M M' (F p))]
  --> ⊢ |… - (dt q) (F ((tf X Y) (∑ i, ∑ j, (tf M M') (F p) i j • single i j 1)))| ≤ …
  rw [sum_mul_sum]; simp only [str, map_sum, sum_mul, ← sum_sub_distrib, mul_sum]
  --> ⊢ |∑ x, ∑ x_1, ((tf M M' * F * tf X Y) (single x x_1 1) x x_1 * (dt q) (F p) - (dt q) (F ((tf X Y) ((tf M M') (F p) x x_1 • single x x_1 1))))| ≤ ∑ x, ∑ i, θ * (mn 1 1) p * (mn 1 1) q * (r (tp M) x * r X x * (r (tp M') i * r Y i))
  iterate 2 refine (abs_sum_le_sum_abs ..).trans (sum_le_sum fun _ _ => ?_)
  --> x✝³ : ι;  x✝² : x✝³ ∈ univ;  x✝¹ : ι;  x✝ : x✝¹ ∈ univ
  --> ⊢ |(tf M M' * F * tf X Y) (single x✝³ x✝¹ 1) x✝³ x✝¹ * (dt q) (F p) - (dt q) (F ((tf X Y) ((tf M M') (F p) x✝³ x✝¹ • single x✝³ x✝¹ 1)))| ≤ θ * (mn 1 1) p * (mn 1 1) q * (r (tp M) x✝³ * r X x✝³ * (r (tp M') x✝¹ * r Y x✝¹))
  rename_i i _ j _
  --> i : ι;  x✝¹ : i ∈ univ;  j : ι;  x✝ : j ∈ univ
  --> ⊢ |(tf M M' * F * tf X Y) (single i j 1) i j * (dt q) (F p) - (dt q) (F ((tf X Y) ((tf M M') (F p) i j • single i j 1)))| ≤ θ * (mn 1 1) p * (mn 1 1) q * (r (tp M) i * r X i * (r (tp M') j * r Y j))
  have e (x : Mat ι) : dt (single i j 1) x = x i j := by simp [dt, single_apply, ite_and]
  have k := h.det (tf (tp M) (tp M') (single i j 1)) q (tf X Y (single i j 1)) p
  --> k : |(dt ((tf (tp M) (tp M')) (single i j 1))) (F ((tf X Y) (single i j 1))) * (dt q) (F p) - (dt ((tf (tp M) (tp M')) (single i j 1))) (F p) * (dt q) (F ((tf X Y) (single i j 1)))| ≤ θ * (mn 1 1) ((tf (tp M) (tp M')) (single i j 1)) * (mn 1 1) q * (mn 1 1) ((tf X Y) (single i j 1)) * (mn 1 1) p
  simp only [dt_sy (tf _ _ _), ← tf_adj, e] at k
  --> k : |(tf M M') (F ((tf X Y) (single i j 1))) i j * (dt q) (F p) - (tf M M') (F p) i j * …| ≤ …
  grw [b, b] at k
  --> k : … ≤ θ * (r (tp M) i * r (tp M') j) * (mn 1 1) q * (r X i * r Y j) * (mn 1 1) p
  simp only [map_smul, smul_eq_mul, Module.End.mul_apply]; /-> ⊢ |(tf M M') (F ((tf X Y) (single i j 1))) i j * (dt q) (F p) - (tf M M') (F p) i j * (dt q) (F ((tf X Y) (single i j 1)))| ≤ … -/ linarith only [k]

def Drift (M : σ → Mat ι) (a : ℕ → ι → ℝ) (J : ℕ) := a 0 = 1 ∧ ∀ j < J, OB M (a j) (a (j + 1)) ∧ OB (tp M) (a j) (a (j + 1))
theorem Gap.ring {M M' : τ → Mat ι} (h : Gap (tf M M') θ) {a J} (k : ℕ) (d1 : Drift M a J) (d2 : Drift M' a J) (p q) (j) (hj : j ≤ J) (X Y : σ → Mat ι) :
    |str (tf M M' ^ (k + 2 * j + 1) * tf X Y) * dt q ((tf M M' ^ k) p) - dt q ((tf M M' ^ (k + j)) (tf X Y ((tf M M' ^ (k + j + 1)) p)))| ≤
    θ ^ k * mn 1 1 p * mn 1 1 q * (wn 1 1 M * wn 1 1 M') * (wn (a j) (a j) X * wn (a j) (a j) Y) := by
  induction' j with j ih generalizing σ
  --> hj : 0 ≤ J
  --> ⊢ |str (tf M M' ^ (k + 2 * 0 + 1) * tf X Y) * (dt q) ((tf M M' ^ k) p) - (dt q) ((tf M M' ^ (k + 0)) ((tf X Y) ((tf M M' ^ (k + 0 + 1)) p)))| ≤ … * ((wn (a 0) (a 0)) X * (wn (a 0) (a 0)) Y)
  · rw [d1.1, pow_succ']; /-> ⊢ |str (tf M M' * tf M M' ^ k * tf X Y) * (dt q) ((tf M M' ^ k) p) - (dt q) ((tf M M' ^ (k + 0)) ((tf X Y) ((tf M M' * tf M M' ^ k) p)))| ≤ … * ((wn 1 1) X * (wn 1 1) Y) -/ exact (h.pow k).base ..
  --> ih : ∀ {σ : Type} [inst : Fintype σ], j ≤ J → ∀ (X Y : σ → Mat ι), |str (tf M M' ^ (k + 2 * j + 1) * tf X Y) * (dt q) ((tf M M' ^ k) p) - (dt q) ((tf M M' ^ (k + j)) ((tf X Y) ((tf M M' ^ (k + j + 1)) p)))| ≤ θ ^ k * (mn 1 1) p * (mn 1 1) q * ((wn 1 1) M * (wn 1 1) M') * ((wn (a j) (a j)) X * (wn (a j) (a j)) Y)
  --> hj : j + 1 ≤ J
  --> ⊢ |str (tf M M' ^ (k + 2 * (j + 1) + 1) * tf X Y) * (dt q) ((tf M M' ^ k) p) - (dt q) ((tf M M' ^ (k + (j + 1))) ((tf X Y) ((tf M M' ^ (k + (j + 1) + 1)) p)))| ≤ … * ((wn (a (j + 1)) (a (j + 1))) X * (wn (a (j + 1)) (a (j + 1))) Y)
  have := h.1
  --> this : 0 ≤ θ
  specialize ih (by omega) (M ⊠ X ⊠ M) (M' ⊠ Y ⊠ M')
  --> ih : |str (tf M M' ^ (k + 2 * j + 1) * tf (M ⊠ X ⊠ M) (M' ⊠ Y ⊠ M')) * (dt q) ((tf M M' ^ k) p) - (dt q) ((tf M M' ^ (k + j)) ((tf (M ⊠ X ⊠ M) (M' ⊠ Y ⊠ M')) ((tf M M' ^ (k + j + 1)) p)))| ≤ … * ((wn (a j) (a j)) (M ⊠ X ⊠ M) * (wn (a j) (a j)) (M' ⊠ Y ⊠ M'))
  grw [(d1.2 j hj).2.right, (d1.2 j hj).1.left, (d2.2 j hj).2.right, (d2.2 j hj).1.left, tf_mu, tf_mu, ← mul_assoc, ← mul_assoc, str_comm,
    ← mul_assoc, ← pow_succ, ← pow_succ'] at ih
  --> ih : |str (tf M M' ^ (k + 2 * j + 1 + 1 + 1) * tf X Y) * (dt q) ((tf M M' ^ k) p) - (dt q) ((tf M M' ^ (k + j)) ((tf M M' * (tf X Y * tf M M')) ((tf M M' ^ (k + j + 1)) p)))| ≤ … * ((wn (a (j + 1)) (a (j + 1))) X * (wn (a (j + 1)) (a (j + 1))) Y)
  rw [pow_succ' _ (k + (j + 1))]; nth_rw 1 [← add_assoc, pow_succ _ (k + j)]; /-> ⊢ |… - (dt q) ((tf M M' ^ (k + j) * tf M M') ((tf X Y) ((tf M M' * tf M M' ^ (k + (j + 1))) p)))| ≤ … -/ exact ih

lemma tf_pow_adj (M M' : τ → Mat ι) (k : ℕ) (p q) : dt q ((tf M M' ^ k) p) = dt ((tf (tp M) (tp M') ^ k) q) p := by
  induction' k with k ih generalizing p; /-> ⊢ (dt q) ((tf M M' ^ 0) p) = (dt ((tf (tp M) (tp M') ^ 0) q)) p -/ rfl
  --> ih : ∀ (p : Mat ι), (dt q) ((tf M M' ^ k) p) = (dt ((tf (tp M) (tp M') ^ k) q)) p
  --> ⊢ (dt q) ((tf M M' ^ (k + 1)) p) = (dt ((tf (tp M) (tp M') ^ (k + 1)) q)) p
  rw [pow_succ, pow_succ']; /-> ⊢ (dt q) ((tf M M' ^ k * tf M M') p) = (dt ((tf (tp M) (tp M') * tf (tp M) (tp M') ^ k) q)) p -/ exact (ih _).trans (tf_adj.trans (dt_sy ..))

open MatrixOrder
variable {M : τ → Mat ι} {w : ι → ℝ} {x y z : Mat ι}
def dg (w : ι → ℝ) : Mat ι := diagonal (w ^ 2)
lemma dg0 : 0 ≤ dg w := (PosSemidef.diagonal (sq_nonneg <| w ·)).nonneg
lemma tf_mono (h : x ≤ y) : tf M M x ≤ tf M M y := sum_le_sum fun s _ => star_left_conjugate_le_conjugate h (M s)
lemma dt_mono (h : x ≤ y) (z0 : 0 ≤ z) : dt z x ≤ dt z y := by
  simpa [dt, dotProduct, mulVec, mul_sub] using (z0.posSemidef.hadamard (Matrix.le_iff.1 h)).dotProduct_mulVec_nonneg 1
lemma dt_dg : dt (dg w) (tf M M (dg w)) = wn w w M ^ 2 := by
  rw [tf_mid, wn_sq]; simp [dt, dg]; congr! 3; /-> x✝² : τ;  a✝² : x✝² ∈ univ;  x✝¹ : ι;  a✝¹ : x✝¹ ∈ univ;  x✝ : ι;  a✝ : x✝ ∈ univ  ⊢ M x✝² x✝¹ x✝ * w x✝ ^ 2 * (w x✝¹ ^ 2 * M x✝² x✝¹ x✝) = (w x✝¹ * M x✝² x✝¹ x✝ * w x✝) ^ 2 -/ ring
lemma OB.pow (h : OB M w w) (k : ℕ) : (tf M M ^ k) (dg w) ∈ Set.Icc 0 (dg w) := by
  induction' k with k ih; /-> ⊢ (tf M M ^ 0) (dg w) ∈ Set.Icc 0 (dg w) -/ exact ⟨dg0, le_rfl⟩
  --> ih : (tf M M ^ k) (dg w) ∈ Set.Icc 0 (dg w)  ⊢ (tf M M ^ (k + 1)) (dg w) ∈ Set.Icc 0 (dg w)
  rw [pow_succ', Module.End.mul_apply]
  --> ⊢ (tf M M) ((tf M M ^ k) (dg w)) ∈ Set.Icc 0 (dg w)
  refine ⟨(map_zero _).ge.trans (tf_mono (M := M) ih.1), (tf_mono (M := M) ih.2).trans (PosSemidef.of_dotProduct_mulVec_nonneg ?_ fun v => ?_)⟩
  --> ⊢ (dg w - (tf M M) (dg w)).IsHermitian
  · simp [IsHermitian, tf, transpose_sum, dg, mul_assoc]
  --> v : ι → ℝ  ⊢ 0 ≤ star v ⬝ᵥ (dg w - (tf M M) (dg w)) *ᵥ v
  have (v : ι → ℝ) : v ⬝ᵥ dg w *ᵥ v = ∑ i, (w i * v i) ^ 2 := sum_congr rfl fun _ _ => by simp [dg, mulVec_diagonal]; /-> x✝¹ : ι;  x✝ : x✝¹ ∈ univ  ⊢ v x✝¹ * (w x✝¹ ^ 2 * v x✝¹) = (w x✝¹ * v x✝¹) ^ 2 -/ ring
  simp only [star_trivial, sub_mulVec, dotProduct_sub, sub_nonneg, tf_eq, sum_mulVec, dotProduct_sum, ← mulVec_mulVec, dotProduct_mulVec v _ᵀ, vecMul_transpose, this]
  --> ⊢ ∑ x, ∑ i, (w i * (M x *ᵥ v) i) ^ 2 ≤ ∑ i, (w i * v i) ^ 2
  exact h v
lemma OB.low (h : OB M w w) (g : OB (tp M) w w) (k : ℕ) :
    dt (dg w) (dg w) - k * (dt (dg w) (dg w) - wn w w M ^ 2) ≤ dt (dg w) ((tf M M ^ k) (dg w)) := by
  induction' k with k ih; /-> ⊢ (dt (dg w)) (dg w) - ↑0 * ((dt (dg w)) (dg w) - (wn w w) M ^ 2) ≤ (dt (dg w)) ((tf M M ^ 0) (dg w)) -/ simp
  --> ih : (dt (dg w)) (dg w) - ↑k * ((dt (dg w)) (dg w) - (wn w w) M ^ 2) ≤ (dt (dg w)) ((tf M M ^ k) (dg w))
  --> ⊢ (dt (dg w)) (dg w) - ↑(k + 1) * … ≤ (dt (dg w)) ((tf M M ^ (k + 1)) (dg w))
  have := dt_mono (h.pow k).2 (sub_nonneg.2 (g.pow 1).2)
  --> this : (dt (dg w - (tf (tp M) (tp M) ^ 1) (dg w))) ((tf M M ^ k) (dg w)) ≤ (dt (dg w - (tf (tp M) (tp M) ^ 1) (dg w))) (dg w)
  simp [dt_sy (_ - _), ← tf_adj, dt_dg] at this
  --> this : (dt ((tf M M ^ k) (dg w))) (dg w) ≤ (dt (dg w)) (dg w) - (wn w w) M ^ 2 + (dt (dg w)) ((tf M M) ((tf M M ^ k) (dg w)))
  simp [pow_succ' (tf M M)]; /-> ⊢ (dt (dg w)) (dg w) ≤ (dt (dg w)) ((tf M M) ((tf M M ^ k) (dg w))) + (↑k + 1) * … -/ linarith [dt_sy (dg w) ((tf M M ^ k) (dg w))]
lemma OB.chain (h : OB M w w) (g : OB (tp M) w w) (k l : ℕ) (X : σ → Mat ι) : dt (dg w) ((tf M M ^ k) (tf X X ((tf M M ^ l) (dg w)))) ≤ wn w w X ^ 2 := by
  grw [tf_pow_adj, dt_mono (tf_mono (h.pow l).2) (g.pow k).1, dt_sy, dt_mono (g.pow k).2 ((map_zero _).ge.trans (tf_mono dg0)), dt_sy, dt_dg]

end Mp
end
end

section -- A.Sums

/-! Weighted sums over configurations of discrete spins. -/
noncomputable section
open Real Finset
namespace Hx
structure Rule (S : Type) where
  (x w : S → ℝ)
  w0 : ∀ a, 0 < w a
  x1 : ∀ a, |x a| ≤ 1
variable {S α β : Type} [Fintype S] [Inhabited S] [DecidableEq α] [DecidableEq β] (R : Rule S)
  {A B : Finset α} {F G : (α → S) → ℝ}

def res (A : Finset α) (s : α → S) (i : α) := if i ∈ A then s i else default
def cfg (A : Finset α) : Finset (α → S) := Set.Finite.toFinset (s := {s | ∀ i ∉ A, s i = default}) <|
  .of_finite_image (f := fun s (i : A) => s i) (Set.toFinite _) fun s hs t ht e => funext fun i =>
    if h : i ∈ A then congrFun e ⟨i, h⟩ else (hs i h).trans (ht i h).symm
lemma mem_cfg {s : α → S} : s ∈ cfg A ↔ ∀ i ∉ A, s i = default := Set.Finite.mem_toFinset _
@[simp] lemma res_mem (s : α → S) : res A s ∈ cfg A := mem_cfg.2 fun _ h => if_neg h
lemma cfg_ext {s t : α → S} (hs : s ∈ cfg A) (ht : t ∈ cfg A) (h : ∀ i ∈ A, s i = t i) : s = t := by
  rw [mem_cfg] at hs ht; /-> hs : ∀ i ∉ A, s i = default;  ht : ∀ i ∉ A, t i = default -/ grind
namespace Rule
def wt (A : Finset α) (s : α → S) := ∏ i ∈ A, R.w (s i)
lemma wt_pos (A : Finset α) (s) : 0 < R.wt A s := prod_pos fun _ _ => R.w0 _
def E (A : Finset α) (F : (α → S) → ℝ) := ∑ s ∈ cfg A, R.wt A s * F s
lemma E_congr (h : ∀ s ∈ cfg A, F s = G s) : R.E A F = R.E A G := sum_congr rfl fun s k => by rw [h s k]
@[gcongr] lemma E_mono (h : ∀ s ∈ cfg A, F s ≤ G s) : R.E A F ≤ R.E A G :=
  sum_le_sum fun s k => mul_le_mul_of_nonneg_left (h s k) (R.wt_pos ..).le
lemma E_nn (h : ∀ s, 0 ≤ F s) : 0 ≤ R.E A F := sum_nonneg fun s _ => mul_nonneg (R.wt_pos ..).le (h s)
lemma E_pos' (h : ∀ s ∈ cfg A, 0 ≤ F s) {s} (hs : s ∈ cfg A) (k : 0 < F s) : 0 < R.E A F :=
  sum_pos' (fun s k => mul_nonneg (R.wt_pos ..).le (h s k)) ⟨s, hs, mul_pos (R.wt_pos ..) k⟩
lemma E_pos (h : ∀ s, 0 < F s) : 0 < R.E A F := R.E_pos' (fun s _ => (h s).le) (res_mem default) (h _)
lemma mul_E (c : ℝ) : c * R.E A F = R.E A fun s => c * F s := by simp [E, mul_sum, mul_left_comm]
lemma E_mul (c : ℝ) : R.E A F * c = R.E A fun s => F s * c := by simp [E, sum_mul, mul_assoc]
lemma E_add : R.E A (fun s => F s + G s) = R.E A F + R.E A G := by simp [E, mul_add, sum_add_distrib]
lemma E_sub : R.E A (fun s => F s - G s) = R.E A F - R.E A G := by simp [E, mul_sub]
lemma E_sum {γ} (t : Finset γ) (F : γ → (α → S) → ℝ) : R.E A (fun s => ∑ i ∈ t, F i s) = ∑ i ∈ t, R.E A (F i) := by
  simp only [E, mul_sum]; /-> ⊢ ∑ x ∈ cfg A, ∑ i ∈ t, R.wt A x * F i x = ∑ i ∈ t, ∑ s ∈ cfg A, R.wt A s * F i s -/ exact sum_comm
lemma E_comm (B : Finset β) (F : (α → S) → (β → S) → ℝ) : (R.E A fun s => R.E B (F s)) = R.E B fun t => R.E A (F · t) :=
  (R.E_sum ..).trans (sum_congr rfl fun _ _ => (R.mul_E _).symm)

lemma E_bij {B : Finset β} {G} (f : α → β) (hf : Set.BijOn f A B)
    (h : ∀ s ∈ cfg A, ∀ t ∈ cfg B, (∀ i ∈ A, s i = t (f i)) → F s = G t) : R.E A F = R.E B G := by
  refine (sum_nbij (fun t => res A fun i => t (f i)) (by simp) (fun s hs t ht e => cfg_ext hs ht fun j hj => ?_) (fun s hs => ?_) fun t ht => ?_).symm
  --> s : β → S;  hs : s ∈ ↑(cfg B);  t : β → S;  ht : t ∈ ↑(cfg B)
  --> e : (fun t => res A fun i => t (f i)) s = (fun t => res A fun i => t (f i)) t;  j : β;  hj : j ∈ B
  --> ⊢ s j = t j
  · obtain ⟨i, hi : i ∈ A, rfl⟩ := hf.2.2 hj
    --> i : α;  hi : i ∈ A;  hj : f i ∈ B  ⊢ s (f i) = t (f i)
    simpa [res, hi] using congrFun e i
  --> s : α → S;  hs : s ∈ ↑(cfg A)  ⊢ s ∈ (fun t => res A fun i => t (f i)) '' ↑(cfg B)
  · refine ⟨res B (Function.extend (fun i : A => f i) (s ·) default), res_mem _, cfg_ext (res_mem _) hs fun i hi => ?_⟩
    --> i : α;  hi : i ∈ A
    --> ⊢ (fun t => res A fun i => t (f i)) (res B (Function.extend (fun i => f ↑i) (fun x => s ↑x) default)) i = s i
    exact (if_pos hi).trans ((if_pos (hf.1 hi)).trans (hf.2.1.injective.extend_apply _ _ ⟨i, hi⟩))
  --> t : β → S;  ht : t ∈ cfg B
  --> ⊢ R.wt B t * G t = R.wt A (res A fun i => t (f i)) * F (res A fun i => t (f i))
  · rw [h _ (res_mem _) t ht fun _ h => if_pos h]
    --> ⊢ R.wt B t * G t = R.wt A (res A fun i => t (f i)) * G t
    congr 1
    --> ⊢ R.wt B t = R.wt A (res A fun i => t (f i))
    exact (prod_nbij f hf.1 hf.2.1 hf.2.2 (by simp +contextual [res])).symm
lemma E_inv {B : Finset β} {G} (f : α → β) (g : β → α) (hf : ∀ i ∈ A, f i ∈ B ∧ g (f i) = i) (hg : ∀ i ∈ B, g i ∈ A ∧ f (g i) = i)
    (h : ∀ t ∈ cfg B, F (res A fun i => t (f i)) = G t) : R.E A F = R.E B G :=
  R.E_bij f ⟨fun i h => (hf i h).1, fun _ _ _ _ _ => by grind, fun i h => ⟨_, hg i h⟩⟩ fun s hs t ht e =>
    h t ht ▸ congrArg F (cfg_ext hs (res_mem _) (by simp +contextual [res, e]))

lemma E_union (h : Disjoint A B) : R.E (A ∪ B) F = R.E A fun s => R.E B fun t => F fun i => if i ∈ A then s i else t i := by
  simp only [E, mul_sum, ← sum_product', wt, prod_union h, mul_assoc]
  --> ⊢ ∑ x ∈ cfg (A ∪ B), (∏ i ∈ A, R.w (x i)) * ((∏ i ∈ B, R.w (x i)) * F x) = ∑ x ∈ cfg A ×ˢ cfg B, (∏ i ∈ A, R.w (x.1 i)) * ((∏ i ∈ B, R.w (x.2 i)) * F fun i => if i ∈ A then x.1 i else x.2 i)
  rw [disjoint_left] at h
  --> h : ∀ ⦃a : α⦄, a ∈ A → a ∉ B
  refine (sum_nbij' (fun p i => if i ∈ A then p.1 i else p.2 i) (fun s => (res A s, res B s)) ?_ ?_ ?_ ?_ fun p _ => ?_).symm
  --> ⊢ ∀ a ∈ cfg A ×ˢ cfg B, (fun i => if i ∈ A then a.1 i else a.2 i) ∈ cfg (A ∪ B)
  iterate 4 simp [mem_cfg, funext_iff, res] <;> grind
  --> p : (α → S) × (α → S);  x✝ : p ∈ cfg A ×ˢ cfg B
  --> ⊢ (∏ i ∈ A, R.w (p.1 i)) * ((∏ i ∈ B, R.w (p.2 i)) * F fun i => if i ∈ A then p.1 i else p.2 i) = (∏ i ∈ A, R.w ((fun i => if i ∈ A then p.1 i else p.2 i) i)) * ((∏ i ∈ B, R.w ((fun i => if i ∈ A then p.1 i else p.2 i) i)) * F fun i => if i ∈ A then p.1 i else p.2 i)
  congr! 3 <;> grind
lemma E_empty : R.E ∅ F = F fun _ => default := by
  rw [E, show cfg (∅ : Finset α) = {fun _ => (default : S)} by ext; simp [mem_cfg, funext_iff]]; /-> ⊢ ∑ s ∈ {fun x => default}, R.wt ∅ s * F s = F fun x => default -/ simp [wt]
lemma E_single (i) : R.E {i} F = ∑ a, R.w a * F (res {i} fun _ => a) := by
  refine (sum_nbij' (fun a => res {i} fun _ => a) (· i) ?_ ?_ ?_ (fun s h => cfg_ext (res_mem _) h ?_) ?_).symm <;> simp [res, wt]
lemma E_insert {i} (h : i ∉ A) : R.E (insert i A) F = R.E A fun s => ∑ a, R.w a * F (Function.update s i a) := by
  rw [insert_eq, R.E_union (by simpa), E_comm]; simp only [E_single]; congr! 5; /-> x✝¹ : α → S;  x✝ : S;  a✝ : x✝ ∈ univ  ⊢ (fun i_1 => if i_1 ∈ {i} then res {i} (fun x => x✝) i_1 else x✝¹ i_1) = Function.update x✝¹ i x✝ -/ grind [res]
end Rule

def cat (m : ℤ) (s t : ℤ → S) (i : ℤ) := if i < m then s i else t (i - m)
def rev (m : ℤ) (s : ℤ → S) := res (Ico 0 m) fun i => s (m - 1 - i)
macro "cf" : tactic => `(tactic| simp only [Hx.rev, Hx.res, Hx.cat, Finset.mem_Ico] <;> grind)
lemma rev_rev {m} {s : ℤ → S} (h : s ∈ cfg (Ico 0 m)) : rev m (rev m s) = s := cfg_ext (res_mem _) h (by cf)
lemma Rule.E_rev (m F) : R.E (Ico 0 m) F = R.E (Ico 0 m) fun s => F (rev m s) :=
  R.E_inv _ (m - 1 - ·) (by grind) (by grind) fun _ _ => rfl
lemma Rule.E_cat {n} (m k : ℤ) (h : 0 ≤ m ∧ 0 ≤ k ∧ n = m + k) (F) :
    R.E (Ico 0 n) F = R.E (Ico 0 m) fun s => R.E (Ico 0 k) fun t => F (cat m s t) := by
  rw [← Ico_union_Ico_eq_Ico h.1 (by omega), R.E_union (Ico_disjoint_Ico_consecutive ..)]
  --> ⊢ (R.E (Ico 0 m) fun s => R.E (Ico m n) fun t => F fun i => if i ∈ Ico 0 m then s i else t i) = …
  refine R.E_congr fun s hs => R.E_inv (· - m) (· + m) (by grind) (by grind) fun t ht => congrArg F ?_
  --> s : ℤ → S;  hs : s ∈ cfg (Ico 0 m);  t : ℤ → S;  ht : t ∈ cfg (Ico 0 k)
  --> ⊢ (fun i => if i ∈ Ico 0 m then s i else res (Ico m n) (fun i => t (i - m)) i) = cat m s t
  rw [mem_cfg] at hs ht; ext; /-> hs : ∀ i ∉ Ico 0 m, s i = default;  ht : ∀ i ∉ Ico 0 k, t i = default  ⊢ (if x✝ ∈ Ico 0 m then s x✝ else res (Ico m n) (fun i => t (i - m)) x✝) = cat m s t x✝ -/ cf

/-- Equal up to a factor `exp d`. -/
def Cls (d a b : ℝ) := a ≤ exp d * b ∧ b ≤ exp d * a
variable {a b c d e : ℝ}
lemma Cls.trans (h : Cls d a b) (k : Cls e b c) : Cls (d + e) a c :=
  ⟨by grw [h.1, k.1, exp_add, mul_assoc], by grw [k.2, h.2, add_comm, exp_add, mul_assoc]⟩
lemma Cls.mul {a' b'} (h : Cls d a b) (c0 : 0 ≤ c) (k : a' = c * a) (l : b' = c * b) : Cls d a' b' :=
  ⟨by grw [k, l, h.1, mul_left_comm], by grw [k, l, h.2, mul_left_comm]⟩
lemma Rule.E_cls (h : ∀ s ∈ cfg A, Cls d (F s) (G s)) : Cls d (R.E A F) (R.E A G) := by
  rw [Cls, R.mul_E, R.mul_E]; /-> ⊢ (R.E A F ≤ R.E A fun s => rexp d * G s) ∧ R.E A G ≤ R.E A fun s => rexp d * F s -/ exact ⟨R.E_mono fun s k => (h s k).1, R.E_mono fun s k => (h s k).2⟩
lemma Cls.log (h : Cls d a b) (b0 : 0 < b) : |log a - log b| ≤ d := by
  have a0 := pos_of_mul_pos_right (b0.trans_le h.2) (exp_nonneg _)
  --> a0 : 0 < a
  simpa [abs_sub_le_iff, log_mul, a0.ne', b0.ne'] using And.intro (log_le_log a0 h.1) (log_le_log b0 h.2)

end Hx
end
end

section -- A.Helix

/-! The energy on the helix with steps `N` and `N + 1`, as a sum of local terms. -/
noncomputable section
open Real Finset
namespace Hx
def Pl (N : ℤ) (x : ℤ → ℝ) (s : ℤ) := x (s + N) + x (s + N + 1) - x s - x (s + 2 * N + 1)
def Kk (N : ℤ) (x : ℤ → ℝ) (s : ℤ) := x s - x (s + 2 * N + 1) - x (s + 1) + x (s + 2 * N + 2)
def hl (N : ℤ) (x : ℤ → ℝ) (s : ℤ) := Pl N x s ^ 2 + Pl N x (s + 1) ^ 2 + Kk N x s ^ 2 / 2
def En (N t : ℤ) (x : ℤ → ℝ) := ∑ s ∈ Ico 0 t, hl N x s
variable {N t s r : ℤ} {x y : ℤ → ℝ}
lemma hl_nn : 0 ≤ hl N x s := by unfold hl; /-> ⊢ 0 ≤ Pl N x s ^ 2 + Pl N x (s + 1) ^ 2 + Kk N x s ^ 2 / 2 -/ positivity
lemma En_nn : 0 ≤ En N t x := sum_nonneg fun _ _ => hl_nn
lemma hl_congr (N0 : 0 ≤ N) (h : ∀ i j, s ≤ i ∧ i ≤ s + 2 * N + 2 ∧ i - s = j - r → x i = y j) : hl N x s = hl N y r := by
  unfold hl Pl Kk
  --> ⊢ (x (s + N) + x (s + N + 1) - x s - x (s + 2 * N + 1)) ^ 2 + (x (s + 1 + N) + x (s + 1 + N + 1) - x (s + 1) - x (s + 1 + 2 * N + 1)) ^ 2 + (x s - x (s + 2 * N + 1) - x (s + 1) + x (s + 2 * N + 2)) ^ 2 / 2 = (y (r + N) + y (r + N + 1) - y r - y (r + 2 * N + 1)) ^ 2 + (y (r + 1 + N) + y (r + 1 + N + 1) - y (r + 1) - y (r + 1 + 2 * N + 1)) ^ 2 + (y r - y (r + 2 * N + 1) - y (r + 1) + y (r + 2 * N + 2)) ^ 2 / 2
  congrm (?_ + ?_ - ?_ - ?_) ^ 2 + (?_ + ?_ - ?_ - ?_) ^ 2 + (?_ - ?_ - ?_ + ?_) ^ 2 / 2 <;> exact h _ _ (by omega)
lemma hl_rev : hl N (fun i => x (r - i)) s = hl N x (r - s - 2 * N - 2) := by
  unfold hl Pl Kk; ring_nf
lemma hl_shift : hl N (fun i => x (i + r)) s = hl N x (s + r) := by
  unfold hl Pl Kk; ring_nf
lemma hl_zero (N0 : 0 ≤ N) (h : ∀ i, s ≤ i ∧ i ≤ s + 2 * N + 2 → x i = 0) : hl N x s = 0 :=
  (hl_congr (y := 0) (r := s) N0 fun i _ _ => h i (by omega)).trans (by simp [hl, Pl, Kk])
lemma En_congr (N0 : 0 ≤ N) (h : ∀ i, 0 ≤ i → i < t + 2 * N + 2 → x i = y i) : En N t x = En N t y :=
  sum_congr rfl fun s hs => hl_congr N0 (by grind)
lemma En_rev : En N t (fun i => x (t + 2 * N + 1 - i)) = En N t x :=
  sum_equiv (.subLeft (t - 1)) (by simp; omega) fun s _ => by rw [hl_rev]; congr 1; simp; /-> ⊢ t + 2 * N + 1 - s - 2 * N - 2 = t - 1 - s -/ ring
lemma En_add (t0 : 0 ≤ t) (r0 : 0 ≤ r) : En N (t + r) x = En N t x + En N r fun i => x (i + t) := by
  rw [En, ← Ico_union_Ico_eq_Ico t0 (by omega), sum_union (Ico_disjoint_Ico_consecutive ..)]
  --> ⊢ ∑ x_1 ∈ Ico 0 t, hl N x x_1 + ∑ x_1 ∈ Ico t (t + r), hl N x x_1 = En N t x + En N r fun i => x (i + t)
  congr 1
  --> ⊢ ∑ x_1 ∈ Ico t (t + r), hl N x x_1 = En N r fun i => x (i + t)
  exact sum_equiv (.subRight t) (by simp; omega) fun s _ => by simp [hl_shift]

lemma _root_.HasSum.cg {f g : ℤ → ℝ} {a b} (h : HasSum f a) (e : ∀ s, f s = g s) (k : a = b) : HasSum g b :=
  funext e ▸ k ▸ h
lemma hsum {A : Finset ℤ} {V : ℤ → ℝ} (hV : ∀ s ∉ A, V s = 0) (F : ℤ → ℝ) (d) :
    HasSum (fun s => V (s + d) * F s) (∑ i ∈ A, V i * F (i - d)) := by
  rw [← (Equiv.subRight d).hasSum_iff]
  --> ⊢ HasSum ((fun s => V (s + d) * F s) ∘ ⇑(Equiv.subRight d)) (∑ i ∈ A, V i * F (i - d))
  simp only [Function.comp_def, Equiv.subRight_apply, sub_add_cancel]
  --> ⊢ HasSum (fun x => V x * F (x - d)) (∑ i ∈ A, V i * F (i - d))
  exact hasSum_sum_of_ne_finset_zero fun s hs => by simp [hV s hs]

/-- The adjoint of `(Pl, Kk)`. -/
def Adj (N : ℤ) (p k : ℤ → ℝ) (i : ℤ) := p (i - N) + p (i - N - 1) - p i - p (i - 2 * N - 1) +
  (k i - k (i - 2 * N - 1) - k (i - 1) + k (i - 2 * N - 2))
lemma adj_sum {A : Finset ℤ} (hy : ∀ s ∉ A, y s = 0) (p k : ℤ → ℝ) :
    HasSum (fun s => Pl N y s * p s + Kk N y s * k s) (∑ i ∈ A, y i * Adj N p k i) := by
  have h := hsum hy
  --> h : ∀ (F : ℤ → ℝ) (d : ℤ), HasSum (fun s => y (s + d) * F s) (∑ i ∈ A, y i * F (i - d))
  refine (((((h p N).add (h p (N + 1))).sub (h p 0)).sub (h p (2 * N + 1))).add
    ((((h k 0).sub (h k (2 * N + 1))).sub (h k 1)).add (h k (2 * N + 2)))).cg (fun s => ?_) ?_
  --> s : ℤ
  --> ⊢ y (s + N) * p s + y (s + (N + 1)) * p s - y (s + 0) * p s - y (s + (2 * N + 1)) * p s + (y (s + 0) * k s - y (s + (2 * N + 1)) * k s - y (s + 1) * k s + y (s + (2 * N + 2)) * k s) = Pl N y s * p s + Kk N y s * k s
  · unfold Pl Kk; /-> ⊢ … = (y (s + N) + y (s + N + 1) - y s - y (s + 2 * N + 1)) * p s + (y s - y (s + 2 * N + 1) - y (s + 1) + y (s + 2 * N + 2)) * k s -/ ring_nf
  --> ⊢ ∑ i ∈ A, y i * p (i - N) + ∑ i ∈ A, y i * p (i - (N + 1)) - ∑ i ∈ A, y i * p (i - 0) - ∑ i ∈ A, y i * p (i - (2 * N + 1)) + (∑ i ∈ A, y i * k (i - 0) - ∑ i ∈ A, y i * k (i - (2 * N + 1)) - ∑ i ∈ A, y i * k (i - 1) + ∑ i ∈ A, y i * k (i - (2 * N + 2))) = ∑ i ∈ A, y i * Adj N p k i
  · simp only [← sum_add_distrib, ← sum_sub_distrib, Adj]; congr! 1; /-> a✝ : x✝ ∈ A  ⊢ y x✝ * p (x✝ - N) + y x✝ * p (x✝ - (N + 1)) - y x✝ * p (x✝ - 0) - y x✝ * p (x✝ - (2 * N + 1)) + (y x✝ * k (x✝ - 0) - y x✝ * k (x✝ - (2 * N + 1)) - y x✝ * k (x✝ - 1) + y x✝ * k (x✝ - (2 * N + 2))) = y x✝ * (p (x✝ - N) + p (x✝ - N - 1) - p x✝ - p (x✝ - 2 * N - 1) + (k x✝ - k (x✝ - 2 * N - 1) - k (x✝ - 1) + k (x✝ - 2 * N - 2))) -/ ring_nf

def bl (a b : ℤ) (x : ℤ → ℝ) (s : ℤ) := if s ∈ Ico a b then x s else 0
def Grad (N t : ℤ) (x : ℤ → ℝ) := Adj N (fun s => 2 * (bl 0 t (Pl N x) s + bl 1 (t + 1) (Pl N x) s)) (bl 0 t (Kk N x))
lemma En_expand {A : Finset ℤ} (hy : ∀ s ∉ A, y s = 0) :
    En N t (x + y) = En N t x + ∑ i ∈ A, y i * Grad N t x i + En N t y := by
  have h := (adj_sum (N := N) hy (2 * bl 0 t (Pl N x)) (bl 0 t (Kk N x))).add
    ((Equiv.addRight (1 : ℤ)).hasSum_iff.2 (adj_sum (N := N) hy (2 * bl 1 (t + 1) (Pl N x)) 0))
  --> h : HasSum (fun b => Pl N y b * (2 * bl 0 t (Pl N x)) b + Kk N y b * bl 0 t (Kk N x) b + ((fun s => Pl N y s * (2 * bl 1 (t + 1) (Pl N x)) s + Kk N y s * 0 s) ∘ ⇑(Equiv.addRight 1)) b) (∑ i ∈ A, y i * Adj N (2 * bl 0 t (Pl N x)) (bl 0 t (Kk N x)) i + ∑ i ∈ A, y i * Adj N (2 * bl 1 (t + 1) (Pl N x)) 0 i)
  have e (s) : bl 1 (t + 1) (Pl N x) (s + 1) = if s ∈ Ico 0 t then Pl N x (s + 1) else 0 := by simp [bl]
  have k := h.unique (hasSum_sum_of_ne_finset_zero (s := Ico 0 t) fun s hs => by simp [e, bl.eq_1 0, hs])
  --> k : ∑ i ∈ A, y i * Adj N (2 * bl 0 t (Pl N x)) (bl 0 t (Kk N x)) i + ∑ i ∈ A, y i * Adj N (2 * bl 1 (t + 1) (Pl N x)) 0 i = ∑ b ∈ Ico 0 t, (Pl N y b * (2 * bl 0 t (Pl N x)) b + Kk N y b * bl 0 t (Kk N x) b + ((fun s => Pl N y s * (2 * bl 1 (t + 1) (Pl N x)) s + Kk N y s * 0 s) ∘ ⇑(Equiv.addRight 1)) b)
  rw [← sum_add_distrib] at k
  --> k : ∑ x_1 ∈ A, (y x_1 * Adj N (2 * bl 0 t (Pl N x)) (bl 0 t (Kk N x)) x_1 + y x_1 * Adj N (2 * bl 1 (t + 1) (Pl N x)) 0 x_1) = …
  rw [(sum_congr rfl fun i _ => _).trans k]
  --> ⊢ En N t (x + y) = En N t x + ∑ b ∈ Ico 0 t, (Pl N y b * (2 * bl 0 t (Pl N x)) b + Kk N y b * bl 0 t (Kk N x) b + ((fun s => Pl N y s * (2 * bl 1 (t + 1) (Pl N x)) s + Kk N y s * 0 s) ∘ ⇑(Equiv.addRight 1)) b) + En N t y
  · simp only [En, ← sum_add_distrib]
    --> ⊢ ∑ s ∈ Ico 0 t, hl N (x + y) s = ∑ x_1 ∈ Ico 0 t, (hl N x x_1 + (Pl N y x_1 * (2 * bl 0 t (Pl N x)) x_1 + Kk N y x_1 * bl 0 t (Kk N x) x_1 + … x_1) + hl N y x_1)
    refine sum_congr rfl fun s hs => ?_
    --> s : ℤ;  hs : s ∈ Ico 0 t
    --> ⊢ hl N (x + y) s = hl N x s + (Pl N y s * (2 * bl 0 t (Pl N x)) s + Kk N y s * bl 0 t (Kk N x) s + … s) + hl N y s
    simp [e, bl.eq_1 0, hs, hl, Pl, Kk]; ring
  --> ⊢ ∀ i ∈ A, y i * Grad N t x i = y i * Adj N (2 * bl 0 t (Pl N x)) (bl 0 t (Kk N x)) i + y i * Adj N (2 * bl 1 (t + 1) (Pl N x)) 0 i
  · intros; simp [Grad, Adj]; /-> x✝ : i✝ ∈ A  ⊢ (long) -/ ring

def ex {A : Finset ℤ} (V : A → ℝ) (s : ℤ) : ℝ := if h : s ∈ A then V ⟨s, h⟩ else 0
@[simp] lemma ex_coe {A : Finset ℤ} (V : A → ℝ) (i : A) : ex V i = V i := by simp [ex]
lemma ex_out {A : Finset ℤ} (V : A → ℝ) (s) (h : s ∉ A) : ex V s = 0 := dif_neg h
def LK (N t : ℤ) (x y : ℤ → ℝ) := log (∫ V : Ico (2 * N + 2) t → ℝ in Set.univ.pi fun _ => Set.Icc (-1) 1,
  exp (-En N t (bl 0 (2 * N + 2) x + bl t (t + 2 * N + 2) y + ex V)))
/-- The cross ratios of the `t`-step transfer kernel are at most `exp D`. -/
def Mix (N t : ℤ) (D : ℝ) := ∀ x x' y y' u v : ℤ → ℝ, (∀ s, |x s - x' s| + |x s - u s| ≤ 2) → (∀ s, |y s - y' s| + |y s - v s| ≤ 2) →
  LK N t x y - LK N t x y' - (LK N t x' y - LK N t x' y') + (LK N t x y - LK N t x v - (LK N t u y - LK N t u v)) ≤ D

end Hx
end
end

section -- A.Transfer


/-! The transfer operator of the discretised helix, and its Perron vector. -/
noncomputable section
open Real Finset
namespace Hx.Rule
variable {S : Type} [Fintype S] [Inhabited S] (R : Rule S) (N : ℕ)
abbrev _root_.Hx.Fn (S : Type) := (ℤ → S) → ℝ
notation "𝕄" N:max => Finset.Ico (0 : ℤ) (2 * (N : ℤ) + 2)

def bw (t : ℤ) (s : ℤ → S) := exp (-En N t fun i => R.x (s i))
lemma bw_pos (t s) : 0 < R.bw N t s := exp_pos _
lemma bw_congr {t : ℤ} {s u} (h : ∀ i, 0 ≤ i → i < t + 2 * N + 2 → s i = u i) : R.bw N t s = R.bw N t u := by
  rw [bw, En_congr (by omega) fun i a b => by rw [h i a b], bw]
def TT (t : ℤ) : Module.End ℝ (Fn S) where
  toFun f x := R.E (Ico 0 t) fun s => R.bw N t (cat t s x) * f (res (𝕄 N) (cat t s x))
  map_add' f g := by ext; /-> x✝ : ℤ → S  ⊢ (R.E (Ico 0 t) fun s => R.bw N t (cat t s x✝) * (f + g) (res (Ico 0 (2 * ↑N + 2)) (cat t s x✝))) = ((fun x => R.E (Ico 0 t) fun s => R.bw N t (cat t s x) * f (res (Ico 0 (2 * ↑N + 2)) (cat t s x))) + fun x => R.E (Ico 0 t) fun s => R.bw N t (cat t s x) * g (res (Ico 0 (2 * ↑N + 2)) (cat t s x))) x✝ -/ simp [mul_add, E_add]
  map_smul' c f := by ext; /-> x✝ : ℤ → S  ⊢ (R.E (Ico 0 t) fun s => R.bw N t (cat t s x✝) * (c • f) (res (Ico 0 (2 * ↑N + 2)) (cat t s x✝))) = ((RingHom.id ℝ) c • fun x => R.E (Ico 0 t) fun s => R.bw N t (cat t s x) * f (res (Ico 0 (2 * ↑N + 2)) (cat t s x))) x✝ -/ simp [mul_E, mul_left_comm]
lemma TT_eq (t f x) : R.TT N t f x = R.E (Ico 0 t) fun s => R.bw N t (cat t s x) * f (res (𝕄 N) (cat t s x)) := rfl
def T := R.TT N 1
variable {f g : Fn S} {x : ℤ → S}
lemma T_pow (t : ℕ) (f) (hx : x ∈ cfg (𝕄 N)) : (R.T N ^ t) f x = R.TT N t f x := by
  induction' t with t ih generalizing x
  --> ⊢ (R.T N ^ 0) f x = (R.TT N ↑0) f x
  · simp [TT_eq, E_empty, bw, En]; /-> ⊢ f x = f (res (Ico 0 (2 * ↑N + 2)) (cat 0 (fun x => default) x)) -/ exact congrArg f (cfg_ext hx (res_mem _) (by cf))
  --> ih : ∀ {x : ℤ → S}, x ∈ cfg (Ico 0 (2 * ↑N + 2)) → (R.T N ^ t) f x = (R.TT N ↑t) f x
  --> ⊢ (R.T N ^ (t + 1)) f x = (R.TT N ↑(t + 1)) f x
  rw [pow_succ', TT_eq, R.E_cat t 1 (by omega), E_comm]
  --> ⊢ (R.T N * R.T N ^ t) f x = R.E (Ico 0 1) fun t_1 => R.E (Ico 0 ↑t) fun x_1 => R.bw N (↑(t + 1)) (cat (↑(t + 1)) (cat (↑t) x_1 t_1) x) * f (res (Ico 0 (2 * ↑N + 2)) (cat (↑(t + 1)) (cat (↑t) x_1 t_1) x))
  refine R.E_congr fun a _ => ?_
  --> a : ℤ → S;  x✝ : a ∈ cfg (Ico 0 1)
  --> ⊢ R.bw N 1 (cat 1 a x) * (R.T N ^ t) f (res (Ico 0 (2 * ↑N + 2)) (cat 1 a x)) = R.E (Ico 0 ↑t) fun x_1 => R.bw N (↑(t + 1)) (cat (↑(t + 1)) (cat (↑t) x_1 a) x) * f (res (Ico 0 (2 * ↑N + 2)) (cat (↑(t + 1)) (cat (↑t) x_1 a) x))
  rw [ih (res_mem _), TT_eq, mul_E]
  --> ⊢ (R.E (Ico 0 ↑t) fun s => R.bw N 1 (cat 1 a x) * (R.bw N (↑t) (cat (↑t) s …) * f (res (Ico 0 (2 * ↑N + 2)) (cat (↑t) s (res (Ico 0 (2 * ↑N + 2)) (cat 1 a x)))))) = …
  refine R.E_congr fun s _ => ?_
  --> s : ℤ → S;  x✝ : s ∈ cfg (Ico 0 ↑t)
  --> ⊢ … = R.bw N (↑(t + 1)) (cat (↑(t + 1)) (cat (↑t) s a) x) * f (res (Ico 0 (2 * ↑N + 2)) (cat (↑(t + 1)) (cat (↑t) s a) x))
  rw [Nat.cast_succ, bw.eq_1 _ _ (t + 1), En_add (by omega) (by omega), neg_add_rev, exp_add, mul_assoc]
  --> ⊢ … = rexp (-En (↑N) 1 fun i => R.x (cat (↑t + 1) (cat (↑t) s a) x (i + ↑t))) * (rexp (-En ↑N ↑t fun i => R.x (cat (↑t + 1) (cat (↑t) s a) x i)) * f (res (Ico 0 (2 * ↑N + 2)) (cat (↑t + 1) (cat (↑t) s a) x)))
  congrm ?_ * (?_ * f ?_)
  --> ⊢ R.bw N 1 (cat 1 a x) = rexp (-En (↑N) 1 fun i => R.x (cat (↑t + 1) (cat (↑t) s a) x (i + ↑t)))
  iterate 2 exact R.bw_congr N (by cf)
  --> ⊢ res (Ico 0 (2 * ↑N + 2)) … = res (Ico 0 (2 * ↑N + 2)) (cat (↑t + 1) (cat (↑t) s a) x)
  ext; /-> x✝ : ℤ  ⊢ res (Ico 0 (2 * ↑N + 2)) … x✝ = res (Ico 0 (2 * ↑N + 2)) (cat (↑t + 1) (cat (↑t) s a) x) x✝ -/ cf

def vec : Fn S →ₗ[ℝ] EuclideanSpace ℝ (cfg (S := S) (𝕄 N)) where
  toFun f := .toLp 2 fun s => √(R.wt (𝕄 N) s) * f s
  map_add' f g := by ext; /-> i✝ : ↥(cfg (Ico 0 (2 * ↑N + 2)))  ⊢ (WithLp.toLp 2 fun s => √(R.wt (Ico 0 (2 * ↑N + 2)) ↑s) * (f + g) ↑s).ofLp i✝ = ((WithLp.toLp 2 fun s => √(R.wt (Ico 0 (2 * ↑N + 2)) ↑s) * f ↑s) + WithLp.toLp 2 fun s => √(R.wt (Ico 0 (2 * ↑N + 2)) ↑s) * g ↑s).ofLp i✝ -/ simp [mul_add]
  map_smul' c f := by ext; /-> i✝ : ↥(cfg (Ico 0 (2 * ↑N + 2)))  ⊢ (WithLp.toLp 2 fun s => √(R.wt (Ico 0 (2 * ↑N + 2)) ↑s) * (c • f) ↑s).ofLp i✝ = ((RingHom.id ℝ) c • WithLp.toLp 2 fun s => √(R.wt (Ico 0 (2 * ↑N + 2)) ↑s) * f ↑s).ofLp i✝ -/ simp [mul_left_comm]
lemma vec_inner (f g) : inner ℝ (R.vec N f) (R.vec N g) = R.E (𝕄 N) fun x => f x * g x := by
  rw [E, ← sum_coe_sort]
  --> ⊢ inner ℝ ((R.vec N) f) ((R.vec N) g) = ∑ i, R.wt (Ico 0 (2 * ↑N + 2)) ↑i * (f ↑i * g ↑i)
  refine sum_congr rfl fun s _ => ?_
  --> s : ↥(cfg (Ico 0 (2 * ↑N + 2)));  x✝ : s ∈ univ
  --> ⊢ inner ℝ (((R.vec N) f).ofLp s) (((R.vec N) g).ofLp s) = R.wt (Ico 0 (2 * ↑N + 2)) ↑s * (f ↑s * g ↑s)
  simp [vec]; /-> ⊢ √(R.wt (Ico 0 (2 * ↑N + 2)) ↑s) * g ↑s * (√(R.wt (Ico 0 (2 * ↑N + 2)) ↑s) * f ↑s) = … -/ linear_combination f s * g s * sq_sqrt (R.wt_pos (𝕄 N) s).le
def nr : Seminorm ℝ (Fn S) := (normSeminorm ℝ _).comp (R.vec N)
lemma nr_eq (f) : R.nr N f = √(R.E (𝕄 N) fun x => f x ^ 2) := by
  simp only [sq, ← vec_inner]; /-> ⊢ (R.nr N) f = √(inner ℝ ((R.vec N) f) ((R.vec N) f)) -/ exact norm_eq_sqrt_real_inner (R.vec N f)
lemma nr_sq (f) : R.nr N f ^ 2 = R.E (𝕄 N) fun x => f x ^ 2 := by rw [nr_eq, sq_sqrt (R.E_nn fun _ => sq_nonneg _)]
lemma nr_le {c : ℝ} (c0 : 0 ≤ c) (h : ∀ x ∈ cfg (𝕄 N), |f x| ≤ c * g x) : R.nr N f ≤ c * R.nr N g := by
  rw [← norm_of_nonneg c0, ← map_smul_eq_mul, nr_eq, nr_eq]
  --> ⊢ √(R.E (Ico 0 (2 * ↑N + 2)) fun x => f x ^ 2) ≤ √(R.E (Ico 0 (2 * ↑N + 2)) fun x => (c • g) x ^ 2)
  exact sqrt_le_sqrt (R.E_mono fun x hx => sq_le_sq.2 ((h x hx).trans (le_abs_self _)))
lemma nr_rev (f : Fn S) : R.nr N (fun x => f (rev (2 * N + 2) x)) = R.nr N f := by rw [nr_eq, nr_eq, ← R.E_rev _ (f · ^ 2)]

def BB (f : Fn S) : Fn S →ₗ[ℝ] ℝ where
  toFun g := R.E (𝕄 N) fun x => f (rev (2 * N + 2) x) * g x
  map_add' f g := by simp [mul_add, E_add]
  map_smul' c f := by simp [mul_E, mul_left_comm]
lemma BB_eq (f g) : R.BB N f g = R.E (𝕄 N) fun x => f (rev (2 * N + 2) x) * g x := rfl
lemma BB_le (f g) : |R.BB N f g| ≤ R.nr N f * R.nr N g := by
  rw [BB_eq, ← vec_inner, ← nr_rev]; /-> ⊢ |inner ℝ ((R.vec N) fun x => f (rev (2 * ↑N + 2) x)) ((R.vec N) g)| ≤ ((R.nr N) fun x => f (rev (2 * ↑N + 2) x)) * (R.nr N) g -/ exact abs_real_inner_le_norm ..
lemma BB_sy (f g) : R.BB N f g = R.BB N g f := (R.E_rev ..).trans (R.E_congr fun x h => by rw [rev_rev h, mul_comm])
lemma BB_T (t : ℕ) (f g) : R.BB N f ((R.T N ^ t) g) = R.BB N g ((R.T N ^ t) f) := by
  have h (f g) : R.BB N f ((R.T N ^ t) g) = R.E (Ico 0 (t + 2 * N + 2 : ℤ)) fun s =>
      f (res (𝕄 N) (rev (t + 2 * N + 2) s)) * (R.bw N t s * g (res (𝕄 N) s)) := by
    rw [R.E_cat t (2 * N + 2) (by omega), E_comm]
    --> ⊢ (R.BB N f) ((R.T N ^ t) g) = R.E (Ico 0 (2 * ↑N + 2)) fun t_1 => R.E (Ico 0 ↑t) fun x => f (res (Ico 0 (2 * ↑N + 2)) (rev (↑t + 2 * ↑N + 2) (cat (↑t) x t_1))) * (R.bw N (↑t) (cat (↑t) x t_1) * g (res (Ico 0 (2 * ↑N + 2)) (cat (↑t) x t_1)))
    refine R.E_congr fun x hx => ?_
    --> x : ℤ → S;  hx : x ∈ cfg (Ico 0 (2 * ↑N + 2))
    --> ⊢ f (rev (2 * ↑N + 2) x) * (R.T N ^ t) g x = R.E (Ico 0 ↑t) fun x_1 => f (res (Ico 0 (2 * ↑N + 2)) (rev (↑t + 2 * ↑N + 2) (cat (↑t) x_1 x))) * (R.bw N (↑t) (cat (↑t) x_1 x) * g (res (Ico 0 (2 * ↑N + 2)) (cat (↑t) x_1 x)))
    rw [T_pow _ _ _ _ hx, TT_eq, mul_E]; congr! 4; ext; /-> x✝ : ℤ  ⊢ rev (2 * ↑N + 2) x x✝ = res (Ico 0 (2 * ↑N + 2)) (rev (↑t + 2 * ↑N + 2) (cat (↑t) x✝¹ x)) x✝ -/ cf
  rw [h, h, E_rev]
  --> ⊢ (R.E (Ico 0 (↑t + 2 * ↑N + 2)) fun s => f (res (Ico 0 (2 * ↑N + 2)) (rev (↑t + 2 * ↑N + 2) (rev (↑t + 2 * ↑N + 2) s))) * (R.bw N (↑t) (rev (↑t + 2 * ↑N + 2) s) * g (res (Ico 0 (2 * ↑N + 2)) (rev (↑t + 2 * ↑N + 2) s)))) = R.E (Ico 0 (↑t + 2 * ↑N + 2)) fun s => g (res (Ico 0 (2 * ↑N + 2)) (rev (↑t + 2 * ↑N + 2) s)) * (R.bw N (↑t) s * f (res (Ico 0 (2 * ↑N + 2)) s))
  refine R.E_congr fun s hs => ?_
  --> s : ℤ → S;  hs : s ∈ cfg (Ico 0 (↑t + 2 * ↑N + 2))
  --> ⊢ f (res (Ico 0 (2 * ↑N + 2)) (rev (↑t + 2 * ↑N + 2) (rev (↑t + 2 * ↑N + 2) s))) * (R.bw N (↑t) (rev (↑t + 2 * ↑N + 2) s) * g (res (Ico 0 (2 * ↑N + 2)) (rev (↑t + 2 * ↑N + 2) s))) = g (res (Ico 0 (2 * ↑N + 2)) (rev (↑t + 2 * ↑N + 2) s)) * (R.bw N (↑t) s * f (res (Ico 0 (2 * ↑N + 2)) s))
  rw [rev_rev hs, R.bw_congr N (u := fun i => s (t + 2 * N + 1 - i)) (by cf), bw, En_rev (x := fun i => R.x (s i)), bw]
  --> ⊢ f (res (Ico 0 (2 * ↑N + 2)) s) * (rexp (-En ↑N ↑t fun i => R.x (s i)) * …) = … * (rexp (-En ↑N ↑t fun i => R.x (s i)) * f (res (Ico 0 (2 * ↑N + 2)) s))
  ring

def KK (t : ℤ) (y x : ℤ → S) := R.E (Ico 0 (t - (2 * N + 2))) fun s => R.bw N t (cat t (cat (2 * N + 2) y s) x)
lemma KK_pos (t y x) : 0 < R.KK N t y x := R.E_pos fun _ => exp_pos _
lemma T_ker {t : ℕ} (ht : 2 * N + 2 ≤ t) (f) (hx : x ∈ cfg (𝕄 N)) : (R.T N ^ t) f x = R.E (𝕄 N) fun y => R.KK N t y x * f y := by
  rw [T_pow _ _ _ _ hx, TT_eq, R.E_cat (2 * N + 2) (t - (2 * N + 2)) (by omega)]
  --> ⊢ (R.E (Ico 0 (2 * ↑N + 2)) fun s => R.E (Ico 0 (↑t - (2 * ↑N + 2))) fun t_1 => R.bw N (↑t) (cat (↑t) (cat (2 * ↑N + 2) s t_1) x) * f (res (Ico 0 (2 * ↑N + 2)) (cat (↑t) (cat (2 * ↑N + 2) s t_1) x))) = …
  refine R.E_congr fun y hy => ?_
  --> y : ℤ → S;  hy : y ∈ cfg (Ico 0 (2 * ↑N + 2))
  --> ⊢ (R.E (Ico 0 (↑t - (2 * ↑N + 2))) fun t_1 => R.bw N (↑t) (cat (↑t) (cat (2 * ↑N + 2) y t_1) x) * f (res (Ico 0 (2 * ↑N + 2)) (cat (↑t) (cat (2 * ↑N + 2) y t_1) x))) = R.KK N (↑t) y x * f y
  rw [KK, E_mul]; congr! 4; /-> ⊢ res (Ico 0 (2 * ↑N + 2)) (cat (↑t) (cat (2 * ↑N + 2) y x✝) x) = y -/ exact cfg_ext (res_mem _) hy (by cf)

structure Eig (l : ℝ) (U : Fn S) : Prop where
  l0 : 0 < l
  nn : ∀ x, 0 ≤ U x
  eq : R.T N U = l • U
  one : R.BB N U U = 1

theorem perron : ∃ l U, R.Eig N l U := by
  have pos {f : Fn S} (h : ∀ x ∈ cfg (𝕄 N), 0 < f x) (x) : 0 < R.T N f x := R.E_pos fun _ => mul_pos (exp_pos _) (h _ (res_mem _))
  let K (B : ℝ) : Set (ℝ × Fn S) := Set.Icc 0 (B, 1) ∩ ({p | ∑ x ∈ cfg (𝕄 N), p.2 x = 1} ∩ ⋂ x ∈ cfg (𝕄 N), {p | p.1 * p.2 x ≤ R.T N p.2 x})
  let B := ∑ x ∈ cfg (𝕄 N), R.T N 1 x
  have up {l : ℝ} {f : Fn S} (l0 : 0 ≤ l) (h : ∀ x ∈ cfg (𝕄 N), 0 < f x) (k : ∀ x ∈ cfg (𝕄 N), l * f x < R.T N f x) : ∃ p ∈ K B, l < p.1 := by
    obtain ⟨m, lm, hm⟩ := ((Filter.eventually_all_finset _).2 fun x hx => ((continuous_mul_const (f x)).tendsto l).eventually_le_const (k x hx)).exists_gt
    --> m : ℝ;  lm : l < m;  hm : ∀ i ∈ cfg (Ico 0 (2 * ↑N + 2)), m * f i ≤ (R.T N) f i
    have s0 := sum_pos h ⟨_, res_mem default⟩
    --> s0 : 0 < ∑ i ∈ cfg (Ico 0 (2 * ↑N + 2)), f i
    classical
    let g (x) := if x ∈ cfg (𝕄 N) then f x / ∑ x ∈ cfg (𝕄 N), f x else 0
    have g0 (x) : 0 ≤ g x ∧ g x ≤ 1 := by
      unfold g; split_ifs with hx; swap; /-> hx : x ∉ cfg (Ico 0 (2 * ↑N + 2))  ⊢ 0 ≤ 0 ∧ 0 ≤ 1 -/ simp
      --> hx : x ∈ cfg (Ico 0 (2 * ↑N + 2))
      --> ⊢ 0 ≤ f x / ∑ x ∈ cfg (Ico 0 (2 * ↑N + 2)), f x ∧ f x / ∑ x ∈ cfg (Ico 0 (2 * ↑N + 2)), f x ≤ 1
      exact ⟨(div_pos (h x hx) s0).le, (div_le_one s0).2 (single_le_sum (fun x hx => (h x hx).le) hx)⟩
    have g1 : ∑ x ∈ cfg (𝕄 N), g x = 1 := by simp [g, ← sum_div, s0.ne']
    have g2 (x) (hx : x ∈ cfg (𝕄 N)) : m * g x ≤ R.T N g x := by
      simp only [g, T, TT_eq, hx, res_mem, if_true, div_eq_mul_inv, ← mul_assoc, ← E_mul]
      --> ⊢ m * f x * (∑ x ∈ cfg (Ico 0 (2 * ↑N + 2)), f x)⁻¹ ≤ (R.E (Ico 0 1) fun s => R.bw N 1 (cat 1 s x) * f (res (Ico 0 (2 * ↑N + 2)) (cat 1 s x))) * (∑ x ∈ cfg (Ico 0 (2 * ↑N + 2)), f x)⁻¹
      exact mul_le_mul_of_nonneg_right (hm x hx) (by positivity)
    refine ⟨(m, g), ⟨⟨⟨l0.trans lm.le, fun x => (g0 x).1⟩, (?_ : m ≤ B), fun x => (g0 x).2⟩, g1, Set.mem_iInter₂.2 g2⟩, lm⟩
    --> ⊢ m ≤ B
    rw [← mul_one m, ← g1, mul_sum]
    --> ⊢ ∑ i ∈ cfg (Ico 0 (2 * ↑N + 2)), m * g i ≤ B
    exact sum_le_sum fun x hx => (g2 x hx).trans (R.E_mono fun _ _ => mul_le_mul_of_nonneg_left (g0 _).2 (exp_nonneg _))
  obtain ⟨p, hp, p0⟩ := up (f := 1) le_rfl (by simp) (by simp [pos])
  --> p : ℝ × Fn S;  hp : p ∈ K B;  p0 : 0 < p.1
  obtain ⟨⟨l, f⟩, ⟨⟨⟨l0, f0⟩, -⟩, f1, f2⟩, mx⟩ := IsCompact.exists_isMaxOn (s := K B) (isCompact_Icc.inter_right
    ((isClosed_eq (by fun_prop) (by fun_prop)).inter (isClosed_biInter fun x _ => isClosed_le (by fun_prop)
      (by simp only [T, TT_eq, E]; fun_prop)))) ⟨p, hp⟩ continuousOn_fst
  --> l : ℝ;  f : Fn S;  mx : IsMaxOn Prod.fst (K B) (l, f);  l0 : 0.1 ≤ (l, f).1;  f0 : 0.2 ≤ (l, f).2
  --> f1 : (l, f) ∈ {p | ∑ x ∈ cfg (Ico 0 (2 * ↑N + 2)), p.2 x = 1}
  --> f2 : (l, f) ∈ ⋂ x ∈ cfg (Ico 0 (2 * ↑N + 2)), {p | p.1 * p.2 x ≤ (R.T N) p.2 x}
  replace f2 := Set.mem_iInter₂.1 f2
  --> f2 : ∀ i ∈ cfg (Ico 0 (2 * ↑N + 2)), (l, f) ∈ {p | p.1 * p.2 i ≤ (R.T N) p.2 i}
  have pp {f : Fn S} (h : ∀ x ∈ cfg (𝕄 N), 0 ≤ f x) {y} (hy : y ∈ cfg (𝕄 N)) (k : f y ≠ 0) (x) (hx : x ∈ cfg (𝕄 N)) : 0 < (R.T N ^ (2 * N + 2)) f x := by
    rw [T_ker _ _ le_rfl _ hx]
    --> ⊢ 0 < R.E (Ico 0 (2 * ↑N + 2)) fun y => R.KK N (↑(2 * N + 2)) y x * f y
    exact R.E_pos' (fun x hx => mul_nonneg (KK_pos ..).le (h x hx)) hy (mul_pos (KK_pos ..) ((h y hy).lt_of_ne' k))
  obtain ⟨y, hy, k⟩ := exists_ne_zero_of_sum_ne_zero (ne_zero_of_eq_one f1)
  --> y : ℤ → S;  hy : y ∈ cfg (Ico 0 (2 * ↑N + 2));  k : (l, f).2 y ≠ 0
  have g0 := pp (f := f) (fun x _ => f0 x) hy k
  --> g0 : ∀ x ∈ cfg (Ico 0 (2 * ↑N + 2)), 0 < (R.T N ^ (2 * N + 2)) f x
  set g := (R.T N ^ (2 * N + 2)) f
  have e : (R.T N ^ (2 * N + 2)) (R.T N f - l • f) = R.T N g - l • g := by
    rw [map_sub, map_smul, ← Module.End.mul_apply, ← pow_succ, pow_succ']; /-> ⊢ (R.T N * R.T N ^ (2 * N + 2)) f - l • (R.T N ^ (2 * N + 2)) f = (R.T N) g - l • g -/ rfl
  have z (x) (hx : x ∈ cfg (𝕄 N)) : (R.T N f - l • f) x = 0 := by
    by_contra h
    --> h : ¬((R.T N) f - l • f) x = 0  ⊢ False
    obtain ⟨p, hp, lt⟩ := up (l := l) l0 g0 fun y hy => by
      --> hy✝ : y✝ ∈ cfg (Ico 0 (2 * ↑N + 2));  k : (l, f).2 y✝ ≠ 0  ⊢ l * g y < (R.T N) g y
      simpa [e] using pp (f := R.T N f - l • f) (fun x hx => sub_nonneg.2 (f2 x hx)) hx h y hy
    --> hp✝ : p✝ ∈ K B;  p0 : 0 < p✝.1;  lt : l < p.1
    exact lt.not_ge (mx hp)
  have z2 (x) : (R.T N g - l • g) (res (𝕄 N) x) = 0 := by
    rw [← e, T_ker _ _ le_rfl _ (res_mem _)]; /-> ⊢ (R.E (Ico 0 (2 * ↑N + 2)) fun y => R.KK N (↑(2 * N + 2)) y (res (Ico 0 (2 * ↑N + 2)) x) * ((R.T N) f - l • f) y) = 0 -/ exact sum_eq_zero fun x hx => by simp only [z x hx, mul_zero]
  have z3 : R.T N (R.T N g - l • g) = 0 := funext fun x => sum_eq_zero fun _ _ => by simp only [z2, mul_zero]
  rw [map_sub, map_smul, sub_eq_zero] at z3
  --> z3 : (R.T N) ((R.T N) g) = l • (R.T N) g
  have b : 0 < R.BB N (R.T N g) (R.T N g) := R.E_pos fun _ => mul_pos (pos g0 _) (pos g0 _)
  refine ⟨l, (√(R.BB N (R.T N g) (R.T N g)))⁻¹ • R.T N g, p0.trans_le (mx hp), fun x => mul_nonneg (by positivity) (pos g0 x).le,
    by rw [map_smul, z3, smul_comm], ?_⟩
  --> ⊢ (R.BB N ((√((R.BB N ((R.T N) g)) ((R.T N) g)))⁻¹ • (R.T N) g)) ((√((R.BB N ((R.T N) g)) ((R.T N) g)))⁻¹ • (R.T N) g) = 1
  rw [map_smul, BB_sy _ _ (_ • _), map_smul, smul_smul, ← mul_inv, mul_self_sqrt b.le]; /-> ⊢ ((R.BB N ((R.T N) g)) ((R.T N) g))⁻¹ • (R.BB N ((R.T N) g)) ((R.T N) g) = 1 -/ simp [b.ne']

def DMix (t : ℕ) (D : ℝ) := 2 * N + 2 ≤ t ∧ ∀ y y' x x', R.KK N t y x * R.KK N t y' x' ≤ exp D * (R.KK N t y x' * R.KK N t y' x)
def DMix2 (t : ℕ) (D : ℝ) := ∀ σ : S → S, (∀ a, R.x (σ a) = -R.x a) → ∀ y v x z, R.KK N t y x * R.KK N t v z * (R.KK N t y x * R.KK N t (σ ∘ v) (σ ∘ z)) ≤
  exp D * (R.KK N t y z * R.KK N t v x) * (exp D * (R.KK N t y (σ ∘ z) * R.KK N t (σ ∘ v) x))
def Up (l : ℝ) (U : Fn S) (t : ℕ) (D : ℝ) := ∀ f, 0 ≤ f → ∀ x ∈ cfg (𝕄 N), (R.T N ^ t) f x ≤ exp D * (l ^ t * R.BB N U f * U x)
theorem perron2 (σ : S → S) (i : ∀ a, σ (σ a) = a) (sx : ∀ a, R.x (σ a) = -R.x a) (sw : ∀ a, R.w (σ a) = R.w a) :
    ∃ l U, R.Eig N l U ∧ ∀ t D, 2 * N + 2 ≤ t → R.DMix2 N t D → R.Up N l U t D := by
  let n (A : Finset ℤ) (s) := res A (σ ∘ s)
  have nn {A s} (h : s ∈ cfg A) : n A (n A s) = s := cfg_ext (res_mem _) h (by simp +contextual [n, res, i])
  have En (A F) : R.E A F = R.E A (F <| n A ·) := sum_nbij' (n A) (n A) (fun _ _ => res_mem _) (fun _ _ => res_mem _) (fun _ => nn) (fun _ => nn) fun s h => by
    --> A : Finset ℤ;  F : (ℤ → S) → ℝ;  s : ℤ → S;  h : s ∈ cfg A
    --> ⊢ R.wt A s * F s = R.wt A (n A s) * (fun x => F (n A x)) (n A s)
    simp only [nn h]; /-> ⊢ R.wt A s * F s = R.wt A (n A s) * F s -/ simp +contextual [wt, n, res, sw]
  have B {t : ℤ} {s u} (h : ∀ i, 0 ≤ i → i < t + 2 * N + 2 → s i = σ (u i)) : R.bw N t s = R.bw N t u := by
    rw [R.bw_congr N h]; simp only [bw, Hx.En, hl, Pl, Kk, sx]; congr! 3; /-> a✝ : x✝ ∈ Ico 0 t  ⊢ (long) -/ ring
  obtain ⟨l, U, e, ev⟩ : ∃ l U, R.Eig N l U ∧ ∀ x ∈ cfg (𝕄 N), U (n (𝕄 N) x) = U x := by
    obtain ⟨l, U, l0, u0, e, o⟩ := R.perron N
    --> l : ℝ;  U : Fn S;  l0 : 0 < l;  u0 : ∀ (x : ℤ → S), 0 ≤ U x;  e : (R.T N) U = l • U
    --> o : (R.BB N U) U = 1
    have e' : R.T N (U ∘ n (𝕄 N)) = l • (U ∘ n (𝕄 N)) := funext fun x => .trans (.trans (R.E_congr fun s _ => by
      --> x s : ℤ → S;  x✝ : s ∈ cfg (Ico 0 1)
      --> ⊢ R.bw N 1 (cat 1 s x) * (U ∘ n (Ico 0 (2 * ↑N + 2))) (res (Ico 0 (2 * ↑N + 2)) (cat 1 s x)) = R.bw N 1 (cat 1 (n (Ico 0 1) s) (n (Ico 0 (2 * ↑N + 2)) x)) * U (res (Ico 0 (2 * ↑N + 2)) (cat 1 (n (Ico 0 1) s) (n (Ico 0 (2 * ↑N + 2)) x)))
      congrm ?_ * U ?_; exact (B (by simp only [n, Function.comp_def]; cf)).symm; ext; simp only [n, Function.comp_def]; cf) (En ..).symm) (congrFun e (n (𝕄 N) x))
    let V := U + U ∘ n (𝕄 N)
    have b : 0 < R.BB N V V := (o ▸ one_pos).trans_le (R.E_mono fun _ _ => mul_le_mul (by simp [V, u0]) (by simp [V, u0]) (u0 _) (add_nonneg (u0 _) (u0 _)))
    refine ⟨l, (√(R.BB N V V))⁻¹ • V, ⟨l0, fun _ => mul_nonneg (by simp) (add_nonneg (u0 _) (u0 _)), by rw [map_smul, map_add (R.T N), e, e']; module, ?_⟩, fun x h => by simp [V, nn h, add_comm (U x)]⟩
    --> ⊢ (R.BB N ((√((R.BB N V) V))⁻¹ • V)) ((√((R.BB N V) V))⁻¹ • V) = 1
    rw [map_smul, BB_sy _ _ (_ • _), map_smul, smul_smul, ← mul_inv, mul_self_sqrt b.le]; /-> ⊢ ((R.BB N V) V)⁻¹ • (R.BB N V) V = 1 -/ exact inv_mul_cancel₀ b.ne'
  refine ⟨l, U, e, fun t D ht h f f0 x hx => ?_⟩
  --> t : ℕ;  D : ℝ;  ht : 2 * N + 2 ≤ t;  h : R.DMix2 N t D;  f : Fn S;  f0 : 0 ≤ f;  x : ℤ → S
  --> hx : x ∈ cfg (Ico 0 (2 * ↑N + 2))  ⊢ (R.T N ^ t) f x ≤ rexp D * (l ^ t * (R.BB N U) f * U x)
  have p : (R.T N ^ t) U = l ^ t • U := by clear h ht; induction t <;> simp [pow_succ, e.eq, smul_smul, mul_comm, *]
  suffices R.BB N U ((R.T N ^ t) U) * (R.T N ^ t) f x ≤ R.BB N U ((R.T N ^ t) f) * exp D * (R.T N ^ t) U x by
    --> this : (R.BB N U) ((R.T N ^ t) U) * (R.T N ^ t) f x ≤ (R.BB N U) ((R.T N ^ t) f) * rexp D * (R.T N ^ t) U x
    rw [BB_T _ _ _ _ f, p, map_smul, map_smul, e.one, BB_sy] at this
    --> this : l ^ t • 1 * (R.T N ^ t) f x ≤ l ^ t • (R.BB N U) f * rexp D * (l ^ t • U) x
    exact le_of_mul_le_mul_left (by simp at this; linarith only [this]) (pow_pos e.l0 t)
  have av {F G : _ → _ → ℝ} (h : ∀ v ∈ cfg (𝕄 N), ∀ z ∈ cfg (𝕄 N), F v z + F (n (𝕄 N) v) (n (𝕄 N) z) ≤ G v z + G (n (𝕄 N) v) (n (𝕄 N) z)) : R.E (𝕄 N) (R.E (𝕄 N) <| F ·) ≤ R.E (𝕄 N) (R.E (𝕄 N) <| G ·) := by
    have := R.E_mono fun v p => R.E_mono (h v p)
    --> this : (R.E (Ico 0 (2 * ↑N + 2)) fun v => R.E (Ico 0 (2 * ↑N + 2)) fun s => F v s + F (n (Ico 0 (2 * ↑N + 2)) v) (n (Ico 0 (2 * ↑N + 2)) s)) ≤ R.E (Ico 0 (2 * ↑N + 2)) fun v => R.E (Ico 0 (2 * ↑N + 2)) fun s => G v s + G (n (Ico 0 (2 * ↑N + 2)) v) (n (Ico 0 (2 * ↑N + 2)) s)
    simp only [E_add, ← En _ (F _), ← En _ (G _), ← En _ (R.E (𝕄 N) <| F ·), ← En _ (R.E (𝕄 N) <| G ·)] at this; /-> this : ((R.E (Ico 0 (2 * ↑N + 2)) fun s => R.E (Ico 0 (2 * ↑N + 2)) (F s)) + R.E (Ico 0 (2 * ↑N + 2)) fun s => R.E (Ico 0 (2 * ↑N + 2)) (F s)) ≤ (R.E (Ico 0 (2 * ↑N + 2)) fun s => R.E (Ico 0 (2 * ↑N + 2)) (G s)) + R.E (Ico 0 (2 * ↑N + 2)) fun s => R.E (Ico 0 (2 * ↑N + 2)) (G s) -/ linarith only [this]
  trans R.E (𝕄 N) fun z => R.E (𝕄 N) fun v => U (rev (2 * N + 2) z) * U v * R.E (𝕄 N) fun y => R.KK N t y x * R.KK N t v z * f y
  --> ⊢ … ≤ R.E (Ico 0 (2 * ↑N + 2)) fun z => R.E (Ico 0 (2 * ↑N + 2)) fun v => U (rev (2 * ↑N + 2) z) * U v * R.E (Ico 0 (2 * ↑N + 2)) fun y => R.KK N (↑t) y x * R.KK N (↑t) v z * f y
  · rw [BB_eq, E_mul]; refine R.E_mono fun z hz => ?_
    --> z : ℤ → S;  hz : z ∈ cfg (Ico 0 (2 * ↑N + 2))
    --> ⊢ U (rev (2 * ↑N + 2) z) * (R.T N ^ t) U z * (R.T N ^ t) f x ≤ …
    rw [T_ker _ _ ht _ hz, T_ker _ _ ht _ hx, R.mul_E (U _), E_mul]; simp only [mul_E]; apply le_of_eq; congr! 2; /-> ⊢ (R.E (Ico 0 (2 * ↑N + 2)) fun s => U (rev (2 * ↑N + 2) z) * (R.KK N (↑t) x✝ z * U x✝) * (R.KK N (↑t) s x * f s)) = R.E (Ico 0 (2 * ↑N + 2)) fun s => U (rev (2 * ↑N + 2) z) * U x✝ * (R.KK N (↑t) s x * R.KK N (↑t) x✝ z * f s) -/ ring
  --> ⊢ (R.E (Ico 0 (2 * ↑N + 2)) fun z => R.E (Ico 0 (2 * ↑N + 2)) fun v => U (rev (2 * ↑N + 2) z) * U v * R.E (Ico 0 (2 * ↑N + 2)) fun y => R.KK N (↑t) y x * R.KK N (↑t) v z * f y) ≤ …
  trans R.E (𝕄 N) fun z => R.E (𝕄 N) fun v => U (rev (2 * N + 2) z) * U v * R.E (𝕄 N) fun y => exp D * (R.KK N t y z * R.KK N t v x) * f y; swap
  --> ⊢ (R.E (Ico 0 (2 * ↑N + 2)) fun z => R.E (Ico 0 (2 * ↑N + 2)) fun v => U (rev (2 * ↑N + 2) z) * U v * R.E (Ico 0 (2 * ↑N + 2)) fun y => rexp D * (R.KK N (↑t) y z * R.KK N (↑t) v x) * f y) ≤ …
  · rw [BB_eq, E_mul, E_mul]; refine R.E_mono fun z hz => ?_
    --> z : ℤ → S;  hz : z ∈ cfg (Ico 0 (2 * ↑N + 2))
    --> ⊢ (R.E (Ico 0 (2 * ↑N + 2)) …) ≤ U (rev (2 * ↑N + 2) z) * (R.T N ^ t) f z * rexp D * (R.T N ^ t) U x
    rw [T_ker _ _ ht _ hz, T_ker _ _ ht _ hx, R.mul_E (_ * exp D)]; simp only [mul_E, E_mul]; apply le_of_eq; congr! 4; /-> ⊢ U (rev (2 * ↑N + 2) z) * U x✝¹ * (rexp D * (R.KK N (↑t) x✝ z * R.KK N (↑t) x✝¹ x) * f x✝) = U (rev (2 * ↑N + 2) z) * (R.KK N (↑t) x✝ z * f x✝) * rexp D * (R.KK N (↑t) x✝¹ x * U x✝¹) -/ ring
  --> ⊢ … ≤ R.E (Ico 0 (2 * ↑N + 2)) fun z => R.E (Ico 0 (2 * ↑N + 2)) fun v => U (rev (2 * ↑N + 2) z) * U v * R.E (Ico 0 (2 * ↑N + 2)) fun y => rexp D * (R.KK N (↑t) y z * R.KK N (↑t) v x) * f y
  refine av fun z hz v hv => ?_
  --> z : ℤ → S;  hz : z ∈ cfg (Ico 0 (2 * ↑N + 2));  v : ℤ → S;  hv : v ∈ cfg (Ico 0 (2 * ↑N + 2))
  --> ⊢ (long)
  rw [show rev _ (n _ z) = n (𝕄 N) (rev (2 * N + 2) z) by ext; simp only [n, Function.comp_def]; cf, ev v hv, ev (rev _ _) (res_mem _), ← mul_add, ← mul_add, ← E_add, ← E_add]
  --> ⊢ (U (rev (2 * ↑N + 2) z) * U v * R.E (Ico 0 (2 * ↑N + 2)) fun s => R.KK N (↑t) s x * R.KK N (↑t) v z * f s + R.KK N (↑t) s x * R.KK N (↑t) (n (Ico 0 (2 * ↑N + 2)) v) (n (Ico 0 (2 * ↑N + 2)) z) * f s) ≤ U (rev (2 * ↑N + 2) z) * U v * R.E (Ico 0 (2 * ↑N + 2)) fun s => rexp D * (R.KK N (↑t) s z * R.KK N (↑t) v x) * f s + rexp D * (R.KK N (↑t) s (n (Ico 0 (2 * ↑N + 2)) z) * R.KK N (↑t) (n (Ico 0 (2 * ↑N + 2)) v) x) * f s
  refine mul_le_mul_of_nonneg_left (R.E_mono fun y _ => ?_) (mul_nonneg (e.nn _) (e.nn _))
  --> y : ℤ → S;  x✝ : y ∈ cfg (Ico 0 (2 * ↑N + 2))
  --> ⊢ R.KK N (↑t) y x * R.KK N (↑t) v z * f y + R.KK N (↑t) y x * … * f y ≤ rexp D * (R.KK N (↑t) y z * R.KK N (↑t) v x) * f y + rexp D * (R.KK N (↑t) y (n (Ico 0 (2 * ↑N + 2)) z) * …) * f y
  have a (y x) : R.KK N t (n (𝕄 N) y) x = R.KK N t (σ ∘ y) x ∧ R.KK N t y (n (𝕄 N) x) = R.KK N t y (σ ∘ x) := by
    constructor <;> exact R.E_congr fun _ _ => R.bw_congr N (by simp only [n, Function.comp_def]; cf)
  have b : R.KK N t (σ ∘ v) (σ ∘ z) = R.KK N t v z := (En ..).trans (R.E_congr fun _ _ => B (by simp only [n, Function.comp_def]; /-> x✝ : x✝¹ ∈ cfg (Ico 0 (↑t - (2 * ↑N + 2)))  ⊢ ∀ (i : ℤ), 0 ≤ i → i < ↑t + 2 * ↑N + 2 → cat (↑t) (cat (2 * ↑N + 2) (fun x => σ (v x)) (res (Ico 0 (↑t - (2 * ↑N + 2))) fun x => σ (x✝¹ x))) (fun x => σ (z x)) i = σ (cat (↑t) (cat (2 * ↑N + 2) v x✝¹) z i) -/ cf))
  specialize h σ sx y v x z
  --> h : R.KK N (↑t) y x * R.KK N (↑t) v z * (R.KK N (↑t) y x * R.KK N (↑t) (σ ∘ v) (σ ∘ z)) ≤ rexp D * (R.KK N (↑t) y z * R.KK N (↑t) v x) * (rexp D * (R.KK N (↑t) y (σ ∘ z) * R.KK N (↑t) (σ ∘ v) x))
  have k (y x) := (R.KK_pos N t y x).le
  --> k : ∀ (y x : ℤ → S), 0 ≤ R.KK N (↑t) y x
  simp only [a, b, ← add_mul, ← two_mul, ← sq] at h ⊢
  --> h : (R.KK N (↑t) y x * R.KK N (↑t) v z) ^ 2 ≤ …
  --> ⊢ 2 * (R.KK N (↑t) y x * R.KK N (↑t) v z * f y) ≤ (… + rexp D * (R.KK N (↑t) y (σ ∘ z) * R.KK N (↑t) (σ ∘ v) x)) * f y
  grw [← two_mul_le_add_of_sq_le_mul (by simp [mul_nonneg, k, exp_nonneg]) (by simp [mul_nonneg, k, exp_nonneg]) h, mul_assoc 2]; /-> ⊢ 0 ≤ f y -/ exact f0 y
variable {R N} {l D : ℝ} {U : Fn S} {t n : ℕ} (e : R.Eig N l U)
lemma DMix.nn (h : R.DMix N t D) : 1 ≤ exp D :=
  (le_mul_iff_one_le_left (mul_pos (KK_pos ..) (KK_pos ..))).1 (h.2 default default default default)
include e
lemma Eig.pow (t : ℕ) : (R.T N ^ t) U = l ^ t • U := by
  induction t <;> simp [pow_succ, e.eq, smul_smul, mul_comm, *]
lemma Eig.left (t : ℕ) (f) : R.BB N U ((R.T N ^ t) f) = l ^ t * R.BB N U f := by rw [BB_T, e.pow, map_smul, BB_sy]; /-> ⊢ l ^ t • (R.BB N U) f = l ^ t * (R.BB N U) f -/ rfl

lemma Eig.cls (h : R.DMix N t D) (hn : t ≤ n) (f0 : ∀ x, 0 ≤ f x) (hx : x ∈ cfg (𝕄 N)) :
    Cls D ((R.T N ^ n) f x) (l ^ n * R.BB N U f * U x) := by
  have := e.l0
  --> this : 0 < l
  induction' n, hn using Nat.le_induction with n _ ih generalizing x
  --> ⊢ Cls D ((R.T N ^ t) f x) (l ^ t * (R.BB N U) f * U x)
  · suffices Cls D ((R.T N ^ t) f x * R.BB N U ((R.T N ^ t) U)) (R.BB N U ((R.T N ^ t) f) * (R.T N ^ t) U x) by
      --> this : Cls D ((R.T N ^ t) f x * (R.BB N U) ((R.T N ^ t) U)) ((R.BB N U) ((R.T N ^ t) f) * (R.T N ^ t) U x)
      refine this.mul (c := (l ^ t)⁻¹) (by positivity) ?_ ?_ <;> simp [e.left, e.pow, e.one] <;> field_simp
    rw [BB_eq, BB_eq, mul_E, E_mul]
    --> ⊢ Cls D (R.E (Ico 0 (2 * ↑N + 2)) fun s => (R.T N ^ t) f x * (U (rev (2 * ↑N + 2) s) * (R.T N ^ t) U s)) (R.E (Ico 0 (2 * ↑N + 2)) fun s => U (rev (2 * ↑N + 2) s) * (R.T N ^ t) f s * (R.T N ^ t) U x)
    refine R.E_cls fun z hz => Cls.mul ?_ (e.nn _) (mul_left_comm ..) (mul_assoc ..)
    --> z : ℤ → S;  hz : z ∈ cfg (Ico 0 (2 * ↑N + 2))
    --> ⊢ Cls D ((R.T N ^ t) f x * (R.T N ^ t) U z) ((R.T N ^ t) f z * (R.T N ^ t) U x)
    simp only [T_ker _ _ h.1, hx, hz, E_mul]; simp only [mul_E]
    --> ⊢ Cls D (R.E (Ico 0 (2 * ↑N + 2)) fun s => R.E (Ico 0 (2 * ↑N + 2)) fun s_1 => R.KK N (↑t) s x * f s * (R.KK N (↑t) s_1 z * U s_1)) (R.E (Ico 0 (2 * ↑N + 2)) fun s => R.E (Ico 0 (2 * ↑N + 2)) fun s_1 => R.KK N (↑t) s z * f s * (R.KK N (↑t) s_1 x * U s_1))
    exact R.E_cls fun y _ => R.E_cls fun v _ => Cls.mul ⟨h.2 y v x z, h.2 ..⟩ (mul_nonneg (f0 y) (e.nn v)) (by ring) (by ring)
  --> ih : ∀ {x : ℤ → S}, x ∈ cfg (Ico 0 (2 * ↑N + 2)) → Cls D ((R.T N ^ n) f x) (l ^ n * (R.BB N U) f * U x)
  --> ⊢ Cls D ((R.T N ^ (n + 1)) f x) (l ^ (n + 1) * (R.BB N U) f * U x)
  rw [show l ^ (n + 1) * R.BB N U f * U x = R.T N ((l ^ n * R.BB N U f) • U) x by simp [e.eq]; ring, pow_succ']
  --> ⊢ Cls D ((R.T N * R.T N ^ n) f x) ((R.T N) ((l ^ n * (R.BB N U) f) • U) x)
  exact R.E_cls fun _ _ => (ih (res_mem _)).mul (exp_nonneg _) rfl rfl

lemma Eig.trace (h : R.DMix N t D) (hn : t ≤ n) : Cls D (R.E (𝕄 N) fun x => R.KK N n x x) (l ^ n) := by
  rw [← mul_one (l ^ n), ← e.one, BB_eq, mul_E]
  --> ⊢ Cls D … (R.E (Ico 0 (2 * ↑N + 2)) fun s => l ^ n * (U (rev (2 * ↑N + 2) s) * U s))
  have := R.wt_pos (𝕄 N)
  --> this : ∀ (s : ℤ → S), 0 < R.wt (Ico 0 (2 * ↑N + 2)) s
  classical
  refine R.E_cls fun x hx => (e.cls (f := fun y => if y = x then 1 else 0) h hn (fun _ => by positivity) hx).mul (inv_pos.2 (this x)).le ?_ ?_ <;>
    simp [T_ker _ _ (h.1.trans hn), hx, E, BB_eq, eq_inv_mul_iff_mul_eq₀, (this x).ne']
  --> x : ℤ → S;  hx : x ∈ cfg (Ico 0 (2 * ↑N + 2))
  --> ⊢ R.wt (Ico 0 (2 * ↑N + 2)) x * (l ^ n * (U (rev (2 * ↑N + 2) x) * U x)) = l ^ n * (R.wt (Ico 0 (2 * ↑N + 2)) x * U (rev (2 * ↑N + 2) x)) * U x
  ring

lemma Eig.decay (h : R.DMix N t D) {D' θ} (u : R.Up N l U t D') (m : max (exp D' - 1) (1 - exp (-D)) ≤ θ) (f) : R.nr N ((R.T N ^ t) (f - R.BB N U f • U)) ≤ θ * (l ^ t * R.nr N U ^ 2) * R.nr N f := by
  rw [max_le_iff] at m
  --> m : rexp D' - 1 ≤ θ ∧ 1 - rexp (-D) ≤ θ
  have := e.l0; have d : 0 ≤ θ := le_trans (by simpa using h.nn) m.2
  --> this : 0 < l
  have nn {f : Fn S} (h : ∀ x, 0 ≤ f x) : 0 ≤ R.BB N U f := R.E_nn fun _ => mul_nonneg (e.nn _) (h _)
  have k {f : Fn S} (f0 : 0 ≤ f) : R.nr N ((R.T N ^ t) (f - R.BB N U f • U)) ≤ θ * l ^ t * R.BB N U f * R.nr N U := by
    have := nn f0
    --> this : 0 ≤ (R.BB N U) f
    refine nr_le _ _ (by positivity) fun x hx => ?_
    --> x : ℤ → S;  hx : x ∈ cfg (Ico 0 (2 * ↑N + 2))
    --> ⊢ |(R.T N ^ t) (f - (R.BB N U) f • U) x| ≤ θ * l ^ t * (R.BB N U) f * U x
    have b := (inv_mul_le_iff₀ (exp_pos D)).2 (e.cls h le_rfl f0 hx).2
    --> b : (rexp D)⁻¹ * (l ^ t * (R.BB N U) f * U x) ≤ (R.T N ^ t) f x
    rw [← exp_neg] at b
    --> b : rexp (-D) * (l ^ t * (R.BB N U) f * U x) ≤ (R.T N ^ t) f x
    have := e.nn x
    --> this : 0 ≤ U x
    simp [e.pow, abs_le]
    --> ⊢ (R.BB N U) f * (l ^ t * U x) ≤ (R.T N ^ t) f x + θ * l ^ t * (R.BB N U) f * U x ∧ (R.T N ^ t) f x ≤ θ * l ^ t * (R.BB N U) f * U x + (R.BB N U) f * (l ^ t * U x)
    exact ⟨by linear_combination b + l ^ t * R.BB N U f * U x * m.2, by linear_combination u f f0 x hx + l ^ t * R.BB N U f * U x * m.1⟩
  have b : R.BB N U f⁺ + R.BB N U f⁻ ≤ R.nr N U * R.nr N f := by
    rw [← map_add, posPart_add_negPart]; /-> ⊢ (R.BB N U) |f| ≤ (R.nr N) U * (R.nr N) f -/ exact (le_of_abs_le (BB_le ..)).trans (by simp [nr_eq])
  rw [show f - R.BB N U f • U = f⁺ - R.BB N U f⁺ • U - (f⁻ - R.BB N U f⁻ • U) by
    rw [sub_sub_sub_comm, ← sub_smul, ← map_sub, posPart_sub_negPart], map_sub]
  --> ⊢ (R.nr N) ((R.T N ^ t) (f⁺ - (R.BB N U) f⁺ • U) - (R.T N ^ t) (f⁻ - (R.BB N U) f⁻ • U)) ≤ …
  grw [map_sub_le_add, k (posPart_nonneg _), k (negPart_nonneg _)]
  --> ⊢ θ * l ^ t * (R.BB N U) f⁺ * (R.nr N) U + θ * l ^ t * (R.BB N U) f⁻ * (R.nr N) U ≤ …
  linear_combination θ * l ^ t * R.nr N U * b

lemma Eig.proj (h : R.DMix N t D) {c : ℝ} (k : ∀ f, R.nr N ((R.T N ^ t) f) ≤ c * R.nr N f) :
    l ^ t ≤ c ∧ l ^ t * R.nr N U ^ 2 ≤ exp D * c := by
  have l0 := e.l0
  --> l0 : 0 < l
  have p : 0 < R.nr N U := by nlinarith [le_of_abs_le (R.BB_le N U U), e.one, apply_nonneg (R.nr N) U]
  have := R.nr_le N (f := (l ^ t * R.nr N U ^ 2) • U) (exp_nonneg D) fun x hx => le_of_eq_of_le
    (by rw [nr_sq, E_rev]; simp only [sq]; /-> x : ℤ → S;  hx : x ∈ cfg (Ico 0 (2 * ↑N + 2))  ⊢ |((l ^ t * R.E (Ico 0 (2 * ↑N + 2)) fun s => U (rev (2 * ↑N + 2) s) * U (rev (2 * ↑N + 2) s)) • U) x| = (l ^ t * (R.BB N U) fun x => U (rev (2 * ↑N + 2) x)) * U x -/ exact abs_of_nonneg (mul_nonneg (mul_nonneg (by positivity) (R.E_nn fun _ => mul_self_nonneg _)) (e.nn _)))
    (e.cls h le_rfl (fun x => e.nn (rev (2 * N + 2) x)) hx).2
  --> this : (R.nr N) ((l ^ t * (R.nr N) U ^ 2) • U) ≤ rexp D * (R.nr N) fun x => (R.T N ^ t) (fun x => U (rev (2 * ↑N + 2) x)) x
  grw [k, nr_rev, map_smul_eq_mul, ← le_norm_self, ← mul_assoc] at this
  --> this : l ^ t * (R.nr N) U ^ 2 * (R.nr N) U ≤ rexp D * c * (R.nr N) U
  exact ⟨by simpa [e.pow, map_smul_eq_mul, p, abs_of_pos l0] using k U, le_of_mul_le_mul_right this p⟩

end Rule
end Hx
end
end

section -- A.Link


/-! Matrix product states on the helix. -/
noncomputable section
set_option maxHeartbeats 400000
open Real Finset Matrix Hx Hx.Rule
namespace Mp
variable {S ι σ : Type} [Fintype S] [Inhabited S] [Fintype ι] [DecidableEq ι] [Fintype σ] (R : Rule S)
  (e : S → S → S → ℝ) (Km : Mat S) (M M' G : S × S → Mat ι) (k : ℕ)
abbrev Q4 (S) := (S × S) × S × S
def sw (a) := √(R.w a)
lemma sw_sq (a) : R.w a = sw R a ^ 2 := (sq_sqrt (R.w0 a).le).symm
lemma sw0 (a) : sw R a ≠ 0 := (sqrt_pos.2 (R.w0 a)).ne'
def P1 (a c b d) := exp (-(R.x b + R.x d - R.x a - R.x c) ^ 2)
lemma P1_sy (a c b d) : P1 R a c b d = P1 R c a d b := by unfold P1; /-> ⊢ rexp (-(R.x b + R.x d - R.x a - R.x c) ^ 2) = rexp (-(R.x d + R.x b - R.x c - R.x a) ^ 2) -/ ring_nf
def Sop (X : Q4 S → Mat ι) (p : Q4 S) := ∑ a, (P1 R a p.1.2 p.1.1 p.2.2 ^ 2 * (sw R a * e p.1.2 a p.2.1)) •
  ∑ j, (sw R p.1.2 * e a p.1.2 j) • X ((j, p.1.1), a, p.2.2)
def Kop (X : Q4 S → Mat ι) (p : Q4 S) := ∑ j, Km p.2.1 j • X (p.1, j, p.2.2)
def mir (s : S × S) := (M s.swap)ᵀ
def Y6 (N : Q4 S → Mat ι) (p : Q4 S × S × S) := mir M p.1.1 * (N (p.2.swap, p.1.2))ᵀ
def Md (a b) := (sw R a * sw R b)⁻¹ • M (a, b)
def Wd (p q : ℤ → S) : ℕ → Mat ι | 0 => 1 | n + 1 => Wd p q n * Md R M (p n) (q n)
variable {p q p' q' : ℤ → S}
lemma Wd_congr (h : ∀ i : ℤ, 0 ≤ i → i < k → p i = p' i ∧ q i = q' i) : Wd R M p q k = Wd R M p' q' k := by
  induction' k with k ih; /-> h : ∀ (i : ℤ), 0 ≤ i → i < ↑0 → p i = p' i ∧ q i = q' i  ⊢ Wd R M p q 0 = Wd R M p' q' 0 -/ rfl
  --> ih : (∀ (i : ℤ), 0 ≤ i → i < ↑k → p i = p' i ∧ q i = q' i) → Wd R M p q k = Wd R M p' q' k
  --> h : ∀ (i : ℤ), 0 ≤ i → i < ↑(k + 1) → p i = p' i ∧ q i = q' i
  --> ⊢ Wd R M p q (k + 1) = Wd R M p' q' (k + 1)
  simp [Wd, ih fun i a b => h i a (by omega), h k]
lemma Wd_cons (h : ∀ i : ℤ, 0 ≤ i → i < k → p (i + 1) = p' i ∧ q (i + 1) = q' i) : Wd R M p q (k + 1) = Md R M (p 0) (q 0) * Wd R M p' q' k := by
  induction' k with k ih; /-> h : ∀ (i : ℤ), 0 ≤ i → i < ↑0 → p (i + 1) = p' i ∧ q (i + 1) = q' i  ⊢ Wd R M p q (0 + 1) = Md R M (p 0) (q 0) * Wd R M p' q' 0 -/ simp [Wd]
  --> ih : (∀ (i : ℤ), 0 ≤ i → i < ↑k → p (i + 1) = p' i ∧ q (i + 1) = q' i) → Wd R M p q (k + 1) = Md R M (p 0) (q 0) * Wd R M p' q' k
  --> h : ∀ (i : ℤ), 0 ≤ i → i < ↑(k + 1) → p (i + 1) = p' i ∧ q (i + 1) = q' i
  --> ⊢ Wd R M p q (k + 1 + 1) = Md R M (p 0) (q 0) * Wd R M p' q' (k + 1)
  rw [Wd, ih fun i a b => h i a (by omega)]; /-> ⊢ Md R M (p 0) (q 0) * Wd R M p' q' k * Md R M (p ↑(k + 1)) (q ↑(k + 1)) = … -/ simp [Wd, h k, mul_assoc]
lemma Wd_rev (h : ∀ i j : ℤ, 0 ≤ i → 0 ≤ j → i + j + 1 = k → p i = q' j ∧ q i = p' j) : Wd R M p q k = (Wd R (mir M) p' q' k)ᵀ := by
  induction' k with k ih generalizing p q; /-> h : ∀ (i j : ℤ), 0 ≤ i → 0 ≤ j → i + j + 1 = ↑0 → p i = q' j ∧ q i = p' j  ⊢ Wd R M p q 0 = (Wd R (mir M) p' q' 0)ᵀ -/ simp [Wd]
  --> ih : ∀ {p q : ℤ → S}, (∀ (i j : ℤ), 0 ≤ i → 0 ≤ j → i + j + 1 = ↑k → p i = q' j ∧ q i = p' j) → Wd R M p q k = (Wd R (mir M) p' q' k)ᵀ
  --> h : ∀ (i j : ℤ), 0 ≤ i → 0 ≤ j → i + j + 1 = ↑(k + 1) → p i = q' j ∧ q i = p' j
  --> ⊢ Wd R M p q (k + 1) = (Wd R (mir M) p' q' (k + 1))ᵀ
  rw [Wd_cons _ _ _ fun _ _ _ => ⟨rfl, rfl⟩, ih fun i j _ a _ => h _ _ (by omega) a (by omega)]
  --> ⊢ Md R M (p 0) (q 0) * (Wd R (mir M) p' q' k)ᵀ = (Wd R (mir M) p' q' (k + 1))ᵀ
  simp only [Wd, transpose_mul]; /-> ⊢ Md R M (p 0) (q 0) * (Wd R (mir M) p' q' k)ᵀ = (Md R (mir M) (p' ↑k) (q' ↑k))ᵀ * (Wd R (mir M) p' q' k)ᵀ -/ simp [h 0 k, Md, mir, mul_comm]
def Wb (n) (x : ℤ → S) := Wd R M (fun i => x (i + 1)) (fun i => x (i + k + 4)) n
def bulk (n : ℕ) : Finset ℤ := Ico (1 : ℤ) (n + 1) ∪ Ico (k + 4 : ℤ) (n + k + 4)
lemma Wb_up {n : ℕ} {i : ℤ} (h : (i < 1 ∨ n < i) ∧ (i < k + 4 ∨ n + k + 4 ≤ i)) (x a) : Wb R M k n (Function.update x i a) = Wb R M k n x :=
  Wd_congr _ _ _ (by grind)
lemma E_bulk (n) (h : n ≤ k) (X Y : σ → Mat ι) :
    (R.E (bulk k n) fun x => ∑ s, (X s * Wb R M k n x).trace * (Y s * Wb R M' k n x).trace) = str (tf M M' ^ n * tf X Y) := by
  induction' n with n ih generalizing σ
  --> h : 0 ≤ k
  --> ⊢ (R.E (bulk k 0) fun x => ∑ s, (X s * Wb R M k 0 x).trace * (Y s * Wb R M' k 0 x).trace) = str (tf M M' ^ 0 * tf X Y)
  · simp [bulk, E_empty, Wb, Wd, str_tf]
  --> ih : ∀ {σ : Type} [inst : Fintype σ], n ≤ k → ∀ (X Y : σ → Mat ι), (R.E (bulk k n) fun x => ∑ s, (X s * Wb R M k n x).trace * (Y s * Wb R M' k n x).trace) = str (tf M M' ^ n * tf X Y)
  --> h : n + 1 ≤ k
  --> ⊢ (R.E (bulk k (n + 1)) fun x => ∑ s, (X s * Wb R M k (n + 1) x).trace * (Y s * Wb R M' k (n + 1) x).trace) = str (tf M M' ^ (n + 1) * tf X Y)
  rw [pow_succ', mul_assoc, str_comm, mul_assoc, ← tf_mu, ← ih (by omega),
    show bulk k (n + 1) = insert (n + k + 4 : ℤ) (insert (n + 1 : ℤ) (bulk k n)) by ext; simp [bulk]; omega, E_insert, E_insert]
  rotate_left; /-> ⊢ ↑n + 1 ∉ bulk k n -/ iterate 2 simp [bulk] <;> omega
  --> ⊢ (R.E (bulk k n) fun s => ∑ a, R.w a * ∑ a_1, R.w a_1 * ∑ s_1, (X s_1 * Wb R M k (n + 1) (Function.update (Function.update s (↑n + 1) a) (↑n + ↑k + 4) a_1)).trace * (Y s_1 * Wb R M' k (n + 1) (Function.update (Function.update s (↑n + 1) a) (↑n + ↑k + 4) a_1)).trace) = R.E (bulk k n) fun x => ∑ s, ((M ⊠ X) s * Wb R M k n x).trace * ((M' ⊠ Y) s * Wb R M' k n x).trace
  simp only [Fintype.sum_prod_type, mul_sum]; congr! 5 with x a _ b _ s
  --> x : ℤ → S;  a : S;  a✝² : a ∈ univ;  b : S;  a✝¹ : b ∈ univ;  s : σ;  a✝ : s ∈ univ
  --> ⊢ R.w a * (R.w b * ((X s * Wb R M k (n + 1) (Function.update (Function.update x (↑n + 1) a) (↑n + ↑k + 4) b)).trace * (Y s * Wb R M' k (n + 1) (Function.update (Function.update x (↑n + 1) a) (↑n + ↑k + 4) b)).trace)) = ((M ⊠ X) ((a, b), s) * Wb R M k n x).trace * ((M' ⊠ Y) ((a, b), s) * Wb R M' k n x).trace
  have w (M : _ → Mat ι) (x) : Wb R M k (n + 1) x = Wb R M k n x * Md R M (x (n + 1)) (x (n + k + 4)) := rfl
  simp (disch := omega) only [w, Wb_up, Function.update_self, Function.update_of_ne, ← mul_assoc, trace_mul_cycle _ (Wb R _ k n x)]
  --> ⊢ R.w a * R.w b * (Md R M a b * X s * Wb R M k n x).trace * (Md R M' a b * Y s * Wb R M' k n x).trace = …
  simp [Md, mu, sw_sq]; /-> ⊢ sw R a ^ 2 * sw R b ^ 2 * ((sw R b)⁻¹ * (sw R a)⁻¹ * (M (a, b) * X s * Wb R M k n x).trace) * ((sw R b)⁻¹ * (sw R a)⁻¹ * (M' (a, b) * Y s * Wb R M' k n x).trace) = (M (a, b) * X s * Wb R M k n x).trace * (M' (a, b) * Y s * Wb R M' k n x).trace -/ field_simp [sw0]
lemma E_six (f : S → S → S → S → S → S → Mat ι → Mat ι → ℝ) :
    (R.E (𝕄 (k + 2 : ℕ)) fun x => f (x (k + 1)) (x (2 * k + 4)) (x (k + 2)) (x 0) (x (k + 3)) (x (2 * k + 5)) (Wb R M k k x) (Wb R M' k k x)) =
    R.E (bulk k k) fun x => ∑ b, ∑ c, ∑ d, ∑ a, ∑ g, R.w b * (R.w c * (R.w d * (R.w a * (R.w g * ∑ h, R.w h * f b c d a g h (Wb R M k k x) (Wb R M' k k x))))) := by
  rw [show 𝕄 (k + 2 : ℕ) = [(2 * k + 5 : ℤ), k + 3, 0, k + 2, 2 * k + 4, k + 1].foldr insert (bulk k k) by ext; simp [bulk]; /-> a✝ : ℤ  ⊢ 0 ≤ a✝ ∧ a✝ < 2 * (↑k + 2) + 2 ↔ a✝ = 2 * ↑k + 5 ∨ a✝ = ↑k + 3 ∨ a✝ = 0 ∨ a✝ = ↑k + 2 ∨ a✝ = 2 * ↑k + 4 ∨ a✝ = ↑k + 1 ∨ 1 ≤ a✝ ∧ a✝ ≤ ↑k ∨ ↑k + 4 ≤ a✝ ∧ a✝ < ↑k + ↑k + 4 -/ omega]
  --> ⊢ (R.E (List.foldr insert (bulk k k) [2 * ↑k + 5, ↑k + 3, 0, ↑k + 2, 2 * ↑k + 4, ↑k + 1]) …) = …
  simp only [List.foldr, ← mul_sum]
  --> ⊢ (R.E (insert (2 * ↑k + 5) (insert (↑k + 3) (insert 0 (insert (↑k + 2) (insert (2 * ↑k + 4) (insert (↑k + 1) (bulk k k))))))) …) = R.E (bulk k k) fun x => ∑ x_1, R.w x_1 * ∑ i, R.w i * ∑ i_1, R.w i_1 * ∑ i_2, R.w i_2 * ∑ i_3, R.w i_3 * ∑ h, R.w h * f x_1 i i_1 i_2 i_3 h (Wb R M k k x) (Wb R M' k k x)
  iterate 6 rw [R.E_insert (by simp [bulk] <;> omega)]
  simp (disch := omega) only [Wb_up, Function.update_self, Function.update_of_ne]
lemma sum_six (f : Q4 S × S × S → ℝ) : ∑ p, f p = ∑ b, ∑ c, ∑ d, ∑ a, ∑ g, ∑ j, f (((b, c), j, d), a, g) := by
  simp only [Fintype.sum_prod_type]; congr! 2; rw [sum_comm]; congr! 1; /-> x✝² : S;  a✝² : x✝² ∈ univ;  x✝¹ : S;  a✝¹ : x✝¹ ∈ univ;  x✝ : S;  a✝ : x✝ ∈ univ  ⊢ ∑ x, ∑ x_1, ∑ y, f (((x✝², x✝¹), x, x✝), x_1, y) = ∑ a, ∑ g, ∑ j, f (((x✝², x✝¹), j, x✝), a, g) -/ exact sum_comm_cycle.symm

def ph (X : Q4 S → Mat ι) (b c d a g h : S) (W : Mat ι) :=
  P1 R a h d g / (sw R b * sw R c * sw R d * sw R a * sw R g) * ∑ j, e a h j * ((X ⊠ M) (((b, c), j, d), a, g) * W).trace
def Phi (X : Q4 S → Mat ι) : Fn S := fun x => ph R e M X (x (k + 1)) (x (2 * k + 4)) (x (k + 2)) (x 0) (x (k + 3)) (x (2 * k + 5)) (Wb R M k k x)
lemma Phi_sub (X Y) : Phi R e M k (X - Y) = Phi R e M k X - Phi R e M k Y := by ext; /-> x✝ : ℤ → S  ⊢ Phi R e M k (X - Y) x✝ = (Phi R e M k X - Phi R e M k Y) x✝ -/ simp [Phi, ph, mu, sub_mul, mul_sub]
theorem Phi_nr (he : ∀ a d g (z : S → ℝ), ∑ h, (∑ j, P1 R a h d g * (sw R h * e a h j) * z j) ^ 2 ≤ ∑ j, z j ^ 2) (X) :
    R.nr (k + 2) (Phi R e M k X) ^ 2 ≤ str (tf M M ^ k * tf (X ⊠ M) (X ⊠ M)) := by
  rw [nr_sq, ← E_bulk R M M k k le_rfl]
  --> ⊢ (R.E (Ico 0 (2 * ↑(k + 2) + 2)) fun x => Phi R e M k X x ^ 2) ≤ R.E (bulk k k) fun x => ∑ s, ((X ⊠ M) s * Wb R M k k x).trace * ((X ⊠ M) s * Wb R M k k x).trace
  refine (E_six R M M k fun b c d a g h W _ => ph R e M X b c d a g h W ^ 2).trans_le (R.E_mono fun x _ => ?_)
  --> x : ℤ → S;  x✝ : x ∈ cfg (bulk k k)
  --> ⊢ ∑ b, ∑ c, ∑ d, ∑ a, ∑ g, R.w b * (R.w c * (R.w d * (R.w a * (R.w g * ∑ h, R.w h * ph R e M X b c d a g h (Wb R M k k x) ^ 2)))) ≤ …
  rw [sum_six]; gcongr 5 with b _ c _ d _ a _ g
  --> b : S;  a✝⁴ : b ∈ univ;  c : S;  a✝³ : c ∈ univ;  d : S;  a✝² : d ∈ univ;  a : S;  a✝¹ : a ∈ univ
  --> g : S;  a✝ : g ∈ univ
  --> ⊢ … ≤ ∑ j, ((X ⊠ M) (((b, c), j, d), a, g) * Wb R M k k x).trace * ((X ⊠ M) (((b, c), j, d), a, g) * Wb R M k k x).trace
  simp only [← sq]; grw [← he a d g]
  --> ⊢ … ≤ ∑ h, (∑ j, P1 R a h d g * (sw R h * e a h j) * …) ^ 2
  simp only [mul_sum]; gcongr 1
  --> i : S;  a✝ : i ∈ univ
  --> ⊢ R.w b * (R.w c * (R.w d * (R.w a * (R.w g * (R.w i * ph R e M X b c d a g i (Wb R M k k x) ^ 2))))) ≤ (∑ j, P1 R a i d g * (sw R i * e a i j) * …) ^ 2
  simp only [ph, mul_assoc, ← mul_sum, sw_sq]; field_simp [sw0]; /-> ⊢ sw R i ^ 2 * P1 R a i d g ^ 2 * (∑ x_1, e a i x_1 * ((X ⊠ M) (((b, c), x_1, d), a, g) * Wb R M k k x).trace) ^ 2 ≤ sw R i ^ 2 * P1 R a i d g ^ 2 * (∑ x_1, e a i x_1 * ((X ⊠ M) (((b, c), x_1, d), a, g) * Wb R M k k x).trace) ^ 2 -/ rfl
lemma Phi_eq (x : ℤ → S) : Phi R e M k (M ⊠ G) x = P1 R (x 0) (x (2 * k + 5)) (x (k + 2)) (x (k + 3)) / (sw R (x (k + 2)) * sw R (x 0) * sw R (x (k + 3))) *
    ∑ j, e (x 0) (x (2 * k + 5)) j * ((G ⊠ M) ((j, x (k + 2)), x 0, x (k + 3)) * Wb R M k (k + 1) x).trace := by
  simp only [Phi, ph, mul_sum, Wb, Wd, ← mul_assoc, trace_mul_cycle _ (Wd R M _ _ k)]; congr! 1
  --> x✝ : S;  a✝ : x✝ ∈ univ  ⊢ (long)
  simp [Md, mu, mul_assoc, two_mul]; ring
theorem Phi_BB (X) : R.BB (k + 2) (Phi R e M k (M ⊠ G)) (Phi R e M k X) = str (tf M (mir M) ^ k * tf (X ⊠ M) (Y6 M (Sop R e (G ⊠ M)))) := by
  rw [← E_bulk R _ _ k k le_rfl]
  --> ⊢ … = R.E (bulk k k) fun x => ∑ s, ((X ⊠ M) s * Wb R M k k x).trace * (Y6 M (Sop R e (G ⊠ M)) s * Wb R (mir M) k k x).trace
  refine .trans (R.E_congr fun x _ => ?_) <| (E_six R M (mir M) k fun b c d a g h W V => P1 R h a g d / (sw R g * sw R h * sw R d) *
    (∑ j, e h a j * ((G ⊠ M) ((j, g), h, d) * (Md R M c b * Vᵀ)).trace) * ph R e M X b c d a g h W).trans (R.E_congr fun x _ => ?_)
  --> x : ℤ → S;  x✝ : x ∈ cfg (Ico 0 (2 * ↑(k + 2) + 2))  ⊢ (long)
  · generalize hy : rev _ x = y
    --> y : ℤ → S;  hy : rev (2 * ↑(k + 2) + 2) x = y  ⊢ (long)
    have r (i j : ℤ) (h : 0 ≤ i ∧ 0 ≤ j ∧ i + j = 2 * k + 5) : y i = x j := by subst hy; /-> ⊢ rev (2 * ↑(k + 2) + 2) x i = x j -/ cf
    rw [Phi_eq, Wb, Wd_cons _ _ _ fun _ _ _ => ⟨rfl, rfl⟩, Wd_rev (p' := fun i => x (i + 1)) (q' := fun i => x (i + k + 4)), r 0 (2 * k + 5), r (2 * k + 5) 0,
      r (k + 2) (k + 3), r (k + 3) (k + 2), r _ (2 * k + 4), r _ (k + 1), Phi]
    all_goals first | omega | rfl | exact fun _ _ _ _ _ => ⟨r _ _ (by omega), r _ _ (by omega)⟩
  --> x : ℤ → S;  x✝ : x ∈ cfg (bulk k k)
  --> ⊢ ∑ b, ∑ c, ∑ d, ∑ a, ∑ g, R.w b * (R.w c * (R.w d * (R.w a * (R.w g * ∑ h, R.w h * ((P1 R h a g d / (sw R g * sw R h * sw R d) * ∑ j, e h a j * ((G ⊠ M) ((j, g), h, d) * (Md R M c b * (Wb R (mir M) k k x)ᵀ)).trace) * ph R e M X b c d a g h (Wb R M k k x)))))) = …
  rw [sum_six]; congr! 5 with b _ c _ d _ a _ g
  --> b : S;  a✝⁴ : b ∈ univ;  c : S;  a✝³ : c ∈ univ;  d : S;  a✝² : d ∈ univ;  a : S;  a✝¹ : a ∈ univ
  --> g : S;  a✝ : g ∈ univ
  --> ⊢ … = ∑ j, ((X ⊠ M) (((b, c), j, d), a, g) * Wb R M k k x).trace * (Y6 M (Sop R e (G ⊠ M)) (((b, c), j, d), a, g) * Wb R (mir M) k k x).trace
  have t (A B V : Mat ι) : (Aᵀ * Bᵀ * V).trace = (B * (A * Vᵀ)).trace := by rw [← trace_transpose, ← mul_assoc, trace_mul_comm _ Vᵀ]; /-> ⊢ (Aᵀ * Bᵀ * V)ᵀ.trace = (Vᵀ * (B * A)).trace -/ simp
  simp only [Y6, mir, t]
  --> ⊢ … = ∑ x_1, ((X ⊠ M) (((b, c), x_1, d), a, g) * Wb R M k k x).trace * (Sop R e (G ⊠ M) ((a, g).swap, x_1, d) * (M (b, c).swap * (Wb R (mir M) k k x)ᵀ)).trace
  simp [ph, Sop, sum_mul, mul_sum, P1_sy R _ a g d]; rw [sum_comm]; congr! 3
  --> a✝² : x✝² ∈ univ;  a✝¹ : x✝¹ ∈ univ;  a✝ : x✝ ∈ univ  ⊢ (long)
  simp [Md, sw_sq]; field_simp [sw0]
theorem Phi_T {ε : ℝ} (hK : ∀ a c a' c', |exp (-(R.x a - R.x c - R.x a' + R.x c') ^ 2 / 2) - ∑ i, e a' c' i * ∑ j, Km i j * e c a j| ≤ ε) :
    R.nr (k + 2) (R.T (k + 2) (Phi R e M k (M ⊠ G)) - Phi R e M k (Kop Km (Sop R e (G ⊠ M)))) ≤ ε * (∑ a, R.w a) * R.nr (k + 2) (Phi R e M k (M ⊠ G)) := by
  have e0 := (abs_nonneg _).trans (hK default default default default)
  --> e0 : 0 ≤ ε
  have one (F) : R.E (Ico (0 : ℤ) 1) F = _ := R.E_single 0
  --> one : ∀ (F : (ℤ → S) → ℝ), R.E (Ico 0 1) F = ∑ a, R.w a * F (res {0} fun x => a)
  have w0 (a) := (R.w0 a).le
  --> w0 : ∀ (a : S), 0 ≤ R.w a
  have W0 := sum_nonneg (s := univ) fun a _ => w0 a
  --> W0 : 0 ≤ ∑ i, R.w i
  set u := Phi R e M k (M ⊠ G)
  --> ⊢ (R.nr (k + 2)) ((R.T (k + 2)) u - …) ≤ (ε * ∑ a, R.w a) * (R.nr (k + 2)) u
  have s : (R.E (𝕄 (k + 2 : ℕ)) fun x => R.E (Ico 0 1) fun s => u (res (𝕄 (k + 2 : ℕ)) (cat 1 s x)) ^ 2) = (∑ a, R.w a) * R.nr (k + 2) u ^ 2 := by
    rw [E_comm, ← R.E_cat (n := 2 * k + 7) 1 _ (by omega) fun x => u (res _ x) ^ 2, R.E_cat (2 * (k + 2 : ℕ) + 2) 1 (by omega), nr_sq, mul_E]
    --> ⊢ (R.E (Ico 0 (2 * ↑(k + 2) + 2)) fun s => R.E (Ico 0 1) fun t => u (res (Ico 0 (2 * ↑(k + 2) + 2)) (cat (2 * ↑(k + 2) + 2) s t)) ^ 2) = R.E (Ico 0 (2 * ↑(k + 2) + 2)) fun s => (∑ a, R.w a) * u s ^ 2
    refine R.E_congr fun x hx => ?_
    --> x : ℤ → S;  hx : x ∈ cfg (Ico 0 (2 * ↑(k + 2) + 2))
    --> ⊢ (R.E (Ico 0 1) fun t => u (res (Ico 0 (2 * ↑(k + 2) + 2)) (cat (2 * ↑(k + 2) + 2) x t)) ^ 2) = (∑ a, R.w a) * u x ^ 2
    rw [one, sum_mul]; congr! 4; /-> x✝ : S;  a✝ : x✝ ∈ univ  ⊢ res (Ico 0 (2 * ↑(k + 2) + 2)) (cat (2 * ↑(k + 2) + 2) x (res {0} fun x => x✝)) = x -/ exact cfg_ext (res_mem _) hx (by cf)
  refine le_of_sq_le_sq (le_of_le_of_eq ?_ ((congrArg (ε ^ 2 * (∑ a, R.w a) * ·) s).trans (by ring))) (by positivity)
  --> ⊢ … ^ 2 ≤ (ε ^ 2 * ∑ a, R.w a) * R.E (Ico 0 (2 * ↑(k + 2) + 2)) fun x => R.E (Ico 0 1) fun s => u (res (Ico 0 (2 * ↑(k + 2) + 2)) (cat 1 s x)) ^ 2
  rw [nr_sq]; simp only [mul_E _ (A := 𝕄 _), one]; gcongr with x
  --> x : ℤ → S;  a✝ : x ∈ cfg (Ico 0 (2 * ↑(k + 2) + 2))
  --> ⊢ … x ^ 2 ≤ (ε ^ 2 * ∑ a, R.w a) * ∑ a, R.w a * u (res (Ico 0 (2 * ↑(k + 2) + 2)) (cat 1 (res {0} fun x => a) x)) ^ 2
  rw [mul_sum (a := ε ^ 2)]
  --> ⊢ … ≤ (∑ i, ε ^ 2 * R.w i) * …
  let y (a) := res (𝕄 (k + 2 : ℕ)) (cat 1 (res {0} fun _ => a) x)
  have p1 (a b c d) : P1 R a b c d ^ 2 ≤ 1 := by simp [P1, sq_nonneg]
  refine le_of_eq_of_le (congrArg (· ^ 2) ?_) (sum_sq_le_sum_mul_sum_of_sq_le_mul _ (r := fun a => R.w a * u (y a) * P1 R a (x (2 * k + 4)) (x (k + 1)) (x (k + 2)) *
    P1 R (x 0) (x (2 * k + 5)) (x (k + 2)) (x (k + 3)) * (exp (-(R.x a - R.x (x (2 * k + 4)) - R.x (x 0) + R.x (x (2 * k + 5))) ^ 2 / 2) -
    ∑ i, e (x 0) (x (2 * k + 5)) i * ∑ j, Km i j * e (x (2 * k + 4)) a j)) (fun a _ => mul_nonneg (sq_nonneg _) (w0 a)) (fun a _ => mul_nonneg (w0 a) (sq_nonneg _)) fun a _ => ?_)
  swap
  --> a : S;  x✝ : a ∈ univ
  --> ⊢ (R.w a * u (y a) * P1 R a (x (2 * ↑k + 4)) (x (↑k + 1)) (x (↑k + 2)) * P1 R (x 0) (x (2 * ↑k + 5)) (x (↑k + 2)) (x (↑k + 3)) * (rexp (-(R.x a - R.x (x (2 * ↑k + 4)) - R.x (x 0) + R.x (x (2 * ↑k + 5))) ^ 2 / 2) - ∑ i, e (x 0) (x (2 * ↑k + 5)) i * ∑ j, Km i j * e (x (2 * ↑k + 4)) a j)) ^ 2 ≤ ε ^ 2 * R.w a * (R.w a * …)
  · simp only [mul_pow]; grw [p1, p1, ← sq_abs (_ - _), hK]; /-> ⊢ R.w a ^ 2 * u (y a) ^ 2 * 1 * 1 * ε ^ 2 ≤ … -/ linarith! only
  --> ⊢ … = ∑ i, R.w i * u (y i) * P1 R i (x (2 * ↑k + 4)) (x (↑k + 1)) (x (↑k + 2)) * P1 R (x 0) (x (2 * ↑k + 5)) (x (↑k + 2)) (x (↑k + 3)) * (rexp (-(R.x i - R.x (x (2 * ↑k + 4)) - R.x (x 0) + R.x (x (2 * ↑k + 5))) ^ 2 / 2) - ∑ i_1, e (x 0) (x (2 * ↑k + 5)) i_1 * ∑ j, Km i_1 j * e (x (2 * ↑k + 4)) i j)
  have r (a) (i j : ℤ) (h : 0 ≤ j ∧ i < 2 * k + 6 ∧ i = j + 1) : y a i = x j := by unfold y; clear * - h; /-> ⊢ res (Ico 0 (2 * ↑(k + 2) + 2)) (cat 1 (res {0} fun x => a) x) i = x j -/ cf
  simp only [mul_sub, sum_sub_distrib, Pi.sub_apply]; congr 1
  --> ⊢ (R.T (k + 2)) u x = ∑ x_1, R.w x_1 * u (y x_1) * P1 R x_1 (x (2 * ↑k + 4)) (x (↑k + 1)) (x (↑k + 2)) * … * rexp (-(R.x x_1 - R.x (x (2 * ↑k + 4)) - R.x (x 0) + R.x (x (2 * ↑k + 5))) ^ 2 / 2)
  · rw [T, TT_eq, one]; congr! 1 with a
    --> a : S;  a✝ : a ∈ univ
    --> ⊢ R.w a * (R.bw (k + 2) 1 (cat 1 (res {0} fun x => a) x) * u (res (Ico 0 (2 * ↑(k + 2) + 2)) (cat 1 (res {0} fun x => a) x))) = R.w a * u (y a) * P1 R a (x (2 * ↑k + 4)) (x (↑k + 1)) (x (↑k + 2)) * … * rexp (-(R.x a - R.x (x (2 * ↑k + 4)) - R.x (x 0) + R.x (x (2 * ↑k + 5))) ^ 2 / 2)
    rw [mul_comm (bw ..)]; simp only [mul_assoc, P1, ← exp_add, bw]; congr 3
    --> ⊢ (-En (↑(k + 2)) 1 fun i => R.x (cat 1 (res {0} fun x => a) x i)) = -(R.x (x (↑k + 1)) + R.x (x (↑k + 2)) - R.x a - R.x (x (2 * ↑k + 4))) ^ 2 + -(R.x (x (↑k + 2)) + R.x (x (↑k + 3)) - R.x (x 0) - R.x (x (2 * ↑k + 5))) ^ 2 + … / 2
    rw [En, show Ico (0 : ℤ) 1 = {0} from rfl, sum_singleton]
    --> ⊢ -hl (↑(k + 2)) (fun i => …) 0 = …
    simp (disch := omega) only [hl, Pl, Kk, cat, if_neg, if_pos]; simp [res]; /-> ⊢ -((R.x a - R.x (x (2 * (↑k + 2))) - R.x (x 0) + R.x (x (2 * (↑k + 2) + 2 - 1))) ^ 2 / 2) + (-(R.x (x (↑k + 2)) + R.x (x (1 + (↑k + 2))) - R.x (x 0) - R.x (x (1 + 2 * (↑k + 2)))) ^ 2 + -(R.x (x (↑k + 2 - 1)) + R.x (x (↑k + 2)) - R.x a - R.x (x (2 * (↑k + 2)))) ^ 2) = … -/ ring_nf
  --> ⊢ Phi R e M k (Kop Km (Sop R e (G ⊠ M))) x = ∑ x_1, R.w x_1 * u (y x_1) * P1 R x_1 (x (2 * ↑k + 4)) (x (↑k + 1)) (x (↑k + 2)) * … * ∑ i, e (x 0) (x (2 * ↑k + 5)) i * ∑ j, Km i j * e (x (2 * ↑k + 4)) x_1 j
  have z (a) := Phi_eq R e M G k (y a)
  --> z : ∀ (a : S), Phi R e M k (M ⊠ G) (y a) = P1 R (y a 0) (y a (2 * ↑k + 5)) (y a (↑k + 2)) (y a (↑k + 3)) / (sw R (y a (↑k + 2)) * sw R (y a 0) * sw R (y a (↑k + 3))) * ∑ j, e (y a 0) (y a (2 * ↑k + 5)) j * ((G ⊠ M) ((j, y a (↑k + 2)), y a 0, y a (↑k + 3)) * Wb R M k (k + 1) (y a)).trace
  conv at z => enter [a, 2]; rw [Wb, Wd_cons (p := fun i => y a (i + 1)) (q := fun i => y a (i + k + 4)) (p' := fun i => x (i + 1)) (q' := fun i => x (i + k + 4)) _ _ _ fun _ _ _ => ⟨r _ _ _ (by omega), r _ _ _ (by omega)⟩,
    show y a 0 = a from if_pos (by simp; omega), r a _ (2 * k + 4) (by omega), r a _ (k + 1) (by omega), r a _ (k + 2) (by omega), r a _ 0 (by omega), r a _ (k + 3) (by omega)]
  --> z : ∀ (a : S), Phi R e M k (M ⊠ G) (y a) = P1 R a (x (2 * ↑k + 4)) (x (↑k + 1)) (x (↑k + 2)) / (sw R (x (↑k + 1)) * sw R a * sw R (x (↑k + 2))) * ∑ j, e a (x (2 * ↑k + 4)) j * ((G ⊠ M) ((j, x (↑k + 1)), a, x (↑k + 2)) * (Md R M (x 0) (x (↑k + 3)) * Wd R M (fun i => x (i + 1)) (fun i => x (i + ↑k + 4)) k)).trace
  simp only [u, z]
  --> ⊢ … = ∑ x_1, R.w x_1 * (… / (sw R (x (↑k + 1)) * sw R x_1 * sw R (x (↑k + 2))) * ∑ j, e x_1 (x (2 * ↑k + 4)) j * ((G ⊠ M) ((j, x (↑k + 1)), x_1, x (↑k + 2)) * (Md R M (x 0) (x (↑k + 3)) * Wd R M (fun i => x (i + 1)) (fun i => x (i + ↑k + 4)) k)).trace) * P1 R x_1 (x (2 * ↑k + 4)) (x (↑k + 1)) (x (↑k + 2)) * … * …
  simp [Phi, ph, Kop, Sop, mu, sum_mul, mul_sum]; rw [sum_comm_cycle]; congr! 4
  --> x✝³ : S;  a✝³ : x✝³ ∈ univ;  x✝² : S;  a✝² : x✝² ∈ univ;  x✝¹ : S;  a✝¹ : x✝¹ ∈ univ;  x✝ : S
  --> a✝ : x✝ ∈ univ  ⊢ (long)
  simp [Md, Wb, mul_assoc, sw_sq]; field_simp [sw0]

end Mp
end
end

section -- A.Ring

/-! Norms and overlaps of rings, from local certificates. -/
noncomputable section
set_option maxHeartbeats 400000
open Real Finset Matrix Hx Kronecker
namespace Mp
variable {S ι σ τ : Type} [Fintype S] [Fintype ι] [DecidableEq ι] [Fintype σ] [Fintype τ] {w v a b : ι → ℝ} {M : S × S → Mat ι}
  {X Y : σ → Mat ι} {O O' : Mat ι} {θ C c l e n : ℝ} {J : ℕ}
lemma OB.mir1 (h : OB (tp M) a b) : OB (mir M) a b := h.equiv (.prodComm ..) fun _ => rfl
lemma OB.mir2 (h : OB M a b) : OB (tp (mir M)) a b := h.equiv (.prodComm ..) fun _ => rfl
lemma OB.fro (h : OB X w (c • w)) (c0 : 0 ≤ c) (z : mn 1 1 (dg w) ≤ 1) : wn w w X ≤ c := by
  have := h.left (c := w) (Y := un 1)
  --> this : (wn w w) (X ⊠ un 1) ≤ (wn (c • w) w) (un 1)
  grw [← wn_unr, wn_l c0, show wn w w (un 1) = mn 1 1 (dg w) by simp [← mn_un, wn_eq, un, dg, one_apply, diagonal, ← sq], z] at this
  --> this : ((wn w w) fun s => X s * 1) ≤ c * 1
  simpa using this
lemma OB.of_wn (e1 : w * v = 1) : OB X a (wn a v X • w) := fun x => by
  --> ⊢ ∑ s, ∑ i, (a i * ∑ j, X s i j * x j) ^ 2 ≤ ∑ j, (((wn a v) X • w) j * x j) ^ 2
  simp only [Pi.smul_apply, smul_eq_mul, mul_assoc, mul_pow (Mp.wn a v X)]
  --> ⊢ ∑ s, ∑ i, (a i * ∑ j, X s i j * x j) ^ 2 ≤ ∑ x_1, (wn a v) X ^ 2 * (w x_1 * x x_1) ^ 2
  rw [← mul_sum, wn_sq]; iterate 2 rw [sum_mul]; refine sum_le_sum fun _ _ => ?_
  --> x✝³ : σ;  x✝² : x✝³ ∈ univ;  x✝¹ : ι;  x✝ : x✝¹ ∈ univ
  --> ⊢ (a x✝¹ * ∑ j, X x✝³ x✝¹ j * x j) ^ 2 ≤ (∑ j, (a x✝¹ * X x✝³ x✝¹ j * v j) ^ 2) * ∑ i, (w i * x i) ^ 2
  grw [← sum_mul_sq_le_sq_mul_sq, mul_sum]; apply le_of_eq; congr! 2 with j
  --> j : ι;  a✝ : j ∈ univ  ⊢ a x✝¹ * (X x✝³ x✝¹ j * x j) = a x✝¹ * X x✝³ x✝¹ j * v j * (w j * x j)
  rw [mul_assoc (_ * _), ← mul_assoc (v j), mul_comm (v j), show w j * v j = 1 from congrFun e1 j]; /-> ⊢ a x✝¹ * (X x✝³ x✝¹ j * x j) = a x✝¹ * X x✝³ x✝¹ j * (1 * x j) -/ ring
lemma wn_mu {Y : τ → Mat ι} (e1 : w * v = 1) : wn a b (X ⊠ Y) ≤ wn a v X * wn w b Y := by grw [(OB.of_wn e1).left, wn_l (by simp)]
lemma OB.wn (h : OB X a b) : wn a w X ≤ L2 (b * w) := by
  have := h.left (c := w) (Y := un 1)
  --> this : (Mp.wn a w) (X ⊠ un 1) ≤ (Mp.wn b w) (un 1)
  rw [← wn_unr, wn_eq (X := un 1)] at this; /-> this : ((Mp.wn a w) fun s => X s * 1) ≤ √(∑ s, ∑ i, ∑ j, (b i * un 1 s i j * w j) ^ 2) -/ simpa [un, one_apply, L2_eq] using this
lemma OB.both (e1 : w * v = 1) (h : OB X w (c • w)) (g : OB (tp X) w (e • w)) (c0 : 0 ≤ c) (e0 : 0 ≤ e) : Mp.wn 1 1 X ≤ √(Fintype.card ι * c * e) := by
  have := le_of_abs_le (wn_cs (X := X) (X' := X) e1 (mul_comm w v ▸ e1))
  --> this : ∑ s, (dt (X s)) (X s) ≤ (Mp.wn w v) X * (Mp.wn v w) X
  grw [h.wn, ← wn_tp, g.wn] at this
  --> this : ∑ s, (dt (X s)) (X s) ≤ L2 (c • w * v) * L2 (e • w * v)
  refine le_sqrt_of_sq_le (le_of_eq_of_le (by rw [wn_sq]; simp [dt, sq]) (this.trans_eq ?_))
  --> ⊢ L2 (c • w * v) * L2 (e • w * v) = ↑(Fintype.card ι) * c * e
  simp [e1, L2_eq, c0, e0]; /-> ⊢ √↑(Fintype.card ι) * c * (√↑(Fintype.card ι) * e) = ↑(Fintype.card ι) * c * e -/ linear_combination c * e * mul_self_sqrt (Fintype.card ι).cast_nonneg
lemma OB.mid (e1 : w * v = 1) (h : OB X w (c • w)) (g : OB (tp X) w (e • w)) (c0 : 0 ≤ c) (e0 : 0 ≤ e) (d : ∀ i, a i ^ 2 = l ^ 2 + (n * w i) ^ 2) :
    Mp.wn a a X ≤ √(l ^ 4 * (Fintype.card ι * c * e) + (l * n) ^ 2 * (c ^ 2 + e ^ 2) * ∑ i, w i ^ 2 + n ^ 4 * (c * mn 1 1 (dg w)) ^ 2) := by
  refine le_sqrt_of_sq_le ?_
  --> ⊢ (Mp.wn a a) X ^ 2 ≤ … + n ^ 4 * (c * (mn 1 1) (dg w)) ^ 2
  have : Mp.wn a a X ^ 2 = l ^ 4 * Mp.wn 1 1 X ^ 2 + (l * n) ^ 2 * (Mp.wn w 1 X ^ 2 + Mp.wn w 1 (tp X) ^ 2) + n ^ 4 * Mp.wn w w X ^ 2 := by
    rw [wn_tp]; simp only [wn_sq, mul_sum, ← sum_add_distrib, mul_pow, d]; congr! 3; simp; /-> x✝² : σ;  a✝² : x✝² ∈ univ;  x✝¹ : ι;  a✝¹ : x✝¹ ∈ univ;  x✝ : ι;  a✝ : x✝ ∈ univ  ⊢ (l ^ 2 + n ^ 2 * w x✝¹ ^ 2) * X x✝² x✝¹ x✝ ^ 2 * (l ^ 2 + n ^ 2 * w x✝ ^ 2) = l ^ 4 * X x✝² x✝¹ x✝ ^ 2 + l ^ 2 * n ^ 2 * (w x✝¹ ^ 2 * X x✝² x✝¹ x✝ ^ 2 + X x✝² x✝¹ x✝ ^ 2 * w x✝ ^ 2) + n ^ 4 * (w x✝¹ ^ 2 * X x✝² x✝¹ x✝ ^ 2 * w x✝ ^ 2) -/ ring
  grw [this, h.both e1 g c0 e0, h.wn, g.wn, h.wn, sq_sqrt (by positivity), mul_pow c, mn_sq]
  --> ⊢ l ^ 4 * (↑(Fintype.card ι) * c * e) + (l * n) ^ 2 * (L2 (c • w * 1) ^ 2 + L2 (e • w * 1) ^ 2) + n ^ 4 * L2 (c • w * w) ^ 2 ≤ … + n ^ 4 * (c ^ 2 * ∑ i, ∑ j, (1 i * dg w i j * 1 j) ^ 2)
  simp [L2_sq, mul_pow, ← mul_sum, dg, diagonal, ← sq]; /-> ⊢ l ^ 2 * n ^ 2 * (c ^ 2 * ∑ i, w i ^ 2 + e ^ 2 * ∑ i, w i ^ 2) ≤ l ^ 2 * n ^ 2 * (c ^ 2 + e ^ 2) * ∑ i, w i ^ 2 -/ linarith only
lemma wn_mir : wn a b (mir M) = wn b a M := (wn_equiv (X := tp M) (.prodComm S S)).trans wn_tp
structure Cell (M : S × S → Mat ι) (w : ι → ℝ) (D : ℕ → ι → ℝ) (J : ℕ) (C : ℝ) : Prop where
  l : OB M w w
  r : OB (tp M) w w
  z : mn 1 1 (dg w) ≤ 1
  c : wn 1 1 M * wn 1 1 M ≤ C
  d : Drift M D J
variable {D : ℕ → ι → ℝ} {j : ℕ} {x y : ℝ}
theorem Cell.pure (h : Cell M w D J C) (g : Gap (tf M M) θ) (m : 1 - e ≤ wn w w M ^ 2) (k : ℕ) (hj : j ≤ J) (x1 : wn w w X ≤ x) (x2 : wn (D j) (D j) X ≤ y)
    (hx : n ^ 2 ≤ str (tf M M ^ (k + 2 * j + 1) * tf X X)) (ke : (k + 1) * e < 1) : n ≤ √((x ^ 2 + θ ^ k * C * y ^ 2) / (1 - (k + 1) * e)) := by
  obtain ⟨l, r, z, c, a⟩ := h
  --> l : OB M w w;  r : OB (tp M) w w;  z : (mn 1 1) (dg w) ≤ 1;  c : (wn 1 1) M * (wn 1 1) M ≤ C
  --> a : Drift M D J
  have c0 := (mul_self_nonneg _).trans c
  --> c0 : 0 ≤ C
  have d := dt_mono (l.pow 1).2 (dg0 (w := w))
  --> d : (dt (dg w)) ((tf M M ^ 1) (dg w)) ≤ (dt (dg w)) (dg w)
  rw [pow_one, dt_dg] at d
  --> d : (wn w w) M ^ 2 ≤ (dt (dg w)) (dg w)
  have z2 : dt (dg w) (dg w) ≤ 1 := by grw [dt_self, z]; /-> ⊢ 1 ^ 2 ≤ 1 -/ simp
  have lo : 1 - (k + 1) * e ≤ dt (dg w) ((tf M M ^ k) (dg w)) := by linear_combination l.low r k + (k : ℝ) * z2 + (k + 1 : ℝ) * m + d
  rw [← sub_pos] at ke
  --> ke : 0 < 1 - (↑k + 1) * e
  have t := g.1
  --> t : 0 ≤ θ
  have := le_of_abs_le (g.ring k a a (dg w) (dg w) j hj X X)
  --> this : str (tf M M ^ (k + 2 * j + 1) * tf X X) * (dt (dg w)) ((tf M M ^ k) (dg w)) - (dt (dg w)) ((tf M M ^ (k + j)) ((tf X X) ((tf M M ^ (k + j + 1)) (dg w)))) ≤ θ ^ k * (mn 1 1) (dg w) * (mn 1 1) (dg w) * ((wn 1 1) M * (wn 1 1) M) * ((wn (D j) (D j)) X * (wn (D j) (D j)) X)
  grw [l.chain r, z, z, c, ← sq, x1, x2] at this
  --> this : … - x ^ 2 ≤ θ ^ k * 1 * 1 * C * y ^ 2
  refine le_sqrt_of_sq_le ((le_div_iff₀ ke).2 ?_)
  --> ⊢ n ^ 2 * (1 - (↑k + 1) * e) ≤ x ^ 2 + θ ^ k * C * y ^ 2
  linarith only [this, mul_le_mul hx lo ke.le ((sq_nonneg _).trans hx)]

def B4 (X : σ → Mat ι) (O : Mat ι) (Y : σ → Mat ι) (O' : Mat ι) := ∑ s, dt (X s) (O * Y s * O'ᵀ)
section
variable (e1 : w * v = 1)
include e1
lemma B4_r (g : OB (un O') v b) : |B4 X O Y O'| ≤ wn w w X * wn v b (un O ⊠ Y) := by
  grw [B4, wn_cs e1 e1, wn_unr, OB.right (X := un O'ᵀ) g, wn_unl]
omit e1 in structure Env (M M' : τ → Mat ι) (w v : ι → ℝ) (O : Mat ι) (l e n : ℝ) : Prop where
  res : mn v w (tf M M' O - l • O) ≤ (1 - l) * e
  op : OB (un O) v w
  n1 : mn 1 1 O ≤ n
  n2 : mn w v O ≤ n
lemma Env.pow {M M' : τ → Mat ι} (h : Env M M' w v O l e n) (l0 : 0 ≤ l) (e0 : 0 ≤ e) (a : OB M w w) (b : OB M' w w) (r : OB (tp M') w w) (k : ℕ) :
    mn v w ((tf M M' ^ k) O - l ^ k • O) ≤ e ∧ OB (un ((tf M M' ^ k) O)) v w := by
  refine And.imp_left (fun h : mn v w ((tf M M' ^ k) O - l ^ k • O) ≤ (1 - l ^ k) * e => by linear_combination h + l ^ k * e0) ?_
  --> ⊢ (mn v w) ((tf M M' ^ k) O - l ^ k • O) ≤ (1 - l ^ k) * e ∧ OB (un ((tf M M' ^ k) O)) v w
  induction' k with k ih; /-> ⊢ (mn v w) ((tf M M' ^ 0) O - l ^ 0 • O) ≤ (1 - l ^ 0) * e ∧ OB (un ((tf M M' ^ 0) O)) v w -/ exact ⟨by simp, h.op⟩
  --> ih : (mn v w) ((tf M M' ^ k) O - l ^ k • O) ≤ (1 - l ^ k) * e ∧ OB (un ((tf M M' ^ k) O)) v w
  --> ⊢ (mn v w) ((tf M M' ^ (k + 1)) O - l ^ (k + 1) • O) ≤ (1 - l ^ (k + 1)) * e ∧ OB (un ((tf M M' ^ (k + 1)) O)) v w
  rw [pow_succ', Module.End.mul_apply]
  --> ⊢ (mn v w) ((tf M M') ((tf M M' ^ k) O) - l ^ (k + 1) • O) ≤ (1 - l ^ (k + 1)) * e ∧ OB (un ((tf M M') ((tf M M' ^ k) O))) v w
  refine ⟨?_, ih.2.step a b e1 e1⟩
  --> ⊢ (mn v w) ((tf M M') ((tf M M' ^ k) O) - l ^ (k + 1) • O) ≤ (1 - l ^ (k + 1)) * e
  grw [show _ - _ = tf M M' ((tf M M' ^ k) O - l ^ k • O) + l ^ k • (tf M M' O - l • O) by simp; module, map_add_le_add, tf_le a r e1 e1, map_smul_eq_mul, h.res, ih.1]
  --> ⊢ (1 - l ^ k) * e + ‖l ^ k‖ * ((1 - l) * e) ≤ (1 - l ^ (k + 1)) * e
  simp [abs_of_nonneg l0, pow_succ]; /-> ⊢ (1 - l ^ k) * e + l ^ k * ((1 - l) * e) ≤ (1 - l ^ k * l) * e -/ linarith only
theorem Cell.mixed (h : Cell M w D J C) (g : Gap (tf M (mir M)) θ) {e' c1 c2 : ℝ} (l0 : 0 ≤ l) (e0 : 0 ≤ e) (e2 : 0 ≤ e') (p1 : 0 ≤ c1) (p2 : 0 ≤ c2)
    (L : Env M (mir M) w v O l e n) (R : Env (tp M) (tp (mir M)) w v O' l e' n) (y1 : OB (tp Y) w (c1 • w)) (y2 : OB Y w (c2 • w)) (k : ℕ) (hj : j ≤ J)
    (x1 : wn w w X ≤ x) (x2 : wn (D j) (D j) X * wn (D j) (D j) Y ≤ y) :
    ∃ γ, |γ - l ^ k * dt O' O| ≤ n * e ∧ |str (tf M (mir M) ^ (k + 2 * j + 1) * tf X Y) * γ - l ^ (k + j + 1) * l ^ (k + j) * B4 X O Y O'| ≤
      θ ^ k * n * n * C * y + x * (c1 * e + l ^ (k + j + 1) * c2 * e') := by
  obtain ⟨a, b, z, c, d⟩ := h
  --> a : OB M w w;  b : OB (tp M) w w;  z : (mn 1 1) (dg w) ≤ 1;  c : (wn 1 1) M * (wn 1 1) M ≤ C
  --> d : Drift M D J
  have c0 := (mul_self_nonneg _).trans c
  --> c0 : 0 ≤ C
  have Lk := L.pow e1 l0 e0 a b.mir1 a.mir2
  --> Lk : ∀ (k : ℕ), (mn v w) ((tf M (mir M) ^ k) O - l ^ k • O) ≤ e ∧ OB (un ((tf M (mir M) ^ k) O)) v w
  have Rk := R.pow e1 l0 e2 b a.mir2 b.mir1 (k + j)
  --> Rk : (mn v w) ((tf (tp M) (tp (mir M)) ^ (k + j)) O' - l ^ (k + j) • O') ≤ e' ∧ OB (un ((tf (tp M) (tp (mir M)) ^ (k + j)) O')) v w
  have n0 := (apply_nonneg _ _).trans L.n1
  --> n0 : 0 ≤ n
  have t := g.1
  --> t : 0 ≤ θ
  refine ⟨dt O' ((tf M (mir M) ^ k) O), by grw [← smul_eq_mul, ← map_smul, ← map_sub, mn_cs e1 (mul_comm w v ▸ e1), R.n2, (Lk k).1], ?_⟩
  --> ⊢ |… * (dt O') ((tf M (mir M) ^ k) O) - …| ≤ …
  have := g.ring k d (d.imp_right fun h j k => ⟨(h j k).2.mir1, (h j k).1.mir2⟩) O O' j hj X Y
  --> this : |str (tf M (mir M) ^ (k + 2 * j + 1) * tf X Y) * (dt O') ((tf M (mir M) ^ k) O) - (dt O') ((tf M (mir M) ^ (k + j)) ((tf X Y) ((tf M (mir M) ^ (k + j + 1)) O)))| ≤ θ ^ k * (mn 1 1) O * (mn 1 1) O' * ((wn 1 1) M * (wn 1 1) (mir M)) * ((wn (D j) (D j)) X * (wn (D j) (D j)) Y)
  grw [L.n1, R.n1, wn_mir, c, x2, tf_pow_adj _ _ (k + j), tf_env] at this
  --> this : |… - ∑ s, (dt (X s)) ((tf M (mir M) ^ (k + j + 1)) O * Y s * ((tf (tp M) (tp (mir M)) ^ (k + j)) O')ᵀ)| ≤ θ ^ k * n * n * C * y
  specialize Lk (k + j + 1)
  --> Lk : (mn v w) ((tf M (mir M) ^ (k + j + 1)) O - l ^ (k + j + 1) • O) ≤ e ∧ OB (un ((tf M (mir M) ^ (k + j + 1)) O)) v w
  have l1 := pow_nonneg l0 (k + j + 1)
  --> l1 : 0 ≤ l ^ (k + j + 1)
  grw [← x1]
  --> ⊢ … ≤ θ ^ k * n * n * C * y + (wn w w) X * …
  generalize (tf M _ ^ (k + j + 1)) O = P, (tf (tp M) _ ^ (k + j)) O' = Q, l ^ (k + j + 1) = m, l ^ (k + j) = m' at *
  --> P Q : Mat ι;  m m' : ℝ;  Lk : (mn v w) (P - m • O) ≤ e ∧ OB (un P) v w
  --> Rk : (mn v w) (Q - m' • O') ≤ e' ∧ OB (un Q) v w
  --> this : |… - ∑ s, (dt (X s)) (P * Y s * Qᵀ)| ≤ θ ^ k * n * n * C * y;  l1 : 0 ≤ m
  --> ⊢ |… - m * m' * B4 X O Y O'| ≤ θ ^ k * n * n * C * y + (wn w w) X * (c1 * e + m * c2 * e')
  have r1 := B4_r (X := X) (O := P - m • O) (Y := Y) e1 Rk.2
  --> r1 : |B4 X (P - m • O) Y Q| ≤ (wn w w) X * (wn v w) (un (P - m • O) ⊠ Y)
  grw [y1.right, wn_r p1, mn_un, Lk.1] at r1
  --> r1 : |B4 X (P - m • O) Y Q| ≤ (wn w w) X * (c1 * e)
  have r2 : |B4 X O Y (Q - m' • O')| ≤ _ := wn_cs e1 e1
  --> r2 : |B4 X O Y (Q - m' • O')| ≤ (wn w w) X * (wn v v) fun s => O * Y s * (Q - m' • O')ᵀ
  simp only [mul_assoc] at r2
  --> r2 : |B4 X O Y (Q - m' • O')| ≤ (wn w w) X * (wn v v) fun s => O * (Y s * (Q - m' • O')ᵀ)
  grw [wn_unl, L.op.left, wn_unr, y2.left, wn_l p2, mn_un, mn_tp, Rk.1] at r2
  --> r2 : |B4 X O Y (Q - m' • O')| ≤ (wn w w) X * (c2 * e')
  rw [show ∑ s, _ = m * m' * B4 X O Y O' + B4 X (P - m • O) Y Q + m * B4 X O Y (Q - m' • O') by simp [B4, sub_mul, mul_sub, ← mul_sum]; ring] at this
  --> this : |… - (m * m' * B4 X O Y O' + B4 X (P - m • O) Y Q + m * B4 X O Y (Q - m' • O'))| ≤ θ ^ k * n * n * C * y
  rw [abs_le] at *
  --> this : -(θ ^ k * n * n * C * y) ≤ … ∧ str (tf M (mir M) ^ (k + 2 * j + 1) * tf X Y) * (dt O') ((tf M (mir M) ^ k) O) - (m * m' * B4 X O Y O' + B4 X (P - m • O) Y Q + m * B4 X O Y (Q - m' • O')) ≤ θ ^ k * n * n * C * y
  --> r1 : -((wn w w) X * (c1 * e)) ≤ B4 X (P - m • O) Y Q ∧ B4 X (P - m • O) Y Q ≤ (wn w w) X * (c1 * e)
  --> r2 : -((wn w w) X * (c2 * e')) ≤ B4 X O Y (Q - m' • O') ∧ B4 X O Y (Q - m' • O') ≤ (wn w w) X * (c2 * e')
  --> ⊢ -(θ ^ k * n * n * C * y + (wn w w) X * (c1 * e + m * c2 * e')) ≤ … ∧ str (tf M (mir M) ^ (k + 2 * j + 1) * tf X Y) * (dt O') ((tf M (mir M) ^ k) O) - m * m' * B4 X O Y O' ≤ …
  exact ⟨by linear_combination this.1 + r1.1 + m * r2.1, by linear_combination this.2 + r1.2 + m * r2.2⟩

end

lemma B4_mu {M M' : τ → Mat ι} : B4 (X ⊠ M) O (Y ⊠ M') O' = B4 X O Y (tf (tp M) (tp M') O') := by
  simp only [B4, ← tf_env, tf_mu]; /-> ⊢ (dt O') ((tf M M' * tf X Y) O) = (dt ((tf (tp M) (tp M')) O')) ((tf X Y) O) -/ rw [Module.End.mul_apply, tf_adj, dt_sy]
def e6 : Q4 S × S × S ≃ Q4 S × S × S := ⟨fun p => ((p.2.swap, p.1.2), p.1.1.swap), fun p => ((p.2.swap, p.1.2), p.1.1.swap), fun _ => rfl, fun _ => rfl⟩
lemma Y6_eq (N) : Y6 M N = tp (N ⊠ M) ∘ e6 := funext fun _ => (transpose_mul ..).symm
lemma wn_assoc {A B : τ → Mat ι} (h : OB (tp B) b a) : wn w b (X ⊠ (A ⊠ B)) ≤ wn w a (X ⊠ A) := by
  refine le_of_eq_of_le ((wn_equiv (.prodAssoc σ τ τ)).symm.trans (congrArg _ ?_)) h.right
  --> ⊢ (X ⊠ (A ⊠ B)) ∘ ⇑(Equiv.prodAssoc σ τ τ) = X ⊠ A ⊠ B
  ext1; /-> x✝ : (σ × τ) × τ  ⊢ ((X ⊠ (A ⊠ B)) ∘ ⇑(Equiv.prodAssoc σ τ τ)) x✝ = (X ⊠ A ⊠ B) x✝ -/ simp [mu, mul_assoc]
theorem window {A B P P' : S → Mat ι} {a' b'} (N Z X : Q4 S → Mat ι) (Q : S × S → Mat ι) (z : S → Mat ι) (e1 : w * v = 1) (e2 : a * a' = 1) (e3 : b * b' = 1)
    (hb : OB (tp B) w a) (hp : OB (P ⊠ P') w b) (L : OB (un O) v w) (R : OB (un O') v w) :
    |B4 (X ⊠ (A ⊠ B)) O (Y6 (A ⊠ B) N) O' - B4 X O Z (tf (tp A) z 1)| ≤ wn w a (X ⊠ A) *
      (wn w a ((N - P ⊠ P' ⊠ Q) ⊠ A) + wn w b (mir (A ⊠ B) ⊠ tp Q - Z) + wn w b' Z * wn a' b (z - fun s => tf (tp B) P O' * P' s)) := by
  generalize hδ : z - _ = δ, hD : _ - Z = D
  --> δ : S → Mat ι;  D : Q4 S → Mat ι;  hδ : (z - fun s => (tf (tp B) P) O' * P' s) = δ
  --> hD : mir (A ⊠ B) ⊠ tp Q - Z = D
  --> ⊢ … ≤ (wn w a) (X ⊠ A) * ((wn w a) ((N - P ⊠ P' ⊠ Q) ⊠ A) + (wn w b) D + (wn w b') Z * (wn a' b) δ)
  have r1 := B4_r (X := X ⊠ (A ⊠ B)) (O := O) (Y := Y6 (A ⊠ B) (N - P ⊠ P' ⊠ Q) + D ⊠ mir (P ⊠ P')) e1 R
  --> r1 : |B4 (X ⊠ (A ⊠ B)) O (Y6 (A ⊠ B) (N - P ⊠ P' ⊠ Q) + D ⊠ mir (P ⊠ P')) O'| ≤ (wn w w) (X ⊠ (A ⊠ B)) * (wn v w) (un O ⊠ (Y6 (A ⊠ B) (N - P ⊠ P' ⊠ Q) + D ⊠ mir (P ⊠ P')))
  grw [L.left, map_add_le_add, hp.mir2.right (Y := D) (c := w), wn_assoc (X := X) hb, congrArg (wn w w) (Y6_eq (M := A ⊠ B) (N - P ⊠ P' ⊠ Q)), wn_equiv e6, wn_tp, wn_assoc hb] at r1
  --> r1 : … ≤ (wn w a) (X ⊠ A) * ((wn w a) ((N - P ⊠ P' ⊠ Q) ⊠ A) + (wn w b) D)
  have r2 : |B4 (X ⊠ A) O (Z ⊠ tp δ) 1| ≤ _ := wn_cs (X := X ⊠ A) (X' := fun s => O * (Z ⊠ tp δ) s * 1ᵀ) e1 e2
  --> r2 : |B4 (X ⊠ A) O (Z ⊠ tp δ) 1| ≤ (wn w a) (X ⊠ A) * (wn v a') fun s => O * (Z ⊠ tp δ) s * 1ᵀ
  simp only [transpose_one, mul_one] at r2
  --> r2 : |B4 (X ⊠ A) O (Z ⊠ tp δ) 1| ≤ (wn w a) (X ⊠ A) * (wn v a') fun s => O * (Z ⊠ tp δ) s
  grw [wn_unl, L.left, wn_mu (X := Z) (Y := tp δ) e3, wn_tp] at r2
  --> r2 : |B4 (X ⊠ A) O (Z ⊠ tp δ) 1| ≤ (wn w a) (X ⊠ A) * ((wn w b') Z * (wn a' b) δ)
  grw [mul_add, ← r1, ← r2, ← abs_sub, show _ + D ⊠ _ = Y6 (A ⊠ B) N - Z ⊠ mir (P ⊠ P') by ext1; /-> x✝ : Q4 S × S × S  ⊢ (Y6 (A ⊠ B) (N - P ⊠ P' ⊠ Q) + D ⊠ mir (P ⊠ P')) x✝ = (Y6 (A ⊠ B) N - Z ⊠ mir (P ⊠ P')) x✝ -/ simp [Y6, ← hD, mu, mir, tp, mul_sub, sub_mul, mul_assoc]]
  --> ⊢ … ≤ |B4 (X ⊠ (A ⊠ B)) O (Y6 (A ⊠ B) N - Z ⊠ mir (P ⊠ P')) O' - B4 (X ⊠ A) O (Z ⊠ tp δ) 1|
  have k := B4_mu (X := X) (M := A ⊠ B) (O := O) (Y := Z) (M' := mir (P ⊠ P')) (O' := O')
  --> k : B4 (X ⊠ (A ⊠ B)) O (Z ⊠ mir (P ⊠ P')) O' = B4 X O Z ((tf (tp (A ⊠ B)) (tp (mir (P ⊠ P')))) O')
  rw [B4_mu, show tf (tp A) (tp (tp δ)) 1 = tf (tp A) z 1 - tf (tp (A ⊠ B)) (tp (mir (P ⊠ P'))) O' by
    simp [tf, tp, ← hδ, mu, mir, Fintype.sum_prod_type, mul_sub, mul_sum, sum_mul, mul_assoc, -transpose_sub]]
  --> ⊢ … ≤ |… - B4 X O Z ((tf (tp A) z) 1 - (tf (tp (A ⊠ B)) (tp (mir (P ⊠ P')))) O')|
  simp only [B4] at k; /-> k : ∑ s, (dt ((X ⊠ (A ⊠ B)) s)) (O * (Z ⊠ mir (P ⊠ P')) s * O'ᵀ) = ∑ s, (dt (X s)) (O * Z s * …ᵀ) -/ simp [B4, mul_sub, sub_mul, k]

end Mp
end
end

section -- A.Reduce

/-! A transfer map is close to its compression to the directions where its tensors are large. -/
noncomputable section
set_option maxHeartbeats 200000
open Real Finset Matrix
namespace Mp
variable {ι σ τ : Type} [Fintype ι] [DecidableEq ι] [Fintype σ] [Fintype τ] {X Y X' Y' : σ → Mat ι} {U V U' V' : Mat ι} {a b c d : ℝ}
def ap (z : ι → ℝ) : (σ → Mat ι) →ₗ[ℝ] σ × ι → ℝ where
  toFun X p := (X p.1 *ᵥ z) p.2
  map_add' _ _ := by ext; /-> x✝ : σ × ι  ⊢ ((x✝² + x✝¹) x✝.1 *ᵥ z) x✝.2 = ((fun p => (x✝² p.1 *ᵥ z) p.2) + fun p => (x✝¹ p.1 *ᵥ z) p.2) x✝ -/ simp [add_mulVec]
  map_smul' _ _ := by ext; /-> x✝ : σ × ι  ⊢ ((x✝² • x✝¹) x✝.1 *ᵥ z) x✝.2 = ((RingHom.id ℝ) x✝² • fun p => (x✝¹ p.1 *ᵥ z) p.2) x✝ -/ simp [smul_mulVec]
lemma L2_dot (z : ι → ℝ) : L2 z ^ 2 = z ⬝ᵥ z := by rw [L2_sq]; simp only [sq]; /-> ⊢ ∑ x, z x * z x = z ⬝ᵥ z -/ rfl
lemma ap_sq (z) : L2 (ap z X) ^ 2 = ∑ s, L2 (X s *ᵥ z) ^ 2 := by simp only [L2_sq, Fintype.sum_prod_type]; /-> ⊢ ∑ x, ∑ y, (ap z) X (x, y) ^ 2 = ∑ x, ∑ s, (X x *ᵥ z) s ^ 2 -/ rfl
lemma tf_dot (z) : z ⬝ᵥ tf X Y U *ᵥ z = ∑ s, X s *ᵥ z ⬝ᵥ U *ᵥ Y s *ᵥ z := by
  simp only [tf_eq, sum_mulVec, dotProduct_sum, ← mulVec_mulVec, dotProduct_mulVec z, vecMul_transpose]
lemma ap_tf (z) : L2 (ap z X) ^ 2 = z ⬝ᵥ tf X X 1 *ᵥ z := by rw [ap_sq]; /-> ⊢ ∑ s, L2 (X s *ᵥ z) ^ 2 = z ⬝ᵥ (tf X X) 1 *ᵥ z -/ simp [tf_dot, L2_dot]
def Op (X : σ → Mat ι) (a : ℝ) := 0 ≤ a ∧ ∀ z, L2 (ap z X) ≤ a * L2 z
lemma OB_ap {g} : OB X 1 g ↔ ∀ z, L2 (ap z X) ^ 2 ≤ L2 (g * z) ^ 2 := by simp [OB, L2_sq, Fintype.sum_prod_type]; /-> ⊢ (∀ (v : ι → ℝ), ∑ x, ∑ x_1, (∑ j, X x x_1 j * v j) ^ 2 ≤ ∑ j, (g j * v j) ^ 2) ↔ ∀ (z : ι → ℝ), ∑ x, ∑ y, (ap z) X (x, y) ^ 2 ≤ ∑ x, (g x * z x) ^ 2 -/ rfl
lemma Op.ob (h : Op X a) : OB X 1 (a • 1) := OB_ap.2 fun z => by grw [h.2]; /-> ⊢ (a * L2 z) ^ 2 ≤ L2 (a • 1 * z) ^ 2 -/ simp [map_smul_eq_mul, mul_pow]
lemma Op.of (a0 : 0 ≤ a) (h : OB X 1 (a • 1)) : Op X a :=
  ⟨a0, fun z => le_of_sq_le_sq (by simpa [map_smul_eq_mul, mul_pow] using OB_ap.1 h z) (by positivity)⟩
lemma ap_le (z) : L2 (ap z X) ≤ wn 1 1 X * L2 z := (Op.of (by simp) (.of_wn (one_mul 1))).2 z
lemma tf_form (z) : z ⬝ᵥ tf X Y 1 *ᵥ z ≤ wn 1 1 X * L2 z * (wn 1 1 Y * L2 z) := by
  grw [← ap_le, ← ap_le, ← L2_cs, ← le_abs_self, tf_dot, Fintype.sum_prod_type]; simp only [one_mulVec]; /-> ⊢ ∑ x, X x *ᵥ z ⬝ᵥ Y x *ᵥ z ≤ ∑ x, ∑ y, (ap z) X (x, y) * (ap z) Y (x, y) -/ rfl
lemma form_le (z) (U V : Mat ι) : z ⬝ᵥ U *ᵥ z ≤ z ⬝ᵥ V *ᵥ z + L2 z * (mn 1 1 (U - V) * L2 z) := by
  grw [← mn_un, ← ap_le, ← sqrt_sq (apply_nonneg L2 (ap _ _)), ap_sq]; simp [un]
  --> ⊢ z ⬝ᵥ U *ᵥ z ≤ z ⬝ᵥ V *ᵥ z + L2 z * L2 ((U - V) *ᵥ z)
  grw [← L2_cs, ← le_abs_self]; /-> ⊢ z ⬝ᵥ U *ᵥ z ≤ z ⬝ᵥ V *ᵥ z + ∑ s, z s * ((U - V) *ᵥ z) s -/ simp [sub_mulVec, dotProduct, mul_sub]
lemma tf_T (x) : (tf X Y x)ᵀ = tf Y X xᵀ := by simp [tf, transpose_sum, mul_assoc]
lemma Op.tf1 (h : Op X a) (g : Op (tp Y) b) (x) : mn 1 1 (tf X Y x) ≤ a * b * mn 1 1 x := by
  have (y : Mat ι) : |dt y (tf X Y x)| ≤ a * mn 1 1 y * (b * mn 1 1 x) := by
    grw [tf_mid, wn_cs (one_mul 1) (one_mul 1), wn_unr, wn_unl, h.ob.left, g.ob.right, wn_l h.1, wn_r g.1]; /-> ⊢ a * (wn 1 1) (un y) * (b * (wn 1 1) (un x)) ≤ a * (mn 1 1) y * (b * (mn 1 1) x) -/ rfl
    --> ⊢ 0 ≤ a * (wn 1 1) (un y)
    all_goals have := h.1; positivity
  specialize this (tf X Y x); rw [dt_self, abs_sq] at this
  --> this : (mn 1 1) ((tf X Y) x) ^ 2 ≤ a * (mn 1 1) ((tf X Y) x) * (b * (mn 1 1) x)
  nlinarith [mul_nonneg (mul_nonneg h.1 g.1) (apply_nonneg (mn (ι := ι) 1 1) x)]
lemma Op.fro (h : wn 1 1 X ≤ a) : Op X a := ⟨(apply_nonneg ..).trans h, fun z => by grw [ap_le, h]⟩
lemma tf_near (h : wn 1 1 (X - X') ≤ a) (g : wn 1 1 (Y - Y') ≤ a) (p : wn 1 1 X' ≤ b) (q : wn 1 1 Y' + a ≤ b) (x y) :
    dt y (tf X Y x) ≤ dt y (tf X' Y' x) + 2 * b * a * mn 1 1 x * mn 1 1 y := by
  have this (x z) : dt y (x + z) ≤ dt y x + mn 1 1 y * mn 1 1 z := by grw [map_add, ← mn_cs (one_mul 1) (one_mul 1), ← le_abs_self]
  grw [show tf X Y x = tf X' Y' x + tf (X - X') Y x + tf X' (Y - Y') x by simp [tf, sub_mul, mul_sub]; abel, this, this,
    (Op.fro h).tf1 (.fro (by grw [wn_tp, ← q, ← g, ← le_map_add_map_sub] : _ ≤ b)), (Op.fro p).tf1 (Y := Y - Y') (.fro (wn_tp.trans_le g))]
  --> ⊢ (dt y) ((tf X' Y') x) + (mn 1 1) y * (a * b * (mn 1 1) x) + (mn 1 1) y * (b * a * (mn 1 1) x) ≤ …
  linarith only
def Sub (X : σ → Mat ι) (V : Mat ι) (g : ι → ℝ) (b : ℝ) := ∃ S : Mat ι, V * Vᵀ + S * Sᵀ = 1 ∧ ∀ y, wn 1 1 (X · * (S * y)) ^ 2 ≤ b * mn 1 1 y ^ 2 ∧
  wn 1 1 (X · * (V * y)) ^ 2 ≤ b * mn 1 1 y ^ 2 + mn g 1 y ^ 2 ∧ wn 1 1 (X · * y) ^ 2 ≤ b * mn 1 1 y ^ 2 + mn g 1 (Vᵀ * y) ^ 2
lemma L2_mv (U : Mat ι) (z) : L2 (U *ᵥ z) ^ 2 = z ⬝ᵥ (Uᵀ * U) *ᵥ z := by rw [L2_dot, ← mulVec_mulVec, dotProduct_mulVec z, vecMul_transpose]
lemma L2_tp {e} (U : Mat ι) (e0 : 0 ≤ e) (h : ∀ z, z ⬝ᵥ (Uᵀ * U) *ᵥ z ≤ e * L2 z ^ 2) (z) : L2 (Uᵀ *ᵥ z) ^ 2 ≤ e * L2 z ^ 2 := by
  have : (L2 (Uᵀ *ᵥ z) ^ 2) ^ 2 ≤ L2 z ^ 2 * (e * L2 (Uᵀ *ᵥ z) ^ 2) := by
    grw [← h, ← L2_mv, ← mul_pow, ← L2_cs, sq_abs, L2_mv, ← mulVec_mulVec]; /-> ⊢ (z ⬝ᵥ Uᵀᵀ *ᵥ Uᵀ *ᵥ z) ^ 2 ≤ (∑ s, z s * (U *ᵥ Uᵀ *ᵥ z) s) ^ 2 -/ rfl
  have k : 0 ≤ e * L2 z ^ 2 := by positivity
  generalize L2 (Uᵀ *ᵥ z) ^ 2 = u at *; /-> u : ℝ;  this : u ^ 2 ≤ L2 z ^ 2 * (e * u)  ⊢ u ≤ e * L2 z ^ 2 -/ nlinarith only [this, k]
variable {g : ι → ℝ}
open MatrixOrder in lemma Sub.of {e : ℝ} (d0 : 0 ≤ d) (e0 : 0 ≤ e) (de : d * e ≤ b) (gd : ∀ i, g i ^ 2 ≤ d) (h : ∀ z, L2 (ap z X) ^ 2 ≤ c ^ 2 * L2 z ^ 2 + L2 (g * Vᵀ *ᵥ z) ^ 2)
    (v1 : ∀ z, z ⬝ᵥ (Vᵀ * V) *ᵥ z ≤ 1 * L2 z ^ 2) (v2 : ∀ z, z ⬝ᵥ (Vᵀ * V - Vᵀ * V * (Vᵀ * V)) *ᵥ z ≤ e * L2 z ^ 2)
    (v3 : ∀ z, L2 (g * (Vᵀ * V) *ᵥ z) ^ 2 ≤ b * L2 z ^ 2 + L2 (g * z) ^ 2) : Sub X V g (c ^ 2 + b) := by
  have t := @L2_tp ι _ _
  --> t : ∀ {e : ℝ} (U : Mat ι), 0 ≤ e → (∀ (z : ι → ℝ), z ⬝ᵥ (Uᵀ * U) *ᵥ z ≤ e * L2 z ^ 2) → ∀ (z : ι → ℝ), L2 (Uᵀ *ᵥ z) ^ 2 ≤ e * L2 z ^ 2
  have o (y : Mat ι) : wn 1 1 (X · * y) ^ 2 = ∑ j, L2 (ap (yᵀ j) X) ^ 2 := by rw [wn_sq, sum_comm_cycle]; simp [L2_sq, Fintype.sum_prod_type]; /-> ⊢ ∑ x, ∑ x_1, ∑ x_2, (X x_1 * y) x_2 x ^ 2 = ∑ x, ∑ x_1, ∑ y_1, (ap (yᵀ x)) X (x_1, y_1) ^ 2 -/ rfl
  have p (g) (y : Mat ι) : mn g 1 y ^ 2 = ∑ j, L2 (g * yᵀ j) ^ 2 := by rw [mn_sq, sum_comm]; /-> ⊢ ∑ y_1, ∑ x, (g x * y x y_1 * 1 y_1) ^ 2 = ∑ j, L2 (g * yᵀ j) ^ 2 -/ simp [L2_sq]
  have q (V y : Mat ι) (j) : (V * y)ᵀ j = V *ᵥ yᵀ j := rfl
  obtain ⟨S, k⟩ := CStarAlgebra.nonneg_iff_eq_star_mul_self.1 (PosSemidef.of_dotProduct_mulVec_nonneg (M := 1 - V * Vᵀ) (by simp [IsHermitian])
    fun z => by have := t V zero_le_one v1 z; rw [L2_mv, L2_dot] at this; simpa [sub_mulVec]).nonneg
  --> S : Matrix ι ι ℝ;  k : 1 - V * Vᵀ = star S * S
  change _ = Sᵀ * S at k
  --> k : 1 - V * Vᵀ = Sᵀ * S
  refine ⟨Sᵀ, by simp [← k], fun y => ⟨?_, ?_, ?_⟩⟩ <;> simp only [o, p, q, one_mul, mul_sum, ← sum_add_distrib] <;> refine sum_le_sum fun j _ => ?_ <;> generalize yᵀ j = z <;> grw [h]
  rotate_left
  --> y : Mat ι;  j : ι;  x✝ : j ∈ univ;  z : ι → ℝ
  --> ⊢ c ^ 2 * L2 (V *ᵥ z) ^ 2 + L2 (g * Vᵀ *ᵥ V *ᵥ z) ^ 2 ≤ (c ^ 2 + b) * L2 z ^ 2 + L2 (g * z) ^ 2
  · grw [L2_mv, v1, mulVec_mulVec, v3]; /-> ⊢ c ^ 2 * (1 * L2 z ^ 2) + (b * L2 z ^ 2 + L2 (g * z) ^ 2) ≤ (c ^ 2 + b) * L2 z ^ 2 + L2 (g * z) ^ 2 -/ linarith only
  --> y : Mat ι;  j : ι;  x✝ : j ∈ univ;  z : ι → ℝ
  --> ⊢ c ^ 2 * L2 z ^ 2 + L2 (g * Vᵀ *ᵥ z) ^ 2 ≤ (c ^ 2 + b) * L2 z ^ 2 + L2 (g * Vᵀ *ᵥ z) ^ 2
  · grw [← de, ← mul_nonneg d0 e0, add_zero]
  --> y : Mat ι;  j : ι;  x✝ : j ∈ univ;  z : ι → ℝ
  --> ⊢ c ^ 2 * L2 (Sᵀ *ᵥ z) ^ 2 + L2 (g * Vᵀ *ᵥ Sᵀ *ᵥ z) ^ 2 ≤ (c ^ 2 + b) * L2 z ^ 2
  have this (z) : L2 (g * z) ^ 2 ≤ d * L2 z ^ 2 := by simp only [L2_sq, Pi.mul_apply, mul_pow, mul_sum]; /-> ⊢ ∑ x, g x ^ 2 * z x ^ 2 ≤ ∑ i, d * z i ^ 2 -/ grw [gd]
  grw [this, t S zero_le_one, mulVec_mulVec, ← transpose_mul, t _ e0, ← de]; /-> ⊢ c ^ 2 * (1 * L2 z ^ 2) + d * (e * L2 z ^ 2) ≤ (c ^ 2 + d * e) * L2 z ^ 2 -/ linarith only
  --> ⊢ ∀ (z : ι → ℝ), z ⬝ᵥ ((S * V)ᵀ * (S * V)) *ᵥ z ≤ e * L2 z ^ 2
  · convert v2 using 4; rw [transpose_mul, mul_assoc, ← mul_assoc Sᵀ, ← k]; /-> ⊢ Vᵀ * ((1 - V * Vᵀ) * V) = Vᵀ * V - Vᵀ * V * (Vᵀ * V) -/ noncomm_ring
  --> ⊢ ∀ (z : ι → ℝ), z ⬝ᵥ (Sᵀ * S) *ᵥ z ≤ 1 * L2 z ^ 2
  · intro z; simpa [← k, sub_mulVec, L2_dot] using L2_mv Vᵀ z ▸ sq_nonneg (L2 (Vᵀ *ᵥ z))
lemma split {S : Mat ι} (h : V * Vᵀ + S * Sᵀ = 1) (g) (x : Mat ι) : mn g 1 x ^ 2 = mn g 1 (x * V) ^ 2 + mn g 1 (x * S) ^ 2 := by
  have (x : Mat ι) : mn g 1 x ^ 2 = mn 1 1 (diagonal g * x) ^ 2 := by simp [mn_sq]
  simp only [this, ← mul_assoc]; generalize diagonal g * x = x
  --> x : Matrix ι ι ℝ  ⊢ (mn 1 1) x ^ 2 = (mn 1 1) (x * V) ^ 2 + (mn 1 1) (x * S) ^ 2
  simp only [← dt_self, dt_r V, dt_r S, dt_sy (_ * _) x, ← map_add, mul_assoc x, ← mul_add, h, mul_one]
lemma splitL {S : Mat ι} (h : V * Vᵀ + S * Sᵀ = 1) (x : Mat ι) : mn 1 1 x ^ 2 = mn 1 1 (Vᵀ * x) ^ 2 + mn 1 1 (Sᵀ * x) ^ 2 := by
  rw [← mn_tp, split h, ← mn_tp, ← mn_tp (O := _ * S)]; /-> ⊢ (mn 1 1) (xᵀ * V)ᵀ ^ 2 + (mn 1 1) (xᵀ * S)ᵀ ^ 2 = (mn 1 1) (Vᵀ * x) ^ 2 + (mn 1 1) (Sᵀ * x) ^ 2 -/ simp
lemma Sub.le (h : Sub X V g b) (y : Mat ι) : mn g 1 (y * Vᵀ) ^ 2 ≤ mn g 1 y ^ 2 ∧ mn 1 1 (y * Vᵀ) ^ 2 ≤ mn 1 1 y ^ 2 := by
  obtain ⟨S, e, -⟩ := h
  --> S : Mat ι;  e : V * Vᵀ + S * Sᵀ = 1
  have k (y : Mat ι) : mn 1 1 (y * Vᵀ) ^ 2 ≤ mn 1 1 y ^ 2 := by
    have := mn_cs (O := y * Vᵀ * Vᵀᵀ) (O' := y) (one_mul 1) (one_mul 1)
    --> this : |(dt (y * Vᵀ * Vᵀᵀ)) y| ≤ (mn 1 1) (y * Vᵀ * Vᵀᵀ) * (mn 1 1) y
    rw [← dt_r, dt_self, abs_sq, transpose_transpose] at this
    --> this : (mn 1 1) (y * Vᵀ) ^ 2 ≤ (mn 1 1) (y * Vᵀ * V) * (mn 1 1) y
    linarith only [this, split e 1 (y * Vᵀ), sq_nonneg (mn 1 1 (y * Vᵀ * S)), sq_nonneg (mn 1 1 (y * Vᵀ * V) - mn 1 1 y)]
  exact ⟨by simpa [mul_assoc, mn_sq] using k (diagonal g * y), k y⟩
def gg (g : ι → ℝ) (x : Mat ι) := mn g 1 x ^ 2 + mn g 1 xᵀ ^ 2
def hh2 (X Y : σ → Mat ι) (x : Mat ι) := wn 1 1 (X · * x) ^ 2 + wn 1 1 (Y · * xᵀ) ^ 2
lemma Sub.side {k t} (v : Sub X V g b) (v' : Sub Y V' g b) (b0 : 0 ≤ b) (k0 : 0 < k) (kt : b ≤ k * t) (x y) :
    2 * dt y (tf X Y x) ≤ 2 * dt (V * (Vᵀ * y * V') * V'ᵀ) (tf X Y x) + t * (mn 1 1 y ^ 2 - mn 1 1 (Vᵀ * y * V') ^ 2) + k * hh2 (tp X) (tp Y) x := by
  obtain ⟨S, e, s⟩ := v; obtain ⟨T, f, r⟩ := v'
  --> S : Mat ι;  e : V * Vᵀ + S * Sᵀ = 1
  --> s : ∀ (y : Mat ι), ((wn 1 1) fun x => X x * (S * y)) ^ 2 ≤ b * (mn 1 1) y ^ 2 ∧ ((wn 1 1) fun x => X x * (V * y)) ^ 2 ≤ b * (mn 1 1) y ^ 2 + (mn g 1) y ^ 2 ∧ ((wn 1 1) fun x => X x * y) ^ 2 ≤ b * (mn 1 1) y ^ 2 + (mn g 1) (Vᵀ * y) ^ 2
  --> T : Mat ι;  f : V' * V'ᵀ + T * Tᵀ = 1
  --> r : ∀ (y : Mat ι), ((wn 1 1) fun x => Y x * (T * y)) ^ 2 ≤ b * (mn 1 1) y ^ 2 ∧ ((wn 1 1) fun x => Y x * (V' * y)) ^ 2 ≤ b * (mn 1 1) y ^ 2 + (mn g 1) y ^ 2 ∧ ((wn 1 1) fun x => Y x * y) ^ 2 ≤ b * (mn 1 1) y ^ 2 + (mn g 1) (V'ᵀ * y) ^ 2
  have {X : σ → Mat ι} (Y x) {y m} (h : wn 1 1 (X · * y) ^ 2 ≤ b * m ^ 2) : 2 * dt (tf X Y x) y ≤ t * m ^ 2 + k * wn 1 1 (tp Y · * xᵀ) ^ 2 := by
    grw [dt_sy, tf_mid, le_of_abs_le (wn_cs (one_mul 1) (one_mul 1)), show (tp Y · * xᵀ) = tp (x * Y ·) from funext fun _ => (transpose_mul ..).symm, wn_tp]
    --> ⊢ 2 * (((wn 1 1) fun s => X s * y) * (wn 1 1) fun s => x * Y s) ≤ t * m ^ 2 + k * ((wn 1 1) fun x_1 => x * Y x_1) ^ 2
    exact le_of_mul_le_mul_left (by linear_combination h + m ^ 2 * kt + sq_nonneg (wn 1 1 (X · * y) - k * wn 1 1 (x * Y ·))) k0
  have p := this X xᵀ (r (y * T)ᵀ).1
  --> p : 2 * (dt ((tf Y X) xᵀ)) (T * (y * T)ᵀ) ≤ t * (mn 1 1) (y * T)ᵀ ^ 2 + k * ((wn 1 1) fun x_1 => tp X x_1 * xᵀᵀ) ^ 2
  rw [← tf_T, mn_tp, dt_tr, ← transpose_mul, trace_transpose, trace_mul_comm, ← transpose_transpose (T * _), ← dt_tr, transpose_mul] at p
  --> p : 2 * (dt ((tf X Y) x)) ((y * T)ᵀᵀ * Tᵀ) ≤ t * (mn 1 1) (y * T) ^ 2 + …
  simp only [transpose_transpose] at p
  --> p : 2 * (dt ((tf X Y) x)) (y * T * Tᵀ) ≤ t * (mn 1 1) (y * T) ^ 2 + k * ((wn 1 1) fun x_1 => tp X x_1 * x) ^ 2
  nth_rw 1 [show y = V * (Vᵀ * y * V') * V'ᵀ + S * (Sᵀ * y * V' * V'ᵀ) + y * T * Tᵀ by
    trans (V * Vᵀ + S * Sᵀ) * y * (V' * V'ᵀ) + y * (T * Tᵀ); simp [e, ← mul_add, f]; /-> ⊢ (V * Vᵀ + S * Sᵀ) * y * (V' * V'ᵀ) + y * (T * Tᵀ) = … -/ noncomm_ring]
  --> ⊢ 2 * (dt (V * (Vᵀ * y * V') * V'ᵀ + S * (Sᵀ * y * V' * V'ᵀ) + y * T * Tᵀ)) ((tf X Y) x) ≤ …
  have q := this Y x (m := mn 1 1 (Sᵀ * y * V')) ((s (Sᵀ * y * V' * V'ᵀ)).1.trans (by grw [(Sub.le ⟨T, f, r⟩ _).2]))
  --> q : 2 * (dt ((tf X Y) x)) (S * (Sᵀ * y * V' * V'ᵀ)) ≤ t * (mn 1 1) (Sᵀ * y * V') ^ 2 + k * ((wn 1 1) fun x_1 => tp Y x_1 * xᵀ) ^ 2
  rw [split f 1 y, splitL e (y * V'), hh2]; simp only [dt_sy _ (tf X Y x), map_add, ← mul_assoc] at q ⊢; linarith only [p, q]
lemma Sub.top (v : Sub X V g b) (v' : Sub Y V' g b) (b0 : 0 ≤ b) (y) : hh2 X Y (V * y * V'ᵀ) ≤ 2 * b * mn 1 1 y ^ 2 + gg g y := by
  have ⟨_, _, s⟩ := v; have ⟨_, _, r⟩ := v'
  --> left✝¹ : V * Vᵀ + w✝¹ * w✝¹ᵀ = 1
  --> s : ∀ (y : Mat ι), ((wn 1 1) fun x => X x * (w✝¹ * y)) ^ 2 ≤ b * (mn 1 1) y ^ 2 ∧ ((wn 1 1) fun x => X x * (V * y)) ^ 2 ≤ b * (mn 1 1) y ^ 2 + (mn g 1) y ^ 2 ∧ ((wn 1 1) fun x => X x * y) ^ 2 ≤ b * (mn 1 1) y ^ 2 + (mn g 1) (Vᵀ * y) ^ 2
  --> left✝ : V' * V'ᵀ + w✝ * w✝ᵀ = 1
  --> r : ∀ (y : Mat ι), ((wn 1 1) fun x => Y x * (w✝ * y)) ^ 2 ≤ b * (mn 1 1) y ^ 2 ∧ ((wn 1 1) fun x => Y x * (V' * y)) ^ 2 ≤ b * (mn 1 1) y ^ 2 + (mn g 1) y ^ 2 ∧ ((wn 1 1) fun x => Y x * y) ^ 2 ≤ b * (mn 1 1) y ^ 2 + (mn g 1) (V'ᵀ * y) ^ 2
  simp only [hh2, transpose_mul, transpose_transpose, mul_assoc]
  --> ⊢ ((wn 1 1) fun x => X x * (V * (y * V'ᵀ))) ^ 2 + ((wn 1 1) fun x => Y x * (V' * (yᵀ * Vᵀ))) ^ 2 ≤ 2 * (b * (mn 1 1) y ^ 2) + gg g y
  grw [(s _).2.1, (r _).2.1, (v.le _).1, (v.le _).2, (v'.le _).1, (v'.le _).2, mn_tp, gg]; /-> ⊢ b * (mn 1 1) y ^ 2 + (mn g 1) y ^ 2 + (b * (mn 1 1) y ^ 2 + (mn g 1) yᵀ ^ 2) ≤ 2 * (b * (mn 1 1) y ^ 2) + ((mn g 1) y ^ 2 + (mn g 1) yᵀ ^ 2) -/ linarith only
lemma Sub.all (v : Sub X V g b) (v' : Sub Y V' g b) (d0 : 0 ≤ d) (gd : ∀ i, g i ^ 2 ≤ d) (y) : mn 1 1 (Vᵀ * y * V') ^ 2 ≤ mn 1 1 y ^ 2 ∧
    hh2 X Y y ≤ 2 * b * mn 1 1 y ^ 2 + gg g (Vᵀ * y * V') + d * (mn 1 1 y ^ 2 - mn 1 1 (Vᵀ * y * V') ^ 2) := by
  obtain ⟨S, e, s⟩ := v; obtain ⟨T, f, r⟩ := v'
  --> S : Mat ι;  e : V * Vᵀ + S * Sᵀ = 1
  --> s : ∀ (y : Mat ι), ((wn 1 1) fun x => X x * (S * y)) ^ 2 ≤ b * (mn 1 1) y ^ 2 ∧ ((wn 1 1) fun x => X x * (V * y)) ^ 2 ≤ b * (mn 1 1) y ^ 2 + (mn g 1) y ^ 2 ∧ ((wn 1 1) fun x => X x * y) ^ 2 ≤ b * (mn 1 1) y ^ 2 + (mn g 1) (Vᵀ * y) ^ 2
  --> T : Mat ι;  f : V' * V'ᵀ + T * Tᵀ = 1
  --> r : ∀ (y : Mat ι), ((wn 1 1) fun x => Y x * (T * y)) ^ 2 ≤ b * (mn 1 1) y ^ 2 ∧ ((wn 1 1) fun x => Y x * (V' * y)) ^ 2 ≤ b * (mn 1 1) y ^ 2 + (mn g 1) y ^ 2 ∧ ((wn 1 1) fun x => Y x * y) ^ 2 ≤ b * (mn 1 1) y ^ 2 + (mn g 1) (V'ᵀ * y) ^ 2
  have (y : Mat ι) : mn g 1 y ^ 2 ≤ d * mn 1 1 y ^ 2 := by simp only [mn_sq, mul_pow, mul_sum]; grw [gd]; /-> ⊢ ∑ x, ∑ x_1, d * y x x_1 ^ 2 * 1 x_1 ^ 2 ≤ ∑ x, ∑ i, d * (1 x ^ 2 * y x i ^ 2 * 1 i ^ 2) -/ simp
  grw [hh2, (s y).2.2, (r _).2.2, split f g (Vᵀ * y), split e g (V'ᵀ * _), this (_ * T), this (_ * S), mn_tp, ← mn_tp (O := _ * S), splitL e y, split f 1 (Vᵀ * y), split f 1 (Sᵀ * y)]
  simp only [gg, transpose_mul, transpose_transpose, mul_assoc]
  exact ⟨by simp [add_assoc]; positivity, by linear_combination mn 1 1 (Sᵀ * (y * T)) ^ 2 * d0⟩
lemma lax {w v : ι → ℝ} (e : w * v = 1) (h : OB X w w ∧ OB (tp X) w w) (g : OB Y w w ∧ OB (tp Y) w w) (x) : dt (tf X Y x) (tf X Y x) ≤ 1 * dt x x := by
  have (n : ℕ) : n * (dt (tf X Y x) (tf X Y x) - dt x x) + dt x x ≤ mn v w x * mn v w xᵀ := by
    induction' n with n ih generalizing X Y x
    --> ⊢ ↑0 * ((dt ((tf X Y) x)) ((tf X Y) x) - (dt x) x) + (dt x) x ≤ (mn v w) x * (mn v w) xᵀ
    · grw [mn_tp, ← mn_cs (mul_comm w v ▸ e) e, ← le_abs_self]; /-> ⊢ ↑0 * ((dt ((tf X Y) x)) ((tf X Y) x) - (dt x) x) + (dt x) x ≤ (dt x) x -/ simp
    --> ih : ∀ {X Y : σ → Mat ι}, OB X w w ∧ OB (tp X) w w → OB Y w w ∧ OB (tp Y) w w → ∀ (x : Mat ι), ↑n * ((dt ((tf X Y) x)) ((tf X Y) x) - (dt x) x) + (dt x) x ≤ (mn v w) x * (mn v w) xᵀ
    --> ⊢ ↑(n + 1) * ((dt ((tf X Y) x)) ((tf X Y) x) - (dt x) x) + (dt x) x ≤ (mn v w) x * (mn v w) xᵀ
    have k := dt_nn (x - (1 : ℝ) • tf (tp X) (tp Y) (tf X Y x))
    --> k : 0 ≤ (dt (x - 1 • (tf (tp X) (tp Y)) ((tf X Y) x))) (x - 1 • (tf (tp X) (tp Y)) ((tf X Y) x))
    rw [dt_sub] at k; simp [dt_sy _ x, ← tf_adj (O := x)] at k
    --> k : (dt ((tf X Y) x)) ((tf X Y) x) ≤ (dt x) x - (dt ((tf X Y) x)) ((tf X Y) x) + (dt ((tf (tp X) (tp Y)) ((tf X Y) x))) ((tf (tp X) (tp Y)) ((tf X Y) x))
    grw [← tf_le h.1 g.2 e e, ← tf_le (O := xᵀ) g.1 h.2 e e, ← tf_T, ← ih h.symm g.symm]; push_cast; /-> ⊢ (↑n + 1) * … + (dt x) x ≤ ↑n * ((dt ((tf (tp X) (tp Y)) ((tf X Y) x))) ((tf (tp X) (tp Y)) ((tf X Y) x)) - (dt ((tf X Y) x)) ((tf X Y) x)) + (dt ((tf X Y) x)) ((tf X Y) x) -/ linear_combination (n : ℝ) * k
  by_contra! k
  --> k : 1 * (dt x) x < (dt ((tf X Y) x)) ((tf X Y) x)  ⊢ False
  obtain ⟨n, p⟩ := exists_lt_nsmul (sub_pos.2 k) (mn v w x * mn v w xᵀ)
  --> n : ℕ;  p : (mn v w) x * (mn v w) xᵀ < n • ((dt ((tf X Y) x)) ((tf X Y) x) - 1 * (dt x) x)
  simp at p; /-> p : (mn v w) x * (mn v w) xᵀ < ↑n * ((dt ((tf X Y) x)) ((tf X Y) x) - (dt x) x) -/ linarith only [p, this n, dt_nn x]
theorem Sub.gap {e q k} (o : ∀ x, dt (tf X Y x) (tf X Y x) ≤ 1 * dt x x) (u : Sub (tp X) U g b) (u' : Sub (tp Y) U' g b) (v : Sub X V g b) (v' : Sub Y V' g b)
    (c0 : 0 < c) (e0 : 0 ≤ e) (b0 : 0 ≤ b) (d0 : 0 ≤ d) (k0 : 0 < k) (kt : b ≤ k * (c - k * d)) (gd : ∀ i, g i ^ 2 ≤ d)
    (h : ∀ x y, dt y (tf (Uᵀ * X · * V) (U'ᵀ * Y · * V') x) ≤ dt y (tf X' Y' x) + e * mn 1 1 x * mn 1 1 y)
    (p : ∀ x y, 2 * dt y (tf X' Y' x) + k * (gg g y + gg g x) ≤ c * (dt y y + dt x x) + dt q x ^ 2) : Gap (tf X Y) (c + e + 2 * b * k) := by
  have t0 : 0 < c + e + 2 * b * k := by positivity
  rw [← sqrt_sq t0.le, ← one_mul (_ ^ 2)]
  --> ⊢ Gap (tf X Y) √(1 * (c + e + 2 * b * k) ^ 2)
  refine .of (U * q * U'ᵀ) zero_le_one (sq_nonneg _) o fun x z => ?_
  --> x : Mat ι;  z : (dt (U * q * U'ᵀ)) x = 0
  --> ⊢ (dt ((tf X Y) x)) ((tf X Y) x) ≤ (c + e + 2 * b * k) ^ 2 * (dt x) x
  replace z (t : ℝ) : dt q (Uᵀ * t • x * U') = 0 := by rw [dt_r U', dt_l, transpose_transpose, ← mul_assoc]; /-> ⊢ (dt (U * q * U'ᵀ)) (t • x) = 0 -/ simp [z]
  suffices ∀ x y, dt q (Uᵀ * x * U') = 0 → 2 * dt y (tf X Y x) ≤ (c + e + 2 * b * k) * (dt y y + dt x x) by
    --> this : ∀ (x y : Mat ι), (dt q) (Uᵀ * x * U') = 0 → 2 * (dt y) ((tf X Y) x) ≤ (c + e + 2 * b * k) * ((dt y) y + (dt x) x)
    specialize this _ (tf X Y x) (z (c + e + 2 * b * k)); simp [dt_sy (_ • x)] at this
    --> this : 2 * ((c + e + 2 * b * k) * (dt ((tf X Y) x)) ((tf X Y) x)) ≤ (c + e + 2 * b * k) * ((dt ((tf X Y) x)) ((tf X Y) x) + (c + e + 2 * b * k) * ((c + e + 2 * b * k) * (dt x) x))
    exact le_of_mul_le_mul_left (by linarith only [this]) t0
  intro x y z
  --> z✝ : ∀ (t : ℝ), (dt q) (Uᵀ * t • x✝ * U') = 0;  y : Mat ι;  z : (dt q) (Uᵀ * x * U') = 0
  have r (y x) : dt (U * x * U'ᵀ) (tf (tp X) (tp Y) (V * y * V'ᵀ)) = dt y (tf (Uᵀ * X · * V) (U'ᵀ * Y · * V') x) := by
    rw [← tf_adj, dt_sy, dt_r, dt_l, dt_sy]; /-> ⊢ (dt y) (Vᵀ * ((tf X Y) (U * x * U'ᵀ) * V'ᵀᵀ)) = … -/ simp [tf, mul_sum, sum_mul, mul_assoc]
  specialize p (Uᵀ * x * U') (Vᵀ * y * V')
  --> p : 2 * (dt (Vᵀ * y * V')) ((tf X' Y') (Uᵀ * x * U')) + k * (gg g (Vᵀ * y * V') + gg g (Uᵀ * x * U')) ≤ c * ((dt (Vᵀ * y * V')) (Vᵀ * y * V') + (dt (Uᵀ * x * U')) (Uᵀ * x * U')) + (dt q) (Uᵀ * x * U') ^ 2
  grw [v.side v' b0 k0 kt, tf_adj, u.side u' b0 k0 kt, r, h, (u.all u' d0 gd x).2, show hh2 (tp (tp X)) (tp (tp Y)) = hh2 X Y from rfl, v.top v' b0]
  --> ⊢ 2 * ((dt (Vᵀ * y * V')) ((tf X' Y') (Uᵀ * x * U')) + e * (mn 1 1) (Uᵀ * x * U') * (mn 1 1) (Vᵀ * y * V')) + (c - k * d) * ((mn 1 1) x ^ 2 - (mn 1 1) (Uᵀ * x * U') ^ 2) + k * (2 * b * (mn 1 1) (Vᵀ * y * V') ^ 2 + gg g (Vᵀ * y * V')) + (c - k * d) * ((mn 1 1) y ^ 2 - (mn 1 1) (Vᵀ * y * V') ^ 2) + k * (2 * b * (mn 1 1) x ^ 2 + gg g (Uᵀ * x * U') + d * ((mn 1 1) x ^ 2 - (mn 1 1) (Uᵀ * x * U') ^ 2)) ≤ …
  simp only [z, dt_self] at p ⊢
  --> p : … ≤ c * ((mn 1 1) (Vᵀ * y * V') ^ 2 + (mn 1 1) (Uᵀ * x * U') ^ 2) + 0 ^ 2
  --> ⊢ … ≤ (c + e + 2 * b * k) * ((mn 1 1) y ^ 2 + (mn 1 1) x ^ 2)
  linear_combination p + e * (u.all u' d0 gd x).1 + (e + 2 * b * k + k * d) * (v.all v' d0 gd y).1 + e * sq_nonneg (mn 1 1 (Uᵀ * x * U') - mn 1 1 (Vᵀ * y * V'))

end Mp
end
end

section -- A.Gram


/-! Operator norms of the tensors, from their Gram matrices. -/
noncomputable section
set_option maxHeartbeats 200000
open Real Finset Numerics Mp Matrix
namespace Fx
def OO (e : ℕ) : Mat Bd := of fun a b => oo e a b
def MM := TT 0 ⊠ TT 2
def ro (c : ℕ) : ℝ := ((c / P%33 : ℕ) - P%30) / P%30
lemma Cd.ro {c x e} (h : Cd c (P%63 * x) e) (g : c < BIG) (k : e ≤ 6e8 := by norm_num) : |ro c - x| ≤ 1e-9 := by
  have := dv c P%33; specialize h g
  --> h : |kv c - 9223372036854775808 * x| ≤ e
  --> this : ↑(c / 8589934592) ≤ ↑c / ↑8589934592 ∧ ↑c / ↑8589934592 ≤ ↑(c / 8589934592) + 1
  push_cast [abs_le, Fx.ro, kv] at *; /-> this : ↑(c / 8589934592) ≤ ↑c / 8589934592 ∧ ↑c / 8589934592 ≤ ↑(c / 8589934592) + 1;  h : -e ≤ ↑c - 9223372036854775808 - 9223372036854775808 * x ∧ ↑c - 9223372036854775808 - 9223372036854775808 * x ≤ e  ⊢ -1e-9 ≤ (↑(c / 8589934592) - 1073741824) / 1073741824 - x ∧ (↑(c / 8589934592) - 1073741824) / 1073741824 - x ≤ 1e-9 -/ constructor <;> linarith
def fm (f : ℕ → ℕ → ℕ → ℕ) (s : S) : Mat Bd := of fun a b => if (s.1 + a + b) % 2 = 0 then ro (f s a b) else 0
def Fam (f : ℕ → ℕ → ℕ → ℕ) (A N : ℕ → ℕ) (k : ℕ) := ∀ (s : S) (b : Bd), (N (frow k s b) ≤ 125 ∧ frow k s b < P%20) ∧ Pk A (frow k s b * 125) 125 (fun l => f s (2 * l + (s + b) % 2) b / P%33) ∧
  ∀ l < 1000, f s (2 * l + (s + b) % 2) b < BIG ∧ (8 * N (frow k s b) ≤ l → f s (2 * l + (s + b) % 2) b / P%33 = P%30)
lemma Fam.of {A N z L K k} (f : ℕ → ℕ → ℕ → ℕ → ℕ) (c : ℕ → ℕ → ℕ) (h : Len z 4 L) (a : ∀ r < K * 40000, ∀ l < N r * 4, A (r * 500 + l) < BIG) (hk : k < K ∧ K ≤ 24)
    (hz : z = fun r l _ => if A (r * 500 + l) = 9223372037928517632 then 0 else 1) (hN : N = (L · 0))
    (hc : c = fun r l => f (r / 40000) (r % 20) (2 * l + (r + r / 20) % 2) (r / 20 % 2000))
    (hA : A = fun p => kpack (c (p / 500) (p % 500 * 2)) (c (p / 500) (p % 500 * 2 + 1))) : Fam (f k) A N k := fun s b => by
  --> ⊢ (N (frow k ↑s ↑b) ≤ 125 ∧ frow k ↑s ↑b < 1048576) ∧ (Pk A (frow k ↑s ↑b * 125) 125 fun l => f k (↑s) (2 * l + (↑s + ↑b) % 2) ↑b / 8589934592) ∧ ∀ l < 1000, f k (↑s) (2 * l + (↑s + ↑b) % 2) ↑b < 18446744073709551615 ∧ (8 * N (frow k ↑s ↑b) ≤ l → f k (↑s) (2 * l + (↑s + ↑b) % 2) ↑b / 8589934592 = 1073741824)
  generalize e : frow k s b = r; unfold frow at e
  --> r : ℕ;  e : (k * 2000 + ↑b) * 20 + ↑s = r
  --> ⊢ (N r ≤ 125 ∧ r < 1048576) ∧ (Pk A (r * 125) 125 …) ∧ ∀ l < 1000, … ∧ (8 * N r ≤ l → …)
  have (l : ℕ) : f k s (2 * l + (s + b) % 2) b = c r l := by rw [hc]; beta_reduce; /-> ⊢ f k (↑s) (2 * l + (↑s + ↑b) % 2) ↑b = f (r / 40000) (r % 20) (2 * l + (r + r / 20) % 2) (r / 20 % 2000) -/ congr 1 <;> omega
  simp only [this]
  --> ⊢ (N r ≤ 125 ∧ r < 1048576) ∧ (Pk A (r * 125) 125 fun l => c r l / 8589934592) ∧ ∀ l < 1000, c r l < 18446744073709551615 ∧ (8 * N r ≤ l → c r l / 8589934592 = 1073741824)
  obtain ⟨n, h⟩ := h r 0
  --> n : L r 0 ≤ 125;  h : ∀ l < 125 * 4, L r 0 * 4 ≤ l → z r l 0 = 0
  simp only [hz, zero_ne_one.ite_eq_left_iff, ← congrFun hN r] at n h
  --> n : N r ≤ 125;  h : ∀ l < 125 * 4, N r * 4 ≤ l → A (r * 500 + l) = 9223372037928517632
  have p (l) (p : l < 500) : (c r (2 * l) < BIG ∧ c r (2 * l + 1) < BIG) ∧ A (r * 500 + l) = c r (2 * l) / P%33 * P%33 + c r (2 * l + 1) / P%33 := by
    have : A (r * 500 + l) = kpack (c r (2 * l)) (c r (2 * l + 1)) := by rw [hA]; /-> ⊢ (fun p => kpack (c (p / 500) (p % 500 * 2)) (c (p / 500) (p % 500 * 2 + 1))) (r * 500 + l) = … -/ apply congrArg₂ kpack <;> apply congrArg₂ c <;> omega
    specialize a r (by omega) l; specialize h l p
    --> h : N r * 4 ≤ l → A (r * 500 + l) = 9223372037928517632
    --> a : l < N r * 4 → A (r * 500 + l) < 18446744073709551615
    unfold kpack at this; /-> this : A (r * 500 + l) = if c r (2 * l) < 18446744073709551615 ∧ c r (2 * l + 1) < 18446744073709551615 then c r (2 * l) / 8589934592 * 8589934592 + c r (2 * l + 1) / 8589934592 else 18446744073709551615 -/ split at this <;> omega
  refine ⟨by omega, fun l q => ?_, fun l q => ?_⟩
  --> l : ℕ;  q : l < 4 * 125
  --> ⊢ (fun l => c r l / 8589934592) (2 * l) < 2147483648 ∧ (fun l => c r l / 8589934592) (2 * l + 1) < 2147483648 ∧ A (r * 125 * 4 + l) = (fun l => c r l / 8589934592) (2 * l) * 8589934592 + (fun l => c r l / 8589934592) (2 * l + 1)
  · specialize p l q; simp only [mul_assoc, Nat.reduceMul]; /-> p : (c r (2 * l) < 18446744073709551615 ∧ c r (2 * l + 1) < 18446744073709551615) ∧ A (r * 500 + l) = c r (2 * l) / 8589934592 * 8589934592 + c r (2 * l + 1) / 8589934592  ⊢ c r (2 * l) / 8589934592 < 2147483648 ∧ c r (2 * l + 1) / 8589934592 < 2147483648 ∧ A (r * 500 + l) = c r (2 * l) / 8589934592 * 8589934592 + c r (2 * l + 1) / 8589934592 -/ omega
  --> l : ℕ;  q : l < 1000
  obtain ⟨l, rfl | rfl⟩ := l.even_or_odd' <;> specialize p l (by omega) <;> specialize h l <;> omega
variable {f g : ℕ → ℕ → ℕ → ℕ} {A B N N' : ℕ → ℕ} {k j : ℕ}
lemma Fam.lt (h : Fam f A N k) {s : S} {a b : Bd} (p : (s.1 + a + b) % 2 = 0) : f s a b < BIG :=
  lt_of_eq_of_lt (congrArg (f s · b) (by omega)) ((h s b).2.2 (a / 2) (by omega)).1
def lo (A B N N' : ℕ → ℕ) (r s : ℕ) := ksub (K4 A B (r * 125) (s * 125) (min (N r) (N' s)) + P%49) (min (N r) (N' s) * 3 * P%52) * P%14
lemma Fam.lo (p : Fam f A N k) (q : Fam g B N' j) (s t : S) (a b : Bd) (e : (s.1 + a) % 2 = (t + b) % 2) :
    Cd (lo A B N N' (frow k s a) (frow j t b)) (P%63 * ((fm f s)ᵀ * fm g t) a b) 9e6 := by
  obtain ⟨p0, p1, p2⟩ := p s a; obtain ⟨q0, q1, q2⟩ := q t b
  --> p0 : N (frow k ↑s ↑a) ≤ 125 ∧ frow k ↑s ↑a < 1048576
  --> p1 : Pk A (frow k ↑s ↑a * 125) 125 fun l => f (↑s) (2 * l + (↑s + ↑a) % 2) ↑a / 8589934592
  --> p2 : ∀ l < 1000, f (↑s) (2 * l + (↑s + ↑a) % 2) ↑a < 18446744073709551615 ∧ (8 * N (frow k ↑s ↑a) ≤ l → f (↑s) (2 * l + (↑s + ↑a) % 2) ↑a / 8589934592 = 1073741824)
  --> q0 : N' (frow j ↑t ↑b) ≤ 125 ∧ frow j ↑t ↑b < 1048576
  --> q1 : Pk B (frow j ↑t ↑b * 125) 125 fun l => g (↑t) (2 * l + (↑t + ↑b) % 2) ↑b / 8589934592
  --> q2 : ∀ l < 1000, g (↑t) (2 * l + (↑t + ↑b) % 2) ↑b < 18446744073709551615 ∧ (8 * N' (frow j ↑t ↑b) ≤ l → g (↑t) (2 * l + (↑t + ↑b) % 2) ↑b / 8589934592 = 1073741824)
  rw [← e] at q1 q2
  --> q1 : Pk B (frow j ↑t ↑b * 125) 125 fun l => g (↑t) (2 * l + (↑s + ↑a) % 2) ↑b / 8589934592
  --> q2 : ∀ l < 1000, g (↑t) (2 * l + (↑s + ↑a) % 2) ↑b < 18446744073709551615 ∧ (8 * N' (frow j ↑t ↑b) ≤ l → g (↑t) (2 * l + (↑s + ↑a) % 2) ↑b / 8589934592 = 1073741824)
  rw [Fx.lo]; generalize hm : min (N _) _ = m
  --> m : ℕ;  hm : min (N (frow k ↑s ↑a)) (N' (frow j ↑t ↑b)) = m
  --> ⊢ Cd (ksub (K4 A B (frow k ↑s ↑a * 125) (frow j ↑t ↑b * 125) m + 562949953421312) (m * 3 * 4503599627370496) * 16384) … 9e6
  have w {A i a} (p : Pk A i 125 a) : Pk A i m a := fun l h => p l (by omega)
  have := K4_ok (by omega) (w p1) (w q1)
  --> this : |↑(K4 A B (frow k ↑s ↑a * 125) (frow j ↑t ↑b * 125) m) - ↑(m * 3 * 4503599627370496) - ∑ l ∈ range (8 * m), (↑(f (↑s) (2 * l + (↑s + ↑a) % 2) ↑a / 8589934592) - 1073741824) * (↑(g (↑t) (2 * l + (↑s + ↑a) % 2) ↑b / 8589934592) - 1073741824) / 2048| ≤ ↑m * 4
  rw [show ∑ l ∈ range (8 * m), _ = P%49 * ((fm f s)ᵀ * fm g t) a b from ?_] at this
  --> this : |… - 562949953421312 * ((fm f s)ᵀ * fm g t) a b| ≤ ↑m * 4
  · grw [show (m : ℝ) ≤ 125 from mod_cast by omega] at this
    --> this : … ≤ 125 * 4
    generalize K4 A B _ _ m = c at this ⊢; generalize m * 3 = d at this ⊢
    --> c d : ℕ;  this : |↑c - ↑(d * 4503599627370496) - 562949953421312 * ((fm f s)ᵀ * fm g t) a b| ≤ 125 * 4
    --> ⊢ Cd (ksub (c + 562949953421312) (d * 4503599627370496) * 16384) … 9e6
    unfold ksub Cd; split_ifs with h; swap; /-> h : ¬d * 4503599627370496 ≤ c + 562949953421312  ⊢ 18446744073709551615 * 16384 < 18446744073709551615 → |kv (18446744073709551615 * 16384) - 9223372036854775808 * ((fm f s)ᵀ * fm g t) a b| ≤ 9e6 -/ omega
    --> h : d * 4503599627370496 ≤ c + 562949953421312
    --> ⊢ (c + 562949953421312 - d * 4503599627370496) * 16384 < 18446744073709551615 → |kv ((c + 562949953421312 - d * 4503599627370496) * 16384) - 9223372036854775808 * ((fm f s)ᵀ * fm g t) a b| ≤ 9e6
    push_cast [kv, h, abs_le] at this ⊢; intro; constructor <;> linarith only [this]
  --> ⊢ ∑ l ∈ range (8 * m), (↑(f (↑s) (2 * l + (↑s + ↑a) % 2) ↑a / 8589934592) - 1073741824) * (↑(g (↑t) (2 * l + (↑s + ↑a) % 2) ↑b / 8589934592) - 1073741824) / 2048 = 562949953421312 * ((fm f s)ᵀ * fm g t) a b
  refine .trans ?_ (congrArg _ (sum_par (fun i => (if (s + i + a) % 2 = 0 then ro (f s i a) else 0) * if (t + i + b) % 2 = 0 then ro (g t i b) else 0) (s + a)
    fun i h => by rw [if_neg (by omega), zero_mul]).symm)
  --> ⊢ … = 562949953421312 * ∑ l ∈ range 1000, (if (↑s + (2 * l + (↑s + ↑a) % 2) + ↑a) % 2 = 0 then ro (f (↑s) (2 * l + (↑s + ↑a) % 2) ↑a) else 0) * if (↑t + (2 * l + (↑s + ↑a) % 2) + ↑b) % 2 = 0 then ro (g (↑t) (2 * l + (↑s + ↑a) % 2) ↑b) else 0
  rw [sum_cut (k := m) 0 (by omega) fun l p q => ?_]
  --> ⊢ … = 562949953421312 * ((∑ l ∈ range (4 * (2 * 0)), …) + ∑ l ∈ range (8 * (m - 0)), (if (↑s + (2 * (8 * 0 + l) + (↑s + ↑a) % 2) + ↑a) % 2 = 0 then ro (f (↑s) (2 * (8 * 0 + l) + (↑s + ↑a) % 2) ↑a) else 0) * if (↑t + (2 * (8 * 0 + l) + (↑s + ↑a) % 2) + ↑b) % 2 = 0 then ro (g (↑t) (2 * (8 * 0 + l) + (↑s + ↑a) % 2) ↑b) else 0)
  · simp only [mul_zero, sum_range_zero, zero_add, mul_sum]
    --> ⊢ … = ∑ i ∈ range (8 * (m - 0)), 562949953421312 * ((if (↑s + (2 * i + (↑s + ↑a) % 2) + ↑a) % 2 = 0 then ro (f (↑s) (2 * i + (↑s + ↑a) % 2) ↑a) else 0) * if (↑t + (2 * i + (↑s + ↑a) % 2) + ↑b) % 2 = 0 then ro (g (↑t) (2 * i + (↑s + ↑a) % 2) ↑b) else 0)
    exact sum_congr rfl fun l _ => by rw [if_pos (by omega), if_pos (by omega), ro, ro]; /-> l : ℕ;  x✝ : l ∈ range (8 * (m - 0))  ⊢ … = 562949953421312 * ((↑(f (↑s) (2 * l + (↑s + ↑a) % 2) ↑a / 8589934592) - 1073741824) / 1073741824 * ((↑(g (↑t) (2 * l + (↑s + ↑a) % 2) ↑b / 8589934592) - 1073741824) / 1073741824)) -/ ring
  --> l : ℕ;  p : l < 1000;  q : 8 * m ≤ l
  --> ⊢ ((if (↑s + (2 * l + (↑s + ↑a) % 2) + ↑a) % 2 = 0 then ro (f (↑s) (2 * l + (↑s + ↑a) % 2) ↑a) else 0) * if (↑t + (2 * l + (↑s + ↑a) % 2) + ↑b) % 2 = 0 then ro (g (↑t) (2 * l + (↑s + ↑a) % 2) ↑b) else 0) = 0
  by_cases c : 8 * N (frow k s a) ≤ l; simp [ro, (p2 l p).2 c]; /-> c : ¬8 * N (frow k ↑s ↑a) ≤ l -/ simp [ro, (q2 l p).2 (by omega)]
lemma Fam.tf (p : Fam f A N k) (q : Fam g B N' j) (a b : Bd) (e : a.1 % 2 = b % 2) :
    Cd (kfold (fun s => Fx.lo A B N N' (frow k s (2 * (a / 2) + a % 2)) (frow j s (2 * (b / 2) + a % 2))) 20) (P%63 * tf (fm f) (fm g) 1 a b) 18e7 := by
  rw [Nat.div_add_mod, e, Nat.div_add_mod]
  --> ⊢ Cd (kfold (fun s => Fx.lo A B N N' (frow k s ↑a) (frow j s ↑b)) 20) … 18e7
  exact (Cd.fold fun s => p.lo q s s a b (by omega)).eq (by simp [tf_eq, Matrix.sum_apply, mul_sum]) (by norm_num)
def gmx (G : ℕ → ℕ → ℕ → ℕ) : Mat Bd := of fun a b => if a.1 % 2 = b % 2 then kv (G (a % 2) (a / 2) (b / 2)) / P%63 else 0
lemma mn_le {x : Mat Bd} {e} (h : ∀ a b, |x a b| ≤ e) : mn 1 1 x ≤ 2000 * e :=
  (L2_le (f := wv 1 1 (un x)) (e := e) fun p => by simpa [wv, un] using h ..).trans (by norm_num)
lemma gmx_ok {G} (h : ∀ a b : Bd, a.1 % 2 = b % 2 → |kv (G (a % 2 : ℕ) (a / 2 : ℕ) (b / 2 : ℕ)) - P%63 * tf (fm f) (fm g) 1 a b| ≤ 18e7) (a b) : |(tf (fm f) (fm g) 1 - gmx G) a b| ≤ 2e-11 := by
  simp only [gmx, Matrix.sub_apply, of_apply]; split_ifs with p
  --> p : ↑a % 2 = ↑b % 2
  --> ⊢ |(tf (fm f) (fm g)) 1 a b - kv (G (↑a % 2) (↑a / 2) (↑b / 2)) / 9223372036854775808| ≤ 2e-11
  · specialize h a b p; rw [abs_le] at *; /-> h : -18e7 ≤ … ∧ kv (G (↑a % 2) (↑a / 2) (↑b / 2)) - 9223372036854775808 * (tf (fm f) (fm g)) 1 a b ≤ 18e7  ⊢ -2e-11 ≤ … ∧ (tf (fm f) (fm g)) 1 a b - kv (G (↑a % 2) (↑a / 2) (↑b / 2)) / 9223372036854775808 ≤ 2e-11 -/ constructor <;> linarith
  --> p : ¬↑a % 2 = ↑b % 2  ⊢ |(tf (fm f) (fm g)) 1 a b - 0| ≤ 2e-11
  rw [tf_eq, Matrix.sum_apply, sum_eq_zero fun s _ => ?_]; /-> ⊢ |0 - 0| ≤ 2e-11 -/ norm_num
  --> s : S;  x✝ : s ∈ univ  ⊢ ((fm f s)ᵀ * 1 * fm g s) a b = 0
  rw [mul_one, mul_apply]; /-> ⊢ ∑ j, (fm f s)ᵀ a j * fm g s j b = 0 -/ exact sum_eq_zero fun i _ => by simp [fm]; /-> i : Bd;  x✝ : i ∈ univ  ⊢ (↑s + ↑i + ↑b) % 2 = 0 → (↑s + ↑i + ↑a) % 2 = 0 → ro (f ↑s ↑i ↑a) = 0 ∨ ro (g ↑s ↑i ↑b) = 0 -/ omega
lemma Fam.near (h : Fam f A N k) {X : S → Mat Bd} (p : ∀ s a b, if (s.1 + a.1 + b.1) % 2 = 0 then Cd (f s.1 a.1 b.1) (P%63 * X s a b) 6e8 else X s a b = 0) : wn 1 1 (X - fm f) ≤ 9e-6 := by
  refine (L2_le (f := wv 1 1 (X - fm f)) (e := 1e-9) fun ⟨s, a, b⟩ => ?_).trans (by grw [sqrt_le_iff (y := 9000) |>.2 (by norm_num)]; /-> ⊢ 9000 * 1e-9 ≤ 9e-6 -/ norm_num)
  --> x✝ : S × Bd × Bd;  s : S;  a b : Bd  ⊢ |(wv 1 1) (X - fm f) (s, a, b)| ≤ 1e-9
  specialize p s a b; simp [wv, fm]; split_ifs at * with q
  --> q : (↑s + ↑a + ↑b) % 2 = 0;  p : Cd (f ↑s ↑a ↑b) (9223372036854775808 * X s a b) 6e8
  --> ⊢ |X s a b - ro (f ↑s ↑a ↑b)| ≤ 1e-9
  · rw [abs_sub_comm]; /-> ⊢ |ro (f ↑s ↑a ↑b) - X s a b| ≤ 1e-9 -/ exact p.ro (h.lt q)
  --> q : ¬(↑s + ↑a + ↑b) % 2 = 0;  p : X s a b = 0  ⊢ |X s a b - 0| ≤ 1e-9
  norm_num [p]
def EX (k : ℕ) (s : S) : Mat Bd := of fun a b => ia k a / P%42 * qz (k % 20) s a b * (2 * ib k b) / P%63
lemma kw_ok (k a b q) : Cd (kw k a b q) ((q - P%52) * (ib k b * ia k a / P%41)) 6e8 := by
  unfold kw; split_ifs with h; /-> h : q = 4503599627370496  ⊢ Cd 9223372036854775808 ((↑q - 4503599627370496) * (↑(ib k b) * ↑(ia k a) / 2199023255552)) 6e8 -/ norm_num [h, Cd, kv0]
  --> h : ¬q = 4503599627370496
  --> ⊢ Cd (ksg q 4503599627370496 (kmh (Numerics.dist q 4503599627370496 * ib k b) (ia k a) * 8388608)) … 6e8
  have := kmh_ok (Numerics.dist q P%52 * ib k b) (ia k a)
  --> this : |↑(kmh (Numerics.dist q 4503599627370496 * ib k b) (ia k a)) - ↑(Numerics.dist q 4503599627370496 * ib k b) * (↑(ia k a) / 18446744073709551616)| ≤ 3
  refine .sg ?_; push_cast [abs_le] at *; constructor <;> linarith
def cut (n : ℕ) (z : Bd → ℝ) (a : Bd) := if a < n then z a else 0
lemma sum_lt {n} {f : ℕ → ℝ} (h : n ≤ 2000) (z : ∀ i, ¬i < n → f i = 0) : ∑ i ∈ range n, f i = ∑ i : Bd, f i :=
  (sum_subset (range_mono h) fun i _ h => z i (by simpa using h)).trans (sum_range _)
lemma cut_le (n z) : L2 (cut n z) ≤ L2 z := by rw [L2_eq, L2_eq]; gcongr 2; unfold cut; /-> s : Bd;  a✝ : s ∈ univ  ⊢ (if ↑s < n then z s else 0) ^ 2 ≤ z s ^ 2 -/ split <;> simp [sq_nonneg]
lemma psd_bd {n g} (h : psd n g) (p : n ≤ 2000) {x y : Mat Bd} (e : ∀ a b : Bd, g a b = x a b - y a b) (z) : cut n z ⬝ᵥ y *ᵥ cut n z ≤ cut n z ⬝ᵥ x *ᵥ cut n z := by
  rw [← sub_nonneg, ← dotProduct_sub, ← sub_mulVec]
  --> ⊢ 0 ≤ cut n z ⬝ᵥ (x - y) *ᵥ cut n z
  refine (h fun i => if i < n then z (.ofNat _ i) else 0).trans_eq ((sum_lt p fun i h => by simp [h]).trans (sum_congr rfl fun a _ => ?_))
  --> a : Bd;  x✝ : a ∈ univ
  --> ⊢ (∑ j ∈ range n, (if ↑a < n then z (Fin.ofNat 2000 ↑a) else 0) * g (↑a) j * if j < n then z (Fin.ofNat 2000 j) else 0) = cut n z a * ((x - y) *ᵥ cut n z) a
  rw [sum_lt p fun i h => by simp [h], mulVec, dotProduct, mul_sum]; /-> ⊢ (∑ i, … * g ↑a ↑i * if ↑i < n then z (Fin.ofNat 2000 ↑i) else 0) = ∑ i, cut n z a * ((x - y) a i * cut n z i) -/ simp only [Fin.ofNat_val_eq_self, e, cut, mul_assoc, Matrix.sub_apply]
lemma psd2 {n} {g : ℕ → ℕ → ℝ} (h : ∀ p < 2, psd n fun i j => g (2 * i + p) (2 * j + p)) (z : ∀ a b, a % 2 ≠ b % 2 → a ≠ b → a < 2 * n → b < 2 * n → g a b = 0) : psd (2 * n) g := fun v => by
  refine (add_nonneg (h 0 two_pos (v <| 2 * · + 0)) (h 1 one_lt_two (v <| 2 * · + 1))).trans_eq ?_
  --> ⊢ ∑ i ∈ range n, ∑ j ∈ range n, v (2 * i + 0) * (fun i j => g (2 * i + 0) (2 * j + 0)) i j * v (2 * j + 0) + ∑ i ∈ range n, ∑ j ∈ range n, v (2 * i + 1) * (fun i j => g (2 * i + 1) (2 * j + 1)) i j * v (2 * j + 1) = …
  simp only [sum_blk, sum_range_succ, sum_range_zero, zero_add, ← sum_add_distrib]; congr! 2 with i p j q
  --> i : ℕ;  p : i ∈ range n;  j : ℕ;  q : j ∈ range n
  --> ⊢ v (2 * i + 0) * g (2 * i + 0) (2 * j + 0) * v (2 * j + 0) + v (2 * i + 1) * g (2 * i + 1) (2 * j + 1) * v (2 * j + 1) = v (2 * i + 0) * g (2 * i + 0) (2 * j + 0) * v (2 * j + 0) + v (2 * i + 0) * g (2 * i + 0) (2 * j + 1) * v (2 * j + 1) + (v (2 * i + 1) * g (2 * i + 1) (2 * j + 0) * v (2 * j + 0) + v (2 * i + 1) * g (2 * i + 1) (2 * j + 1) * v (2 * j + 1))
  rw [mem_range] at p q; /-> p : i < n;  q : j < n -/ simp (disch := omega) [z]
lemma dom {σ} [Fintype σ] {X : S → Mat Bd} {Y : σ → Mat Bd} {a b p q : Bd → ℝ} (h : OB X 1 1) (hp : ∀ i, p i ^ 2 ≤ 1) (hq : ∀ i, q i ^ 2 ≤ 1) (e : σ ↪ S)
    (k : ∀ s i j, a i * Y s i j = p i * X (e s) i j * q j * b j) : OB Y a b := fun v => by
  --> ⊢ ∑ s, ∑ i, (a i * ∑ j, Y s i j * v j) ^ 2 ≤ ∑ j, (b j * v j) ^ 2
  refine le_trans (le_trans ?_ (sum_le_univ_sum_of_nonneg (s := univ.map e) fun _ => by positivity)) ((h (q * (b * v))).trans (sum_le_sum fun j _ => ?_))
  --> ⊢ … ≤ ∑ x ∈ Finset.map e univ, ∑ i, (1 i * ∑ j, X x i j * (q * (b * v)) j) ^ 2
  · rw [sum_map]; gcongr 2
    --> s : σ;  a✝¹ : s ∈ univ;  i : Bd;  a✝ : i ∈ univ
    --> ⊢ (a i * ∑ j, Y s i j * v j) ^ 2 ≤ (1 i * ∑ j, X (e s) i j * (q * (b * v)) j) ^ 2
    simp only [mul_sum _ _ (a _), ← mul_assoc, k]; simp [mul_assoc, ← mul_sum]; /-> ⊢ (p i * ∑ i_1, X (e s) i i_1 * (q i_1 * (b i_1 * v i_1))) ^ 2 ≤ (∑ x, X (e s) i x * (q x * (b x * v x))) ^ 2 -/ grw [mul_pow, hp, one_mul]
  --> j : Bd;  x✝ : j ∈ univ  ⊢ (1 j * (q * (b * v)) j) ^ 2 ≤ (b j * v j) ^ 2
  simp; /-> ⊢ (q j * (b j * v j)) ^ 2 ≤ (b j * v j) ^ 2 -/ grw [mul_pow, hq, one_mul]
def ME (e : ℕ) := TT (3 * e) ⊠ TT (2 - e)
def VM (m e : ℕ) : Mat Bd := of fun a i => VV m e a i
lemma ME1 : ME 1 = mir MM := funext fun s => .symm <| (transpose_mul ..).trans congr($(TT_tp 2) _ * $(TT_tp 0) _)
lemma hcheck {A B A' B' C : S → Mat Bd} {G H : Mat Bd} (a : wn 1 1 A' ≤ 9) (b : wn 1 1 B' ≤ 9) (p : wn 1 1 (A - A') ≤ 9e-6) (q : wn 1 1 (B - B') ≤ 9e-6)
    (g : mn 1 1 (tf A' A' 1 - G) ≤ 2000 * 1e-9) (c : wn 1 1 ((G * B' ·) - C) ≤ 9e-6) (h : mn 1 1 (tf B' C 1 - H) ≤ 2000 * 2e-11) (z) :
    L2 (ap z (A ⊠ B)) ^ 2 ≤ (3 / 4) ^ 4 * (0.001 * L2 z ^ 2 + z ⬝ᵥ H *ᵥ z / 0.316) := by
  have : L2 (ap z (A' ⊠ B')) ^ 2 ≤ z ⬝ᵥ H *ᵥ z + 25e-5 * L2 z ^ 2 := by
    rw [ap_tf, tf_mu, Module.End.mul_apply]; generalize tf A' A' 1 = K at *
    --> K : Mat Bd;  g : (mn 1 1) (K - G) ≤ 2000 * 1e-9
    --> ⊢ z ⬝ᵥ (tf B' B') K *ᵥ z ≤ z ⬝ᵥ H *ᵥ z + 25e-5 * L2 z ^ 2
    grw [show tf B' B' K = tf B' C 1 + tf B' (((K - G) * B' ·) + ((G * B' ·) - C)) 1 by simp [tf_eq, mul_add, mul_sub, sub_mul, mul_assoc],
      add_mulVec, dotProduct_add, form_le z _ H, h, tf_form, map_add_le_add, c, wn_unl, wn_mu (one_mul 1), mn_un, g, b, b]
    --> ⊢ z ⬝ᵥ H *ᵥ z + L2 z * (2000 * 2e-11 * L2 z) + 9 * L2 z * ((2000 * 1e-9 * 9 + 9e-6) * L2 z) ≤ z ⬝ᵥ H *ᵥ z + 25e-5 * L2 z ^ 2
    linarith only [sq_nonneg (L2 z)]
  grw [show A ⊠ B = A' ⊠ B' + (A' ⊠ (B - B') + (A - A') ⊠ (B' + (B - B'))) by ext1; simp [mu, mul_sub, sub_mul], map_add, map_add_le_add,
    ap_le (X := _ + _), map_add_le_add, wn_mu (one_mul 1), wn_mu (one_mul 1), map_add_le_add, a, b, p, q]
  --> ⊢ (L2 ((ap z) (A' ⊠ B')) + (9 * 9e-6 + 9e-6 * (9 + 9e-6)) * L2 z) ^ 2 ≤ …
  ring_nf; /-> ⊢ L2 ((ap z) (A' ⊠ B')) * L2 z * (162000081 / 500000000000) + L2 ((ap z) (A' ⊠ B')) ^ 2 + L2 z ^ 2 * (26244026244006561 / 1000000000000000000000000) ≤ L2 z ^ 2 * (81 / 256000) + z ⬝ᵥ H *ᵥ z * (10125 / 10112) -/ linarith only [this, sq_nonneg (L2 z), sq_nonneg (L2 z - 7 * L2 (ap z (A' ⊠ B'))), sq_nonneg (L2 (ap z (A' ⊠ B')))]
variable (F : Facts)
include F
lemma famA (h : k < 24) : Fam (WAf k) WA WAn k := .of (z := WAz) (L := WAl) WAf WAc (.mk WAs rfl rfl) F.Gra1 (by omega) rfl rfl rfl rfl
lemma EX_ok (h : k < 24) : wn 1 1 (EX k - fm (WAf k)) ≤ 9e-6 := (famA F h).near fun s a b => by
  --> ⊢ if (↑s + ↑a + ↑b) % 2 = 0 then Cd (WAf k ↑s ↑a ↑b) (9223372036854775808 * EX k s a b) 6e8 else EX k s a b = 0
  split_ifs with p; /-> p : (↑s + ↑a + ↑b) % 2 = 0  ⊢ Cd (WAf k ↑s ↑a ↑b) (9223372036854775808 * EX k s a b) 6e8 -/ exact (kw_ok _ _ _ _).eq (by simp [EX, qz]; ring) le_rfl
  --> p : ¬(↑s + ↑a + ↑b) % 2 = 0  ⊢ EX k s a b = 0
  simp [EX, qz0 fun h => p h.1]
lemma GA_ok (h : k < 24) (a b : Bd) (e : a.1 % 2 = b % 2) (l : b.1 / 2 ≤ a / 2) : Cd (GA k (a % 2) (a / 2) (b / 2)) (P%63 * tf (fm (WAf k)) (fm (WAf k)) 1 a b) 18e7 := by
  rw [GA]; split_ifs with p; /-> p : ↑b / 2 ≤ ↑a / 2 ∧ ↑a / 2 < dim (fl (k % 20))  ⊢ (long) -/ exact (famA F h).tf (famA F h) a b e
  --> p : ¬(↑b / 2 ≤ ↑a / 2 ∧ ↑a / 2 < dim (fl (k % 20)))
  --> ⊢ Cd 9223372036854775808 (9223372036854775808 * (tf (fm (WAf k)) (fm (WAf k))) 1 a b) 18e7
  have : ¬a < 2 * dim (fl (k % 20)) := by omega
  norm_num [Cd, kv0, tf_eq, Matrix.sum_apply, mul_apply, show ∀ s i, fm (WAf k) s i a = 0 by simp [fm, WAf, qq, this, kw, ro]]
lemma GS_ok (h : k < 24) (a b : Bd) (e : a.1 % 2 = b % 2) : |kv (GS k (a % 2) (a / 2) (b / 2)) - P%63 * tf (fm (WAf k)) (fm (WAf k)) 1 a b| ≤ 18e7 := by
  refine (?_ : Cd ..) ((F.Gra2 k h _ (by omega)).1 _ (by omega) _ (by omega))
  --> ⊢ Cd (GS k (↑a % 2) (↑a / 2) (↑b / 2)) (9223372036854775808 * (tf (fm (WAf k)) (fm (WAf k))) 1 a b) 18e7
  obtain l | l := le_total (b.1 / 2) (a / 2)
  --> l : ↑b / 2 ≤ ↑a / 2
  · simpa [GS, l] using GA_ok F h a b e l
  --> l : ↑a / 2 ≤ ↑b / 2
  rw [← transpose_one, ← tf_T]; /-> ⊢ Cd (GS k (↑a % 2) (↑a / 2) (↑b / 2)) (9223372036854775808 * ((tf (fm (WAf k)) (fm (WAf k))) 1)ᵀ a b) 18e7 -/ simpa [GS, l, e] using GA_ok F h b a e.symm l
lemma EX_op (h : k < 19) (p : k ≠ 17) : OB (EX k) 1 1 := OB_ap.2 fun z => by
  --> ⊢ L2 ((ap z) (EX k)) ^ 2 ≤ L2 (1 * z) ^ 2
  have := psd_bd (psd2 (n := dim (fl k)) (g := fun a b => (if a = b then 0.99998 else 0) - if a % 2 = b % 2 then kv (GS k (a % 2) (a / 2) (b / 2)) / P%63 else 0)
    (fun q l => by simpa [Nat.mul_add_div, Nat.div_eq_of_lt l, Nat.mod_eq_of_lt l] using (F.Gra3 k h q l).resolve_left p) (by simp +contextual))
    (by have := (F.Gra0 (fl k) (by unfold fl; omega) 0 (by omega)).2.2; omega) (x := (0.99998 : ℝ) • 1) (y := gmx (GS k)) (by simp [gmx, one_apply, Fin.val_inj]) z
  --> this : cut (2 * dim (fl k)) z ⬝ᵥ gmx (GS k) *ᵥ cut (2 * dim (fl k)) z ≤ cut (2 * dim (fl k)) z ⬝ᵥ (0.99998 • 1) *ᵥ cut (2 * dim (fl k)) z
  gcongr; grw [one_mul, ← cut_le (2 * dim (fl k)) z, show ap z (EX k) = ap (cut (2 * dim (fl k)) z) (EX k) from funext fun p => by
    --> p : S × Bd  ⊢ (ap z) (EX k) p = (ap (cut (2 * dim (fl k)) z)) (EX k) p
    simp only [ap, LinearMap.coe_mk, AddHom.coe_mk, mulVec, dotProduct]; congr! 1 with a; unfold cut; split_ifs with q; rfl; /-> a : Bd;  a✝ : a ∈ univ;  q : ¬↑a < 2 * dim (fl k)  ⊢ EX k p.1 p.2 a * z a = EX k p.1 p.2 a * 0 -/ simp [EX, Nat.mod_eq_of_lt (by omega : k < 20), qz0 fun h => q h.2.2]]
  --> ⊢ L2 ((ap (cut (2 * dim (fl k)) z)) (EX k)) ≤ L2 (cut (2 * dim (fl k)) z)
  generalize cut _ z = z at *
  --> this : z ⬝ᵥ gmx (GS k) *ᵥ z ≤ z ⬝ᵥ (0.99998 • 1) *ᵥ z  ⊢ L2 ((ap z) (EX k)) ≤ L2 z
  grw [← add_sub_cancel (fm (WAf k)) (EX k), map_add, map_add_le_add, ap_le (X := _ - _), EX_ok F (by omega), le_of_sq_le_sq (a := L2 (ap z _)) (b := 0.999991 * L2 z) ?_ (by positivity)]
  --> ⊢ 0.999991 * L2 z + 9e-6 * L2 z ≤ L2 z
  · linarith only
  --> ⊢ L2 ((ap z) (fm (WAf k))) ^ 2 ≤ (0.999991 * L2 z) ^ 2
  grw [ap_tf, form_le z _ (gmx (GS k)), this, mn_le (gmx_ok (GS_ok F (by omega)))]; simp [smul_mulVec, ← L2_dot]; /-> ⊢ 0.99998 * L2 z ^ 2 + L2 z * (2000 * 2e-11 * L2 z) ≤ (0.999991 * L2 z) ^ 2 -/ linarith only [sq_nonneg (L2 z)]
lemma iso0 {σ} [Fintype σ] {Y : σ → Mat Bd} {a b} (h : k < 19) (n : k ≠ 17) (e : σ ↪ S) (g : ∀ s (i j : Bd), a i * Y s i j = ja k i * qz k (e s) i j * jb2 k j / P%63 * b j) : OB Y a b := by
  have {x y : ℝ} (h : |x| ≤ y) : ∃ p, p ^ 2 ≤ 1 ∧ x = p * y :=
    ⟨x / y, by rw [sq_le_one_iff_abs_le_one, abs_div]; exact div_le_one_of_le₀ (h.trans (le_abs_self _)) (by simp), by by_cases y = 0 <;> simp_all⟩
  choose p p1 p2 using fun a : Bd => this (F.Gra0 k (by omega) a a.2).1
  --> p : Bd → ℝ;  p1 : ∀ (a : Bd), p a ^ 2 ≤ 1
  --> p2 : ∀ (a : Bd), ja k ↑a = p a * (↑(ia k ↑a) / 4398046511104)
  choose q q1 q2 using fun a : Bd => this (F.Gra0 k (by omega) a a.2).2.1
  --> q : Bd → ℝ;  q1 : ∀ (a : Bd), q a ^ 2 ≤ 1;  q2 : ∀ (a : Bd), jb2 k ↑a = q a * (2 * ↑(ib k ↑a))
  exact dom (EX_op F h n) p1 q1 e fun s i j => by simp only [g, p2, q2, EX, of_apply, Nat.mod_eq_of_lt (by omega : k < 20)]; /-> s : σ;  i j : Bd  ⊢ p i * (↑(ia k ↑i) / 4398046511104) * qz k ↑(e s) ↑i ↑j * (q j * (2 * ↑(ib k ↑j))) / 9223372036854775808 * b j = p i * (↑(ia k ↑i) / 4398046511104 * qz k ↑(e s) ↑i ↑j * (2 * ↑(ib k ↑j)) / 9223372036854775808) * q j * b j -/ ring
lemma ccp (u) (hu : u < 16 := by decide) : 0 < cc u := one_pos.trans_le (F.Ten1 u hu).2.2.1
theorem iso (u) (hu : u < 16 := by decide) : OB (TT u) (W (bond u)) (cc u • W (bond (fl u))) := iso0 F (k := u) (by omega) (by omega) (.refl _) fun s i j => by
  --> ⊢ W (bond u) i * TT u s i j = ja u ↑i * qz u ↑((Function.Embedding.refl S) s) ↑i ↑j * jb2 u ↑j / 9223372036854775808 * (cc u • W (bond (fl u))) j
  have := (wpos F (bond6 (fl u)) j).2; have := ccp F u hu
  --> this✝ : 0 < ww (bond (fl u)) ↑j;  this : 0 < cc u
  simp [ja, jb2, hu, W, TT]; /-> ⊢ ww (bond u) ↑i * (↑(hh (bond u) ↑i) * qz u ↑s ↑i ↑j * ↑(hh (bond (fl u)) ↑j) * ↑(rr (u / 2)) / 9223372036854775808) = ww (bond u) ↑i * ↑(hh (bond u) ↑i) * qz u ↑s ↑i ↑j * (↑(hh (bond (fl u)) ↑j) * ↑(rr (u / 2)) / (cc u * ww (bond (fl u)) ↑j)) / 9223372036854775808 * (cc u * ww (bond (fl u)) ↑j) -/ field_simp
lemma cc1 (u) (h : u < 16 ∧ u ∉ [5, 6, 9, 14] := by decide) : cc u = 1 := by have := (F.Ten1 u h.1).2.1; /-> this : u = 5 ∨ u = 6 ∨ u = 9 ∨ u = 14 ∨ cc u = 1 -/ simp_all
lemma iso1 (u) (h : u < 16 ∧ u ∉ [5, 6, 9, 14] := by decide) : OB (TT u) (W (bond u)) (W (bond (fl u))) := by simpa [cc1 F u h] using iso F u h.1
theorem isoO (e) (he : e < 2) : OB (un (OO e)) (IW 0) (W 0) := iso0 F (k := 16 + 2 * e) (by omega) (by omega) (.punit 0) fun s i j => by
  --> ⊢ IW 0 i * un (OO e) s i j = ja (16 + 2 * e) ↑i * qz (16 + 2 * e) ↑((Function.Embedding.punit 0) s) ↑i ↑j * jb2 (16 + 2 * e) ↑j / 9223372036854775808 * W 0 j
  have := (wpos F (d := 0) (by omega) j).2
  --> this : 0 < ww 0 ↑j
  simp [ja, jb2, W, IW, OO, oo, un, qz, Function.Embedding.punit, Nat.add_mul_div_left]; /-> ⊢ (ww 0 ↑i)⁻¹ * ((↑(qq (16 + 2 * e) 0 ↑i ↑j) - 4503599627370496) * ↑(rr (8 + e)) / 9223372036854775808 / ↑(hh 0 ↑i) / ↑(hh 0 ↑j)) = (↑(hh 0 ↑i))⁻¹ * (ww 0 ↑i)⁻¹ * (↑(qq (16 + 2 * e) 0 ↑i ↑j) - 4503599627370496) * (↑(rr (8 + e)) / (ww 0 ↑j * ↑(hh 0 ↑j))) / 9223372036854775808 * ww 0 ↑j -/ field_simp
lemma fro9 (h : k < 24) (g : ¬k < 20) : wn 1 1 (fm (WAf k)) ≤ 9 := by
  have (a : Bd) := sub_le_iff_le_add.1 (le_of_abs_le (gmx_ok (GS_ok F h) a a))
  --> this : ∀ (a : Bd), (tf (fm (WAf k)) (fm (WAf k))) 1 a a ≤ 2e-11 + gmx (GS k) a a
  refine le_of_sq_le_sq (le_of_eq_of_le ?_ ((sum_le_sum (s := univ) fun a _ => this a).trans ?_)) (by simp)
  --> ⊢ (wn 1 1) (fm (WAf k)) ^ 2 = ∑ i, (tf (fm (WAf k)) (fm (WAf k))) 1 i i
  · rw [wn_sq, sum_comm_cycle]; /-> ⊢ ∑ z, ∑ x, ∑ y, (1 y * fm (WAf k) x y z * 1 z) ^ 2 = ∑ i, (tf (fm (WAf k)) (fm (WAf k))) 1 i i -/ simp [tf_eq, Matrix.sum_apply, mul_apply, sq]
  --> ⊢ ∑ i, (2e-11 + gmx (GS k) i i) ≤ 9 ^ 2
  have t (p q) := (F.Gra2 k h p q).2.resolve_left g
  --> t : ∀ p < 2, ∑ i ∈ range 1000, kv (GS k p i i) / 9223372036854775808 ≤ 40
  simp only [sum_add_distrib, gmx, of_apply, if_true, sum_bd fun a => kv (GS k (a % 2) (a / 2) (a / 2)) / P%63]
  --> ⊢ ∑ x, 2e-11 + (∑ l ∈ range 1000, kv (GS k ((2 * l + 0) % 2) ((2 * l + 0) / 2) ((2 * l + 0) / 2)) / 9223372036854775808 + ∑ l ∈ range 1000, kv (GS k ((2 * l + 1) % 2) ((2 * l + 1) / 2) ((2 * l + 1) / 2)) / 9223372036854775808) ≤ 9 ^ 2
  simp [Nat.mul_add_div]; /-> ⊢ 2000 * 2e-11 + (∑ x ∈ range 1000, kv (GS k 0 x x) / 9223372036854775808 + ∑ x ∈ range 1000, kv (GS k 1 x x) / 9223372036854775808) ≤ 9 ^ 2 -/ linarith only [t 0 two_pos, t 1 one_lt_two]
lemma HH_ok (h : k < 2) (z) : L2 (ap z (ME k)) ^ 2 ≤ z ⬝ᵥ (of fun a b : Bd => HH k a b) *ᵥ z := by
  have B : Fam (WBf k) WB WBn k := .of (z := WBz) (L := WBl) WBf WBc (.mk WBs rfl rfl) F.Gra4 (by omega) rfl rfl rfl rfl
  have C : Fam (WCf k) WC WCn k := .of (z := WCz) (L := WCl) WCf WCc (.mk WCs rfl rfl) F.Gra5 (by omega) rfl rfl rfl rfl
  have a : 20 + 3 * k < 24 := by omega
  have b : 22 - k < 24 := by omega
  have := hcheck (G := (fm (WBf k) 0)ᵀ) (fro9 F a (by omega)) (fro9 F b (by omega)) (EX_ok F a) (EX_ok F b) (mn_le fun i j => ?_) (C.near fun s i j => ?_)
    (mn_le (gmx_ok (G := GC k) fun i j e => (famA F b).tf C i j e (F.Gra6 (i / 2) (by omega) (j / 2) (by omega) k h (i % 2) (by omega)))) z
  --> this : L2 ((ap z) (EX (20 + 3 * k) ⊠ EX (22 - k))) ^ 2 ≤ (3 / 4) ^ 4 * (1e-3 * L2 z ^ 2 + z ⬝ᵥ gmx (GC k) *ᵥ z / 0.316)
  · have e (k) (h : ¬k < 20) : EX k = (3 / 4 : ℝ) • TT (k % 20) := by ext; simp [EX, TT, ia, ib, h]; /-> x✝ : S;  i✝ j✝ : Bd  ⊢ 1649267441664 * ↑(hh (bond (k % 20)) ↑i✝) / 4398046511104 * qz (k % 20) ↑x✝ ↑i✝ ↑j✝ * (2 * (↑(hh (bond (fl (k % 20))) ↑j✝) * ↑(rr (k % 20 / 2)))) / 9223372036854775808 = 3 / 4 * (↑(hh (bond (k % 20)) ↑i✝) * qz (k % 20) ↑x✝ ↑i✝ ↑j✝ * ↑(hh (bond (fl (k % 20))) ↑j✝) * ↑(rr (k % 20 / 2)) / 9223372036854775808) -/ ring
    rw [e _ (by omega), e _ (by omega), show (20 + 3 * k) % 20 = 3 * k by omega, show (22 - k) % 20 = 2 - k by omega,
      show _ ⊠ _ = (3 / 4 * (3 / 4) : ℝ) • ME k by ext1; simp [mu, ME, smul_smul], map_smul, map_smul_eq_mul] at this
    --> this : (‖3 / 4 * (3 / 4)‖ * L2 ((ap z) (ME k))) ^ 2 ≤ (3 / 4) ^ 4 * (1e-3 * L2 z ^ 2 + z ⬝ᵥ gmx (GC k) *ᵥ z / 0.316)
    rw [show of _ = (0.001 : ℝ) • 1 + (0.316 : ℝ)⁻¹ • gmx (GC k) by ext; /-> i✝ j✝ : Bd  ⊢ of (fun a b => HH k ↑a ↑b) i✝ j✝ = (1e-3 • 1 + 0.316⁻¹ • gmx (GC k)) i✝ j✝ -/ simp [HH, gmx, one_apply, Fin.val_inj, div_eq_inv_mul]]
    --> ⊢ L2 ((ap z) (ME k)) ^ 2 ≤ z ⬝ᵥ (1e-3 • 1 + 0.316⁻¹ • gmx (GC k)) *ᵥ z
    norm_num [add_mulVec, smul_mulVec, ← L2_dot] at this ⊢; /-> this : (9 / 16 * L2 ((ap z) (ME k))) ^ 2 ≤ 81 / 256 * (1 / 1000 * L2 z ^ 2 + z ⬝ᵥ gmx (GC k) *ᵥ z / (79 / 250))  ⊢ L2 ((ap z) (ME k)) ^ 2 ≤ 1 / 1000 * L2 z ^ 2 + 250 / 79 * z ⬝ᵥ gmx (GC k) *ᵥ z -/ linarith only [this]
  --> i j : Bd  ⊢ |((tf (fm (WAf (20 + 3 * k))) (fm (WAf (20 + 3 * k)))) 1 - (fm (WBf k) 0)ᵀ) i j| ≤ 1e-9
  · by_cases p : i.1 % 2 = j % 2
    --> p : ↑i % 2 = ↑j % 2
    · simp only [Matrix.sub_apply, transpose_apply]; rw [abs_sub_comm, fm, of_apply, if_pos (by omega), WBf, if_pos (by rfl), GS, max_comm, min_comm]
      --> ⊢ |ro (GA (20 + 3 * k) (↑i % 2) (max (↑i / 2) (↑j / 2)) (min (↑i / 2) (↑j / 2))) - … 1 i j| ≤ 1e-9
      exact Cd.ro (fun _ => GS_ok F a i j p) ((F.Gra2 _ a _ (by omega)).1 _ (by omega) _ (by omega))
    --> p : ¬↑i % 2 = ↑j % 2
    refine le_of_eq_of_le ?_ ((gmx_ok (GS_ok F a) i j).trans (by norm_num))
    --> ⊢ … = |((tf (fm (WAf (20 + 3 * k))) (fm (WAf (20 + 3 * k)))) 1 - gmx (GS (20 + 3 * k))) i j|
    simp [gmx, fm, p, show (j.1 + i) % 2 ≠ 0 by omega]
  --> s : S;  i j : Bd
  --> ⊢ if (↑s + ↑i + ↑j) % 2 = 0 then Cd (WCf k ↑s ↑i ↑j) (9223372036854775808 * ((fm (WBf k) 0)ᵀ * fm (WAf (22 - k)) s) i j) 6e8 else ((fm (WBf k) 0)ᵀ * fm (WAf (22 - k)) s) i j = 0
  split_ifs with p; /-> p : (↑s + ↑i + ↑j) % 2 = 0  ⊢ Cd (WCf k ↑s ↑i ↑j) (9223372036854775808 * ((fm (WBf k) 0)ᵀ * fm (WAf (22 - k)) s) i j) 6e8 -/ exact (B.lo (famA F b) 0 s i j (by omega)).eq rfl (by norm_num)
  --> p : ¬(↑s + ↑i + ↑j) % 2 = 0  ⊢ ((fm (WBf k) 0)ᵀ * fm (WAf (22 - k)) s) i j = 0
  rw [mul_apply]; /-> ⊢ ∑ j_1, (fm (WBf k) 0)ᵀ i j_1 * fm (WAf (22 - k)) s j_1 j = 0 -/ exact sum_eq_zero fun i _ => by simp [fm]; /-> p : ¬(↑s + ↑i✝ + ↑j) % 2 = 0;  x✝ : i ∈ univ  ⊢ (↑s + ↑i + ↑j) % 2 = 0 → (↑i + ↑i✝) % 2 = 0 → ro (WBf k 0 ↑i ↑i✝) = 0 ∨ ro (WAf (22 - k) ↑s ↑i ↑j) = 0 -/ omega
lemma VV_sum (m) (h : m < 2) (e a) (f : ℕ → ℝ) : ∑ i ∈ range (mi (5 + m)), VV m e a i * f i = ∑ i : Bd, VV m e a i * f i :=
  sum_lt (by have := F.Gap0.1 m h; omega) fun i h => by simp [VV, h]
lemma hg_ok {m} (hm : m < mi 0) (h : k < 2) (z) : L2 (ap z (ME k)) ^ 2 ≤ L2 ((fun a : Bd => hg m a) * z) ^ 2 + (if m < 2 then 1 else 0) * L2 ((diagonal (fun a : Bd => gh a) * (VM m k)ᵀ) *ᵥ z) ^ 2 := by
  have := psd_bd (psd2 (n := 1000) (g := hent m k) (fun p l => by convert F.Gra7 (4 * m + 2 * k + p) (by omega) using 4 <;> omega) fun a b p q _ _ => ?_) le_rfl
    (x := dg (ι := Bd) (hg m ·) + (if m < 2 then 1 else 0 : ℝ) • ((diagonal (fun a : Bd => gh a) * (VM m k)ᵀ)ᵀ * (diagonal (fun a : Bd => gh a) * (VM m k)ᵀ))) (y := of fun a b => HH k a b) (fun a b => ?_) z
  --> this : cut (2 * 1000) z ⬝ᵥ (of fun a b => HH k ↑a ↑b) *ᵥ cut (2 * 1000) z ≤ cut (2 * 1000) z ⬝ᵥ ((dg fun x => hg m ↑x) + (if m < 2 then 1 else 0) • (((diagonal fun a => gh ↑a) * (VM m k)ᵀ)ᵀ * ((diagonal fun a => gh ↑a) * (VM m k)ᵀ))) *ᵥ cut (2 * 1000) z
  · rw [show cut _ z = z from funext fun a => if_pos a.2] at this
    --> this : z ⬝ᵥ (of fun a b => HH k ↑a ↑b) *ᵥ z ≤ z ⬝ᵥ … *ᵥ z
    grw [HH_ok F h, this, L2_mv, add_mulVec, dotProduct_add, smul_mulVec, dotProduct_smul, L2_sq]
    --> ⊢ z ⬝ᵥ (dg fun x => hg m ↑x) *ᵥ z + (if m < 2 then 1 else 0) • (z ⬝ᵥ (…ᵀ * ((diagonal fun a => gh ↑a) * (VM m k)ᵀ)) *ᵥ z) ≤ ∑ s, ((fun a => hg m ↑a) * z) s ^ 2 + (if m < 2 then 1 else 0) * z ⬝ᵥ (((diagonal fun a => gh ↑a) * (VM m k)ᵀ)ᵀ * ((diagonal fun a => gh ↑a) * (VM m k)ᵀ)) *ᵥ z
    exact add_le_add (sum_le_sum fun _ _ => by simp [dg, mulVec_diagonal]; linarith only) le_rfl
  --> a b : ℕ;  p : a % 2 ≠ b % 2;  q : a ≠ b;  x✝¹ : a < 2 * 1000;  x✝ : b < 2 * 1000  ⊢ hent m k a b = 0
  · rw [hent, sum_eq_zero fun i _ => by simp [VV, VG]; omega]; /-> ⊢ ((if a = b then hg m a ^ 2 else 0) + if m < 2 then 0 else 0) - HH k a b = 0 -/ simp [HH, p, q]
  --> a b : Bd
  --> ⊢ hent m k ↑a ↑b = ((dg fun x => hg m ↑x) + (if m < 2 then 1 else 0) • (…ᵀ * ((diagonal fun a => gh ↑a) * (VM m k)ᵀ))) a b - of (fun a b => HH k ↑a ↑b) a b
  have o (i x) : (if (a.1 + i) % 2 = 0 then VV m k a i * x else 0) = VV m k a i * x := ite_eq_left_iff.2 fun h => by rw [VV, if_neg (h ·.2), zero_mul]
  by_cases p : m < 2 <;> simp only [hent, p, o, VG, VV_sum F] <;> simp [dg, diagonal, Fin.val_inj, mul_apply, VM]
  --> p : m < 2
  --> ⊢ ∑ i, VV m k ↑a ↑i * (gh ↑i ^ 2 * VV m k ↑b ↑i) = ∑ x, VV m k ↑a ↑x * gh ↑x * (gh ↑x * VV m k ↑b ↑x)
  congr! 1; /-> a✝ : x✝ ∈ univ  ⊢ VV m k ↑a ↑x✝ * (gh ↑x✝ ^ 2 * VV m k ↑b ↑x✝) = VV m k ↑a ↑x✝ * gh ↑x✝ * (gh ↑x✝ * VV m k ↑b ↑x✝) -/ ring
lemma ME_ob : ∀ k < 2, OB (ME k) (W 0) (W 0) | 0, _ => (iso1 F 0).mul (iso1 F 2) | 1, _ => (iso1 F 3).mul (iso1 F 1)
theorem cell : Cell MM (W 0) (da · ·) nS hs where
  l := ME_ob F 0 two_pos
  r := (ME1 ▸ ME_ob F 1 one_lt_two).equiv (.prodComm ..) fun _ => rfl
  z := le_of_sq_le_sq (by rw [mn_sq]; simpa [dg, diagonal, sum_range, ← pow_mul, W] using F.Ten2.2.1 0 two_pos) zero_le_one
  c := by
    --> ⊢ (wn 1 1) MM * (wn 1 1) MM ≤ hs
    rw [← sq, wn_sq, sum_comm_cycle, hs, sum_range]; gcongr with a
    --> a : Bd;  a✝ : a ∈ univ  ⊢ ∑ x, ∑ y, (1 y * MM x y a * 1 a) ^ 2 ≤ HH 0 ↑a ↑a
    have := HH_ok F two_pos (Pi.single a 1)
    --> this : L2 ((ap (Pi.single a 1)) (ME 0)) ^ 2 ≤ Pi.single a 1 ⬝ᵥ (of fun a b => HH 0 ↑a ↑b) *ᵥ Pi.single a 1
    rw [L2_sq, Fintype.sum_prod_type] at this; /-> this : ∑ x, ∑ y, (ap (Pi.single a 1)) (ME 0) (x, y) ^ 2 ≤ … -/ simpa [ap, ME, MM] using this
  d := by
    --> ⊢ Drift MM (fun x1 x2 => da x1 ↑x2) nS
    obtain ⟨d0, d1, d⟩ := F.Gra8
    --> d0 : dr 0 0 = 1;  d1 : dr 0 1 = 0
    --> d : ∀ a < 2000, da nS a ^ 2 ≤ (mr 4 * ww 0 a) ^ 2 ∧ ∀ j < nS, dm j < mi 0 ∧ 2 ≤ dm j ∧ (dr j 0 * hg (dm j) a) ^ 2 + (dr j 1 * ww 0 a) ^ 2 ≤ da (j + 1) a ^ 2
    refine ⟨funext fun _ => if_pos rfl, fun j h => ?_⟩
    --> j : ℕ;  h : j < nS
    --> ⊢ OB MM ((fun x1 x2 => da x1 ↑x2) j) ((fun x1 x2 => da x1 ↑x2) (j + 1)) ∧ OB (tp MM) ((fun x1 x2 => da x1 ↑x2) j) ((fun x1 x2 => da x1 ↑x2) (j + 1))
    replace d (a : Bd) := (d a a.2).2 j h
    --> d : ∀ (a : Bd), dm j < mi 0 ∧ 2 ≤ dm j ∧ (dr j 0 * hg (dm j) ↑a) ^ 2 + (dr j 1 * ww 0 ↑a) ^ 2 ≤ da (j + 1) ↑a ^ 2
    have (k) (p : k < 2) : OB (ME k) (da j ·) (da (j + 1) ·) := by
      refine (OB_ap (g := fun a : Bd => hg (dm j) a) |>.2 fun z => ?_).lin (ME_ob F k p) (sq_nonneg (dr j 0)) (sq_nonneg (dr j 1)) (fun a => ?_) fun a => by simpa [mul_pow, W] using (d a).2.2
      --> z : Bd → ℝ  ⊢ L2 ((ap z) (ME k)) ^ 2 ≤ L2 ((fun a => hg (dm j) ↑a) * z) ^ 2
      · grw [hg_ok F (d 0).1 p, if_neg (d 0).2.1.not_gt]; /-> ⊢ … + 0 * L2 (((diagonal fun a => gh ↑a) * (VM (dm j) k)ᵀ) *ᵥ z) ^ 2 ≤ L2 ((fun a => hg (dm j) ↑a) * z) ^ 2 -/ simp
      --> a : Bd  ⊢ da j ↑a ^ 2 ≤ dr j 0 ^ 2 * 1 a ^ 2 + dr j 1 ^ 2 * W 0 a ^ 2
      unfold da; split_ifs with q; simp [q, d0, d1]; rw [sq_sqrt (by positivity)]; /-> q : ¬j = 0  ⊢ dr j 0 ^ 2 + (dr j 1 * ww 0 ↑a) ^ 2 ≤ dr j 0 ^ 2 * 1 a ^ 2 + dr j 1 ^ 2 * W 0 a ^ 2 -/ simp [mul_pow, W]
    exact ⟨this 0 two_pos, (ME1 ▸ this 1 one_lt_two).equiv (.prodComm ..) fun _ => rfl⟩

end Fx
end
end

section -- A.Mid

/-! A window of four tensors between two vectors. -/
noncomputable section
set_option maxHeartbeats 200000
open Real Finset Numerics Mp Matrix
namespace Fx
variable {σ τ ι : Type} [Fintype σ] [Fintype τ] [Fintype ι]
def rn (w : ι → ℝ) : Seminorm ℝ (σ → ι → ℝ) := L2.comp (σ₁₂ := .id ℝ) ⟨⟨fun x (p : σ × ι) => x p.1 p.2 * w p.2, fun _ _ => funext fun _ => add_mul ..⟩, fun _ _ => funext fun _ => mul_assoc ..⟩
section
variable {a b : ι → ℝ} {x : σ → ι → ℝ} {y : τ → ι → ℝ} {X : τ → Mat ι}
lemma rn_eq : rn a x = √(∑ s, ∑ i, (x s i * a i) ^ 2) := (L2_eq _).trans (congrArg _ (Fintype.sum_prod_type _))
lemma rn1 (h : OB (tp X) b a) (x) : rn b (x ᵥ* X ·) ≤ L2 (x * a) := by
  rw [rn_eq, L2_eq]; gcongr 1; /-> ⊢ ∑ s, ∑ i, ((x ᵥ* X s) i * b i) ^ 2 ≤ ∑ s, (x * a) s ^ 2 -/ simpa [mul_comm, vecMul, dotProduct, tp] using h x
lemma rn2 (h : OB (tp X) b a) : rn b (fun s : σ × τ => x s.1 ᵥ* X s.2) ≤ rn a x := by
  rw [rn_eq, rn_eq, Fintype.sum_prod_type]; gcongr 2 with s; /-> s : σ;  a✝ : s ∈ univ  ⊢ ∑ y, ∑ i, ((x (s, y).1 ᵥ* X (s, y).2) i * b i) ^ 2 ≤ ∑ i, (x s i * a i) ^ 2 -/ simpa [mul_comm, vecMul, dotProduct, tp] using h (x s)
def od (x : σ → ι → ℝ) (y : τ → ι → ℝ) (p : σ × τ) := x p.1 ⬝ᵥ y p.2
lemma od_le (e : a * b = 1) : L2 (od x y) ≤ rn a x * rn b y := by
  rw [rn_eq, rn_eq, L2_eq, ← sqrt_mul (by positivity), sum_mul_sum, Fintype.sum_prod_type]; gcongr 3
  --> x : σ;  a✝¹ : x ∈ univ;  y : τ;  a✝ : y ∈ univ
  --> ⊢ od x✝ y✝ (x, y) ^ 2 ≤ (∑ i, (x✝ x i * a i) ^ 2) * ∑ i, (y✝ y i * b i) ^ 2
  grw [← sum_mul_sq_le_sq_mul_sq]; simp [mul_mul_mul_comm _ (a _), show ∀ i, a i * b i = 1 from congrFun e]; /-> ⊢ od x✝ y✝ (x, y) ^ 2 ≤ (∑ x_1, x✝ x x_1 * y✝ y x_1) ^ 2 -/ rfl
end
def Apx (f : σ → ℕ) (x : σ → ℝ) (e : ℝ) := ∃ z : σ → ℝ, (∀ p, f p < BIG → kv (f p) = z p) ∧ L2 (z - x) ≤ e
lemma Apx.of' {f : σ → ℕ} {x y e : σ → ℝ} {E} (h : ∀ p, Cd (f p) (y p) (e p)) (e0 : ∀ p, 0 ≤ e p) (g : L2 e + L2 (y - x) ≤ E) : Apx f x E :=
  ⟨fun p => zz (f p) (y p), fun _ k => (if_pos k).symm, by
    --> ⊢ L2 ((fun p => zz (f p) (y p)) - x) ≤ E
    grw [← g, ← sub_add_sub_cancel _ y, map_add_le_add]; gcongr; /-> ⊢ L2 ((fun p => zz (f p) (y p)) - y) ≤ L2 e -/ exact L2_mono fun p => (h p).zz (e0 p)⟩
lemma Apx.of {f : Q4 S → ℕ} {x y : Q4 S → ℝ} {e E} (h : ∀ p, Cd (f p) (y p) e) (e0 : 0 ≤ e) (g : 400 * e + L2 (y - x) ≤ E) : Apx f x E :=
  .of' h (fun _ => e0) (by grw [← g, L2_le fun _ => (abs_of_nonneg e0).le]; /-> ⊢ √↑(Fintype.card (Q4 S)) * e + L2 (y - x) ≤ 400 * e + L2 (y - x) -/ norm_num)
lemma Apx.equiv {f : σ → ℕ} {x e} (h : Apx f x e) (E : τ ≃ σ) : Apx (fun p => f (E p)) (fun p => x (E p)) e :=
  have ⟨z, a, b⟩ := h; ⟨z ∘ E, fun _ => a _, by rwa [L2_eq, ← E.sum_comp, ← L2_eq] at b⟩
lemma kwin_ok {c d} (d1 : d < P%32) (h : Numerics.dist c P%63 < 2147483647 * d) :
    |2 * d * (kwin c d - P%30) - kv c| ≤ d := by
  have k : (c + d - (P%63 - P%31 * d)) / (2 * d) < P%31 := Nat.div_lt_of_lt_mul (by unfold Numerics.dist at h; /-> h : max c 9223372036854775808 - min c 9223372036854775808 < 2147483647 * d  ⊢ c + d - (9223372036854775808 - 2147483648 * d) < 2 * d * 2147483648 -/ omega)
  have := dmo (c + d - (P%63 - P%31 * d)) (2 * d)
  --> this : ↑(c + d - (9223372036854775808 - 2147483648 * d)) = ↑(2 * d) * ↑((c + d - (9223372036854775808 - 2147483648 * d)) / (2 * d)) + ↑((c + d - (9223372036854775808 - 2147483648 * d)) % (2 * d)) ∧ 0 ≤ ↑((c + d - (9223372036854775808 - 2147483648 * d)) % (2 * d)) ∧ ↑((c + d - (9223372036854775808 - 2147483648 * d)) % (2 * d)) ≤ ↑(2 * d)
  rw [kwin, min_eq_left (by omega)]
  --> ⊢ |2 * ↑d * (↑((c + d - (9223372036854775808 - 2147483648 * d)) / (2 * d)) - 1073741824) - kv c| ≤ ↑d
  generalize _ / (2 * d) = q, _ % (2 * d) = r at *
  --> q r : ℕ;  k : q < 2147483648
  --> this : ↑(c + d - (9223372036854775808 - 2147483648 * d)) = ↑(2 * d) * ↑q + ↑r ∧ 0 ≤ ↑r ∧ ↑r ≤ ↑(2 * d)
  --> ⊢ |2 * ↑d * (↑q - 1073741824) - kv c| ≤ ↑d
  rw [Nat.cast_sub (by unfold Numerics.dist at h; omega), Nat.cast_sub (by omega)] at this
  --> this : ↑(c + d) - (↑9223372036854775808 - ↑(2147483648 * d)) = ↑(2 * d) * ↑q + ↑r ∧ 0 ≤ ↑r ∧ ↑r ≤ ↑(2 * d)
  rify [dist_eq, abs_lt] at h k this; simp only [abs_le, kv]; /-> h : -(2147483647 * ↑d) < ↑c - 9223372036854775808 ∧ ↑c - 9223372036854775808 < 2147483647 * ↑d;  k : ↑q < 2147483648;  this : ↑c + ↑d - (9223372036854775808 - 2147483648 * ↑d) = 2 * ↑d * ↑q + ↑r ∧ 0 ≤ ↑r ∧ ↑r ≤ 2 * ↑d  ⊢ -↑d ≤ 2 * ↑d * (↑q - 1073741824) - (↑c - 9223372036854775808) ∧ 2 * ↑d * (↑q - 1073741824) - (↑c - 9223372036854775808) ≤ ↑d -/ split_ands <;> linarith [q.cast_nonneg (α := ℝ)]
def Rows (X : ℕ → ℕ) (R : ℕ → ℕ → ℕ) (α : ℕ → ℕ → ℝ) (N D : ℕ → ℕ) := (∀ r m, 0 ≤ α r m) ∧ ∀ r s, N r < 999 → N s < 999 → D r < P%32 → D s < P%32 → 0 < D r → 0 < D s →
  Cd (R r s) (∑ l ∈ range 1000, kv (X (r * 1000 + l)) * kv (X (s * 1000 + l)) / P%63) (∑ m : Fin 3, α r m * α s (2 - m))
lemma Rows.of {f} (P : ℕ → ℕ → ℕ) (X N : ℕ → ℕ) (L R : ℕ → ℕ → ℕ) (H w T : ℕ → ℕ) (α : ℕ → ℕ → ℝ) (k1 k2 k4) (K : ℕ → ℕ → ℕ → ℕ → ℕ) (h1 : k1 = K1 X X) (h2 : k2 = K2 X X) (h4 : k4 = K4 w w)
    (hH : H = fun r => L r (2147483647 * P (r / 800) 4)) (hw : w = fun p => kwin (X (2 * p)) (P (p / 400000) 4) * P%33 + kwin (X (2 * p + 1)) (P (p / 400000) 4))
    (hK : K = fun r s h k => if k = 0 then P%63 else kadd (kfull (k1 (r * 250) (s * 250) (2 * h)) (k2 (r * 250) (s * 250) (2 * h)) (2 * h))
      (kscale (k4 (r * 125 + h) (s * 125 + h) (k - h)) ((k - h) * 3 * P%52) (P (r / 800) 4 * P (s / 800) 4) P%18))
    (hR : R = fun r s => K r s (min (min (N r) (N s)) (max (H r) (H s))) (min (N r) (N s))) (hT : T = fun r => ∑ l ∈ range 1000, if l < 8 * H r then 0 else Numerics.dist (kwin (X (r * 1000 + l)) (P (r / 800) 4)) P%30 + P%12)
    (hα : α = fun r m => if N r = 0 then 0 else if m = 1 then 1.46 else P (r / 800) 4 * if m = 0 then 1 else (T r / P%62 : ℝ)) (V : Vec f X N L) : Rows X R α N fun r => P (r / 800) 4 := by
  obtain ⟨D, e⟩ : ∃ D : ℕ → ℕ, ∀ r, P (r / 800) 4 = D r := ⟨_, fun _ => rfl⟩
  simp only [show ∀ p, p / 400000 = p / 500 / 800 by omega, e] at hH hw hK hT hα ⊢
  --> hH : H = fun r => L r (2147483647 * D r)
  --> hw : w = fun p => kwin (X (2 * p)) (D (p / 500)) * 8589934592 + kwin (X (2 * p + 1)) (D (p / 500))
  --> hK : K = fun r s h k => if k = 0 then 9223372036854775808 else kadd … (kscale … ((k - h) * 3 * 4503599627370496) (D r * D s) 262144)
  --> hT : T = fun r => ∑ x ∈ range 1000, if x < 8 * H r then 0 else Numerics.dist (kwin (X (r * 1000 + x)) (D r)) 1073741824 + 4096
  --> hα : α = fun r m => if N r = 0 then 0 else if m = 1 then 1.46 else ↑(D r) * …
  --> ⊢ Rows X R α N fun r => D r
  have α0 (r m) : 0 ≤ α r m := by rw [hα]; /-> ⊢ 0 ≤ (fun r m => if N r = 0 then 0 else if m = 1 then 1.46 else ↑(D r) * if m = 0 then 1 else ↑(T r) / 4611686018427387904) r m -/ positivity
  use α0; intro r s r1 s1 r2 s2 r0 s0; beta_reduce at r2 s2 r0 s0
  --> r s : ℕ;  r1 : N r < 999;  s1 : N s < 999;  r2 : D r < 4294967296;  s2 : D s < 4294967296
  --> r0 : 0 < D r;  s0 : 0 < D s
  --> ⊢ Cd (R r s) (∑ l ∈ range 1000, kv (X (r * 1000 + l)) * kv (X (s * 1000 + l)) / 9223372036854775808) (∑ m, α r ↑m * α s (2 - ↑m))
  rw [hR, hK, h1, h2, h4]; beta_reduce; clear hR hK h1 h2 h4
  obtain ⟨r3, r4, r5⟩ := V.ok r r1; obtain ⟨s3, s4, s5⟩ := V.ok s s1
  --> r3 : N r ≤ 125;  r4 : r < 4194304
  --> r5 : ∀ l < 1000, X (r * 1000 + l) < 18446744073709551615 ∧ (N r * 8 ≤ l → X (r * 1000 + l) = 9223372036854775808)
  --> s3 : N s ≤ 125;  s4 : s < 4194304
  --> s5 : ∀ l < 1000, X (s * 1000 + l) < 18446744073709551615 ∧ (N s * 8 ≤ l → X (s * 1000 + l) = 9223372036854775808)
  --> ⊢ (long)
  generalize hk : min (N r) _ = k; generalize hi : min k _ = i
  --> k : ℕ;  hk : min (N r) (N s) = k;  i : ℕ;  hi : min k (max (H r) (H s)) = i
  --> ⊢ Cd (if k = 0 then 9223372036854775808 else kadd (kfull (K1 X X (r * 250) (s * 250) (2 * i)) (K2 X X (r * 250) (s * 250) (2 * i)) (2 * i)) (kscale (K4 w w (r * 125 + i) (s * 125 + i) (k - i)) ((k - i) * 3 * 4503599627370496) (D r * D s) 262144)) … (∑ m, α r ↑m * α s (2 - ↑m))
  rw [sum_cut (k := k) i (by omega) fun l p q => ?_]; swap
  --> l : ℕ;  p : l < 1000;  q : 8 * k ≤ l
  --> ⊢ kv (X (r * 1000 + l)) * kv (X (s * 1000 + l)) / 9223372036854775808 = 0
  · by_cases c : N r * 8 ≤ l; simp [(r5 l p).2 c, kv0]; /-> c : ¬N r * 8 ≤ l -/ simp [(s5 l p).2 (by omega), kv0]
  --> ⊢ Cd … (∑ l ∈ range (4 * (2 * i)), … + ∑ l ∈ range (8 * (k - i)), kv (X (r * 1000 + (8 * i + l))) * kv (X (s * 1000 + (8 * i + l))) / 9223372036854775808) (∑ m, α r ↑m * α s (2 - ↑m))
  split_ifs with k0
  --> k0 : k = 0  ⊢ Cd 9223372036854775808 … (∑ m, α r ↑m * α s (2 - ↑m))
  · simp [k0, show i = 0 by omega, Cd, kv0]; /-> ⊢ 0 ≤ ∑ m, α r ↑m * α s (2 - ↑m) -/ exact sum_nonneg fun _ _ => mul_nonneg (α0 ..) (α0 ..)
  --> k0 : ¬k = 0  ⊢ Cd (kadd … …) … (∑ m, α r ↑m * α s (2 - ↑m))
  let t (r l : ℕ) : ℝ := |(kwin (X (r * 1000 + (8 * i + l))) (D r) : ℝ) - P%30| + P%12
  have tT (r) (h : min k (H r) ≤ i) : ∑ l ∈ range (8 * (k - i)), t r l ≤ T r := by
    rw [hT]; beta_reduce
    --> ⊢ ∑ l ∈ range (8 * (k - i)), t r l ≤ ↑(∑ x ∈ range 1000, if x < 8 * H r then 0 else Numerics.dist (kwin (X (r * 1000 + x)) (D r)) 1073741824 + 4096)
    grw [← sum_le_sum_of_subset (range_mono (by omega : 8 * i + 8 * (k - i) ≤ 1000)), sum_range_add, ← Nat.le_add_left, Nat.cast_sum]
    --> ⊢ ∑ l ∈ range (8 * (k - i)), t r l ≤ ∑ x ∈ range (8 * (k - i)), ↑(if 8 * i + x < 8 * H r then 0 else Numerics.dist (kwin (X (r * 1000 + (8 * i + x))) (D r)) 1073741824 + 4096)
    exact sum_le_sum fun l p => by rw [if_neg (by rw [mem_range] at p; omega)]; push_cast [dist_eq]; /-> l : ℕ;  p : l ∈ range (8 * (k - i))  ⊢ t r l ≤ |↑(kwin (X (r * 1000 + (8 * i + l))) (D r)) - 1073741824| + 4096 -/ rfl
  have pk (r) : Pk w (r * 125 + i) (k - i) fun l => kwin (X (r * 1000 + (8 * i + l))) (D r) := fun l p => by
    --> r1 : N r✝ < 999;  r2 : D r✝ < 4294967296;  r0 : 0 < D r✝;  r3 : N r✝ ≤ 125;  r4 : r✝ < 4194304
    --> r5 : ∀ l < 1000, X (r✝ * 1000 + l) < 18446744073709551615 ∧ (N r✝ * 8 ≤ l → X (r✝ * 1000 + l) = 9223372036854775808)
    --> hk : min (N r✝) (N s) = k;  hi : min k (max (H r✝) (H s)) = i;  l : ℕ;  p : l < 4 * (k - i)
    --> ⊢ (fun l => kwin (X (r * 1000 + (8 * i + l))) (D r)) (2 * l) < 2147483648 ∧ (fun l => kwin (X (r * 1000 + (8 * i + l))) (D r)) (2 * l + 1) < 2147483648 ∧ w ((r * 125 + i) * 4 + l) = (fun l => kwin (X (r * 1000 + (8 * i + l))) (D r)) (2 * l) * 8589934592 + (fun l => kwin (X (r * 1000 + (8 * i + l))) (D r)) (2 * l + 1)
    refine ⟨by simp [kwin], by simp [kwin], ?_⟩
    --> ⊢ w ((r * 125 + i) * 4 + l) = (fun l => kwin (X (r * 1000 + (8 * i + l))) (D r)) (2 * l) * 8589934592 + (fun l => kwin (X (r * 1000 + (8 * i + l))) (D r)) (2 * l + 1)
    rw [hw]; beta_reduce; rw [show _ / 500 = r by omega, show 2 * (_ + l) = r * 1000 + (8 * i + 2 * l) by omega]; /-> ⊢ kwin (X (r * 1000 + (8 * i + 2 * l))) (D r) * 8589934592 + kwin (X (r * 1000 + (8 * i + 2 * l) + 1)) (D r) = kwin (X (r * 1000 + (8 * i + 2 * l))) (D r) * 8589934592 + kwin (X (r * 1000 + (8 * i + (2 * l + 1)))) (D r) -/ simp only [add_assoc]
  let z (l) := kv (X (r * 1000 + (8 * i + l))) * kv (X (s * 1000 + (8 * i + l))) / (P%13 * D r * D s)
  refine ((Cd.full (A := X) (B := X) (i := r * 250) (j := s * 250) (k := 2 * i) _ (by omega) fun l p => ?_).add (Cd.scale ((abs_sub_le ..).trans
    (add_le_add (K4_ok (by omega) (pk r) (pk s)) ((congrArg abs (sum_sub_distrib _ z)).ge.trans ((abs_sum_le_sum_abs ..).trans (sum_le_sum (g := fun l => (t r l + t s l) / P%12 - 1) fun l p => ?_))))))).eq (congrArg₂ _ rfl ?_) ?_
  --> l : ℕ;  p : l < 4 * (2 * i)
  --> ⊢ (X (r * 250 * 4 + l) < 18446744073709551615 ∧ X (s * 250 * 4 + l) < 18446744073709551615) ∧ … = kv (X (r * 250 * 4 + l)) * kv (X (s * 250 * 4 + l)) / 9223372036854775808
  · simp only [mul_assoc, Nat.reduceMul, and_true]; /-> ⊢ X (r * 1000 + l) < 18446744073709551615 ∧ X (s * 1000 + l) < 18446744073709551615 -/ exact ⟨(r5 l (by omega)).1, (s5 l (by omega)).1⟩
  --> l : ℕ;  p : l ∈ range (8 * (k - i))
  --> ⊢ |(↑(kwin (X (r * 1000 + (8 * i + l))) (D r)) - 1073741824) * (↑(kwin (X (s * 1000 + (8 * i + l))) (D s)) - 1073741824) / 2048 - z l| ≤ (t r l + t s l) / 4096 - 1
  · rw [mem_range] at p; rw [hH] at hi; beta_reduce at hi
    --> hi : min k (max (L r (2147483647 * D r)) (L s (2147483647 * D s))) = i;  p : l < 8 * (k - i)
    have a1 := kwin_ok r2 (V.len r _ (8 * i + l) (by omega) (by omega))
    --> a1 : |2 * ↑(D r) * (↑(kwin (X (r * 1000 + (8 * i + l))) (D r)) - 1073741824) - kv (X (r * 1000 + (8 * i + l)))| ≤ ↑(D r)
    have b1 := kwin_ok s2 (V.len s _ (8 * i + l) (by omega) (by omega))
    --> b1 : |2 * ↑(D s) * (↑(kwin (X (s * 1000 + (8 * i + l))) (D s)) - 1073741824) - kv (X (s * 1000 + (8 * i + l)))| ≤ ↑(D s)
    have (a b c d : ℝ) : a * b / P%11 - c * d / (P%13 * D r * D s) = ((2 * D r * a - c) * (2 * D s * b) + (2 * D r * a - (2 * D r * a - c)) * (2 * D s * b - d)) / (P%13 * D r * D s) := by field_simp; /-> ⊢ a * b * 8192 * ↑(D r) * ↑(D s) - 2048 * c * d = 2048 * (b * ↑(D s) * 2 * (a * ↑(D r) * 2 - c) + (a * ↑(D r) * 2 - (a * ↑(D r) * 2 - c)) * (b * ↑(D s) * 2 - d)) -/ ring
    grw [this, abs_div, abs_add_le]; simp only [abs_mul, Nat.abs_cast, Nat.abs_ofNat]; grw [a1, b1, abs_sub _ (_ - _), a1]
    --> ⊢ (↑(D r) * (2 * ↑(D s) * |… - 1073741824|) + (|2 * ↑(D r) * (↑(kwin (X (r * 1000 + (8 * i + l))) (D r)) - 1073741824)| + ↑(D r)) * ↑(D s)) / (8192 * ↑(D r) * ↑(D s)) ≤ (t r l + t s l) / 4096 - 1
    simp only [t, abs_mul, Nat.abs_cast, Nat.abs_ofNat]; field_simp; /-> ⊢ (2 * … + (2 * |… - 1073741824| + 1)) * 4096 ≤ 8192 * (|↑(kwin (X (r * 1000 + (8 * i + l))) (D r)) - 1073741824| + 4096 + (|↑(kwin (X (s * 1000 + (8 * i + l))) (D s)) - 1073741824| + 4096) - 4096) -/ linarith only
  --> ⊢ (∑ x ∈ range (8 * (k - i)), z x) * (↑(D r * D s) / 4294967296 / ↑262144) = …
  · rw [sum_mul]; refine sum_congr rfl fun _ _ => ?_; push_cast [z]; field_simp; /-> x✝ : x✝¹ ∈ range (8 * (k - i))  ⊢ kv (X (r * 1000 + (8 * i + x✝¹))) * kv (X (s * 1000 + (8 * i + x✝¹))) * 9223372036854775808 = kv (X (r * 1000 + (8 * i + x✝¹))) * kv (X (s * 1000 + (8 * i + x✝¹))) * 8192 * 4294967296 * 262144 -/ ring
  --> ⊢ 1 / 2 + ↑(2 * i) / 400 + (1 + (↑(k - i) * 4 + ∑ i ∈ range (8 * (k - i)), ((t r i + t s i) / 4096 - 1)) * (↑(D r * D s) / 4294967296 / ↑262144)) ≤ ∑ m, α r ↑m * α s (2 - ↑m)
  grw [sum_sub_distrib, ← sum_div, sum_add_distrib, tT r (by omega), tT s (by omega), show 2 * i ≤ 250 by omega]
  --> ⊢ 1 / 2 + ↑250 / 400 + (1 + (↑(k - i) * 4 + ((↑(T r) + ↑(T s)) / 4096 - ∑ x ∈ range (8 * (k - i)), 1)) * …) ≤ ∑ m, α r ↑m * α s (2 - ↑m)
  generalize k - i = j
  --> j : ℕ
  --> ⊢ 1 / 2 + ↑250 / 400 + (1 + (↑j * 4 + ((↑(T r) + ↑(T s)) / 4096 - ∑ x ∈ range (8 * j), 1)) * …) ≤ ∑ m, α r ↑m * α s (2 - ↑m)
  norm_num [hα, Fin.sum_univ_three, show N r ≠ 0 ∧ N s ≠ 0 by omega]; rw [if_neg (by decide)]; /-> ⊢ 9 / 8 + (1 + (↑j * 4 + ((↑(T r) + ↑(T s)) / 4096 - 8 * ↑j)) * (↑(D r) * ↑(D s) / 4294967296 / 262144)) ≤ ↑(D r) * (↑(D s) * (↑(T s) / 4611686018427387904)) + 5329 / 2500 + ↑(D r) * (↑(T r) / 4611686018427387904) * ↑(D s) -/ linarith only [(by positivity : (0 : ℝ) ≤ j * D r * D s)]

abbrev Ok (u t f : ℕ) := u < 16 ∧ t < 16 ∧ f < 2 ∧ fl u < 16 ∧ 0x959f / 2 ^ u % 2 = 1 ∧ bond (fl u) = bond t ∧ fl t < 16 ∧ fl t ∉ [5, 6, 9, 14]
def Inp (c : ℕ → ℕ) (u : ℕ) (x : Bd → ℝ) := ∃ y, Rep (hh (bond u)) c y ∧ cc (fl u) * L2 ((y - x) * W (bond u)) ≤ 23 * mr 2
def Par (p : ℕ → ℕ) (u t f : ℕ) := p 0 = u ∧ p 1 = t ∧ p 2 = bond (fl t) ∧ p 3 = f
def ch (u t f : ℕ) (x : Bd → ℝ) (s : S × S) (b : Bd) := (x ᵥ* (TT u ⊠ TT t) s) b * ga (bond (fl t)) f b
def om (d f : ℕ) (b : Bd) := ww d b / ga d f b
def Two (p A C : ℕ → ℕ → ℕ) := ∀ {v u t f x}, Par (p v) u t f → Ok u t f → Inp (A v) u x → ∃ z : S × S → Bd → ℝ,
  (∀ (s : S × S) (b : Bd), C (v * 400 + (s.1 * 20 + s.2)) b < BIG → kv (C (v * 400 + (s.1 * 20 + s.2)) b) = z s b) ∧ rn (om (bond (fl t)) f) (z - ch u t f x) ≤ mr f
lemma ho_eq (u) (h : 0x959f / 2 ^ u % 2 = 1 := by decide) : ho u = hh (bond (fl u)) := funext fun _ => if_pos h
lemma fl_fl (u) : fl (fl u) = u := by unfold fl; omega
def Nrm (p C : ℕ → ℕ → ℕ) (X N : ℕ → ℕ) (n : ℕ → ℝ) := ∀ v, 0 ≤ n v ∧ (n v < 1e9 → (∀ r < 800, N (v * 800 + r) < 999) ∧ (0 < p v 4 ∧ p v 4 < P%32) ∧
  (∀ (s : S × S) (b : Bd), C (v * 400 + (s.1 * 20 + s.2)) b < BIG) ∧ rn (fun b : Bd => gi (p v 2) (p v 3) b) (fun (s : S × S) b => kv (C (v * 400 + (s.1 * 20 + s.2)) b)) ≤ P%73 * n v)
lemma Vec.at {f X N L} (V : Vec f X N L) (v) (b : Bd) : X ((2 * v + b % 2) * 1000 + b / 2) = f v b := by rw [V.eq _ _ (by omega) _ (by omega), Nat.div_add_mod]
lemma Nrm.of {C L} (p : ℕ → ℕ → ℕ) (X N : ℕ → ℕ) (n) (q : ℕ → ℕ → ℕ → ℕ)
    (hq : q = fun v d f => ∑ s ∈ range 20, ∑ t ∈ range 20, ∑ b ∈ range 2000, sqr (kmd (Numerics.dist (X ((2 * (v * 400 + (s * 20 + t)) + b % 2) * 1000 + b / 2)) P%63) (gi d f b) / P%16 + 1))
    (hn : n = fun v => if (∀ r < 800, N (v * 800 + r) < 999) ∧ 0 < p v 4 ∧ p v 4 < P%32 then √(q v (p v 2) (p v 3)) / P%25 else P%63) (V : Vec C X N L) : Nrm p C X N n := fun v => by
  --> ⊢ 0 ≤ n v ∧ (n v < 1e9 → (∀ r < 800, N (v * 800 + r) < 999) ∧ (0 < p v 4 ∧ p v 4 < 4294967296) ∧ (∀ (s : S × S) (b : Bd), C (v * 400 + (↑s.1 * 20 + ↑s.2)) ↑b < 18446744073709551615) ∧ ((rn fun b => ↑(gi (p v 2) (p v 3) ↑b)) fun s b => kv (C (v * 400 + (↑s.1 * 20 + ↑s.2)) ↑b)) ≤ 9444732965739290427392 * n v)
  rw [hn]; beta_reduce; split_ifs with h; swap; /-> h : ¬((∀ r < 800, N (v * 800 + r) < 999) ∧ 0 < p v 4 ∧ p v 4 < 4294967296)  ⊢ 0 ≤ 9223372036854775808 ∧ (9223372036854775808 < 1e9 → (∀ r < 800, N (v * 800 + r) < 999) ∧ (0 < p v 4 ∧ p v 4 < 4294967296) ∧ … ∧ … ≤ 9444732965739290427392 * 9223372036854775808) -/ norm_num
  --> h : (∀ r < 800, N (v * 800 + r) < 999) ∧ 0 < p v 4 ∧ p v 4 < 4294967296
  --> ⊢ 0 ≤ √↑(q v (p v 2) (p v 3)) / 33554432 ∧ (√↑(q v (p v 2) (p v 3)) / 33554432 < 1e9 → (∀ r < 800, N (v * 800 + r) < 999) ∧ (0 < p v 4 ∧ p v 4 < 4294967296) ∧ … ∧ … ≤ 9444732965739290427392 * (√↑(q v (p v 2) (p v 3)) / 33554432))
  refine ⟨by positivity, fun _ => ⟨h.1, h.2, fun s b => ?_, ?_⟩⟩
  --> x✝ : √↑(q v (p v 2) (p v 3)) / 33554432 < 1e9;  s : S × S;  b : Bd
  --> ⊢ C (v * 400 + (↑s.1 * 20 + ↑s.2)) ↑b < 18446744073709551615
  · rw [← V.at]; /-> ⊢ X ((2 * (v * 400 + (↑s.1 * 20 + ↑s.2)) + ↑b % 2) * 1000 + ↑b / 2) < 18446744073709551615 -/ exact ((V.ok _ (lt_of_eq_of_lt (congrArg N (by omega)) (h.1 (2 * (s.1 * 20 + s.2) + b % 2) (by omega)))).2.2 _ (by omega)).1
  --> x✝ : √↑(q v (p v 2) (p v 3)) / 33554432 < 1e9
  --> ⊢ ((rn fun b => ↑(gi (p v 2) (p v 3) ↑b)) fun s b => kv (C (v * 400 + (↑s.1 * 20 + ↑s.2)) ↑b)) ≤ 9444732965739290427392 * (√↑(q v (p v 2) (p v 3)) / 33554432)
  refine le_trans (b := √(P%96 * q v (p v 2) (p v 3))) ?_ (by norm_num; /-> ⊢ 281474976710656 * √↑(q v (p v 2) (p v 3)) ≤ 9444732965739290427392 * (√↑(q v (p v 2) (p v 3)) / 33554432) -/ linarith only)
  --> ⊢ … ≤ √(79228162514264337593543950336 * ↑(q v (p v 2) (p v 3)))
  rw [rn_eq, hq]; simp only [sum_range, V.at, Nat.cast_sum, mul_sum, Fintype.sum_prod_type]; gcongr 4
  --> x✝¹ : S;  a✝² : x✝¹ ∈ univ;  x✝ : S;  a✝¹ : x✝ ∈ univ;  x : Bd;  a✝ : x ∈ univ
  --> ⊢ (kv (C (v * 400 + (↑x✝¹ * 20 + ↑x✝)) ↑x) * ↑(gi (p v 2) (p v 3) ↑x)) ^ 2 ≤ 79228162514264337593543950336 * ↑(sqr (kmd (Numerics.dist (C (v * 400 + (↑x✝¹ * 20 + ↑x✝)) ↑x) 9223372036854775808) (gi (p v 2) (p v 3) ↑x) / 65536 + 1))
  generalize C _ _ = c, gi _ _ _ = g
  --> c g : ℕ
  --> ⊢ (kv c * ↑g) ^ 2 ≤ 79228162514264337593543950336 * ↑(sqr (kmd (Numerics.dist c 9223372036854775808) g / 65536 + 1))
  have := (dv (Numerics.dist c P%63 * g) (P%32 * P%16)).2
  --> this : ↑(Numerics.dist c 9223372036854775808 * g) / ↑(4294967296 * 65536) ≤ ↑(Numerics.dist c 9223372036854775808 * g / (4294967296 * 65536)) + 1
  rw [kmd_eq, Nat.div_div_eq_div_mul]; generalize _ / (_ : ℕ) = r at *
  --> r : ℕ;  this : ↑(Numerics.dist c 9223372036854775808 * g) / ↑(4294967296 * 65536) ≤ ↑r + 1
  --> ⊢ (kv c * ↑g) ^ 2 ≤ 79228162514264337593543950336 * ↑(sqr (r + 1))
  push_cast [dist_eq, sqr] at this ⊢
  --> this : |↑c - 9223372036854775808| * ↑g / 281474976710656 ≤ ↑r + 1
  --> ⊢ (kv c * ↑g) ^ 2 ≤ 79228162514264337593543950336 * ((↑r + 1) * (↑r + 1))
  grw [← sq_abs, abs_mul, Nat.abs_cast, show |kv c| * g ≤ P%48 * (r + 1) by unfold kv; linarith only [this]]; /-> ⊢ (281474976710656 * (↑r + 1)) ^ 2 ≤ 79228162514264337593543950336 * ((↑r + 1) * (↑r + 1)) -/ linarith only
def Mid (p A : ℕ → ℕ → ℕ) (m : ℕ → ℕ → ℕ → ℕ → ℕ → ℕ → ℕ) (e : ℕ → ℕ → ℝ) := ∀ ⦃v w u t u' t' f x y⦄, Par (p v) u t f → Par (p w) u' t' f →
  Inp (A v) u x → Inp (A w) u' y → e v w < 1e9 → Ok u t f ∧ Ok u' t' f ∧ bond (fl t') = bond (fl t) →
  Apx (fun q : Q4 S => m v w q.1.1 q.1.2 q.2.1 q.2.2) ((P%63 : ℝ)⁻¹ • od (ch u t f x) (ch u' t' f y)) (e v w)
variable (F : Facts)
include F
lemma mr0 (i) (h : i < 19 := by omega) : 0 < mr i := F.Ske0.1 i h
lemma om_ok {d f} (hd : d < 6) (hf : f < 2) (b : Bd) : 0 < ga d f b ∧ 1e-7 ≤ om d f b ∧ (om d f b)⁻¹ ≤ 1024⁻¹ * gi d f b := by
  obtain ⟨-, -, p, q, r⟩ := F.Ten0 d hd b b.2 f hf
  --> p : 1e-7 ≤ ww d ↑b;  q : ww d ↑b ≤ 1;  r : 1024 * ga d f ↑b / ww d ↑b ≤ ↑(gi d f ↑b)
  have : 0 < ga d f b ∧ ga d f b ≤ 1 := by unfold ga; split; simp; /-> h✝ : ¬f = 0  ⊢ 0 < ww d ↑b ∧ ww d ↑b ≤ 1 -/ exact ⟨by linarith, q⟩
  exact ⟨this.1, (le_div_iff₀ this.1).2 (by linarith), by rw [om, inv_div]; /-> ⊢ ga d f ↑b / ww d ↑b ≤ 1024⁻¹ * ↑(gi d f ↑b) -/ linear_combination r / 1024⟩
lemma Move.l2 {A D u v x} (a : Move A D) (hu : u < 16) (r : Rep (hh (bond u)) (A v) x) (s : S) : ∃ y, Rep (ho u) (D v u s · 0) y ∧ L2 ((y - x ᵥ* TT u s) * W (bond (fl u))) ≤ (1 : ℕ) * mr 2 :=
  rep_L2 F 1 hu fun i => (a v u hu x r s 0 i).eq rfl (by simp)
lemma Two.of {A} (p B C : ℕ → ℕ → ℕ) (Ad Bd : ℕ → ℕ → ℕ → ℕ → ℕ → ℕ) (hB : B = fun v b => Ad (v / 20) (p (v / 20) 0) (v % 20) b 0)
    (hC : C = fun v b => kmul (Bd (v / 20) (p (v / 400) 1) (v % 20) b 0) (gm (p (v / 400) 1) (p (v / 400) 3) b)) (a : Move A Ad) (b : Move B Bd) : Two p A C := by
  intro v u t f x ⟨p0, p1, _, p3⟩ ⟨hu, ht, hf, o1, o2, o3, o4⟩ ⟨x', r, e⟩
  --> v u t f : ℕ;  x : Fx.Bd → ℝ;  p0 : p v 0 = u;  p1 : p v 1 = t;  left✝ : p v 2 = bond (fl t)
  --> p3 : p v 3 = f;  hu : u < 16;  ht : t < 16;  hf : f < 2;  o1 : fl u < 16;  o2 : 38303 / 2 ^ u % 2 = 1
  --> o3 : bond (fl u) = bond t;  o4 : fl t < 16 ∧ fl t ∉ [5, 6, 9, 14];  x' : Fx.Bd → ℝ
  --> r : Rep (hh (bond u)) (A v) x';  e : cc (fl u) * L2 ((x' - x) * W (bond u)) ≤ 23 * mr 2
  --> ⊢ ∃ z, (∀ (s : S × S) (b : Fx.Bd), C (v * 400 + (↑s.1 * 20 + ↑s.2)) ↑b < 18446744073709551615 → kv (C (v * 400 + (↑s.1 * 20 + ↑s.2)) ↑b) = z s b) ∧ (rn (om (bond (fl t)) f)) (z - ch u t f x) ≤ mr f
  choose y y1 y2 using fun s => a.l2 F hu r s
  --> y : S → Fx.Bd → ℝ;  y1 : ∀ (s : S), Rep (ho u) (fun x => Ad v u (↑s) x 0) (y s)
  --> y2 : ∀ (s : S), L2 ((y s - x' ᵥ* TT u s) * W (bond (fl u))) ≤ ↑1 * mr 2
  have k (s : S × S) := b.l2 F (v := v * 20 + s.1) (x := y s.1) ht (by
    --> s : S × S  ⊢ Rep (hh (bond t)) (B (v * 20 + ↑s.1)) (y s.1)
    rw [hB, ← o3, ← ho_eq u o2]; beta_reduce; rw [show _ / 20 = v by omega, show _ % 20 = s.1.1 by omega, p0]; exact y1 _) s.2
  --> k : ∀ (s : S × S), ∃ y_1, Rep (ho t) (fun x => Bd (v * 20 + ↑s.1) t (↑s.2) x 0) y_1 ∧ L2 ((y_1 - y s.1 ᵥ* TT t s.2) * W (bond (fl t))) ≤ ↑1 * mr 2
  choose z z1 z2 using k
  --> z : S × S → Fx.Bd → ℝ
  --> z1 : ∀ (s : S × S), Rep (ho t) (fun x => Bd (v * 20 + ↑s.1) t (↑s.2) x 0) (z s)
  --> z2 : ∀ (s : S × S), L2 ((z s - y s.1 ᵥ* TT t s.2) * W (bond (fl t))) ≤ ↑1 * mr 2
  generalize hd : bond (fl t) = d
  --> d : ℕ;  hd : bond (fl t) = d  ⊢ ∃ z, … ∧ (rn (om d f)) (z - ch u t f x) ≤ mr f
  have d6 : d < 6 := hd ▸ bond6 _
  have k (s : S × S) (i : Fx.Bd) : Cd (C (v * 400 + (s.1 * 20 + s.2)) i) (z s i * ga d f i) 3.5 := by
    rw [hC]; beta_reduce; rw [show _ / 400 = v by omega, show _ / 20 = v * 20 + s.1 by omega, show _ % 20 = s.2.1 by omega, p1, p3]
    --> ⊢ Cd (kmul (Bd (v * 20 + ↑s.1) t (↑s.2) (↑i) 0) (gm t f ↑i)) (z s i * ga d f ↑i) 3.5
    exact (Cd.mul (z1 s i) ((F.Ten1 t ht).2.2.2 i i.2 f hf).2).eq (by have := hpos F ht i; rw [hd]; field_simp) le_rfl
  refine ⟨fun s i => zz _ (z s i * ga d f i), fun _ _ k => (if_pos k).symm, ?_⟩
  --> ⊢ (rn (om d f)) ((fun s i => zz (C (v * 400 + (↑s.1 * 20 + ↑s.2)) ↑i) (z s i * ga d f ↑i)) - ch u t f x) ≤ mr f
  have o := om_ok F d6 hf
  --> o : ∀ (b : Fx.Bd), 0 < ga d f ↑b ∧ 1e-7 ≤ om d f b ∧ (om d f b)⁻¹ ≤ 1024⁻¹ * ↑(gi d f ↑b)
  grw [← (F.Ten2.2.2.2.2 d d6 f hf).1, ← sub_add_sub_cancel' fun s i => z s i * ga d f i, map_add_le_add]; apply add_le_add
  --> ⊢ (rn (om d f)) ((fun s i => z s i * ga d f ↑i) - ch u t f x) ≤ 47.5 * mr 2
  · trans rn (W d) ((fun s => z s - y s.1 ᵥ* TT t s.2) + fun s => ((fun s => y s - x' ᵥ* TT u s) + ((x' - x) ᵥ* TT u ·)) s.1 ᵥ* TT t s.2)
    --> ⊢ … ≤ (rn (W d)) ((fun s => z s - y s.1 ᵥ* TT t s.2) + fun s => ((fun s => y s - x' ᵥ* TT u s) + fun x_1 => (x' - x) ᵥ* TT u x_1) s.1 ᵥ* TT t s.2)
    · refine le_of_eq (congrArg L2 (funext fun q => ?_))
      --> q : (S × S) × Fx.Bd
      --> ⊢ { toFun := fun x p => x p.1 p.2 * om d f p.2, map_add' := ⋯, map_smul' := ⋯ } … q = { toFun := fun x p => x p.1 p.2 * W d p.2, map_add' := ⋯, map_smul' := ⋯ } … q
      have := (o q.2).1
      --> this : 0 < ga d f ↑q.2
      simp [ch, om, W, hd, sub_vecMul, mu]; /-> ⊢ (z q.1 q.2 * ga d f ↑q.2 - (x ᵥ* (TT u q.1.1 * TT t q.1.2)) q.2 * ga d f ↑q.2) * (ww d ↑q.2 / ga d f ↑q.2) = (z q.1 q.2 - (x ᵥ* (TT u q.1.1 * TT t q.1.2)) q.2) * ww d ↑q.2 -/ field_simp
    --> ⊢ (rn (W d)) ((fun s => z s - y s.1 ᵥ* TT t s.2) + fun s => ((fun s => y s - x' ᵥ* TT u s) + fun x_1 => (x' - x) ᵥ* TT u x_1) s.1 ᵥ* TT t s.2) ≤ 47.5 * mr 2
    have i1 := iso F _ o1; have i2 := iso1 F _ o4
    --> i1 : OB (TT (fl u)) (W (bond (fl u))) (cc (fl u) • W (bond (fl (fl u))))
    --> i2 : OB (TT (fl t)) (W (bond (fl t))) (W (bond (fl (fl t))))
    rw [← TT_tp, fl_fl] at i1 i2
    --> i1 : OB (tp (TT u)) (W (bond (fl u))) (cc (fl u) • W (bond u))
    --> i2 : OB (tp (TT t)) (W (bond (fl t))) (W (bond t))
    replace y2 : rn (W (bond (fl u))) (fun s => y s - x' ᵥ* TT u s) ≤ _ := L2_prod y2
    --> y2 : ((rn (W (bond (fl u)))) fun s => y s - x' ᵥ* TT u s) ≤ √↑(Fintype.card S) * (↑1 * mr 2)
    replace z2 : rn (W (bond (fl t))) (fun s => z s - y s.1 ᵥ* TT t s.2) ≤ _ := L2_prod z2
    --> z2 : ((rn (W (bond (fl t)))) fun s => z s - y s.1 ᵥ* TT t s.2) ≤ √↑(Fintype.card (S × S)) * (↑1 * mr 2)
    grw [map_add_le_add, ← hd, z2, rn2 i2, map_add_le_add, ← o3, y2, rn1 i1, mul_smul_comm, map_smul_eq_mul, norm_of_nonneg (zero_le_one.trans (F.Ten1 _ o1).2.2.1), e]
    --> ⊢ √↑(Fintype.card (S × S)) * (↑1 * mr 2) + (√↑(Fintype.card S) * (↑1 * mr 2) + 23 * mr 2) ≤ 47.5 * mr 2
    norm_num; /-> ⊢ 20 * mr 2 + (√20 * mr 2 + 23 * mr 2) ≤ 95 / 2 * mr 2 -/ nlinarith only [mr0 F 2, (sqrt_le_iff.2 (by norm_num) : √20 ≤ 4.5)]
  --> ⊢ (rn (om d f)) (… - fun s i => z s i * ga d f ↑i) ≤ 70 * √(∑ a ∈ range 2000, (ww d a / ga d f a) ^ 2)
  refine (L2_prod fun s => L2_mono (g := (3.5 : ℝ) • om d f) fun i => ?_).trans (by rw [map_smul_eq_mul, L2_eq, sum_range]; norm_num [om]; /-> ⊢ 20 * (7 / 2 * √(∑ s, (ww d ↑s / ga d f ↑s) ^ 2)) ≤ 70 * √(∑ i, (ww d ↑i / ga d f ↑i) ^ 2) -/ linarith only)
  --> s : S × S;  i : Fx.Bd
  --> ⊢ |{ toFun := fun x p => x p.1 p.2 * om d f p.2, map_add' := ⋯, map_smul' := ⋯ } … (s, i)| ≤ (3.5 • om d f) i
  have : 0 < om d f i := by linarith only [o i]
  exact (abs_mul ..).trans_le (mul_le_mul ((k s i).zz (by norm_num)) (abs_of_pos this).le (by simp) (by norm_num))
theorem Mid.of {N : ℕ → ℕ} {p A C X L R n m e} (α : ℕ → ℕ → ℝ) (g : ℕ → ℕ → ℕ → ℕ → ℕ → ℝ)
    (hg : g = fun v i m j n => ∑ a ∈ range 20, ∑ b ∈ range 20, α (2 * (v * 400 + (a * 20 + b)) + i) m * α (2 * (v * 400 + (a * 20 + b)) + j) n) (V : Vec C X N L) (T : Two p A C) (r : Rows X R α N fun r => p (r / 800) 4) (hn : Nrm p C X N n)
    (hm : m = fun v w a b c d => kadd (R (2 * (v * 400 + (a * 20 + b))) (2 * (w * 400 + (c * 20 + d)))) (R (2 * (v * 400 + (a * 20 + b)) + 1) (2 * (w * 400 + (c * 20 + d)) + 1)))
    (he : e = fun v w => √(∑ i ∈ range 2, ∑ m ∈ range 3, ∑ j ∈ range 2, ∑ n ∈ range 3, g v i m j n * g w i (2 - m) j (2 - n)) + (|mr (p v 3)| + 1) * (n v + n w + 0.1)) : Mid p A m e := by
  intro v w u t u' t' f x y p1 p2 i1 i2 e9 ⟨o1, o2, o⟩
  --> v w u t u' t' f : ℕ;  x y : Bd → ℝ;  p1 : Par (p v) u t f;  p2 : Par (p w) u' t' f
  --> i1 : Inp (A v) u x;  i2 : Inp (A w) u' y;  e9 : e v w < 1e9;  o1 : Ok u t f;  o2 : Ok u' t' f
  --> o : bond (fl t') = bond (fl t)
  --> ⊢ Apx (fun q => m v w ↑q.1.1 ↑q.1.2 ↑q.2.1 ↑q.2.2) (9223372036854775808⁻¹ • od (ch u t f x) (ch u' t' f y)) (e v w)
  obtain ⟨a, a1, a2⟩ := T p1 o1 i1; obtain ⟨b, b1, b2⟩ := T p2 o2 i2
  --> a : S × S → Bd → ℝ
  --> a1 : ∀ (s : S × S) (b : Bd), C (v * 400 + (↑s.1 * 20 + ↑s.2)) ↑b < 18446744073709551615 → kv (C (v * 400 + (↑s.1 * 20 + ↑s.2)) ↑b) = a s b
  --> a2 : (rn (om (bond (fl t)) f)) (a - ch u t f x) ≤ mr f;  b : S × S → Bd → ℝ
  --> b1 : ∀ (s : S × S) (b_1 : Bd), C (w * 400 + (↑s.1 * 20 + ↑s.2)) ↑b_1 < 18446744073709551615 → kv (C (w * 400 + (↑s.1 * 20 + ↑s.2)) ↑b_1) = b s b_1
  --> b2 : (rn (om (bond (fl t')) f)) (b - ch u' t' f y) ≤ mr f
  have m0 := mr0 F f
  --> m0 : 0 < mr f
  obtain ⟨v0, v1⟩ := hn v; obtain ⟨w0, w1⟩ := hn w
  --> v0 : 0 ≤ n v
  --> v1 : n v < 1e9 → (∀ r < 800, N (v * 800 + r) < 999) ∧ (0 < p v 4 ∧ p v 4 < 4294967296) ∧ (∀ (s : S × S) (b : Bd), C (v * 400 + (↑s.1 * 20 + ↑s.2)) ↑b < 18446744073709551615) ∧ ((rn fun b => ↑(gi (p v 2) (p v 3) ↑b)) fun s b => kv (C (v * 400 + (↑s.1 * 20 + ↑s.2)) ↑b)) ≤ 9444732965739290427392 * n v
  --> w0 : 0 ≤ n w
  --> w1 : n w < 1e9 → (∀ r < 800, N (w * 800 + r) < 999) ∧ (0 < p w 4 ∧ p w 4 < 4294967296) ∧ (∀ (s : S × S) (b : Bd), C (w * 400 + (↑s.1 * 20 + ↑s.2)) ↑b < 18446744073709551615) ∧ ((rn fun b => ↑(gi (p w 2) (p w 3) ↑b)) fun s b => kv (C (w * 400 + (↑s.1 * 20 + ↑s.2)) ↑b)) ≤ 9444732965739290427392 * n w
  simp only [he, p1.2.2.2, abs_of_pos m0] at e9 ⊢
  --> e9 : √(∑ i ∈ range 2, ∑ m ∈ range 3, ∑ j ∈ range 2, ∑ n ∈ range 3, g v i m j n * g w i (2 - m) j (2 - n)) + (mr f + 1) * (n v + n w + 0.1) < 1e9
  --> ⊢ Apx … … (√(∑ i ∈ range 2, ∑ m ∈ range 3, ∑ j ∈ range 2, ∑ n ∈ range 3, g v i m j n * g w i (2 - m) j (2 - n)) + (mr f + 1) * (n v + n w + 0.1))
  replace e9 : n v + n w < 1e9 := by grw [← sqrt_nonneg] at e9; /-> e9 : 0 + (mr f + 1) * (n v + n w + 0.1) < 1e9 -/ nlinarith only [e9, m0, v0, w0]
  obtain ⟨v1, v2, v3, v4⟩ := v1 (by linarith); obtain ⟨w1, w2, w3, w4⟩ := w1 (by linarith)
  --> v1 : ∀ r < 800, N (v * 800 + r) < 999;  v2 : 0 < p v 4 ∧ p v 4 < 4294967296
  --> v3 : ∀ (s : S × S) (b : Bd), C (v * 400 + (↑s.1 * 20 + ↑s.2)) ↑b < 18446744073709551615
  --> v4 : ((rn fun b => ↑(gi (p v 2) (p v 3) ↑b)) fun s b => kv (C (v * 400 + (↑s.1 * 20 + ↑s.2)) ↑b)) ≤ 9444732965739290427392 * n v
  --> w1 : ∀ r < 800, N (w * 800 + r) < 999;  w2 : 0 < p w 4 ∧ p w 4 < 4294967296
  --> w3 : ∀ (s : S × S) (b : Bd), C (w * 400 + (↑s.1 * 20 + ↑s.2)) ↑b < 18446744073709551615
  --> w4 : ((rn fun b => ↑(gi (p w 2) (p w 3) ↑b)) fun s b => kv (C (w * 400 + (↑s.1 * 20 + ↑s.2)) ↑b)) ≤ 9444732965739290427392 * n w
  simp only [v3, w3, true_imp_iff] at a1 b1
  --> a1 : ∀ (s : S × S) (b : Bd), kv (C (v * 400 + (↑s.1 * 20 + ↑s.2)) ↑b) = a s b
  --> b1 : ∀ (s : S × S) (b_1 : Bd), kv (C (w * 400 + (↑s.1 * 20 + ↑s.2)) ↑b_1) = b s b_1
  simp only [a1, b1, p1.2.2, p2.2.2, o] at v4 w4 b2
  --> v4 : ((rn fun b => ↑(gi (bond (fl t)) f ↑b)) fun s b => a s b) ≤ 9444732965739290427392 * n v
  --> w4 : ((rn fun b => ↑(gi (bond (fl t)) f ↑b)) fun s b_1 => b s b_1) ≤ 9444732965739290427392 * n w
  --> b2 : (rn (om (bond (fl t)) f)) (b - ch u' t' f y) ≤ mr f
  refine .of' (y := (P%63 : ℝ)⁻¹ • od a b) (e := fun q : Q4 S => ∑ k : Fin 2 × Fin 3, α (2 * (v * 400 + (q.1.1 * 20 + q.1.2)) + k.1) k.2 * α (2 * (w * 400 + (q.2.1 * 20 + q.2.2)) + k.1) (2 - k.2))
    (fun q => ?_) (fun _ => sum_nonneg fun _ _ => mul_nonneg (r.1 ..) (r.1 ..)) ?_
  --> q : (S × S) × S × S
  --> ⊢ Cd (m v w ↑q.1.1 ↑q.1.2 ↑q.2.1 ↑q.2.2) ((9223372036854775808⁻¹ • od a b) q) (∑ k, α (2 * (v * 400 + (↑q.1.1 * 20 + ↑q.1.2)) + ↑k.1) ↑k.2 * α (2 * (w * 400 + (↑q.2.1 * 20 + ↑q.2.2)) + ↑k.1) (2 - ↑k.2))
  · have k (i) (h : i < 2) := r.2 (2 * (v * 400 + (q.1.1 * 20 + q.1.2)) + i) (2 * (w * 400 + (q.2.1 * 20 + q.2.2)) + i)
      (lt_of_eq_of_lt (congrArg N (by omega)) (v1 (2 * (q.1.1 * 20 + q.1.2) + i) (by omega))) (lt_of_eq_of_lt (congrArg N (by omega)) (w1 (2 * (q.2.1 * 20 + q.2.2) + i) (by omega)))
    have d (v i : ℕ) (s t : S) (h : i < 2) : (2 * (v * 400 + (s * 20 + t)) + i) / 800 = v := by clear * - h; omega
    simp +contextual only [d, v2, w2, true_imp_iff] at k
    --> k : ∀ i < 2, Cd (R (2 * (v * 400 + (↑q.1.1 * 20 + ↑q.1.2)) + i) (2 * (w * 400 + (↑q.2.1 * 20 + ↑q.2.2)) + i)) (∑ l ∈ range 1000, kv (X ((2 * (v * 400 + (↑q.1.1 * 20 + ↑q.1.2)) + i) * 1000 + l)) * kv (X ((2 * (w * 400 + (↑q.2.1 * 20 + ↑q.2.2)) + i) * 1000 + l)) / 9223372036854775808) (∑ m, α (2 * (v * 400 + (↑q.1.1 * 20 + ↑q.1.2)) + i) ↑m * α (2 * (w * 400 + (↑q.2.1 * 20 + ↑q.2.2)) + i) (2 - ↑m))
    rw [hm]; refine ((k 0 two_pos).add (k 1 one_lt_two)).eq (.trans ?_ ((sum_bd fun i => kv (C (v * 400 + (q.1.1 * 20 + q.1.2)) i) * kv (C (w * 400 + (q.2.1 * 20 + q.2.2)) i) / P%63).symm.trans ?_)) (by rw [Fintype.sum_prod_type, Fin.sum_univ_two]; rfl)
    · apply congrArg₂ <;> refine sum_congr rfl fun l h => ?_ <;> rw [V.eq _ _ (by omega) _ (mem_range.1 h), V.eq _ _ (by omega) _ (mem_range.1 h)]
    --> ⊢ ∑ a, kv (C (v * 400 + (↑q.1.1 * 20 + ↑q.1.2)) ↑a) * kv (C (w * 400 + (↑q.2.1 * 20 + ↑q.2.2)) ↑a) / 9223372036854775808 = (9223372036854775808⁻¹ • od a b) q
    simp only [a1, b1, ← sum_div]; /-> ⊢ (∑ i, a q.1 i * b q.2 i) / 9223372036854775808 = (9223372036854775808⁻¹ • od a b) q -/ exact div_eq_inv_mul ..
  --> ⊢ (L2 fun q => ∑ k, α (2 * (v * 400 + (↑q.1.1 * 20 + ↑q.1.2)) + ↑k.1) ↑k.2 * α (2 * (w * 400 + (↑q.2.1 * 20 + ↑q.2.2)) + ↑k.1) (2 - ↑k.2)) + L2 (9223372036854775808⁻¹ • od a b - 9223372036854775808⁻¹ • od (ch u t f x) (ch u' t' f y)) ≤ … + (mr f + 1) * (n v + n w + 0.1)
  apply add_le_add
  --> ⊢ (L2 fun q => ∑ k, α (2 * (v * 400 + (↑q.1.1 * 20 + ↑q.1.2)) + ↑k.1) ↑k.2 * α (2 * (w * 400 + (↑q.2.1 * 20 + ↑q.2.2)) + ↑k.1) (2 - ↑k.2)) ≤ √(∑ i ∈ range 2, ∑ m ∈ range 3, ∑ j ∈ range 2, ∑ n ∈ range 3, g v i m j n * g w i (2 - m) j (2 - n))
  · have (a b : S × S → Fin 2 × Fin 3 → ℝ) : ∑ r, ∑ s, (∑ k, a r k * b s k) ^ 2 = ∑ k, ∑ l, (∑ r, a r k * a r l) * ∑ s, b s k * b s l := by
      simp only [sq, sum_mul_sum, sum_comm (γ := S × S) (α := Fin 2 × Fin 3)]; congr! 4; ring
    rw [L2_eq, Fintype.sum_prod_type]; simp only [this]; /-> ⊢ √(∑ k, ∑ l, (∑ r, α (2 * (v * 400 + (↑r.1 * 20 + ↑r.2)) + ↑k.1) ↑k.2 * α (2 * (v * 400 + (↑r.1 * 20 + ↑r.2)) + ↑l.1) ↑l.2) * ∑ s, α (2 * (w * 400 + (↑s.1 * 20 + ↑s.2)) + ↑k.1) (2 - ↑k.2) * α (2 * (w * 400 + (↑s.1 * 20 + ↑s.2)) + ↑l.1) (2 - ↑l.2)) ≤ … -/ simp only [hg, sum_range, Fintype.sum_prod_type, le_rfl]
  --> ⊢ … ≤ (mr f + 1) * (n v + n w + 0.1)
  have k := om_ok F (bond6 (fl t)) o1.2.2.1
  --> k : ∀ (b : Bd), 0 < ga (bond (fl t)) f ↑b ∧ 1e-7 ≤ om (bond (fl t)) f b ∧ (om (bond (fl t)) f b)⁻¹ ≤ 1024⁻¹ * ↑(gi (bond (fl t)) f ↑b)
  generalize ch u t f x = a', ch u' t' f y = b', om _ f = ω at a2 b2 k ⊢
  --> a' b' : S × S → Bd → ℝ;  ω : Bd → ℝ;  a2 : (rn ω) (a - a') ≤ mr f;  b2 : (rn ω) (b - b') ≤ mr f
  --> k : ∀ (b : Bd), 0 < ga (bond (fl t)) f ↑b ∧ 1e-7 ≤ ω b ∧ (ω b)⁻¹ ≤ 1024⁻¹ * ↑(gi (bond (fl t)) f ↑b)
  --> ⊢ L2 (9223372036854775808⁻¹ • od a b - 9223372036854775808⁻¹ • od a' b') ≤ (mr f + 1) * (n v + n w + 0.1)
  have ω0 (i) : 0 < ω i := by linarith only [k i]
  have e1 : ω * ω⁻¹ = 1 := funext fun i => mul_inv_cancel₀ (ω0 i).ne'
  have mo {c : ℝ} {g : Bd → ℝ} (h : ∀ i, (ω i)⁻¹ ≤ c * g i) (x : S × S → _) : rn ω⁻¹ x ≤ ‖c‖ * rn g x := by
    rw [← map_smul_eq_mul, rn_eq, rn_eq]; gcongr 3 with _ _ i
    --> i✝ : S × S;  a✝¹ : i✝ ∈ univ;  i : Bd;  a✝ : i ∈ univ
    --> ⊢ (x i✝ i * ω⁻¹ i) ^ 2 ≤ ((c • x) i✝ i * g i) ^ 2
    have := ω0 i
    --> this : 0 < ω i
    grw [mul_pow, Pi.inv_apply, h]; simp; /-> ⊢ x i✝ i ^ 2 * (c * g i) ^ 2 ≤ (c * x i✝ i * g i) ^ 2 -/ linarith only
  have m9 := (F.Ten2.2.2.2.2 0 (by omega) f o1.2.2.1).2.1
  --> m9 : mr f ≤ 9000
  grw [← smul_sub, map_smul_eq_mul, show od a b - od a' b' = od (a - a') (b - (b - b')) + od a (b - b') by ext; simp [od], map_add_le_add,
    od_le e1 (x := a - a'), od_le (mul_comm ω _ ▸ e1), a2, b2, map_sub_le_add, mo (k · |>.2.2) a, mo (k · |>.2.2) b, v4, w4, mo (c := 1e14) (g := ω) ?_, b2]
  --> ⊢ ‖9223372036854775808⁻¹‖ * (mr f * (‖1024⁻¹‖ * (9444732965739290427392 * n w) + ‖1e14‖ * mr f) + ‖1024⁻¹‖ * (9444732965739290427392 * n v) * mr f) ≤ (mr f + 1) * (n v + n w + 0.1)
  · norm_num; /-> ⊢ 1 / 9223372036854775808 * (mr f * (1 / 1024 * (9444732965739290427392 * n w) + 100000000000000 * mr f) + 1 / 1024 * (9444732965739290427392 * n v) * mr f) ≤ (mr f + 1) * (n v + n w + 1 / 10) -/ nlinarith only [m0, m9, v0, w0]
  --> ⊢ ∀ (i : Bd), (ω i)⁻¹ ≤ 1e14 * ω i
  intro i; grw [← (k i).2.1]; /-> i : Bd  ⊢ 1e-7⁻¹ ≤ 1e14 * 1e-7 -/ norm_num
macro:max "two% " a:ident b:ident x:ident : term => `(((inst% "Two.of F @p @Bf @Cf @Ad @Bd =@Bf =@Cf" $x) (move% $a) (move% $b)))
macro:max "nrm% " x:ident c:ident : term => `(((inst% "Nrm.of @p @C @Cn @N @q =@q =@N" $x) (vec% $c)))
macro:max "rows% " x:ident c:ident : term => `(((inst% "Rows.of @p @C @Cn @Cl @r @h @w @t @a @1 @2 @4 @k =@1 =@2 =@4 =@h =@w =@k =@r =@t =@a" $x) (vec% $c)))
lemma twoR : Two Rp RAf RCf := two% RA RB R
omit F in lemma nrmR : Nrm Rp RCf RC RCn RN := nrm% R RC
lemma midR : Mid Rp RAf Rm Re := Mid.of F Ra Rg rfl (vec% RC) (twoR F) (rows% R RC) nrmR rfl rfl
lemma Inp.of {c u x} (h : Rep (hh (bond u)) c x) : Inp c u x := ⟨x, h, by simp [(mr0 F 2).le]⟩

end Fx
end
end

section -- A.Sketch

/-! A bilinear map that is small on random vectors has a small Frobenius norm. -/
noncomputable section
set_option maxHeartbeats 200000
open Real Finset MeasureTheory
open scoped BigOperators
namespace Sk
def ga (x : ℝ) := exp (-(1 / 2) * x ^ 2) / √(2 * π)
lemma ga0 (x) : 0 ≤ ga x := by unfold ga; /-> ⊢ 0 ≤ rexp (-(1 / 2) * x ^ 2) / √(2 * π) -/ positivity
abbrev γ := ProbabilityTheory.gaussianReal 0 1
lemma γ_eq (f : ℝ → ℝ) : ∫ x, f x ∂γ = ∫ x, ga x * f x := by
  rw [ProbabilityTheory.integral_gaussianReal_eq_integral_smul one_ne_zero]
  --> ⊢ ∫ (x : ℝ), ProbabilityTheory.gaussianPDFReal 0 1 x • f x = ∫ (x : ℝ), ga x * f x
  simp [ProbabilityTheory.gaussianPDFReal, ga]; congr! 2; /-> x✝ : ℝ  ⊢ (√π)⁻¹ * (√2)⁻¹ * rexp (-x✝ ^ 2 / 2) * f x✝ = rexp (-(2⁻¹ * x✝ ^ 2)) / (√2 * √π) * f x✝ -/ ring_nf
lemma ib {f : ℝ → ℝ} (h : ∀ x, |f x| ≤ 1) (m : Measurable f := by fun_prop) : Integrable f γ :=
  .of_bound m.aestronglyMeasurable 1 (.of_forall h)
lemma ie {s : ℝ} (h : 0 ≤ s) : Integrable (fun x => exp (-(s * x ^ 2 / 2))) γ := ib fun x => by simp; /-> ⊢ 0 ≤ s * x ^ 2 / 2 -/ positivity
lemma i2 : Integrable (· ^ 2) γ := (ProbabilityTheory.memLp_id_gaussianReal 2).integrable_sq
lemma γ_add {f} (h : Integrable f γ) (c) : ∫ x, f x + c * x ^ 2 ∂γ = ∫ x, f x ∂γ + c := by
  have := ProbabilityTheory.variance_eq_integral (μ := γ) aemeasurable_id
  --> this : ProbabilityTheory.variance id γ = ∫ (ω : ℝ), (id ω - ∫ (x : ℝ), id x ∂γ) ^ 2 ∂γ
  simp at this; /-> this : 1 = ∫ (ω : ℝ), ω ^ 2 ∂γ -/ rw [integral_add h (i2.const_mul _), integral_const_mul, ← this, mul_one]
def rs (s : ℝ) := (√(1 + s))⁻¹
lemma rs1 {s} (h : 0 ≤ s) : |rs s| ≤ 1 := by rw [rs, abs_of_nonneg (by positivity)]; /-> ⊢ (√(1 + s))⁻¹ ≤ 1 -/ exact inv_le_one_of_one_le₀ (by simpa)
lemma γ_exp {s : ℝ} (h : 0 ≤ s) : ∫ x, exp (-(s * x ^ 2 / 2)) ∂γ = rs s := by
  rw [γ_eq, show rs s = √(π / ((1 + s) / 2)) / √(2 * π) by rw [← sqrt_div (by positivity), rs, ← sqrt_inv]; /-> ⊢ √(1 + s)⁻¹ = √(π / ((1 + s) / 2) / (2 * π)) -/ field_simp,
    ← integral_gaussian, ← integral_div]
  --> ⊢ ∫ (x : ℝ), ga x * rexp (-(s * x ^ 2 / 2)) = ∫ (a : ℝ), rexp (-((1 + s) / 2) * a ^ 2) / √(2 * π)
  simp only [ga, div_mul_eq_mul_div, ← exp_add]; congr! 4; /-> ⊢ -(1 / 2) * x✝ ^ 2 + -(s * x✝ ^ 2 / 2) = -((1 + s) / 2) * x✝ ^ 2 -/ ring
lemma γ_cos (t : ℝ) : ∫ x, cos (t * x) ∂γ = exp (-(t ^ 2 / 2)) := by
  have := congrArg RCLike.re (ProbabilityTheory.charFun_gaussianReal (μ := 0) (v := 1) t)
  --> this : RCLike.re (charFun (ProbabilityTheory.gaussianReal 0 1) t) = RCLike.re (Complex.exp (↑t * ↑0 * Complex.I - ↑↑1 * ↑t ^ 2 / 2))
  rw [charFun_apply_real, ← integral_re (.of_bound (by fun_prop) 1 (by simp [Complex.norm_exp]))] at this
  --> this : ∫ (x : ℝ), RCLike.re (Complex.exp (↑t * ↑x * Complex.I)) ∂ProbabilityTheory.gaussianReal 0 1 = …
  simpa [Complex.exp_re, sq] using this
lemma γ_cos' {σ : Type} [Fintype σ] (t : σ → ℝ) : ∫ x : σ → ℝ, cos (∑ s, t s * x s) ∂.pi (fun _ => γ) = exp (-((∑ s, t s ^ 2) / 2)) := by
  have := congrArg RCLike.re (integral_fintype_prod_eq_prod (μ := fun _ => γ) fun s (x : ℝ) => Complex.exp (t s * x * .I))
  --> this : RCLike.re (∫ (x : σ → ℝ), ∏ i, Complex.exp (↑(t i) * ↑(x i) * Complex.I) ∂Measure.pi fun x => γ) = RCLike.re (∏ i, ∫ (x : ℝ), Complex.exp (↑(t i) * ↑x * Complex.I) ∂γ)
  rw [← integral_re (.of_bound (Continuous.aestronglyMeasurable (by fun_prop)) 1 (by simp [Complex.norm_exp]))] at this
  --> this : (∫ (x : σ → ℝ), RCLike.re (∏ i, …) ∂Measure.pi fun x => γ) = …
  simpa [← charFun_apply_real, ProbabilityTheory.charFun_gaussianReal, ← Complex.exp_sum, Complex.exp_re, sq, sum_div] using this
lemma cosV (u : ℝ) : |cos u ^ 4096 - exp (-(u ^ 2 / 2)) ^ 4096| ≤ u ^ 2 / 3 := by
  have k (c : ℝ) (a : |cos u| ≤ c) (b : exp (-(u ^ 2 / 2)) ≤ c) (d : c ≤ 1) : |cos u ^ 4096 - exp (-(u ^ 2 / 2)) ^ 4096| ≤ c ^ 9 := by
    rw [← Even.pow_abs (by decide)]
    --> ⊢ ||cos u| ^ 4096 - rexp (-(u ^ 2 / 2)) ^ 4096| ≤ c ^ 9
    exact (abs_sub_le_of_nonneg_of_le (by simp) (by gcongr) (by positivity) (by gcongr)).trans (pow_le_pow_of_le_one ((abs_nonneg _).trans a) d (by simp : 9 ≤ 4096))
  rcases le_total 3 (u ^ 2) with h | h
  --> h : 3 ≤ u ^ 2
  · grw [k 1 (abs_cos_le_one _) (by simp; positivity) le_rfl]; /-> ⊢ 1 ^ 9 ≤ u ^ 2 / 3 -/ linarith only [h]
  --> h : u ^ 2 ≤ 3
  have l := one_sub_sq_div_two_le_cos (x := u)
  --> l : 1 - u ^ 2 / 2 ≤ cos u
  rcases le_total 1 (u ^ 2) with g | g
  --> g : 1 ≤ u ^ 2
  · grw [k (7 / 8) (abs_le.2 ⟨by linarith, ?_⟩) (by grw [← g, exp_neg, ← add_one_le_exp]; norm_num) (by norm_num)]; /-> ⊢ (7 / 8) ^ 9 ≤ u ^ 2 / 3 -/ linarith only [g]
    --> ⊢ cos u ≤ 7 / 8
    grw [cos_le_one_sub_mul_cos_sq (by nlinarith only [h, sq_abs u, two_le_pi]), ← g, pi_le_four]; /-> ⊢ 1 - 2 / 4 ^ 2 * 1 ≤ 7 / 8 -/ norm_num
  --> g : u ^ 2 ≤ 1
  replace k := cos_bound (sq_le_one_iff_abs_le_one _ |>.1 g)
  --> k : |cos u - (1 - u ^ 2 / 2)| ≤ |u| ^ 4 * (5 / 96)
  rw [Even.pow_abs (by decide)] at k
  --> k : |cos u - (1 - u ^ 2 / 2)| ≤ u ^ 4 * (5 / 96)
  have e := abs_exp_sub_one_sub_id_le (x := -(u ^ 2 / 2)) (by simp [abs_div]; /-> ⊢ u ^ 2 / 2 ≤ 1 -/ linarith)
  --> e : |rexp (-(u ^ 2 / 2)) - 1 - -(u ^ 2 / 2)| ≤ (-(u ^ 2 / 2)) ^ 2
  rw [abs_le] at k e
  --> k : -(u ^ 4 * (5 / 96)) ≤ cos u - (1 - u ^ 2 / 2) ∧ cos u - (1 - u ^ 2 / 2) ≤ u ^ 4 * (5 / 96)
  --> e : -(-(u ^ 2 / 2)) ^ 2 ≤ … ∧ rexp (-(u ^ 2 / 2)) - 1 - -(u ^ 2 / 2) ≤ (-(u ^ 2 / 2)) ^ 2
  have z := sq_nonneg u
  --> z : 0 ≤ u ^ 2
  grw [abs_pow_sub_pow_le, abs_exp, max_eq_right, ← exp_nat_mul, (abs_le (b := 29 / 96 * u ^ 4)).2 ⟨by linarith, by linarith⟩, mul_neg, exp_neg, ← quadratic_le_exp_of_nonneg (by positivity)]
  --> ⊢ 29 / 96 * u ^ 4 * ↑4096 * (1 + ↑(4096 - 1) * (u ^ 2 / 2) + (↑(4096 - 1) * (u ^ 2 / 2)) ^ 2 / 2)⁻¹ ≤ u ^ 2 / 3
  · norm_num; field_simp; /-> ⊢ 29 * u ^ 4 * 4096 * 2 ^ 3 * 3 ≤ 96 * u ^ 2 * (2 ^ 2 * (2 + u ^ 2 * 4095) + u ^ 4 * 4095 ^ 2) -/ nlinarith only [z, pow_nonneg z 3]
  --> ⊢ |cos u| ≤ rexp (-(u ^ 2 / 2))
  grw [show -(u ^ 2 / 2) = 2 • -(u ^ 2 / 4) by ring, exp_nsmul, ← one_sub_le_exp_neg, abs_le]; constructor; /-> ⊢ -(1 - u ^ 2 / 4) ^ 2 ≤ cos u -/ all_goals nlinarith only [k, z, g]
def hx (e : ℕ) (x : ℝ) := if e = 0 then exp (-(x / 2)) else 1 / √(1 + x)
/-- The worst spectrum is one spike `w` over a flat part `c`. -/
lemma spike {σ} [Fintype σ] [Nonempty σ] {u : σ → ℝ} (u0 : ∀ s, 0 ≤ u s) : ∃ c ≥ 0, ∃ w ≥ 0, c + w = ∑ s, u s ∧
    ∀ k a : ℝ, 0 ≤ k → k ≤ 1 → 0 ≤ a ∨ k = 1 → a * ∏ s, rs (k * u s) ≤ a * (hx 0 (k * c) * hx 1 (k * w)) := by
  let D (x) := x - log (1 + x)
  obtain ⟨i, hi⟩ := Finite.exists_max u
  --> i : σ;  hi : ∀ (x : σ), u x ≤ u i
  have U (A) : 0 ≤ ∑ s ∈ A, u s := sum_nonneg fun s _ => u0 s
  obtain ⟨w, ⟨w1, w2⟩, e⟩ := intermediate_value_Icc (f := D) (single_le_sum (fun s _ => u0 s) (mem_univ i)) (by fun_prop (disch := grind)) (show ∑ s, D (u s) ∈ _ by
    refine ⟨single_le_sum (f := (D <| u ·)) (fun s _ => by linarith [log_le_sub_one_of_pos (by linarith [u0 s] : 0 < 1 + u s)]) (mem_univ i), ?_⟩
    --> ⊢ ∑ s, D (u s) ≤ D (∑ x, u x)
    rw [sum_sub_distrib]; apply sub_le_sub_left
    --> ⊢ log (1 + ∑ x, u x) ≤ ∑ x, log (1 + u x)
    induction' (univ : Finset σ) using cons_induction with s A _ ih; /-> ⊢ log (1 + ∑ x ∈ ∅, u x) ≤ ∑ x ∈ ∅, log (1 + u x) -/ simp
    --> s : σ;  A : Finset σ;  h✝ : s ∉ A;  ih : log (1 + ∑ x ∈ A, u x) ≤ ∑ x ∈ A, log (1 + u x)
    --> ⊢ log (1 + ∑ x ∈ cons s A h✝, u x) ≤ ∑ x ∈ cons s A h✝, log (1 + u x)
    specialize U A; specialize u0 s
    --> u0 : 0 ≤ u s;  U : 0 ≤ ∑ s ∈ A, u s
    grw [sum_cons, sum_cons, ← ih, ← log_mul (by positivity) (by positivity)]; gcongr; /-> ⊢ 1 + (u s + ∑ x ∈ A, u x) ≤ (1 + u s) * (1 + ∑ x ∈ A, u x) -/ nlinarith only [U, u0])
  --> w : ℝ;  e : D w = ∑ s, D (u s);  w1 : u i ≤ w;  w2 : w ≤ ∑ x, u x
  have w0 := (u0 i).trans w1
  --> w0 : 0 ≤ w
  refine ⟨_, sub_nonneg.2 w2, w, w0, by simp, fun k a k0 k1 h => ?_⟩
  --> k a : ℝ;  k0 : 0 ≤ k;  k1 : k ≤ 1;  h : 0 ≤ a ∨ k = 1
  --> ⊢ a * ∏ s, rs (k * u s) ≤ a * (hx 0 (k * (∑ x, u x - w)) * hx 1 (k * w))
  have r {x} (h : 0 ≤ x) : rs (k * x) = exp ((D (k * x) - k * x) / 2) := by simp [D, exp_half, exp_neg, exp_log (by positivity : 0 < 1 + k * x), rs]
  let G (k) := ∑ s, D (k * u s) - D (k * w)
  rw [show hx 1 (k * w) = rs _ from one_div _, show ∏ s, _ = exp (G k / 2) * (hx 0 (k * (∑ s, u s - w)) * rs (k * w)) by
    simp [r, u0, w0, hx, ← exp_sum, ← exp_add, ← sum_div, ← mul_sum, G]; /-> ⊢ (∑ x, D (k * u x) - k * ∑ i, u i) / 2 = (∑ x, D (k * u x) - D (k * w)) / 2 + (-(k * (∑ i, u i - w) / 2) + (D (k * w) - k * w) / 2) -/ ring]
  --> ⊢ a * (rexp (G k / 2) * (hx 0 (k * (∑ s, u s - w)) * rs (k * w))) ≤ a * (hx 0 (k * (∑ x, u x - w)) * rs (k * w))
  have G0 : G 0 = 0 := by simp [G, D]
  have G1 : G 1 = 0 := by simp [G, e]
  obtain rfl | k2 := k1.eq_or_lt; /-> k0 : 0 ≤ 1;  k1 : 1 ≤ 1;  h : 0 ≤ a ∨ 1 = 1;  r : ∀ {x : ℝ}, 0 ≤ x → rs (1 * x) = rexp ((D (1 * x) - 1 * x) / 2)  ⊢ a * (rexp (G 1 / 2) * (hx 0 (1 * (∑ s, u s - w)) * rs (1 * w))) ≤ a * (hx 0 (1 * (∑ x, u x - w)) * rs (1 * w)) -/ simp [G1]
  --> k2 : k < 1
  obtain rfl | k0 := k0.eq_or_lt; /-> k0 : 0 ≤ 0;  k1 : 0 ≤ 1;  h : 0 ≤ a ∨ 0 = 1;  r : ∀ {x : ℝ}, 0 ≤ x → rs (0 * x) = rexp ((D (0 * x) - 0 * x) / 2);  k2 : 0 < 1  ⊢ a * (rexp (G 0 / 2) * (hx 0 (0 * (∑ s, u s - w)) * rs (0 * w))) ≤ a * (hx 0 (0 * (∑ x, u x - w)) * rs (0 * w)) -/ simp [G0]
  --> k0 : 0 < k
  refine mul_le_mul_of_nonneg_left (mul_le_of_le_one_left (by simp [hx, rs]; positivity) (exp_le_one_iff.2 ?_)) (h.resolve_right k2.ne)
  --> ⊢ G k / 2 ≤ 0
  have d {x k} (h : 0 ≤ x) (g : 0 ≤ k) : HasDerivAt (fun k => D (k * x)) (k / (1 + k * w) * (x ^ 2 * ((1 + k * w) / (1 + k * x)))) k :=
    ((hasDerivAt_mul_const x).sub (((hasDerivAt_mul_const x).const_add 1).log (by positivity))).congr_deriv (by field_simp; /-> k0✝ : 0 ≤ k✝;  k1 : k✝ ≤ 1;  h✝ : 0 ≤ a ∨ k✝ = 1;  r : ∀ {x : ℝ}, 0 ≤ x → rs (k✝ * x) = rexp ((D (k✝ * x) - k✝ * x) / 2);  k2 : k✝ < 1;  k0 : 0 < k✝;  x : ℝ;  h : 0 ≤ x;  g : 0 ≤ k  ⊢ x * (1 + x * k - 1) = x ^ 2 * k -/ ring)
  replace d {k} (g : 0 ≤ k) : HasDerivAt G _ k := .sub (.fun_sum fun s _ => d (u0 s) g) (d w0 g)
  --> d : ∀ {k : ℝ}, 0 ≤ k → HasDerivAt G (∑ i, k / (1 + k * w) * (u i ^ 2 * ((1 + k * w) / (1 + k * u i))) - k / (1 + k * w) * (w ^ 2 * ((1 + k * w) / (1 + k * w)))) k
  have m {a b} (h : 0 ≤ a) (g : a < b) := exists_hasDerivAt_eq_slope G _ g (fun x p => (d (h.trans p.1)).continuousAt.continuousWithinAt) fun x p => d (h.trans p.1.le)
  --> m : ∀ {a b : ℝ}, 0 ≤ a → a < b → ∃ c ∈ Set.Ioo a b, ∑ i, c / (1 + c * w) * (u i ^ 2 * ((1 + c * w) / (1 + c * u i))) - c / (1 + c * w) * (w ^ 2 * ((1 + c * w) / (1 + c * w))) = (G b - G a) / (b - a)
  obtain ⟨a, ⟨a0, a1⟩, p⟩ := m le_rfl k0; obtain ⟨b, ⟨b1, -⟩, q⟩ := m k0.le k2
  --> h : 0 ≤ a✝ ∨ k = 1
  --> p : ∑ i, a / (1 + a * w) * (u i ^ 2 * ((1 + a * w) / (1 + a * u i))) - a / (1 + a * w) * (w ^ 2 * ((1 + a * w) / (1 + a * w))) = (G k - G 0) / (k - 0)
  --> a0 : 0 < a;  a1 : a < k;  b : ℝ
  --> q : ∑ i, b / (1 + b * w) * (u i ^ 2 * ((1 + b * w) / (1 + b * u i))) - b / (1 + b * w) * (w ^ 2 * ((1 + b * w) / (1 + b * w))) = (G 1 - G k) / (1 - k)
  --> b1 : k < b
  have b0 := k0.trans b1
  --> b0 : 0 < b
  rw [← mul_sum, ← mul_sub, mul_comm, ← eq_div_iff (by positivity), div_self (by positivity)] at p q
  --> p : ∑ i, u i ^ 2 * ((1 + a * w) / (1 + a * u i)) - w ^ 2 * 1 = (G k - G 0) / (k - 0) / (a / (1 + a * w))
  --> q : ∑ i, u i ^ 2 * ((1 + b * w) / (1 + b * u i)) - w ^ 2 * 1 = (G 1 - G k) / (1 - k) / (b / (1 + b * w))
  have := (p.ge.trans (sub_le_sub_right (sum_le_sum fun s _ => by
    --> s : σ;  x✝ : s ∈ univ
    --> ⊢ u s ^ 2 * ((1 + a * w) / (1 + a * u s)) ≤ u s ^ 2 * ((1 + b * w) / (1 + b * u s))
    specialize u0 s; gcongr _ * ?_; field_simp; nlinarith only [(hi s).trans w1, a1.trans b1]) _) |>.trans q.le : _)
  --> this : (G k - G 0) / (k - 0) / (a / (1 + a * w)) ≤ (G 1 - G k) / (1 - k) / (b / (1 + b * w))
  rw [G0, G1] at this; field_simp at this; simp at this
  --> this : G k * (1 + a * w) * (1 - k) * b ≤ -(k * a * G k * (1 + w * b))
  contrapose! this; replace this : 0 < G k := by linarith only [this]
  --> ⊢ -(k * a * G k * (1 + w * b)) < G k * (1 + a * w) * (1 - k) * b
  exact lt_trans (neg_neg_of_pos (by positivity)) (by positivity)
variable {J W σ : Type} [Fintype J] [DecidableEq J] [Fintype W] [DecidableEq W] [Fintype σ]
lemma swap {f : σ → ℝ → ℝ} {g c} (h : ∀ s, Integrable (f s) γ) (i : Integrable g γ) (k : ∀ x, 𝔼 s, f s x ≤ g x + c * x ^ 2) :
    𝔼 s, ∫ x, f s x ∂γ ≤ ∫ x, g x ∂γ + c := by
  simp only [expect_eq_sum_div_card] at *
  --> k : ∀ (x : ℝ), (∑ s, f s x) / ↑(#univ) ≤ g x + c * x ^ 2
  --> ⊢ (∑ s, ∫ (x : ℝ), f s x ∂γ) / ↑(#univ) ≤ ∫ (x : ℝ), g x ∂γ + c
  rw [← integral_finset_sum _ fun s _ => h s, ← integral_div, ← γ_add i]
  --> ⊢ ∫ (a : ℝ), (∑ i, f i a) / ↑(#univ) ∂γ ≤ ∫ (x : ℝ), g x + c * x ^ 2 ∂γ
  exact integral_mono ((integrable_finset_sum _ fun s _ => h s).div_const _) (i.add (i2.const_mul _)) k
lemma eprod {K} [Field K] [CharZero K] (f : J → σ → K) : 𝔼 o : J → σ, ∏ j, f j (o j) = ∏ j, 𝔼 s, f j s := by
  simp [expect_eq_sum_div_card, Fintype.prod_sum]
def sg (b : Fin 2) : ℝ := 2 * b - 1
lemma ecos (a : J → ℝ) : 𝔼 o : J → Fin 2, cos (∑ j, a j * sg (o j)) = ∏ j, cos (a j) := by
  have := eprod fun j b => Complex.exp ((a j * sg b : ℝ) * .I)
  --> this : 𝔼 o, ∏ j, Complex.exp (↑(a j * sg (o j)) * Complex.I) = ∏ j, 𝔼 s, Complex.exp (↑(a j * sg s) * Complex.I)
  rw [prod_congr rfl (g := fun j => (cos (a j) : ℂ)) (by norm_num [expect_eq_sum_div_card, sg, Complex.cos, add_comm]), ← Complex.ofReal_prod] at this
  --> this : 𝔼 o, ∏ j, Complex.exp (↑(a j * sg (o j)) * Complex.I) = ↑(∏ i, cos (a i))
  refine .trans ?_ (congrArg Complex.re this)
  --> ⊢ 𝔼 o, cos (∑ j, a j * sg (o j)) = (𝔼 o, ∏ j, Complex.exp (↑(a j * sg (o j)) * Complex.I)).re
  simp [← Complex.exp_sum, Complex.exp_re]
lemma esq (a : J → ℝ) : 𝔼 o : J → Fin 2, (∑ j, a j * sg (o j)) ^ 2 = ∑ j, a j ^ 2 := by
  have (i j : J) : 𝔼 o : J → Fin 2, sg (o i) * sg (o j) = if i = j then 1 else 0 := by
    refine .trans (by simp only [prod_mul_distrib]; simp) ((eprod fun l b => (if l = i then sg b else 1) * if l = j then sg b else 1).trans ?_)
    --> ⊢ (∏ j_1, 𝔼 s, (if j_1 = i then sg s else 1) * if j_1 = j then sg s else 1) = if i = j then 1 else 0
    split_ifs with h
    --> h : i = j  ⊢ (∏ j_1, 𝔼 s, (if j_1 = i then sg s else 1) * if j_1 = j then sg s else 1) = 1
    · exact prod_eq_one fun l _ => by subst h; /-> l : J;  x✝ : l ∈ univ  ⊢ (𝔼 s, (if l = i then sg s else 1) * if l = i then sg s else 1) = 1 -/ split <;> norm_num [expect_eq_sum_div_card, sg]
    --> h : ¬i = j  ⊢ (∏ j_1, 𝔼 s, (if j_1 = i then sg s else 1) * if j_1 = j then sg s else 1) = 0
    · exact prod_eq_zero (mem_univ i) (by norm_num [expect_eq_sum_div_card, sg, h])
  simp [sq, sum_mul_sum, expect_sum_comm, mul_mul_mul_comm (a _), ← mul_expect, this]
def X (o : J × W → Fin 2) (j : J) := ∑ w, sg (o (j, w))
lemma X_eq (a : J → ℝ) (o : J × W → Fin 2) : ∑ j, a j * X o j = ∑ j, a j.1 * sg (o j) := by simp [X, Fintype.sum_prod_type, mul_sum]
local notation "V" => (Fintype.card W : ℝ)
lemma one (a : J → ℝ) : 𝔼 o : J × W → Fin 2, exp (-((∑ j, a j * X o j) ^ 2 / 2)) ≤ rs (V * ∑ j, a j ^ 2) + ∑ j, a j ^ 2 := by
  simp only [← γ_cos, X_eq]; rw [← γ_exp (by positivity)]
  --> ⊢ 𝔼 i, ∫ (x : ℝ), cos ((∑ j, a j.1 * sg (i j)) * x) ∂γ ≤ ∫ (x : ℝ), rexp (-((↑(Fintype.card W) * ∑ j, a j ^ 2) * x ^ 2 / 2)) ∂γ + ∑ j, a j ^ 2
  refine swap (fun _ => ib fun _ => abs_cos_le_one _) (ie (by positivity)) fun x => ?_
  --> x : ℝ  ⊢ 𝔼 s, cos ((∑ j, a j.1 * sg (s j)) * x) ≤ … + (∑ j, a j ^ 2) * x ^ 2
  rcases le_total 1 ((∑ j, a j ^ 2) * x ^ 2) with h | h
  --> h : 1 ≤ (∑ j, a j ^ 2) * x ^ 2
  · grw [← h, ← exp_nonneg, zero_add]; /-> ⊢ 𝔼 s, cos ((∑ j, a j.1 * sg (s j)) * x) ≤ 1 -/ exact expect_le univ_nonempty fun _ _ => cos_le_one _
  --> h : (∑ j, a j ^ 2) * x ^ 2 ≤ 1
  refine le_add_of_le_of_nonneg ?_ (by positivity)
  --> ⊢ 𝔼 s, cos ((∑ j, a j.1 * sg (s j)) * x) ≤ rexp (-((↑(Fintype.card W) * ∑ j, a j ^ 2) * x ^ 2 / 2))
  simp only [sum_mul, mul_right_comm _ _ x, ecos, mul_sum, sum_div, ← sum_neg_distrib, exp_sum]
  --> ⊢ ∏ j, cos (a j.1 * x) ≤ ∏ x_1, rexp (-(↑(Fintype.card W) * a x_1 ^ 2 * x ^ 2 / 2))
  refine le_of_abs_le ?_
  --> ⊢ |∏ j, cos (a j.1 * x)| ≤ ∏ x_1, rexp (-(↑(Fintype.card W) * a x_1 ^ 2 * x ^ 2 / 2))
  simp only [Fintype.prod_prod_type, abs_prod]; gcongr with j
  --> j : J;  a✝ : j ∈ univ  ⊢ ∏ x_1, |cos (a j * x)| ≤ rexp (-(↑(Fintype.card W) * a j ^ 2 * x ^ 2 / 2))
  have : (a j * x) ^ 2 ≤ 1 := by grw [← h, mul_pow, ← single_le_sum (fun _ _ => sq_nonneg _) (mem_univ j)]
  rw [show -(V * a j ^ 2 * x ^ 2 / 2) = V * (2 • -((a j * x) ^ 2 / 4)) by ring, exp_nat_mul, exp_nsmul, prod_const, card_univ]
  --> ⊢ |cos (a j * x)| ^ Fintype.card W ≤ (rexp (-((a j * x) ^ 2 / 4)) ^ 2) ^ Fintype.card W
  generalize a j * x = u at this
  --> u : ℝ;  this : u ^ 2 ≤ 1  ⊢ |cos u| ^ Fintype.card W ≤ (rexp (-(u ^ 2 / 4)) ^ 2) ^ Fintype.card W
  have k := cos_bound (sq_le_one_iff_abs_le_one _ |>.1 this)
  --> k : |cos u - (1 - u ^ 2 / 2)| ≤ |u| ^ 4 * (5 / 96)
  rw [abs_le, Even.pow_abs (by decide)] at k
  --> k : -(u ^ 4 * (5 / 96)) ≤ cos u - (1 - u ^ 2 / 2) ∧ cos u - (1 - u ^ 2 / 2) ≤ u ^ 4 * (5 / 96)
  gcongr; grw [← one_sub_le_exp_neg, abs_le]; constructor; all_goals nlinarith [sq_nonneg u]
lemma lin (a : σ → J → ℝ) : 𝔼 o : J × W → Fin 2, exp (-((∑ s, (∑ j, a s j * X o j) ^ 2) / 2)) ≤
    rs (V * ∑ s, ∑ j, a s j ^ 2) + ∑ s, ∑ j, a s j ^ 2 := by
  set S := ∑ s, ∑ j, a s j ^ 2
  --> ⊢ 𝔼 o, rexp (-((∑ s, (∑ j, a s j * X o j) ^ 2) / 2)) ≤ rs (↑(Fintype.card W) * S) + S
  obtain h | h := (by positivity : 0 ≤ S).eq_or_lt
  --> h : 0 = S
  · exact expect_le univ_nonempty fun _ _ => by simp [← h, rs]; /-> x✝¹ : J × W → Fin 2;  x✝ : x✝¹ ∈ univ  ⊢ 0 ≤ (∑ s, (∑ j, a s j * X x✝¹ j) ^ 2) / 2 -/ positivity
  --> h : 0 < S
  let p (s) := (∑ j, a s j ^ 2) / S
  have p0 (s) : 0 ≤ p s := by positivity
  have p1 : ∑ s, p s = 1 := by rw [← sum_div]; /-> ⊢ (∑ i, ∑ j, a i j ^ 2) / S = 1 -/ exact div_self h.ne'
  trans 𝔼 o : J × W → Fin 2, ∑ s, p s * exp (-((∑ j, a s j / √(p s) * X o j) ^ 2 / 2))
  --> ⊢ … ≤ 𝔼 o, ∑ s, p s * rexp (-((∑ j, a s j / √(p s) * X o j) ^ 2 / 2))
  · gcongr with o
    --> o : J × W → Fin 2;  a✝ : o ∈ univ
    --> ⊢ rexp (-((∑ s, (∑ j, a s j * X o j) ^ 2) / 2)) ≤ ∑ s, p s * rexp (-((∑ j, a s j / √(p s) * X o j) ^ 2 / 2))
    refine le_of_eq_of_le ?_ (convexOn_exp.map_sum_le (fun s _ => p0 s) p1 (by simp))
    --> ⊢ rexp (-((∑ s, (∑ j, a s j * X o j) ^ 2) / 2)) = rexp (∑ i, p i • -((∑ j, a i j / √(p i) * X o j) ^ 2 / 2))
    rw [sum_div, ← sum_neg_distrib]; congr! 2 with s
    --> s : σ;  a✝ : s ∈ univ
    --> ⊢ -((∑ j, a s j * X o j) ^ 2 / 2) = p s • -((∑ j, a s j / √(p s) * X o j) ^ 2 / 2)
    simp only [div_mul_eq_mul_div, ← sum_div, div_pow, sq_sqrt (p0 _), smul_eq_mul]
    --> ⊢ -((∑ j, a s j * X o j) ^ 2 / 2) = p s * -((∑ i, a s i * X o i) ^ 2 / p s / 2)
    by_cases z : p s = 0; swap; /-> z : ¬p s = 0 -/ field_simp
    --> z : p s = 0
    simp [p, h.ne', sum_eq_zero_iff_of_nonneg, sq_nonneg] at z; /-> z : ∀ (i : J), a s i = 0 -/ simp [z]
  --> ⊢ 𝔼 o, ∑ s, p s * rexp (-((∑ j, a s j / √(p s) * X o j) ^ 2 / 2)) ≤ rs (↑(Fintype.card W) * S) + S
  rw [expect_sum_comm, ← one_mul (_ + S), ← p1, sum_mul]; gcongr with s
  --> s : σ;  a✝ : s ∈ univ
  --> ⊢ 𝔼 i, p s * rexp (-((∑ j, a s j / √(p s) * X i j) ^ 2 / 2)) ≤ p s * (rs (↑(Fintype.card W) * S) + S)
  by_cases z : p s = 0; /-> z : p s = 0 -/ simp [z]
  --> z : ¬p s = 0
  grw [← mul_expect, one, show ∑ j, _ = S by simp only [div_pow, ← sum_div, sq_sqrt (p0 _), div_eq_iff z]; unfold p; /-> ⊢ ∑ i, a s i ^ 2 = S * ((∑ j, a s j ^ 2) / S) -/ field_simp]
lemma orth (hV : Fintype.card W = 4096) (a : σ → J → ℝ) {l : σ → ℝ} (l0 : ∀ s, 0 ≤ l s) (e : ∀ x : σ → ℝ, ∑ j, (∑ s, a s j * x s) ^ 2 = ∑ s, l s * x s ^ 2) :
    |𝔼 o : J × W → Fin 2, exp (-((∑ s, (∑ j, a s j * X o j) ^ 2) / 2)) - ∏ s, rs (V * l s)| ≤ (∑ s, l s) / 3 := by
  have i (t : σ → ℝ) : Integrable (fun x : σ → ℝ => cos (∑ s, t s * x s)) (.pi fun _ => γ) := .of_bound (Continuous.aestronglyMeasurable (by fun_prop)) 1 (by simp [abs_cos_le_one])
  --> i : ∀ (t : σ → ℝ), Integrable (fun x => cos (∑ s, t s * x s)) (Measure.pi fun x => γ)
  have k (s) (_ : s ∈ univ) := integrable_comp_eval (μ := fun _ => γ) (i := s) (i2.const_mul (l s))
  --> k : ∀ s ∈ univ, Integrable (fun x => l s * x s ^ 2) (Measure.pi fun x => γ)
  simp only [← γ_cos', ← γ_exp (mul_nonneg (Nat.cast_nonneg _) (l0 _)), expect_eq_sum_div_card]
  --> ⊢ |(∑ i, ∫ (x : σ → ℝ), cos (∑ s, (∑ j, a s j * X i j) * x s) ∂Measure.pi fun x => γ) / ↑(#univ) - ∏ x, ∫ (x_1 : ℝ), rexp (-(↑(Fintype.card W) * l x * x_1 ^ 2 / 2)) ∂γ| ≤ (∑ s, l s) / 3
  rw [← integral_finset_sum _ fun _ _ => i _, ← integral_div, ← integral_fintype_prod_eq_prod, ← integral_sub ((integrable_finset_sum _ fun _ _ => i _).div_const _) (.fintype_prod fun s => ie (mul_nonneg (Nat.cast_nonneg _) (l0 s)))]
  --> ⊢ |∫ (a_1 : σ → ℝ), (∑ i, cos (∑ s, (∑ j, a s j * X i j) * a_1 s)) / ↑(#univ) - ∏ i, rexp (-(↑(Fintype.card W) * l i * a_1 i ^ 2 / 2)) ∂Measure.pi fun x => γ| ≤ (∑ s, l s) / 3
  refine (norm_integral_le_of_norm_le (G := ℝ) ((integrable_finset_sum _ k).div_const 3) (.of_forall fun x => ?_)).trans_eq ?_; swap
  --> ⊢ (∫ (x : σ → ℝ), (∑ i, l i * x i ^ 2) / 3 ∂Measure.pi fun x => γ) = (∑ s, l s) / 3
  · rw [integral_div, integral_finset_sum _ k]; congr! 2 with s
    --> s : σ;  a✝ : s ∈ univ  ⊢ (∫ (a : σ → ℝ), l s * a s ^ 2 ∂Measure.pi fun x => γ) = l s
    rw [integral_comp_eval (μ := fun _ => γ) (i2.const_mul _).1]; /-> ⊢ ∫ (x : ℝ), l s * x ^ 2 ∂γ = l s -/ simpa using γ_add (integrable_const 0) (l s)
  --> x : σ → ℝ
  --> ⊢ ‖(∑ i, cos (∑ s, (∑ j, a s j * X i j) * x s)) / ↑(#univ) - ∏ i, rexp (-(↑(Fintype.card W) * l i * x i ^ 2 / 2))‖ ≤ (∑ i, l i * x i ^ 2) / 3
  simp only [← expect_eq_sum_div_card, ← exp_sum, sum_neg_distrib, ← sum_div, mul_assoc, ← mul_sum, ← e,
    sum_mul, mul_left_comm _ (X _ _), sum_comm (γ := σ)]
  --> ⊢ ‖𝔼 x_1, cos (∑ x_2, X x_1 x_2 * ∑ i, a i x_2 * x i) - rexp (-((↑(Fintype.card W) * ∑ j, (∑ s, a s j * x s) ^ 2) / 2))‖ ≤ (∑ j, (∑ s, a s j * x s) ^ 2) / 3
  simp only [mul_comm (X _ _), X_eq, ecos]
  --> ⊢ ‖∏ j, cos (∑ i, a i j.1 * x i) - …‖ ≤ (∑ j, (∑ s, a s j * x s) ^ 2) / 3
  rw [mul_div_assoc, ← mul_neg, exp_nat_mul, sum_div, ← sum_neg_distrib, exp_sum, ← prod_pow]; simp only [Fintype.prod_prod_type, prod_const, card_univ, hV, sum_div]
  --> ⊢ ‖∏ x_1, cos (∑ x_2, a x_2 x_1 * x x_2) ^ 4096 - ∏ x_1, rexp (-((∑ s, a s x_1 * x s) ^ 2 / 2)) ^ 4096‖ ≤ ∑ i, (∑ s, a s i * x s) ^ 2 / 3
  have {f g : J → ℝ} (p : ∀ j, |f j| ≤ 1) (q : ∀ j, |g j| ≤ 1) (A) : ‖∏ j ∈ A, f j - ∏ j ∈ A, g j‖ ≤ ∑ j ∈ A, |f j - g j| := by
    induction' A using cons_induction with s A _ ih; /-> ⊢ ‖∏ j ∈ ∅, f j - ∏ j ∈ ∅, g j‖ ≤ ∑ j ∈ ∅, |f j - g j| -/ simp
    --> s : J;  h✝ : s ∉ A;  ih : ‖∏ j ∈ A, f j - ∏ j ∈ A, g j‖ ≤ ∑ j ∈ A, |f j - g j|
    --> ⊢ ‖∏ j ∈ cons s A h✝, f j - ∏ j ∈ cons s A h✝, g j‖ ≤ ∑ j ∈ cons s A h✝, |f j - g j|
    grw [sum_cons, ← ih, prod_cons, prod_cons, norm_sub_le_norm_sub_add_norm_sub _ (g s * ∏ j ∈ A, f j), ← sub_mul, ← mul_sub]; simp; grw [p, q s]; /-> ⊢ |f s - g s| * ∏ x ∈ A, 1 + 1 * |∏ x ∈ A, f x - ∏ x ∈ A, g x| ≤ |f s - g s| + |∏ x ∈ A, f x - ∏ x ∈ A, g x| -/ simp
  grw [this, cosV] <;> intro <;> rw [abs_pow] <;> apply pow_le_one₀ (abs_nonneg _); exact abs_cos_le_one _; simp; /-> j✝ : J  ⊢ 0 ≤ (∑ s, a s j✝ * x s) ^ 2 / 2 -/ positivity
open Matrix in lemma diag (a : Matrix σ J ℝ) : ∃ (b : σ → J → ℝ) (l : σ → ℝ), (∀ s, 0 ≤ l s) ∧ ∑ s, l s = ∑ s, ∑ j, a s j ^ 2 ∧
    (∀ x : J → ℝ, ∑ s, (∑ j, a s j * x j) ^ 2 = ∑ s, (∑ j, b s j * x j) ^ 2) ∧ ∀ x : σ → ℝ, ∑ j, (∑ s, b s j * x s) ^ 2 = ∑ s, l s * x s ^ 2 := by
  classical
  have p := posSemidef_self_mul_conjTranspose a
  --> p : (a * aᴴ).PosSemidef
  obtain ⟨U, e⟩ : ∃ U : Matrix σ σ ℝ, p.1.eigenvectorUnitary.1 = U := ⟨_, rfl⟩
  have k {σ J : Type} [Fintype σ] [Fintype J] (a : Matrix σ J ℝ) (x : J → ℝ) : ∑ s, (∑ j, a s j * x j) ^ 2 = x ⬝ᵥ (aᴴ * a) *ᵥ x := by
    rw [← mulVec_mulVec, dotProduct_mulVec]; simp [vecMul_transpose, sq]; /-> ⊢ ∑ x_1, (∑ j, a x_1 j * x j) * ∑ j, a x_1 j * x j = a *ᵥ x ⬝ᵥ a *ᵥ x -/ rfl
  refine ⟨star U * a, _, p.eigenvalues_nonneg, p.1.trace_eq_sum_eigenvalues.symm.trans (by simp only [sq]; rfl), fun x => ?_, fun x => (k (star U * a)ᴴ x).trans ?_⟩
  --> x : J → ℝ  ⊢ ∑ s, (∑ j, a s j * x j) ^ 2 = ∑ s, (∑ j, (star U * a) s j * x j) ^ 2
  · rw [k, k, conjTranspose_mul, Matrix.mul_assoc, ← Matrix.mul_assoc (star _)ᴴ, ← star_eq_conjTranspose]; /-> ⊢ x ⬝ᵥ (aᴴ * a) *ᵥ x = x ⬝ᵥ (aᴴ * (star (star U) * star U * a)) *ᵥ x -/ simp [← e]
  --> x : σ → ℝ  ⊢ x ⬝ᵥ ((star U * a)ᴴᴴ * (star U * a)ᴴ) *ᵥ x = ∑ s, ⋯.eigenvalues s * x s ^ 2
  rw [show _ * _ = _ from .trans (by simp [Matrix.mul_assoc, ← e]; rfl) p.1.conjStarAlgAut_star_eigenvectorUnitary]
  --> ⊢ x ⬝ᵥ diagonal (RCLike.ofReal ∘ ⋯.eigenvalues) *ᵥ x = ∑ s, ⋯.eigenvalues s * x s ^ 2
  simp [dotProduct, mulVec_diagonal, sq, mul_left_comm]
structure Tf where
  (n : ℕ) (a k : ℕ → ℝ)
  k0 : 0 < k 0
  ok : ∀ i < n, 0 ≤ k i ∧ (i = 0 ∨ k i ≤ k 0 ∧ 0 ≤ a i)
def Tf.ev (f : Tf) (e) (c w : ℝ) := ∑ i ∈ range f.n, f.a i * (hx 0 (f.k i * c) * hx e (f.k i * w))
def Tf.E (f : Tf) := ∑ i ∈ range f.n, |f.a i| * f.k i
variable [Nonempty σ]
lemma Tf.lin (f : Tf) (hV : Fintype.card W = 4096) (a : σ → J → ℝ) {t : ℝ} (t0 : 0 ≤ t) : ∃ c ≥ 0, ∃ w ≥ 0, c + w = V * t * ∑ s, ∑ j, a s j ^ 2 ∧
    𝔼 o : J × W → Fin 2, f.ev 0 (t * ∑ s, (∑ j, a s j * X o j) ^ 2) 0 ≤ f.ev 1 c w + f.E * (t / 3 * ∑ s, ∑ j, a s j ^ 2) := by
  obtain ⟨b, l, l0, e, p, q⟩ := diag a
  --> b : σ → J → ℝ;  l : σ → ℝ;  l0 : ∀ (s : σ), 0 ≤ l s;  e : ∑ s, l s = ∑ s, ∑ j, a s j ^ 2
  --> p : ∀ (x : J → ℝ), ∑ s, (∑ j, a s j * x j) ^ 2 = ∑ s, (∑ j, b s j * x j) ^ 2
  --> q : ∀ (x : σ → ℝ), ∑ j, (∑ s, b s j * x s) ^ 2 = ∑ s, l s * x s ^ 2
  have T := f.k0
  --> T : 0 < f.k 0
  obtain ⟨c, c0, w, w0, g, h⟩ := spike fun s => mul_nonneg (by positivity : 0 ≤ V * t * f.k 0) (l0 s)
  --> c : ℝ;  c0 : c ≥ 0;  w : ℝ;  w0 : w ≥ 0;  g : c + w = ∑ s, ↑(Fintype.card W) * t * f.k 0 * l s
  --> h : ∀ (k a : ℝ), 0 ≤ k → k ≤ 1 → 0 ≤ a ∨ k = 1 → a * ∏ s, rs (k * (↑(Fintype.card W) * t * f.k 0 * l s)) ≤ a * (hx 0 (k * c) * hx 1 (k * w))
  simp only [p, ← e]
  --> ⊢ ∃ c ≥ 0, ∃ w ≥ 0, c + w = ↑(Fintype.card W) * t * ∑ s, l s ∧ 𝔼 i, f.ev 0 (t * ∑ s, (∑ j, b s j * X i j) ^ 2) 0 ≤ f.ev 1 c w + f.E * (t / 3 * ∑ s, l s)
  refine ⟨c / f.k 0, by positivity, w / f.k 0, by positivity, by rw [← add_div, g, ← mul_sum]; field_simp, ?_⟩
  --> ⊢ 𝔼 i, f.ev 0 (t * ∑ s, (∑ j, b s j * X i j) ^ 2) 0 ≤ f.ev 1 (c / f.k 0) (w / f.k 0) + f.E * (t / 3 * ∑ s, l s)
  unfold ev E; rw [expect_sum_comm, sum_mul, ← sum_add_distrib]; gcongr with i hi
  --> i : ℕ;  hi : i ∈ range f.n
  --> ⊢ 𝔼 i_1, f.a i * (hx 0 (f.k i * (t * ∑ s, (∑ j, b s j * X i_1 j) ^ 2)) * hx 0 (f.k i * 0)) ≤ f.a i * (hx 0 (f.k i * (c / f.k 0)) * hx 1 (f.k i * (w / f.k 0))) + |f.a i| * f.k i * (t / 3 * ∑ s, l s)
  obtain ⟨k0, k⟩ := f.ok i (mem_range.1 hi)
  --> k0 : 0 ≤ f.k i;  k : i = 0 ∨ f.k i ≤ f.k 0 ∧ 0 ≤ f.a i
  have z := mul_nonneg k0 t0
  --> z : 0 ≤ f.k i * t
  have := orth hV (√(f.k i * t) * b · ·) (fun s => mul_nonneg z (l0 s)) (by simp only [mul_assoc, ← mul_sum, mul_pow, sq_sqrt z, q]; /-> ⊢ ∀ (x : σ → ℝ), True -/ simp)
  --> this : |𝔼 o, rexp (-((∑ s, (∑ j, √(f.k i * t) * b s j * X o j) ^ 2) / 2)) - ∏ s, rs (↑(Fintype.card W) * (f.k i * t * l s))| ≤ (∑ s, f.k i * t * l s) / 3
  replace this := (le_abs_self _).trans ((abs_mul (f.a i) _).trans_le (mul_le_mul_of_nonneg_left this (abs_nonneg _)))
  --> this : f.a i * (… - …) ≤ |f.a i| * ((∑ s, f.k i * t * l s) / 3)
  specialize h (f.k i / f.k 0) (f.a i) (by positivity) ((div_le_one T).2 (by rcases k with rfl | k; rfl; exact k.1)) (by rcases k with k | k <;> simp [k, T.ne'])
  --> h : f.a i * ∏ s, rs (f.k i / f.k 0 * …) ≤ f.a i * (hx 0 (f.k i / f.k 0 * c) * hx 1 (f.k i / f.k 0 * w))
  simp only [show ∀ x, f.k i / f.k 0 * (V * t * f.k 0 * x) = V * (f.k i * (t * x)) by intro; field_simp] at h
  --> h : f.a i * ∏ x, rs (↑(Fintype.card W) * (f.k i * (t * l x))) ≤ …
  simp only [mul_assoc, ← mul_sum, mul_pow, sq_sqrt z, div_mul_eq_mul_div (f.k i), mul_div_assoc] at this h
  --> this : f.a i * (𝔼 i_1, rexp (-(f.k i * (t * ((∑ i, (∑ i_2, b i i_2 * X i_1 i_2) ^ 2) / 2)))) - ∏ x, rs (↑(Fintype.card W) * (f.k i * (t * l x)))) ≤ |f.a i| * (f.k i * (t * ((∑ i, l i) / 3)))
  --> h : … ≤ f.a i * (hx 0 (f.k i * (c / f.k 0)) * hx 1 (f.k i * (w / f.k 0)))
  simp only [← mul_expect, hx, if_true, mul_zero, zero_div, neg_zero, exp_zero, mul_one, mul_div_assoc] at h ⊢; /-> h : … ≤ f.a i * (rexp (-(f.k i * (c / f.k 0 / 2))) * if 1 = 0 then rexp (-(f.k i * (w / f.k 0 / 2))) else 1 / √(1 + f.k i * (w / f.k 0)))  ⊢ f.a i * 𝔼 i_1, rexp (-(f.k i * (t * ((∑ s, (∑ j, b s j * X i_1 j) ^ 2) / 2)))) ≤ f.a i * (rexp (-(f.k i * (c / f.k 0 / 2))) * if 1 = 0 then rexp (-(f.k i * (w / f.k 0 / 2))) else 1 / √(1 + f.k i * (w / f.k 0))) + … -/ linarith only [this, h]
def Good (f g : Tf) (M ρ : ℝ) := ∀ c ≥ 0, ∀ w ≥ 0, f.ev 1 c w ≤ g.ev 0 c w ∧ (1 < c + w → c + w ≤ M → g.ev 1 c w + (f.E + g.E) * (c + w) / 12288 ≤ ρ)
lemma Good.bil [Nonempty J] {f g M ρ t} (G : Good f g M ρ) (hV : Fintype.card W = 4096) (r : σ → J → J → ℝ) (t0 : 0 ≤ t) (h : V * (V * t) * ∑ s, ∑ i, ∑ j, r s i j ^ 2 ∈ Set.Ioc 1 M) :
    𝔼 y : J × W → Fin 2, 𝔼 x : J × W → Fin 2, f.ev 0 (t * ∑ s, (∑ i, (∑ j, r s i j * X y j) * X x i) ^ 2) 0 ≤ ρ := by
  have k (a : σ → J → ℝ) : 𝔼 x : J × W → Fin 2, f.ev 0 (t * ∑ s, (∑ i, a s i * X x i) ^ 2) 0 ≤ g.ev 0 (V * t * ∑ s, ∑ j, a s j ^ 2) 0 + f.E * (t / 3 * ∑ s, ∑ j, a s j ^ 2) := by
    obtain ⟨c, c0, w, w0, e, p⟩ := f.lin hV a t0
    --> c : ℝ;  c0 : c ≥ 0;  w : ℝ;  w0 : w ≥ 0;  e : c + w = ↑(Fintype.card W) * t * ∑ s, ∑ j, a s j ^ 2
    --> p : 𝔼 o, f.ev 0 (t * ∑ s, (∑ j, a s j * X o j) ^ 2) 0 ≤ f.ev 1 c w + f.E * (t / 3 * ∑ s, ∑ j, a s j ^ 2)
    grw [p, ← e, (G c c0 w w0).1]; /-> ⊢ g.ev 0 c w + f.E * (t / 3 * ∑ s, ∑ j, a s j ^ 2) ≤ g.ev 0 (c + w) 0 + f.E * (t / 3 * ∑ s, ∑ j, a s j ^ 2) -/ simp [Tf.ev, hx, ← exp_add, mul_add, add_div, add_comm]
  obtain ⟨c, c0, w, w0, e, p⟩ := g.lin hV (Function.uncurry r) (t := V * t) (by positivity)
  --> c : ℝ;  c0 : c ≥ 0;  w : ℝ;  w0 : w ≥ 0
  --> e : c + w = ↑(Fintype.card W) * (↑(Fintype.card W) * t) * ∑ s, ∑ j, Function.uncurry r s j ^ 2
  --> p : 𝔼 o, g.ev 0 (↑(Fintype.card W) * t * ∑ s, (∑ j, Function.uncurry r s j * X o j) ^ 2) 0 ≤ g.ev 1 c w + g.E * (↑(Fintype.card W) * t / 3 * ∑ s, ∑ j, Function.uncurry r s j ^ 2)
  simp only [Fintype.sum_prod_type, Function.uncurry] at e p; rw [← e] at h
  --> h : c + w ∈ Set.Ioc 1 M
  --> e : c + w = ↑(Fintype.card W) * (↑(Fintype.card W) * t) * ∑ x, ∑ x_1, ∑ x_2, r x x_1 x_2 ^ 2
  --> p : 𝔼 i, g.ev 0 (↑(Fintype.card W) * t * ∑ x, ∑ x_1, (∑ x_2, r x x_1 x_2 * X i x_2) ^ 2) 0 ≤ g.ev 1 c w + g.E * (↑(Fintype.card W) * t / 3 * ∑ x, ∑ x_1, ∑ x_2, r x x_1 x_2 ^ 2)
  grw [expect_le_expect fun y _ => k _, expect_add_distrib, p, ← (G c c0 w w0).2 h.1 h.2, e]
  --> ⊢ g.ev 1 c w + g.E * (↑(Fintype.card W) * t / 3 * ∑ x, ∑ x_1, ∑ x_2, r x x_1 x_2 ^ 2) + 𝔼 i, f.E * (t / 3 * ∑ s, ∑ j, (∑ j_1, r s j j_1 * X i j_1) ^ 2) ≤ g.ev 1 c w + (f.E + g.E) * (↑(Fintype.card W) * (↑(Fintype.card W) * t) * ∑ x, ∑ x_1, ∑ x_2, r x x_1 x_2 ^ 2) / 12288
  simp only [← mul_expect, expect_sum_comm, X_eq, esq]; simp [Fintype.sum_prod_type, ← mul_sum, hV]; /-> ⊢ g.ev 1 c w + g.E * (4096 * t / 3 * ∑ x, ∑ x_1, ∑ x_2, r x x_1 x_2 ^ 2) + f.E * (t / 3 * (4096 * ∑ i, ∑ i_1, ∑ i_2, r i i_1 i_2 ^ 2)) ≤ g.ev 1 c w + (f.E + g.E) * (4096 * (4096 * t) * ∑ x, ∑ x_1, ∑ x_2, r x x_1 x_2 ^ 2) / 12288 -/ linarith only
def psi (m : ℝ) := ∫ x, rs (m * x ^ 2) ∂γ
lemma ir {m : ℝ} (h : 0 ≤ m) : Integrable (fun x => rs (m * x ^ 2)) γ := ib (fun _ => rs1 (by positivity)) (by unfold rs; /-> ⊢ Measurable fun x => (√(1 + m * x ^ 2))⁻¹ -/ fun_prop)
lemma bil (r : σ → J → J → ℝ) {S} (e : S = ∑ s, ∑ i, ∑ j, r s i j ^ 2) : 𝔼 y : J × W → Fin 2, 𝔼 x : J × W → Fin 2,
    exp (-((∑ s, (∑ i, (∑ j, r s i j * X y j) * X x i) ^ 2) / 2)) ≤ psi (V * V * S) + V * S + V * S := by
  have : 0 ≤ S := by rw [e]; /-> ⊢ 0 ≤ ∑ s, ∑ i, ∑ j, r s i j ^ 2 -/ positivity
  grw [expect_le_expect fun y _ => lin _, expect_add_distrib]
  --> ⊢ 𝔼 i, rs (↑(Fintype.card W) * ∑ s, ∑ j, (∑ j_1, r s j j_1 * X i j_1) ^ 2) + 𝔼 i, ∑ s, ∑ j, (∑ j_1, r s j j_1 * X i j_1) ^ 2 ≤ …
  refine add_le_add ?_ (by simp only [expect_sum_comm, X_eq, esq]; /-> ⊢ ∑ x, ∑ x_1, ∑ j, r x x_1 j.1 ^ 2 ≤ ↑(Fintype.card W) * S -/ simp [e, Fintype.sum_prod_type, mul_sum])
  --> ⊢ 𝔼 i, rs (↑(Fintype.card W) * ∑ s, ∑ j, (∑ j_1, r s j j_1 * X i j_1) ^ 2) ≤ psi (↑(Fintype.card W) * ↑(Fintype.card W) * S) + ↑(Fintype.card W) * S
  rw [expect_congr rfl fun _ _ => (γ_exp (by positivity)).symm]
  --> ⊢ 𝔼 i, ∫ (x : ℝ), rexp (-(… * x ^ 2 / 2)) ∂γ ≤ …
  refine swap (fun _ => ie (by positivity)) (ir (by positivity)) fun x => ?_
  --> x : ℝ
  --> ⊢ 𝔼 s, rexp (-((↑(Fintype.card W) * ∑ s_1, ∑ j, (∑ j_1, r s_1 j j_1 * X s j_1) ^ 2) * x ^ 2 / 2)) ≤ rs (… * S * x ^ 2) + ↑(Fintype.card W) * S * x ^ 2
  have := lin (W := W) fun (s : σ × J) j => √V * x * r s.1 s.2 j
  --> this : 𝔼 o, rexp (-((∑ s, (∑ j, √↑(Fintype.card W) * x * r s.1 s.2 j * X o j) ^ 2) / 2)) ≤ rs (↑(Fintype.card W) * ∑ s, ∑ j, (√↑(Fintype.card W) * x * r s.1 s.2 j) ^ 2) + ∑ s, ∑ j, (√↑(Fintype.card W) * x * r s.1 s.2 j) ^ 2
  simp [mul_assoc, ← mul_sum, mul_pow, Fintype.sum_prod_type, ← e] at this
  --> this : 𝔼 i, rexp (-(↑(Fintype.card W) * (x ^ 2 * ∑ x, ∑ x_1, (∑ x_2, r x x_1 x_2 * X i x_2) ^ 2) / 2)) ≤ rs (↑(Fintype.card W) * (↑(Fintype.card W) * (x ^ 2 * S))) + ↑(Fintype.card W) * (x ^ 2 * S)
  simpa only [mul_comm, mul_left_comm, mul_assoc] using this

lemma psi_le {m : ℝ} (h : 0 ≤ m) (n) : psi m ≤ 1 - (∑ i ∈ range n, ga ((i + 1) / 2000) * (1 - rs (m * (i / 2000) ^ 2))) / 1000 := by
  let f (x) := ga x * (1 - rs (m * x ^ 2))
  have r (x) : 0 ≤ 1 - rs (m * x ^ 2) := sub_nonneg.2 (le_of_abs_le (rs1 (by positivity)))
  have i : Integrable f := ((integrable_exp_neg_mul_sq one_half_pos).div_const _).mul_bdd (c := 1)
    (Measurable.aestronglyMeasurable (by unfold rs; fun_prop)) (.of_forall fun x => by rw [norm_of_nonneg (r x)]; /-> x : ℝ  ⊢ 1 - rs (m * x ^ 2) ≤ 1 -/ simp [rs])
  have a := integral_comp_abs (f := f)
  --> a : ∫ (x : ℝ), f |x| = 2 * ∫ (x : ℝ) in Set.Ioi 0, f x
  rw [show (fun x => f |x|) = f by simp [f, ga], ← γ_eq, integral_sub (by simp) (ir h)] at a
  --> a : ∫ (a : ℝ), 1 ∂γ - ∫ (a : ℝ), rs (m * a ^ 2) ∂γ = 2 * ∫ (x : ℝ) in Set.Ioi 0, f x
  have b := intervalIntegral.sum_integral_adjacent_intervals (a := (· / 2000)) (n := n) fun _ _ => i.intervalIntegrable
  --> b : ∑ k ∈ range n, ∫ (x : ℝ) in ↑k / 2000..↑(k + 1) / 2000, f x = ∫ (x : ℝ) in ↑0 / 2000..↑n / 2000, f x
  rw [Nat.cast_zero, zero_div, intervalIntegral.integral_of_le (by positivity)] at b
  --> b : ∑ k ∈ range n, ∫ (x : ℝ) in ↑k / 2000..↑(k + 1) / 2000, f x = ∫ (x : ℝ) in Set.Ioc 0 (↑n / 2000), f x ∂volume
  replace b := b.trans_le (setIntegral_mono_set i.integrableOn (.of_forall fun x => mul_nonneg (ga0 x) (r x)) (Set.Ioc_subset_Ioi_self).eventuallyLE)
  --> b : ∑ k ∈ range n, ∫ (x : ℝ) in ↑k / 2000..↑(k + 1) / 2000, f x ≤ ∫ (x : ℝ) in Set.Ioi 0, f x ∂volume
  simp at a
  --> a : 1 - ∫ (a : ℝ), rs (m * a ^ 2) ∂γ = 2 * ∫ (x : ℝ) in Set.Ioi 0, f x
  suffices (∑ i ∈ range n, ga ((i + 1) / 2000) * (1 - rs (m * (i / 2000) ^ 2))) / 2000 ≤ _ by unfold psi; /-> this : (∑ i ∈ range n, ga ((↑i + 1) / 2000) * (1 - rs (m * (↑i / 2000) ^ 2))) / 2000 ≤ ?m.458  ⊢ ∫ (x : ℝ), rs (m * x ^ 2) ∂γ ≤ … -/ linarith [le_trans this b]
  --> ⊢ … / 2000 ≤ ∑ k ∈ range n, ∫ (x : ℝ) in ↑k / 2000..↑(k + 1) / 2000, f x
  rw [sum_div]; gcongr with k
  --> k : ℕ;  a✝ : k ∈ range n
  --> ⊢ ga ((↑k + 1) / 2000) * (1 - rs (m * (↑k / 2000) ^ 2)) / 2000 ≤ ∫ (x : ℝ) in ↑k / 2000..↑(k + 1) / 2000, f x
  refine le_trans ?_ (intervalIntegral.integral_mono_on (f := fun _ => ga ((k + 1) / 2000) * (1 - rs (m * (k / 2000) ^ 2))) (by gcongr; simp) (by simp) i.intervalIntegrable fun x ⟨a, b⟩ => ?_)
  --> ⊢ … ≤ ∫ (u : ℝ) in ↑k / 2000..↑(k + 1) / 2000, ga ((↑k + 1) / 2000) * (1 - rs (m * (↑k / 2000) ^ 2))
  · simp; /-> ⊢ … ≤ ga ((↑k + 1) / 2000) * ((↑k + 1) / 2000 - ↑k / 2000 - ((↑k + 1) / 2000 - ↑k / 2000) * rs (m * (↑k / 2000) ^ 2)) -/ linarith only
  --> x : ℝ;  x✝ : x ∈ Set.Icc (↑k / 2000) (↑(k + 1) / 2000);  a : ↑k / 2000 ≤ x;  b : x ≤ ↑(k + 1) / 2000
  --> ⊢ ga ((↑k + 1) / 2000) * (1 - rs (m * (↑k / 2000) ^ 2)) ≤ f x
  have : 0 ≤ x := le_trans (by positivity) a
  push_cast at b
  --> b : x ≤ (↑k + 1) / 2000
  exact mul_le_mul (by simp only [ga, neg_mul]; gcongr) (by unfold rs; gcongr) (r _) (ga0 _)

open Chance
lemma markov {Ω} [Fintype Ω] {M} (M0 : 0 < M) (e : J → ℕ) (he : e.Injective) (o : Draw → Ω) (f : Ω → ℝ) (f0 : ∀ o, 0 ≤ f o) {P : Draw → Prop}
    (c : Fintype.card Ω = M ^ Fintype.card J) (ho : ∀ d d', o d = o d' → ∀ j, randint d (e j) M = randint d' (e j) M)
    (h : ∀ d, P d → 1 ≤ f (o d)) : law.real {d | P d} ≤ 𝔼 o, f o := by
  grw [show {d | P d} = ⋃ w, {d | o d = w ∧ P d} by ext; simp, measureReal_iUnion_fintype_le, expect_eq_sum_div_card, sum_div]
  --> ⊢ ∑ p, law.real {d | o d = p ∧ P d} ≤ ∑ i, f i / ↑(#univ)
  gcongr with w
  --> w : Ω;  a✝ : w ∈ univ  ⊢ law.real {d | o d = w ∧ P d} ≤ f w / ↑(#univ)
  obtain k | ⟨d, rfl, k⟩ := {d | o d = w ∧ P d}.eq_empty_or_nonempty
  --> k : {d | o d = w ∧ P d} = ∅
  · simpa [k] using div_nonneg (f0 w) (by simp)
  --> d : Draw;  k : P d;  a✝ : o d ∈ univ  ⊢ law.real {d_1 | o d_1 = o d ∧ P d_1} ≤ f (o d) / ↑(#univ)
  have := congrArg ENNReal.toReal <| ((indep_uniform.precomp he).comp (fun _ u => ⌊M * u⌋₊ % M) fun _ =>
    (measurable_from_nat (f := … (left out)
    (s := fun j => {x | randint x (e j) M = randint d (e j) M}) fun j => ⟨{_}, trivial, rfl⟩
  --> this : (law (⋂ i, {x | randint x (e i) M = randint d (e i) M})).toReal = (∏ i, law {x | randint x (e i) M = randint d (e i) M}).toReal
  simp only [ENNReal.toReal_prod, ← measureReal_def, law_randint _ (randint_lt _ _ M0)] at this
  --> this : law.real (⋂ i, {x | randint x (e i) M = randint d (e i) M}) = ∏ i, 1 / ↑M
  grw [← h d k]
  --> ⊢ law.real {d_1 | o d_1 = o d ∧ P d_1} ≤ 1 / ↑(#univ)
  exact (measureReal_mono fun x h => Set.mem_iInter.2 (ho _ _ h.1)).trans (this.le.trans (by simp [c]))

variable (u v : ℕ)
def rx (d : Draw) (j : ℕ) := ∑ w ∈ range u, ∑ b ∈ range v, randint d (w + u * j) (2 ^ v) / 2 ^ b % 2
def rX (d : Draw) (q i s j : ℕ) : ℝ := 2 * rx u v d (j + q * (s + 2 * i)) - 4096
variable (σ) in def Law (Z : Draw → ℕ → ℝ) (S : ℝ) := u * v = 4096 ∧ ∃ (q : ℕ) (r : σ → Fin q → Fin q → ℝ), S = ∑ s, ∑ a, ∑ b, r s a b ^ 2 ∧
  Z = fun d i => ∑ s, (∑ a, (∑ b, r s a b * rX u v d q i 1 b) * rX u v d q i 0 a) ^ 2
variable {u v} {P : Draw → Prop} {q m : ℕ} {Z : Draw → ℕ → ℝ} {S τ μ B p : ℝ}
lemma iid (uv : u * v = 4096) (r : σ → Fin q → Fin q → ℝ) (f : ℝ → ℝ) (f0 : ∀ z ≥ 0, 0 ≤ f z) (B0 : 0 ≤ B)
    (b : 𝔼 y : Fin q × Fin u × Fin v → Fin 2, 𝔼 x : Fin q × Fin u × Fin v → Fin 2, f (∑ s, (∑ i, (∑ j, r s i j * X y j) * X x i) ^ 2) ≤ p)
    (h : ∀ d, P d → 1 ≤ B * ∏ i : Fin m, f (∑ s, (∑ a, (∑ b, r s a b * rX u v d q i 1 b) * rX u v d q i 0 a) ^ 2)) : law.real {d | P d} ≤ B * p ^ m := by
  rify at uv
  --> uv : ↑u * ↑v = 4096
  let o (d) (i s : ℕ) (j : Fin q × Fin u × Fin v) : Fin 2 := finFunctionFinEquiv.symm ⟨_, randint_lt d (j.2.1 + u * (j.1 + q * (s + 2 * i))) (n := 2 ^ v) (by simp)⟩ j.2.2
  have x (d i s j) : X (o d i s) j = rX u v d q i s j := by
    simp only [X, sg, o, finFunctionFinEquiv_symm_apply_val, Fintype.sum_prod_type, sum_sub_distrib, ← mul_sum, rX, rx, sum_range, Nat.cast_sum]; /-> ⊢ 2 * ∑ x, ∑ x_1, ↑(randint d (↑x + u * (↑j + q * (s + 2 * i))) (2 ^ v) / 2 ^ ↑x_1 % 2) - ∑ x, ∑ y, 1 = 2 * ∑ x, ∑ x_1, ↑(randint d (↑x + u * (↑j + q * (s + 2 * i))) (2 ^ v) / 2 ^ ↑x_1 % 2) - 4096 -/ simp [uv]
  grw [← b]; swap; /-> ⊢ 0 ≤ 𝔼 y, 𝔼 x, f (∑ s, (∑ i, (∑ j, r s i j * X y j) * X x i) ^ 2) -/ exact expect_nonneg fun _ _ => expect_nonneg fun _ _ => f0 _ (by positivity)
  --> ⊢ law.real {d | P d} ≤ B * (𝔼 y, 𝔼 x, f (∑ s, (∑ i, (∑ j, r s i j * X y j) * X x i) ^ 2)) ^ m
  rw [← expect_product', univ_product_univ, expect_pow, Fintype.piFinset_univ, mul_expect]
  --> ⊢ law.real {d | P d} ≤ 𝔼 i, B * ∏ i_1, f (∑ s, (∑ i_2, (∑ j, r s i_2 j * X (i i_1).1 j) * X (i i_1).2 i_2) ^ 2)
  let E := ((finProdFinEquiv (m := m) (n := 2)).prodCongr (.refl (Fin q)) |>.trans finProdFinEquiv).prodCongr (.refl (Fin u)) |>.trans finProdFinEquiv
  refine markov (M := 2 ^ v) (by simp) _ (Fin.val_injective.comp E.injective) (fun d (i : Fin m) => (o d i 1, o d i 0)) _ ?_ ?_
    (fun d d' e ⟨⟨⟨i, s⟩, a⟩, w⟩ => ?_) fun d hd => ?_
  --> ⊢ ∀ (o : Fin m → (Fin q × Fin u × Fin v → Fin 2) × (Fin q × Fin u × Fin v → Fin 2)), 0 ≤ B * ∏ i, f (∑ s, (∑ i_1, (∑ j, r s i_1 j * X (o i).1 j) * X (o i).2 i_1) ^ 2)
  · exact fun _ => mul_nonneg B0 (prod_nonneg fun _ _ => f0 _ (by positivity))
  --> ⊢ Fintype.card (Fin m → (Fin q × Fin u × Fin v → Fin 2) × (Fin q × Fin u × Fin v → Fin 2)) = (2 ^ v) ^ Fintype.card (((Fin m × Fin 2) × Fin q) × Fin u)
  · simp [← pow_add, ← pow_mul]; /-> ⊢ (q * (u * v) + q * (u * v)) * m = v * (m * 2 * q * u) -/ ring
  --> d d' : Draw;  e : (fun i => (o d (↑i) 1, o d (↑i) 0)) = fun i => (o d' (↑i) 1, o d' (↑i) 0)
  --> x✝ : ((Fin m × Fin 2) × Fin q) × Fin u;  i : Fin m;  s : Fin 2;  a : Fin q;  w : Fin u
  --> ⊢ randint d ((Fin.val ∘ ⇑E) (((i, s), a), w)) (2 ^ v) = randint d' ((Fin.val ∘ ⇑E) (((i, s), a), w)) (2 ^ v)
  · have : o d i s = o d' i s := by fin_cases s; /-> ⊢ o d ↑i ↑((fun i => i) ⟨0, ⋯⟩) = o d' ↑i ↑((fun i => i) ⟨0, ⋯⟩) -/ exacts [congr(($e i).2), congr(($e i).1)]
    have k := (finFunctionFinEquiv (m := 2) (n := v)).symm.injective (a₁ := ⟨_, randint_lt d (w + u * (a + q * (s + 2 * i))) (by simp)⟩)
      (a₂ := ⟨_, randint_lt d' (w + u * (a + q * (s + 2 * i))) (by simp)⟩) (by ext1 b; /-> b : Fin v  ⊢ finFunctionFinEquiv.symm ⟨randint d (↑w + u * (↑a + q * (↑s + 2 * ↑i))) (2 ^ v), ⋯⟩ b = finFunctionFinEquiv.symm ⟨randint d' (↑w + u * (↑a + q * (↑s + 2 * ↑i))) (2 ^ v), ⋯⟩ b -/ exact congrFun this (a, w, b))
    --> k : ⟨randint d (↑w + u * (↑a + q * (↑s + 2 * ↑i))) (2 ^ v), ⋯⟩ = ⟨randint d' (↑w + u * (↑a + q * (↑s + 2 * ↑i))) (2 ^ v), ⋯⟩
    simpa [E] using k
  --> d : Draw;  hd : P d
  --> ⊢ 1 ≤ B * ∏ i, f (∑ s, (∑ i_1, (∑ j, r s i_1 j * X ((fun i => (o d (↑i) 1, o d (↑i) 0)) i).1 j) * X ((fun i => (o d (↑i) 1, o d (↑i) 0)) i).2 i_1) ^ 2)
  simpa only [x] using h d hd
theorem Law.weak (L : Law σ u v Z S) (hP : 1 / 10 ^ 9 < law.real {d | P d}) (h : ∀ d, P d → ∑ i : Fin m, Z d i ≤ τ * B * 16777216)
    (μ0 : 0 ≤ μ) (B0 : 0 ≤ B) (τ0 : 0 ≤ τ) (hp : psi μ ≤ p) (k : exp (μ * τ / 2) * (p + μ / 512) ^ m ≤ 1 / 10 ^ 9) : S ≤ B := by
  contrapose! hP
  --> hP : B < S  ⊢ law.real {d | P d} ≤ 1 / 10 ^ 9
  obtain ⟨uv, q, r, e, rfl⟩ := L
  --> uv : u * v = 4096;  q : ℕ;  r : σ → Fin q → Fin q → ℝ;  e : S = ∑ s, ∑ a, ∑ b, r s a b ^ 2
  --> h : ∀ (d : Draw), P d → ∑ i, (fun d i => ∑ s, (∑ a, (∑ b, r s a b * rX u v d q i 1 ↑b) * rX u v d q i 0 ↑a) ^ 2) d ↑i ≤ τ * B * 16777216
  have S0 := B0.trans_lt hP
  --> S0 : 0 < S
  have c0 : 0 ≤ μ / S / 16777216 := by positivity
  have b := bil (W := Fin u × Fin v) (fun s a b => √(μ / S / 16777216) * r s a b) rfl
  --> b : 𝔼 y, 𝔼 x, rexp (-((∑ s, (∑ i, (∑ j, √(μ / S / 16777216) * r s i j * X y j) * X x i) ^ 2) / 2)) ≤ psi (↑(Fintype.card (Fin u × Fin v)) * ↑(Fintype.card (Fin u × Fin v)) * ∑ s, ∑ i, ∑ j, (√(μ / S / 16777216) * r s i j) ^ 2) + ↑(Fintype.card (Fin u × Fin v)) * ∑ s, ∑ i, ∑ j, (√(μ / S / 16777216) * r s i j) ^ 2 + ↑(Fintype.card (Fin u × Fin v)) * ∑ s, ∑ i, ∑ j, (√(μ / S / 16777216) * r s i j) ^ 2
  simp only [mul_assoc, ← mul_sum, mul_pow, sq_sqrt c0, ← e] at b
  --> b : 𝔼 i, 𝔼 i_1, rexp (-((μ / S / 16777216 * ∑ i_2, (∑ i_3, (∑ i_4, r i_2 i_3 i_4 * X i i_4) * X i_1 i_3) ^ 2) / 2)) ≤ psi (↑(Fintype.card (Fin u × Fin v)) * (↑(Fintype.card (Fin u × Fin v)) * (μ / S / 16777216 * S))) + ↑(Fintype.card (Fin u × Fin v)) * (μ / S / 16777216 * S) + ↑(Fintype.card (Fin u × Fin v)) * (μ / S / 16777216 * S)
  refine (iid uv r (fun z => exp (-(μ / S / 16777216 * z / 2))) (by simp [exp_nonneg]) (exp_nonneg _) (b.trans ?_) fun d hd => ?_).trans k
  --> ⊢ psi (↑(Fintype.card (Fin u × Fin v)) * (↑(Fintype.card (Fin u × Fin v)) * (μ / S / 16777216 * S))) + ↑(Fintype.card (Fin u × Fin v)) * (μ / S / 16777216 * S) + ↑(Fintype.card (Fin u × Fin v)) * (μ / S / 16777216 * S) ≤ p + μ / 512
  · grw [← hp]; simp [uv]; field_simp; ring_nf; /-> ⊢ μ * 4194304 + psi μ * 8589934592 ≤ μ * 16777216 + psi μ * 8589934592 -/ linarith
  --> d : Draw;  hd : P d
  --> ⊢ 1 ≤ rexp (μ * τ / 2) * ∏ i, rexp (-((μ / S / 16777216 * ∑ s, (∑ a, (∑ b, r s a b * rX u v d q (↑i) 1 ↑b) * rX u v d q (↑i) 0 ↑a) ^ 2) / 2))
  simp only [← exp_sum, ← exp_add, one_le_exp_iff, sum_neg_distrib, ← sum_div, ← mul_sum]
  --> ⊢ 0 ≤ μ * τ / 2 + -((μ / S / 16777216 * ∑ i, …) / 2)
  grw [h d hd, hP]; field_simp; /-> ⊢ 0 * 2 ≤ μ * τ * (1 + -1) -/ simp
theorem Law.sharp (L : Law σ u v Z S) (hP : 1 / 10 ^ 9 < law.real {d | P d}) {f g} (G : Good f g (τ / B) p) (f0 : ∀ z ≥ 0, 0 ≤ f.ev 0 z 0) (B0 : 0 < B) (p0 : 0 < p) (k : S ≤ τ)
    (h : ∀ d, P d → 10 ^ 9 * p ^ m ≤ ∏ i : Fin m, f.ev 0 ((B * 16777216)⁻¹ * Z d i) 0) : S ≤ B := by
  contrapose! hP
  --> hP : B < S  ⊢ law.real {d | P d} ≤ 1 / 10 ^ 9
  obtain ⟨uv, q, r, e, rfl⟩ := L
  --> uv : u * v = 4096;  q : ℕ;  r : σ → Fin q → Fin q → ℝ;  e : S = ∑ s, ∑ a, ∑ b, r s a b ^ 2
  --> h : ∀ (d : Draw), P d → 10 ^ 9 * p ^ m ≤ ∏ i, f.ev 0 ((B * 16777216)⁻¹ * (fun d i => ∑ s, (∑ a, (∑ b, r s a b * rX u v d q i 1 ↑b) * rX u v d q i 0 ↑a) ^ 2) d ↑i) 0
  have : NeZero q := ⟨by rintro rfl; simp at e; /-> r : σ → Fin 0 → Fin 0 → ℝ;  h : ∀ (d : Draw), P d → 10 ^ 9 * p ^ m ≤ ∏ i, f.ev 0 ((B * 16777216)⁻¹ * (fun d i => ∑ s, (∑ a, (∑ b, r s a b * rX u v d 0 i 1 ↑b) * rX u v d 0 i 0 ↑a) ^ 2) d ↑i) 0;  e : S = 0  ⊢ False -/ linarith⟩
  refine (iid uv r (fun z => f.ev 0 ((B * 16777216)⁻¹ * z) 0) (fun _ _ => f0 _ (by positivity)) ?_ (G.bil (by simpa) r (by positivity) ?_)
    fun d hd => (one_le_inv_mul₀ (by positivity)).2 (h d hd)).trans_eq (by field_simp); /-> ⊢ 0 ≤ (10 ^ 9 * p ^ m)⁻¹ -/ positivity
  --> ⊢ ↑(Fintype.card (Fin u × Fin v)) * (↑(Fintype.card (Fin u × Fin v)) * (B * 16777216)⁻¹) * ∑ s, ∑ i, ∑ j, r s i j ^ 2 ∈ Set.Ioc 1 (τ / B)
  simp [← e, uv]; field_simp; /-> ⊢ 16777216 * B < 4096 ^ 2 * S ∧ 4096 ^ 2 * S ≤ 16777216 * τ -/ constructor <;> linarith
theorem Law.of (uv : u * v = 4096) {k} (r : σ → Fin q → Fin (k + 1) × Fin q → ℝ) :
    Law σ u v (fun d i => ∑ s, (∑ a, (∑ b, r s a b * rX u v d ((k + 1) * q) i 1 (b.2 + q * b.1)) * rX u v d ((k + 1) * q) i 0 a) ^ 2) (∑ s, ∑ a, ∑ b, r s a b ^ 2) := by
  use uv, (k + 1) * q, fun s a b => if (finProdFinEquiv.symm a).1 = 0 * (finProdFinEquiv.symm b).1 then r s (finProdFinEquiv.symm a).2 (finProdFinEquiv.symm b) else 0
  simp only [← finProdFinEquiv.sum_comp, Equiv.symm_apply_apply]; /-> ⊢ ∑ s, ∑ a, ∑ b, r s a b ^ 2 = ∑ x, ∑ x_1, ∑ x_2, (if x_1.1 = 0 * x_2.1 then r x x_1.2 x_2 else 0) ^ 2 ∧ … = fun d i => ∑ x, (∑ x_1, (∑ x_2, (if x_1.1 = 0 * x_2.1 then r x x_1.2 x_2 else 0) * rX u v d ((k + 1) * q) i 1 ↑(finProdFinEquiv x_2)) * rX u v d ((k + 1) * q) i 0 ↑(finProdFinEquiv x_1)) ^ 2 -/ simp [Fintype.sum_prod_type]

end Sk
end
end

section -- A.Stage


/-! The operator applied to a window, and the sketches of the residual. -/
noncomputable section
set_option maxHeartbeats 400000
open Real Finset Numerics Mp Matrix Kronecker
namespace Fx
section
variable {E : Type} [AddCommGroup E] [Module ℝ E] (X : Q4 S → E)
def stg (k : ℕ) (X : Q4 S → E) (q : Q4 S) := ∑ l : S, coef k q.1.1 q.1.2 q.2.1 q.2.2 l • X ((q.1.2, q.2.1), q.2.2, l)
def pm0 : Q4 S ≃ Q4 S where toFun q := (q.1, q.2.swap); invFun q := (q.1, q.2.swap)
def pm1 : Q4 S ≃ Q4 S where toFun q := ((q.1.1, q.2.1), q.2.2, q.1.2); invFun q := ((q.1.1, q.2.2), q.1.2, q.2.1)
def pm2 : Q4 S ≃ Q4 S where toFun q := ((q.1.2, q.2.2), q.1.1, q.2.1); invFun q := ((q.2.1, q.1.1), q.2.2, q.1.2)
def pm3 : Q4 S ≃ Q4 S where toFun q := ((q.2.1, q.1.2), q.2.2, q.1.1); invFun q := ((q.2.2, q.1.2), q.1.1, q.2.1)
def NN := (stg 7 <| stg 6 <| stg 5 <| stg 4 <| stg 3 <| stg 2 <| stg 1 <| stg 0 <| X ∘ pm1) ∘ pm2
lemma NN_map {G : Type} [AddCommGroup G] [Module ℝ G] (f : E →ₗ[ℝ] G) (q) : f (NN X q) = NN (f <| X ·) q := by simp only [NN, stg, Function.comp, map_sum, map_smul]
end
def ix (q : Q4 S) : ℕ := (q.1.1 * 400 + q.1.2 * 20 + q.2.1) * 20 + q.2.2
def stage (k m : ℕ) (A : ℕ → ℕ) (p : ℕ) :=
  if p < 8000 * m ∧ ∑ l ∈ range 20, (if A (p % 8000 * 20 + l) < BIG then 0 else 1) = 0 then full A cfs (p % 8000 * 5) (crow k p) 5 else BIG
def UM (k : ℕ) : Mat S := of fun a b => UU k a b
lemma UM_ok (k) : UM k * (UM k)ᵀ = 1 := by
  induction' k with k ih
  --> ⊢ UM 0 * (UM 0)ᵀ = 1
  · simp [show UM 0 = 1 by ext; rw [UM, of_apply, UU]; /-> i✝ j✝ : S  ⊢ (if 0 = 0 then if ↑i✝ = ↑j✝ then 1 else 0 else UU (0 - 1) ↑i✝ ↑j✝ - (∑ c ∈ range 20, UU (0 - 1) (↑i✝) c * uv (0 - 1) c) * (2 / ∑ c ∈ range 20, uv (0 - 1) c ^ 2) * uv (0 - 1) ↑j✝) = 1 i✝ j✝ -/ simp [one_apply, Fin.val_inj]]
  --> ih : UM k * (UM k)ᵀ = 1  ⊢ UM (k + 1) * (UM (k + 1))ᵀ = 1
  obtain ⟨v, e⟩ : ∃ v : S → ℝ, ∀ c : S, uv k c = v c := ⟨_, fun _ => rfl⟩
  rw [show UM (k + 1) = UM k * (1 - (2 / v ⬝ᵥ v) • vecMulVec v v) by
    ext; rw [UM, of_apply, UU]; simp [mul_sub, mul_vecMulVec, vecMulVec_apply, sum_range, e, mulVec, dotProduct, UM, sq]; /-> i✝ j✝ : S  ⊢ (∑ x, UU k ↑i✝ ↑x * v x) * (2 / ∑ x, v x * v x) * v j✝ = (2 / ∑ i, v i * v i) * ((∑ i, UU k ↑i✝ ↑i * v i) * v j✝) -/ ring,
    transpose_mul, mul_assoc, ← mul_assoc (1 - _), show (1 - _) * _ = (1 : Mat S) from ?_, one_mul, ih]
  --> ⊢ (1 - (2 / v ⬝ᵥ v) • vecMulVec v v) * (1 - (2 / v ⬝ᵥ v) • vecMulVec v v)ᵀ = 1
  simp [mul_sub, sub_mul, vecMulVec_mul_vecMulVec]
  --> ⊢ 1 - (2 / v ⬝ᵥ v) • vecMulVec v v - (2 / v ⬝ᵥ v) • (vecMulVec v v - (2 / v ⬝ᵥ v) • (v ⬝ᵥ v) • vecMulVec v v) = 1
  generalize v ⬝ᵥ v = t; by_cases h : t = 0; /-> t : ℝ;  h : t = 0  ⊢ 1 - (2 / t) • vecMulVec v v - (2 / t) • (vecMulVec v v - (2 / t) • t • vecMulVec v v) = 1 -/ simp [h]
  --> t : ℝ;  h : ¬t = 0
  --> ⊢ 1 - (2 / t) • vecMulVec v v - (2 / t) • (vecMulVec v v - (2 / t) • t • vecMulVec v v) = 1
  match_scalars <;> field_simp; /-> ⊢ 2 * (-1 - (1 - 2)) = t * 0 -/ ring
lemma UM_ok' : (UM 20)ᵀ * UM 20 = 1 := mul_eq_one_comm.1 (UM_ok _)
def Con (g : ℕ → ℕ → ℝ) := ∀ z : S → ℝ, ∑ o : S, (∑ l : S, g o l * z l) ^ 2 ≤ ∑ l, z l ^ 2
lemma Con.of {g : ℕ → ℕ → ℝ} (U : Mat S) (e : ∀ a b : S, g a b = U a b) (h : ∀ z, 0 ≤ z ⬝ᵥ (1 - Uᵀ * U) *ᵥ z) : Con g := fun z => by
  --> ⊢ ∑ o, (∑ l, g ↑o ↑l * z l) ^ 2 ≤ ∑ l, z l ^ 2
  specialize h z
  --> h : 0 ≤ z ⬝ᵥ (1 - Uᵀ * U) *ᵥ z
  rw [sub_mulVec, dotProduct_sub, ← L2_mv, one_mulVec, ← L2_dot] at h; /-> h : 0 ≤ L2 z ^ 2 - L2 (U *ᵥ z) ^ 2 -/ simpa [L2_sq, e, mulVec, dotProduct] using h
lemma Con.psd {g : ℕ → ℕ → ℝ} (h : psd 20 fun i j => (if i = j then 1 else 0) - ∑ h ∈ range 20, g h i * g h j) : Con g := .of (.of (g · ·)) (fun _ _ => rfl) fun z => by
  --> ⊢ 0 ≤ z ⬝ᵥ (1 - (Matrix.of fun x1 x2 => g ↑x1 ↑x2)ᵀ * Matrix.of fun x1 x2 => g ↑x1 ↑x2) *ᵥ z
  simpa only [sum_range, Fin.ofNat_val_eq_self, dotProduct, mulVec, Matrix.sub_apply, one_apply, mul_apply, transpose_apply, of_apply, Fin.val_inj, mul_sum, mul_assoc] using h (z <| .ofNat _ ·)
def KK : Mat S := of fun i j => KM i j
def GG := TT 4 ⊠ TT 6
def Res := Kop KK (NN (GG ⊠ MM)) - MM ⊠ GG
def Fit := NN (GG ⊠ MM) - TT 8 ⊠ TT 10 ⊠ (TT 12 ⊠ TT 14)
def bf (x y : Bd → ℝ) : Mat Bd →ₗ[ℝ] ℝ where
  toFun X := (P%63)⁻¹ * (x ᵥ* X ⬝ᵥ y)
  map_add' _ _ := by simp [vecMul_add, mul_add]
  map_smul' _ _ := by simp [vecMul_smul, mul_left_comm]
lemma Mid.bf {p A m e v w x y} (h : Mid p A m e) (u t u' t') (p1 : Par (p v) u t 0) (p2 : Par (p w) u' t' 0) (i1 : Inp (A v) u x) (i2 : Inp (A w) u' y) (e9 : e v w < 1000000000)
    (o : Ok u t 0 ∧ Ok u' t' 0 ∧ bond (fl t') = bond (fl t) := by decide) :
    Apx (fun q : Q4 S => m v w q.1.1 q.1.2 q.2.2 q.2.1) (fun q => bf x y ((TT u ⊠ TT t ⊠ (TT (fl t') ⊠ TT (fl u'))) q)) (e v w) := by
  refine cast (congrArg (Apx _ · _) (funext fun q => ?_)) ((h p1 p2 i1 i2 (by linarith) o).equiv pm0)
  --> q : Q4 S  ⊢ (9223372036854775808⁻¹ • od (ch u t 0 x) (ch u' t' 0 y)) (pm0 q) = …
  have this (u t x s) : ch u t 0 x s = x ᵥ* (TT u s.1 * TT t s.2) := funext fun _ => mul_one _
  simp only [Pi.smul_apply, od, this, ← mulVec_transpose _ y, dotProduct_mulVec, ← TT_tp]; /-> ⊢ 9223372036854775808⁻¹ • (x ᵥ* (TT u (pm0 q).1.1 * TT t (pm0 q).1.2) ᵥ* (TT u' (pm0 q).2.1 * TT t' (pm0 q).2.2)ᵀ ⬝ᵥ y) = (Fx.bf x y) ((TT u ⊠ TT t ⊠ (tp (TT t') ⊠ tp (TT u'))) q) -/ simp [Fx.bf, mu, tp, pm0]
lemma Apx.on {σ} [Fintype σ] {f : σ → ℕ} {x e} (h : Apx f x e) {g : σ → ℕ} (k : ∀ p, g p < BIG → f p < BIG) : L2 ((fun p => if g p < BIG then 1 else 0) * (kv ∘ f - x)) ≤ e := by
  obtain ⟨z, a, b⟩ := h
  --> z : σ → ℝ;  a : ∀ (p : σ), f p < 18446744073709551615 → kv (f p) = z p;  b : L2 (z - x) ≤ e
  grw [← b, L2_eq, L2_eq]; gcongr 2 with p; /-> p : σ;  a✝ : p ∈ univ  ⊢ ((fun p => if g p < 18446744073709551615 then 1 else 0) * (kv ∘ f - x)) p ^ 2 ≤ (z - x) p ^ 2 -/ by_cases c : g p < BIG <;> simp [c, a, k, sq_nonneg]
lemma sum4 (f : ℕ → ℕ → ℕ → ℕ → ℝ) : ∑ a ∈ range 20, ∑ b ∈ range 20, ∑ c ∈ range 20, ∑ d ∈ range 20, f a b c d = ∑ q : Q4 S, f q.1.1 q.1.2 q.2.1 q.2.2 := by
  simp only [sum_range, Fintype.sum_prod_type]
lemma Apx.diff {f g : Q4 S → ℕ} {x y e e'} (h : Apx f x e) (k : Apx g y e') {c : ℝ} (c0 : 0 ≤ c) (p : ∀ q, f q < BIG ∧ g q < BIG) :
    |L2 (c • x - y) - √(∑ q, (c * kv (f q) - kv (g q)) ^ 2)| ≤ c * e + e' := by
  obtain ⟨a, a1, a2⟩ := h; obtain ⟨b, b1, b2⟩ := k
  --> a : Q4 S → ℝ;  a1 : ∀ (p : Q4 S), f p < 18446744073709551615 → kv (f p) = a p;  a2 : L2 (a - x) ≤ e
  --> b : Q4 S → ℝ;  b1 : ∀ (p : Q4 S), g p < 18446744073709551615 → kv (g p) = b p;  b2 : L2 (b - y) ≤ e'
  grw [show √_ = L2 (c • a - b) by simp [L2_eq, a1, b1, p], abs_sub_map_le_sub, show _ - _ = b - y - c • (a - x) by module, map_sub_le_add, map_smul_eq_mul, a2, b2, norm_of_nonneg c0, add_comm]
lemma Con.flip {g} (h : Con g) : Con fun a b => g b a := fun z => by
  --> ⊢ ∑ o, (∑ l, (fun a b => g b a) ↑o ↑l * z l) ^ 2 ≤ ∑ l, z l ^ 2
  let y (o : S) := ∑ l : S, g l o * z l
  have := sum_le_sum (s := univ) fun (l : S) _ => two_mul_le_add_sq (∑ o : S, g l o * y o) (z l)
  --> this : ∑ i, (2 * ∑ o, g ↑i ↑o * y o) * z i ≤ ∑ i, ((∑ o, g ↑i ↑o * y o) ^ 2 + z i ^ 2)
  rw [sum_add_distrib, show ∑ l : S, 2 * _ * z l = 2 * ∑ o, y o * ∑ l : S, g l o * z l by simp only [mul_sum, sum_mul]; rw [sum_comm]; congr! 2; ring] at this
  --> this : 2 * ∑ o, y o * ∑ l, g ↑l ↑o * z l ≤ ∑ x, (∑ o, g ↑x ↑o * y o) ^ 2 + ∑ x, z x ^ 2
  specialize h y; simp only [y, ← sq] at this h; /-> this : 2 * ∑ x, (∑ l, g ↑l ↑x * z l) ^ 2 ≤ ∑ x, (∑ x_1, g ↑x ↑x_1 * ∑ l, g ↑l ↑x_1 * z l) ^ 2 + ∑ x, z x ^ 2;  h : ∑ x, (∑ x_1, g ↑x ↑x_1 * ∑ l, g ↑l ↑x_1 * z l) ^ 2 ≤ ∑ x, (∑ l, g ↑l ↑x * z l) ^ 2 -/ linarith
lemma NN_eq (R : Hx.Rule S) (h : ∀ a, R.x a = qx a ∧ R.w a = qw a) (X : Q4 S → Mat Bd) :
    NN X = act (UM 20 ⊗ₖ UM 20 ⊗ₖ ((1 : Mat S) ⊗ₖ UM 20))ᵀ (Sop R (ee · · ·) (act ((1 : Mat S) ⊗ₖ UM 20 ⊗ₖ (UM 20 ⊗ₖ UM 20)) X)) := by
  have e (a b : S) : UU 20 a b = UM 20 a b := rfl
  generalize UM 20 = U at *
  --> U : Mat S;  e : ∀ (a b : S), UU 20 ↑a ↑b = U a b
  --> ⊢ NN X = act (kroneckerMap (fun x1 x2 => x1 * x2) (kroneckerMap (fun x1 x2 => x1 * x2) U U) (kroneckerMap (fun x1 x2 => x1 * x2) 1 U))ᵀ (Sop R (fun x1 x2 x3 => ee ↑x1 ↑x2 ↑x3) (act (kroneckerMap (fun x1 x2 => x1 * x2) (kroneckerMap (fun x1 x2 => x1 * x2) 1 U) (kroneckerMap (fun x1 x2 => x1 * x2) U U)) X))
  have a (q) : stg 2 (stg 1 (stg 0 (X ∘ pm1))) q = act ((1 : Mat S) ⊗ₖ U ⊗ₖ (U ⊗ₖ U)) X ((q.2.2, q.1.2), q.2.1, q.1.1) := by
    simp [stg, coef, e, act, Fintype.sum_prod_type, one_apply, pm1, smul_sum]; rw [← sum_comm_cycle]; congr! 3; /-> x✝² : S;  a✝² : x✝² ∈ univ;  x✝¹ : S;  a✝¹ : x✝¹ ∈ univ;  x✝ : S;  a✝ : x✝ ∈ univ  ⊢ U q.1.1 x✝ • U q.1.2 x✝² • U q.2.1 x✝¹ • X ((q.2.2, x✝²), x✝¹, x✝) = (U q.1.2 x✝² * (U q.2.1 x✝¹ * U q.1.1 x✝)) • X ((q.2.2, x✝²), x✝¹, x✝) -/ module
  rw [NN, funext a]; generalize act _ X = Y
  --> Y : (S × S) × S × S → Mat Bd
  --> ⊢ stg 7 (stg 6 (stg 5 (stg 4 (stg 3 fun x => Y ((x.2.2, x.1.2), x.2.1, x.1.1))))) ∘ ⇑pm2 = act … (Sop R (fun x1 x2 x3 => ee ↑x1 ↑x2 ↑x3) Y)
  have b (q) : stg 4 (stg 3 fun q => Y ((q.2.2, q.1.2), q.2.1, q.1.1)) q = Sop R (ee · · ·) Y ((q.2.2, q.1.2), q.1.1, q.2.1) := by
    have (a b c d : S) : pw1 a b c d = P1 R a b c d * sw R b := by simp [pw1, P1, sw, h]
    simp [stg, coef, Sop, phi, this, smul_sum, P1_sy R q.1.2]; congr! 2; /-> x✝¹ : S;  a✝¹ : x✝¹ ∈ univ;  x✝ : S;  a✝ : x✝ ∈ univ  ⊢ (P1 R x✝¹ q.1.2 q.2.2 q.2.1 * sw R x✝¹ * ee ↑q.1.2 ↑x✝¹ ↑q.1.1) • (P1 R x✝¹ q.1.2 q.2.2 q.2.1 * sw R q.1.2 * ee ↑x✝¹ ↑q.1.2 ↑x✝) • Y ((x✝, q.2.2), x✝¹, q.2.1) = (P1 R x✝¹ q.1.2 q.2.2 q.2.1 ^ 2 * (sw R x✝¹ * ee ↑q.1.2 ↑x✝¹ ↑q.1.1)) • (sw R q.1.2 * ee ↑x✝¹ ↑q.1.2 ↑x✝) • Y ((x✝, q.2.2), x✝¹, q.2.1) -/ module
  rw [funext b]; generalize Sop R _ Y = Z
  --> Z : Q4 S → Mat Bd  ⊢ stg 7 (stg 6 (stg 5 fun x => Z ((x.2.2, x.1.2), x.1.1, x.2.1))) ∘ ⇑pm2 = act … Z
  ext1; simp [stg, coef, e, act, Fintype.sum_prod_type, one_apply, pm2, smul_sum]; rw [sum_comm_cycle]; congr! 3; /-> x✝³ : Q4 S;  x✝² : S;  a✝² : x✝² ∈ univ;  x✝¹ : S;  a✝¹ : x✝¹ ∈ univ;  x✝ : S;  a✝ : x✝ ∈ univ  ⊢ U x✝¹ x✝³.1.2 • U x✝ x✝³.2.2 • U x✝² x✝³.1.1 • Z ((x✝², x✝¹), x✝³.2.1, x✝) = (U x✝² x✝³.1.1 * U x✝¹ x✝³.1.2 * U x✝ x✝³.2.2) • Z ((x✝², x✝¹), x✝³.2.1, x✝) -/ module
def sk (d i) (X : Q4 S → Mat Bd) (q) := ∑ a : Bd, (∑ b : S × Bd, W 0 a * (X q * TT 0 b.1) a b.2 * W 1 b.2 * Sk.rX 128 32 d 40000 i 1 (b.2 + 2000 * b.1)) * Sk.rX 128 32 d 40000 i 0 a
def Sm (a b s : ℝ) := ∀ k : ℕ, |s - k| < 0.5 → max a (mr 16 / mr 10 * b) ≤ s - k ∧ k / 1000000 ≤ zp a
lemma Sm.half {a b} : Sm a b 0.5 := fun k h => by
  --> ⊢ max a (mr 16 / mr 10 * b) ≤ 0.5 - ↑k ∧ ↑k / 1000000 ≤ zp a
  rw [abs_lt] at h; cases k; norm_num at h; push_cast at h; /-> h : -0.5 < 0.5 - (↑n✝ + 1) ∧ 0.5 - (↑n✝ + 1) < 0.5  ⊢ max a (mr 16 / mr 10 * b) ≤ 0.5 - ↑(n✝ + 1) ∧ ↑(n✝ + 1) / 1000000 ≤ zp a -/ linarith [Nat.cast_nonneg (α := ℝ) ‹ℕ›]
lemma grid {c : ℝ} (c0 : 0 ≤ c) : ∃ i < 2501, (i < 2500 → c ≤ zg (i + 1)) ∧ ∀ f k e, 0 ≤ zk f k → 0 ≤ zt f k e (i + 1) ∧ zt f k e (i + 1) ≤ Sk.hx e (zk f k * c) ∧ Sk.hx e (zk f k * c) ≤ zt f k e i := by
  obtain ⟨i, p, q⟩ := exists_max_image {i ∈ range 2501 | zg i ≤ c} id ⟨0, mem_filter.2 (by simpa [zg])⟩
  --> i : ℕ;  p : i ∈ {i ∈ range 2501 | zg i ≤ c};  q : ∀ x' ∈ {i ∈ range 2501 | zg i ≤ c}, id x' ≤ id i
  simp at p q
  --> p : i < 2501 ∧ zg i ≤ c;  q : ∀ x' < 2501, zg x' ≤ c → x' ≤ i
  have g (i) (h : ¬2500 < i) : 0 ≤ zg i := div_nonneg (by positivity) (by rify at h; /-> p : i✝ < 2501 ∧ zg i✝ ≤ c;  q : ∀ x' < 2501, zg x' ≤ c → x' ≤ i✝;  h : ¬2500 < ↑i  ⊢ 0 ≤ 2500.1 - ↑i -/ linarith)
  replace q (h : i < 2500) : c ≤ zg (i + 1) := le_of_not_ge fun g => by simpa using q _ (by omega) g
  refine ⟨i, p.1, q, fun f k e h => ?_⟩
  --> f k e : ℕ;  h : 0 ≤ zk f k
  have m {a b} (p : 0 ≤ a) (q : a ≤ b) : Sk.hx e (zk f k * b) ≤ Sk.hx e (zk f k * a) := by unfold Sk.hx; /-> ⊢ (if e = 0 then rexp (-(zk f k * b / 2)) else 1 / √(1 + zk f k * b)) ≤ if e = 0 then rexp (-(zk f k * a / 2)) else 1 / √(1 + zk f k * a) -/ split <;> gcongr
  unfold zt; refine ⟨by positivity, ?_, (m (g i (by omega)) p.2).trans (if_neg (by omega)).ge⟩
  --> ⊢ (if 2500 < i + 1 then if zk f k = 0 then 1 else 0 else if e = 0 then rexp (-(zk f k * zg (i + 1) / 2)) else 1 / √(1 + zk f k * zg (i + 1))) ≤ Sk.hx e (zk f k * c)
  split; split; simp [Sk.hx, ‹zk f k = 0›]; unfold Sk.hx; positivity; /-> h✝ : ¬2500 < i + 1  ⊢ (if e = 0 then rexp (-(zk f k * zg (i + 1) / 2)) else 1 / √(1 + zk f k * zg (i + 1))) ≤ Sk.hx e (zk f k * c) -/ exact m c0 (q (by omega))
lemma rnd_ok (d j m) (h : rnd d j m < BIG) : kv (rnd d j m) = (Sk.rx 128 32 d j - 2048) * m := by
  have (x : ℕ) : ∑ b ∈ range 32, x / 2 ^ b % 2 = pop2 x := by
    rw [sum_range_add _ 16 16]; apply congrArg₂ <;> refine sum_congr rfl fun b h => ?_
    --> b : ℕ;  h : b ∈ range 16  ⊢ x / 2 ^ b % 2 = x % 65536 / 2 ^ b % 2
    · rw [mem_range] at h; /-> h : b < 16 -/ interval_cases b <;> omega
    --> b : ℕ;  h : b ∈ range 16  ⊢ x / 2 ^ (16 + b) % 2 = x / 65536 / 2 ^ b % 2
    simp [pow_add, Nat.div_div_eq_div_mul]
  simp only [rnd, Sk.rx, this] at h ⊢; generalize ∑ w ∈ range 128, pop2 _ = x at *
  --> x : ℕ;  h : ksg x 2048 (Numerics.dist x 2048 * m) < 18446744073709551615
  --> ⊢ kv (ksg x 2048 (Numerics.dist x 2048 * m)) = (↑x - 2048) * ↑m
  simpa [sub_eq_zero] using Cd.sg (x := m) (e := 0) (by simp) h
seal rnd Sk.rx
variable (F : Facts)
include F
lemma con (k) (a b c : S) : Con (coef k · a b c ·) := by
  unfold coef; split_ifs
  --> h✝ : k < 3  ⊢ Con fun x1 x2 => UU 20 x1 x2
  exacts [.of (UM 20) (fun _ _ => rfl) (by simp [UM_ok']), .psd (F.Ope1 c c.2 b b.2 a a.2), .flip (.psd (F.Ope1 a a.2 b b.2 c c.2)), .of (UM 20)ᵀ (fun _ _ => rfl) (by simp [UM_ok]), .psd F.Ope2]
lemma stg_le (k x) : L2 (stg k x) ≤ L2 x := by
  simp only [L2_eq, Fintype.sum_prod_type]; gcongr 1
  --> ⊢ ∑ x_1, ∑ y, ∑ x_2, ∑ y_1, stg k x ((x_1, y), x_2, y_1) ^ 2 ≤ ∑ x_1, ∑ y, ∑ x_2, ∑ y_1, x ((x_1, y), x_2, y_1) ^ 2
  iterate 3 rw [sum_comm]; gcongr 1
  --> y✝¹ : S;  a✝² : y✝¹ ∈ univ;  y✝ : S;  a✝¹ : y✝ ∈ univ;  y : S;  a✝ : y ∈ univ
  --> ⊢ ∑ x_1, stg k x ((x_1, y✝¹), y✝, y) ^ 2 ≤ ∑ y_1, x ((y✝¹, y✝), y, y_1) ^ 2
  simp only [stg]; /-> ⊢ ∑ x_1, (∑ x_2, coef k ↑x_1 ↑y✝¹ ↑y✝ ↑y ↑x_2 • x ((y✝¹, y✝), y, x_2)) ^ 2 ≤ ∑ y_1, x ((y✝¹, y✝), y, y_1) ^ 2 -/ exact con F k _ _ _ _
omit F in def Ap2 (A : ℕ → ℕ) (x e) (k : ℕ) := Apx (A ∘ ix) x (e + 226 * k) ∧ L2 x + e ≤ 9.3e18
lemma Ap2.stage {A B x e k m} (h : Ap2 A x e k) (hB : B = stage k m A) (hk : k < 9 := by decide) : Ap2 B (stg k x) e (k + 1) := by
  obtain ⟨⟨z, z1, z2⟩, n⟩ := h
  --> n : L2 x + e ≤ 93e17;  z : Q4 S → ℝ
  --> z1 : ∀ (p : Q4 S), (A ∘ ix) p < 18446744073709551615 → kv ((A ∘ ix) p) = z p
  --> z2 : L2 (z - x) ≤ e + 226 * ↑k
  let t (q : Q4 S) (l : ℕ) := kv (cfs (crow k (q.1.1 * 8000 + (q.1.2 * 400 + q.2.1 * 20 + q.2.2)) * 4 + l))
  refine ⟨.of (y := fun q => ∑ l, z ((q.1.2, q.2.1), q.2.2, l) * t q l / P%63) (e := 0.5125) (fun ⟨⟨o, a⟩, b, c⟩ => ?_) (by norm_num) ?_, by grw [stg_le F, n]⟩
  --> x✝ : Q4 S;  o a b c : S
  --> ⊢ Cd ((B ∘ ix) ((o, a), b, c)) (∑ l, z ((((o, a), b, c).1.2, ((o, a), b, c).2.1), ((o, a), b, c).2.2, l) * t ((o, a), b, c) ↑l / 9223372036854775808) 0.5125
  · rw [hB, Function.comp, Fx.stage, show ix _ = o * 8000 + (a * 400 + b * 20 + c) by simp [ix]; ring, show (_ + _) % 8000 = a.1 * 400 + b * 20 + c by omega]
    --> ⊢ Cd (if ↑o * 8000 + (↑a * 400 + ↑b * 20 + ↑c) < 8000 * m ∧ (∑ l ∈ range 20, if A ((↑a * 400 + ↑b * 20 + ↑c) * 20 + l) < 18446744073709551615 then 0 else 1) = 0 then full A cfs ((↑a * 400 + ↑b * 20 + ↑c) * 5) (crow k (↑o * 8000 + (↑a * 400 + ↑b * 20 + ↑c))) 5 else 18446744073709551615) … 0.5125
    split_ifs with p; swap; /-> p : ¬(↑o * 8000 + (↑a * 400 + ↑b * 20 + ↑c) < 8000 * m ∧ (∑ l ∈ range 20, if A ((↑a * 400 + ↑b * 20 + ↑c) * 20 + l) < 18446744073709551615 then 0 else 1) = 0)  ⊢ Cd 18446744073709551615 … 0.5125 -/ simp [Cd]
    --> p : ↑o * 8000 + (↑a * 400 + ↑b * 20 + ↑c) < 8000 * m ∧ (∑ l ∈ range 20, if A ((↑a * 400 + ↑b * 20 + ↑c) * 20 + l) < 18446744073709551615 then 0 else 1) = 0
    --> ⊢ Cd (full A cfs ((↑a * 400 + ↑b * 20 + ↑c) * 5) … 5) … 0.5125
    replace p (l) (h : l < 20) := zero_ne_one.ite_eq_left_iff.1 (sum_eq_zero_iff.1 p.2 l (mem_range.2 h))
    --> p : ∀ l < 20, A ((↑a * 400 + ↑b * 20 + ↑c) * 20 + l) < 18446744073709551615
    have q (l) (h : l < 20) := zero_ne_one.ite_eq_left_iff.1 (F.Ope3 o o.2 a a.2 b b.2 c c.2 l h k hk)
    --> q : ∀ l < 20, cfs (4 * crow k (↑o * 8000 + (↑a * 400 + ↑b * 20 + ↑c)) + l) < 18446744073709551615 ∧ |kv (cfs (4 * crow k (↑o * 8000 + (↑a * 400 + ↑b * 20 + ↑c)) + l)) - 9223372036854775808 * coef k (↑o) (↑a) (↑b) (↑c) l| ≤ 1
    simp only [mul_comm 4] at q
    --> q : ∀ l < 20, cfs (… * 4 + l) < 18446744073709551615 ∧ |kv (cfs (… * 4 + l)) - …| ≤ 1
    refine (Cd.full _ (by unfold crow; omega) fun l h => ⟨⟨by rw [mul_assoc]; exact p l h, (q l h).1⟩, rfl⟩).eq ?_ (by norm_num)
    --> ⊢ ∑ l ∈ range (4 * 5), kv (A ((↑a * 400 + ↑b * 20 + ↑c) * 5 * 4 + l)) * kv (cfs (crow k … * 4 + l)) / 9223372036854775808 = ∑ l, …
    exact (sum_range _).trans (sum_congr rfl fun (l : S) _ => by rw [← z1 ((a, b), c, l) (p l l.2), mul_assoc]; /-> l : S;  x✝ : l ∈ univ  ⊢ kv (A ((↑a * 400 + ↑b * 20 + ↑c) * (5 * 4) + ↑l)) * kv (cfs (… + ↑l)) / 9223372036854775808 = kv ((A ∘ ix) ((a, b), c, l)) * t ((o, a), b, c) ↑l / 9223372036854775808 -/ rfl)
  --> ⊢ 400 * 0.5125 + L2 ((fun q => ∑ l, z ((q.1.2, q.2.1), q.2.2, l) * t q ↑l / 9223372036854775808) - stg k x) ≤ e + 226 * ↑(k + 1)
  grw [le_map_sub_add_map_sub _ _ (stg k z), show stg k z - stg k x = stg k (z - x) by ext; simp [stg, mul_sub], stg_le F, z2, le_of_sq_le_sq (a := L2 _) (b := 20 / P%63 * L2 z) ?_ (by positivity),
    le_map_add_map_sub _ z x, z2]
  --> ⊢ 400 * 0.5125 + (20 / 9223372036854775808 * (L2 x + (e + 226 * ↑k)) + (e + 226 * ↑k)) ≤ e + 226 * ↑(k + 1)
  · rify at hk ⊢; /-> hk : ↑k < 9  ⊢ 400 * 0.5125 + (20 / 9223372036854775808 * (L2 x + (e + 226 * ↑k)) + (e + 226 * ↑k)) ≤ e + 226 * (↑k + 1) -/ linarith only [hk, n]
  --> ⊢ L2 (… - stg k z) ^ 2 ≤ (20 / 9223372036854775808 * L2 z) ^ 2
  rw [mul_pow, L2_sq, L2_sq]; trans ∑ q : Q4 S, (∑ l, z ((q.1.2, q.2.1), q.2.2, l) ^ 2) * ∑ l : S, (1 / P%63) ^ 2; swap
  --> ⊢ ∑ q, (∑ l, z ((q.1.2, q.2.1), q.2.2, l) ^ 2) * ∑ l, (1 / 9223372036854775808) ^ 2 ≤ (20 / 9223372036854775808) ^ 2 * ∑ s, z s ^ 2
  · rw [← sum_mul]; simp [Fintype.sum_prod_type]; /-> ⊢ (20 * ∑ x, ∑ x_1, ∑ x_2, ∑ x_3, z ((x, x_1), x_2, x_3) ^ 2) * (20 * (9223372036854775808 ^ 2)⁻¹) ≤ (20 / 9223372036854775808) ^ 2 * ∑ x, ∑ y, ∑ x_1, ∑ y_1, z ((x, y), x_1, y_1) ^ 2 -/ linarith only
  --> ⊢ ∑ s, … s ^ 2 ≤ ∑ q, (∑ l, z ((q.1.2, q.2.1), q.2.2, l) ^ 2) * ∑ l, (1 / 9223372036854775808) ^ 2
  gcongr 1 with ⟨⟨o, a⟩, b, c⟩
  --> o a b c : S;  a✝ : ((o, a), b, c) ∈ univ
  --> ⊢ … ((o, a), b, c) ^ 2 ≤ (∑ l, z ((((o, a), b, c).1.2, ((o, a), b, c).2.1), ((o, a), b, c).2.2, l) ^ 2) * ∑ l, (1 / 9223372036854775808) ^ 2
  rw [Pi.sub_apply, stg, ← sum_sub_distrib]; refine sum_sq_le_sum_mul_sum_of_sq_le_mul _ (fun _ _ => sq_nonneg _) (fun _ _ => sq_nonneg _) fun l _ => ?_
  --> l : S;  x✝ : l ∈ univ
  --> ⊢ (… * t ((o, a), b, c) ↑l / 9223372036854775808 - coef k ↑((o, a), b, c).1.1 ↑((o, a), b, c).1.2 ↑((o, a), b, c).2.1 ↑((o, a), b, c).2.2 ↑l • z ((((o, a), b, c).1.2, ((o, a), b, c).2.1), ((o, a), b, c).2.2, l)) ^ 2 ≤ z ((((o, a), b, c).1.2, ((o, a), b, c).2.1), ((o, a), b, c).2.2, l) ^ 2 * (1 / 9223372036854775808) ^ 2
  grw [← (zero_ne_one.ite_eq_left_iff.1 (F.Ope3 o o.2 a a.2 b b.2 c c.2 l l.2 k hk)).2, div_pow, sq_abs]; simp only [t, mul_comm 4, smul_eq_mul]; /-> ⊢ (z ((a, b), c, l) * kv (cfs (crow k (↑o * 8000 + (↑a * 400 + ↑b * 20 + ↑c)) * 4 + ↑l)) / 9223372036854775808 - coef k ↑o ↑a ↑b ↑c ↑l * z ((a, b), c, l)) ^ 2 ≤ z ((a, b), c, l) ^ 2 * ((kv (cfs (crow k (↑o * 8000 + (↑a * 400 + ↑b * 20 + ↑c)) * 4 + ↑l)) - 9223372036854775808 * coef k ↑o ↑a ↑b ↑c ↑l) ^ 2 / 9223372036854775808 ^ 2) -/ linarith only
omit F in def Oper (m : ℕ → ℕ → ℕ → ℕ → ℕ) (A J K : ℕ → ℕ) := ∀ {f : Mat Bd →ₗ[ℝ] ℝ} {X e}, Apx (fun q : Q4 S => m q.1.1 q.1.2 q.2.2 q.2.1) (fun q => f (X q)) e → e < 1000000000 →
  ∑ a ∈ range 20, ∑ b ∈ range 20, ∑ c ∈ range 20, ∑ d ∈ range 20, sqr (Numerics.dist (A ((a * 400 + b * 20 + c) * 20 + d)) P%63 / P%34 + 1) < P%58 →
  Apx (K <| ix <| pm3 ·) (fun q => f (Kop KK (NN X) q) / 2.5) (e + 2034) ∧ Apx (J <| ix <| pm2 ·) (f <| NN X ·) (e + 2034)
omit F in lemma stage_eq {k m} {A B : ℕ → ℕ} (k1 k2 : ℕ → ℕ → ℕ → ℕ) (z : ℕ → ℕ) (h1 : k1 = K1 A cfs) (h2 : k2 = K2 A cfs) (hz : z = fun r => ∑ l ∈ range 20, if A (r * 20 + l) < BIG then 0 else 1)
    (h : B = fun p => if p < 8000 * m ∧ z (p % 8000) = 0 then kfull (k1 (p % 8000 * 5) (crow k p) 5) (k2 (p % 8000 * 5) (crow k p) 5) 5 else BIG) : B = stage k m A := by subst_vars; /-> ⊢ (fun p => if p < 8000 * m ∧ (fun r => ∑ l ∈ range 20, if A (r * 20 + l) < 18446744073709551615 then 0 else 1) (p % 8000) = 0 then kfull (K1 A cfs (p % 8000 * 5) (crow k p) 5) (K2 A cfs (p % 8000 * 5) (crow k p) 5) 5 else 18446744073709551615) = stage k m A -/ rfl
lemma oper (m : ℕ → ℕ → ℕ → ℕ → ℕ) (i j) (A B C D E G H I J K : ℕ → ℕ)
    (a : A = fun p => m (p / 8000) (p / 20 % 20) (p / 400 % 20) (p % 20)) (h0 : B = stage 0 20 A) (h1 : C = stage 1 20 B) (h2 : D = stage 2 20 C) (h3 : E = stage 3 20 D)
    (h4 : G = stage 4 20 E) (h5 : H = stage 5 i G) (h6 : I = stage 6 i H) (h7 : J = stage 7 i I) (h8 : K = stage 8 j J) : Oper m A J K := by
  intro f X e h e9 n
  --> f : Mat Bd →ₗ[ℝ] ℝ;  X : Q4 S → Mat Bd;  e : ℝ
  --> h : Apx (fun q => m ↑q.1.1 ↑q.1.2 ↑q.2.2 ↑q.2.1) (fun q => f (X q)) e;  e9 : e < 1000000000
  --> n : ∑ a ∈ range 20, ∑ b ∈ range 20, ∑ c ∈ range 20, ∑ d ∈ range 20, sqr (Numerics.dist (A ((a * 400 + b * 20 + c) * 20 + d)) 9223372036854775808 / 17179869184 + 1) < 288230376151711744
  --> ⊢ Apx (fun x => K (ix (pm3 x))) (fun q => f (Kop KK (NN X) q) / 2.5) (e + 2034) ∧ Apx (fun x => J (ix (pm2 x))) (fun x => f (NN X x)) (e + 2034)
  replace n : ∑ q, (Numerics.dist (A (ix q)) P%63 / P%34 + 1) ^ 2 < P%29 ^ 2 := lt_of_eq_of_lt (by simp only [sum_range, Fintype.sum_prod_type, sqr, sq, ix]) n
  have : Apx (A ∘ ix) ((f <| X ·) ∘ pm1) e := by
    convert h.equiv pm1 using 1; swap; rfl; ext; simp only [a, Function.comp, ix, pm1, Equiv.coe_fn_mk]; /-> x✝ : Q4 S  ⊢ m (((↑x✝.1.1 * 400 + ↑x✝.1.2 * 20 + ↑x✝.2.1) * 20 + ↑x✝.2.2) / 8000) (((↑x✝.1.1 * 400 + ↑x✝.1.2 * 20 + ↑x✝.2.1) * 20 + ↑x✝.2.2) / 20 % 20) (((↑x✝.1.1 * 400 + ↑x✝.1.2 * 20 + ↑x✝.2.1) * 20 + ↑x✝.2.2) / 400 % 20) (((↑x✝.1.1 * 400 + ↑x✝.1.2 * 20 + ↑x✝.2.1) * 20 + ↑x✝.2.2) % 20) = m ↑x✝.1.1 ↑x✝.2.1 ↑x✝.1.2 ↑x✝.2.2 -/ congr 1 <;> omega
  replace this : Ap2 A ((f <| X ·) ∘ pm1) e 0 := by
    refine ⟨by simpa, ?_⟩
    --> ⊢ L2 ((fun x => f (X x)) ∘ ⇑pm1) + e ≤ 93e17
    obtain ⟨z, z1, z2⟩ := this
    --> z : Q4 S → ℝ;  z1 : ∀ (p : Q4 S), (A ∘ ix) p < 18446744073709551615 → kv ((A ∘ ix) p) = z p
    --> z2 : L2 (z - (fun x => f (X x)) ∘ ⇑pm1) ≤ e
    grw [le_map_add_map_sub _ _ z, map_sub_rev, z2, e9, L2_mono (g := (P%34 : ℝ) • fun q => ((Numerics.dist (A (ix q)) P%63 / P%34 + 1 : ℕ) : ℝ)) ?_]
    --> ⊢ L2 (17179869184 • fun q => ↑(Numerics.dist (A (ix q)) 9223372036854775808 / 17179869184 + 1)) + 1000000000 + 1000000000 ≤ 93e17
    · rw [map_smul_eq_mul, L2_eq]; simp only [← Nat.cast_pow, ← Nat.cast_sum]; grw [n]; /-> ⊢ ‖17179869184‖ * √↑(536870912 ^ 2) + 1000000000 + 1000000000 ≤ 93e17 -/ norm_num
    --> ⊢ ∀ (s : Q4 S), |z s| ≤ (17179869184 • fun q => ↑(Numerics.dist (A (ix q)) 9223372036854775808 / 17179869184 + 1)) s
    intro q
    --> q : Q4 S
    --> ⊢ |z q| ≤ (17179869184 • fun q => ↑(Numerics.dist (A (ix q)) 9223372036854775808 / 17179869184 + 1)) q
    have := lt_of_pow_lt_pow_left' 2 ((single_le_sum (fun _ _ => Nat.zero_le _) (mem_univ q)).trans_lt n)
    --> this : Numerics.dist (A (ix q)) 9223372036854775808 / 17179869184 + 1 < 536870912
    rw [← z1 q (by unfold Numerics.dist at this; rw [Function.comp]; omega), kv, ← Nat.cast_ofNat, ← dist_eq]; simp only [Pi.smul_apply, smul_eq_mul, Function.comp]; generalize Numerics.dist _ _ = a
    --> a : ℕ  ⊢ ↑a ≤ 17179869184 * ↑(a / 17179869184 + 1)
    have := (dv a P%34).2; push_cast at this ⊢; /-> this : ↑a / 17179869184 ≤ ↑(a / 17179869184) + 1  ⊢ ↑a ≤ 17179869184 * (↑(a / 17179869184) + 1) -/ linarith only [this]
  have := (((((((this.stage F h0).stage F h1).stage F h2).stage F h3).stage F h4).stage F h5).stage F h6).stage F h7
  --> this : Ap2 J (stg (0 + 1 + 1 + 1 + 1 + 1 + 1 + 1) (stg (0 + 1 + 1 + 1 + 1 + 1 + 1) (stg (0 + 1 + 1 + 1 + 1 + 1) (stg (0 + 1 + 1 + 1 + 1) (stg (0 + 1 + 1 + 1) (stg (0 + 1 + 1) (stg (0 + 1) (stg 0 ((fun x => f (X x)) ∘ ⇑pm1))))))))) e (0 + 1 + 1 + 1 + 1 + 1 + 1 + 1 + 1)
  constructor
  --> ⊢ Apx (fun x => K (ix (pm3 x))) (fun q => f (Kop KK (NN X) q) / 2.5) (e + 2034)
  · refine cast (congrArg₂ (Apx _) (funext fun q => ?_) (by norm_num)) ((this.stage F h8).1.equiv pm3)
    --> q : Q4 S
    --> ⊢ stg (0 + 1 + 1 + 1 + 1 + 1 + 1 + 1 + 1) (stg (0 + 1 + 1 + 1 + 1 + 1 + 1 + 1) (stg (0 + 1 + 1 + 1 + 1 + 1 + 1) (stg (0 + 1 + 1 + 1 + 1 + 1) (stg (0 + 1 + 1 + 1 + 1) (stg (0 + 1 + 1 + 1) (stg (0 + 1 + 1) (stg (0 + 1) (stg 0 ((fun x => f (X x)) ∘ ⇑pm1))))))))) (pm3 q) = f (Kop KK (NN X) q) / 2.5
    rw [stg, Kop, map_sum, sum_div]; congr! 1; rw [map_smul, NN_map]; /-> x✝ : S;  a✝ : x✝ ∈ univ  ⊢ coef (0 + 1 + 1 + 1 + 1 + 1 + 1 + 1 + 1) ↑(pm3 q).1.1 ↑(pm3 q).1.2 ↑(pm3 q).2.1 ↑(pm3 q).2.2 ↑x✝ • stg (0 + 1 + 1 + 1 + 1 + 1 + 1 + 1) … (((pm3 q).1.2, (pm3 q).2.1), (pm3 q).2.2, x✝) = KK q.2.1 x✝ • NN (fun x => f (X x)) (q.1, x✝, q.2.2) / 2.5 -/ exact div_mul_eq_mul_div ..
  --> ⊢ Apx (fun x => J (ix (pm2 x))) (fun x => f (NN X x)) (e + 2034)
  simp only [NN_map]; /-> ⊢ Apx (fun x => J (ix (pm2 x))) (fun x => NN (fun x => f (X x)) x) (e + 2034) -/ exact (this.1.equiv pm2).imp fun _ => .imp_right (·.trans (by norm_num))
macro:max "st% " x:ident : term => `(inst% "stage_eq @1 @2 @z =@1 =@2 =@z =@" $x)
set_option hygiene false in macro:max "oper% " h:term:max i:term:max j:term:max : term =>
  `(@oper F $h $i $j SA SB SC SD SE SF SG SH SI SJ «=SA» (st% SB) (st% SC) (st% SD) (st% SE) (st% SF) (st% SG) (st% SH) (st% SI) (st% SJ))
lemma Edge.inp {f E v} {x : S → _} (e : Edge f E) (h : ∀ s : S, Rep (hh 1) (f (v * 20 + s)) (x s)) (u) (p : u = 3 ∨ u = 7 ∨ u = 15) : Inp (E v 1) u (∑ s, x s ᵥ* TT 1 s) := by
  obtain ⟨y, a, b⟩ := e v 1 (by omega) x h
  --> y : Bd → ℝ;  a : Rep (ho 1) (E v 1) y
  --> b : L2 ((y - ∑ s, x s ᵥ* TT 1 s) * W (bond (fl 1))) ≤ 20 * mr 2
  have : bond u = bond (fl 1) ∧ cc (fl u) ≤ 1.15 := by
    obtain rfl | rfl | rfl := p; /-> ⊢ bond 3 = bond (fl 1) ∧ cc (fl 3) ≤ 1.15 -/ exacts [⟨rfl, (cc1 F 2).trans_le (by norm_num)⟩, ⟨rfl, F.Ten2.2.2.1⟩, ⟨rfl, F.Ten2.2.2.2.1.1⟩]
  exact ⟨y, this.1 ▸ a, by grw [this.1, this.2, b]; /-> ⊢ 1.15 * (20 * mr 2) ≤ 23 * mr 2 -/ linarith only⟩
lemma Sm.of {a b v r w s k} (p : |a - v| ≤ r) (q : |b - w| ≤ s) : Sm a b (zq (max (v + r) (mr 16 / mr 10 * (w + s))) v r k) := by
  unfold zq; split_ifs with h; swap; /-> h : ¬(max (v + r) (mr 16 / mr 10 * (w + s)) < 0.5 ∧ r ≤ v ∧ ↑k / 1000000 ≤ min (zp (v - r)) (zp (v + r)))  ⊢ Sm a b 0.5 -/ exact .half
  --> h : max (v + r) (mr 16 / mr 10 * (w + s)) < 0.5 ∧ r ≤ v ∧ ↑k / 1000000 ≤ min (zp (v - r)) (zp (v + r))
  --> ⊢ Sm a b (max (v + r) (mr 16 / mr 10 * (w + s)) + ↑k)
  have := mr0 F 9; have := mr0 F 10; have := mr0 F 16; have := mr0 F 18
  --> this✝² : 0 < mr 9;  this✝¹ : 0 < mr 10;  this✝ : 0 < mr 16;  this : 0 < mr 18
  intro j g; rw [abs_le] at p q; rw [abs_lt] at g
  --> p : -r ≤ a - v ∧ a - v ≤ r;  q : -s ≤ b - w ∧ b - w ≤ s;  j : ℕ
  --> g : -0.5 < max (v + r) (mr 16 / mr 10 * (w + s)) + ↑k - ↑j ∧ max (v + r) (mr 16 / mr 10 * (w + s)) + ↑k - ↑j < 0.5
  --> ⊢ max a (mr 16 / mr 10 * b) ≤ max (v + r) (mr 16 / mr 10 * (w + s)) + ↑k - ↑j ∧ ↑j / 1000000 ≤ zp a
  obtain rfl : j = k := by apply le_antisymm <;> apply Nat.le_of_lt_succ <;> rify <;> linarith [le_max_left (v + r) (mr 16 / mr 10 * (w + s))]
  --> ⊢ max a (mr 16 / mr 10 * b) ≤ max (v + r) (mr 16 / mr 10 * (w + s)) + ↑j - ↑j ∧ ↑j / 1000000 ≤ zp a
  rw [add_sub_cancel_right]; refine ⟨by gcongr <;> linarith, h.2.2.trans ?_⟩
  --> ⊢ min (zp (v - r)) (zp (v + r)) ≤ zp a
  rw [min_comm]; apply ((concaveOn_id (convex_Ici 0)).sub (convexOn_pow 3)).min_le_of_mem_Icc (exp_nonneg _) (exp_nonneg _)
  --> ⊢ (Complex.exp ↑(-(mr 18 * (a / mr 9 / 4096) ^ 2 / 2))).re ∈ Set.Icc (rexp (-(mr 18 * ((v + r) / mr 9 / 4096) ^ 2 / 2))) (rexp (-(mr 18 * ((v - r) / mr 9 / 4096) ^ 2 / 2)))
  have : 0 ≤ v - r := by linarith
  have : 0 ≤ a := by linarith
  constructor <;> apply exp_le_exp.2 <;> gcongr <;> linarith
def TF (f) (h : f < 2 := by decide) : Sk.Tf := ⟨2 + 3 * f, za f, zk f, (F.Ske1 f h).1.1, (F.Ske1 f h).2⟩
lemma good : Sk.Good (TF F 0) (TF F 1) zM (mr 17) := fun c c0 w w0 => by
  --> ⊢ (TF F 0 ⋯).ev 1 c w ≤ (TF F 1 ⋯).ev 0 c w ∧ (1 < c + w → c + w ≤ zM → (TF F 1 ⋯).ev 1 c w + ((TF F 0 ⋯).E + (TF F 1 ⋯).E) * (c + w) / 12288 ≤ mr 17)
  obtain ⟨i, i1, i2, p⟩ := grid c0; obtain ⟨j, j1, j2, q⟩ := grid w0
  --> i : ℕ;  i1 : i < 2501;  i2 : i < 2500 → c ≤ zg (i + 1)
  --> p : ∀ (f k e : ℕ), 0 ≤ zk f k → 0 ≤ zt f k e (i + 1) ∧ zt f k e (i + 1) ≤ Sk.hx e (zk f k * c) ∧ Sk.hx e (zk f k * c) ≤ zt f k e i
  --> j : ℕ;  j1 : j < 2501;  j2 : j < 2500 → w ≤ zg (j + 1)
  --> q : ∀ (f k e : ℕ), 0 ≤ zk f k → 0 ≤ zt f k e (j + 1) ∧ zt f k e (j + 1) ≤ Sk.hx e (zk f k * w) ∧ Sk.hx e (zk f k * w) ≤ zt f k e j
  have k (f e) (h : f < 2) : zu f e 0 i j ≤ (TF F f h).ev e c w ∧ (TF F f h).ev e c w ≤ zu f e 1 i j := by
    constructor <;> refine sum_le_sum fun k g => ?_
    --> k : ℕ;  g : k ∈ range (2 + 3 * f)
    --> ⊢ (za f k * if min k 1 = 0 then zt f k 0 i * zt f k e j else zt f k 0 (i + 1) * zt f k e (j + 1)) ≤ (TF F f h).a k * (Sk.hx 0 ((TF F f h).k k * c) * Sk.hx e ((TF F f h).k k * w))
    all_goals
      obtain ⟨k0, a⟩ := (F.Ske1 f h).2 k (mem_range.1 g)
      obtain ⟨p0, p1, p2⟩ := p f k 0 k0; obtain ⟨q0, q1, q2⟩ := q f k e k0
      have x := mul_le_mul p1 q1 q0 (p0.trans p1); have y := mul_le_mul p2 q2 (q0.trans q1) (p0.trans (p1.trans p2))
      have z := (F.Ske1 f h).1.2
      cases k <;> simp [TF] at a ⊢; nlinarith only [x, y, z]; nlinarith only [x, y, a.2]
  obtain ⟨a, b⟩ := F.Ske2 i i1 j j1
  --> a : zu 0 1 1 i j ≤ zu 1 0 0 i j;  b : zU i j ≤ 1 ∨ zu 1 1 1 i j + zE * zU i j / 12288 ≤ mr 17
  refine ⟨(k ..).2.trans (a.trans (k ..).1), fun x y => ?_⟩
  --> x : 1 < c + w;  y : c + w ≤ zM
  --> ⊢ (TF F 1 ⋯).ev 1 c w + ((TF F 0 ⋯).E + (TF F 1 ⋯).E) * (c + w) / 12288 ≤ mr 17
  have : c + w ≤ zU i j := by unfold zU; split_ifs with h; /-> h : i < 2500 ∧ j < 2500  ⊢ c + w ≤ min zM (zg (i + 1) + zg (j + 1)) -/ exacts [le_min y (add_le_add (i2 h.1) (j2 h.2)), y]
  have e : 0 ≤ zE := sum_nonneg fun f h => sum_nonneg fun k g => mul_nonneg (abs_nonneg _) ((F.Ske1 f (mem_range.1 h)).2 k (mem_range.1 g)).1
  grw [(k ..).2, show (TF F 0).E + _ = zE by rw [zE, sum_range_succ, sum_range_one]; rfl, this]; /-> ⊢ zu 1 1 1 i j + zE * zU i j / 12288 ≤ mr 17 -/ exact b.resolve_left (by linarith)
theorem sample_ok (d i) : Sm (L2 (sk d i Res)) (L2 (sk d i Fit)) (sample d i) := by
  have r (k) (j : ℕ → ℕ) (m) (h : k < 6) : Rep (hh k) (fun a => rnd d (j a) (nu k a * m)) fun a => (2 * Sk.rx 128 32 d (j a) - 4096) * W k a * (m * P%21) := fun a p => by
    --> k : ℕ;  j : ℕ → ℕ;  m : ℕ;  h : k < 6;  a : Bd
    --> p : (fun a => rnd d (j a) (nu k a * m)) ↑a < 18446744073709551615
    --> ⊢ kv ((fun a => rnd d (j a) (nu k a * m)) ↑a) = (fun a => (2 * ↑(Sk.rx 128 32 d (j ↑a)) - 4096) * W k a * (↑m * 2097152)) a * ↑(hh k ↑a)
    have := (wpos F h a).1
    --> this : 0 < ↑(hh k ↑a)
    beta_reduce at p ⊢; rw [rnd_ok _ _ _ p]; push_cast [W, ww]; field_simp; /-> p : rnd d (j ↑a) (nu k ↑a * m) < 18446744073709551615  ⊢ (↑(Sk.rx 128 32 d (j ↑a)) - 2048) * ↑(nu k ↑a) * ↑m * 4194304 = ↑(nu k ↑a) * ↑m * (↑(Sk.rx 128 32 d (j ↑a)) * 2 - 4096) * 2097152 -/ ring
  obtain ⟨x, y, rx, ry, sE⟩ : ∃ (x : _) (y : S → _), Rep (hh 0) (fun a => rnd d (a + 40000 * (0 + 2 * i)) (nu 0 a * P%33)) x ∧
      (∀ s : S, Rep (hh 1) (fun a => rnd d (a + 2000 * (0 * 20 + s) + 40000 * (1 + 2 * i)) (nu 1 a * P%32)) (y s)) ∧
      ∀ X, sk d i X = (P%44 : ℝ)⁻¹ • fun q => bf x (∑ s, y s ᵥ* TT 1 s) (X q) := by
    refine ⟨_, _, r 0 (· + 40000 * (0 + 2 * i)) P%33 (by omega), fun s => r 1 (· + 2000 * (0 * 20 + s) + 40000 * (1 + 2 * i)) P%32 (by omega), fun X => funext fun q => ?_⟩
    --> X : Q4 S → Mat Bd;  q : Q4 S
    --> ⊢ sk d i X q = (17592186044416⁻¹ • fun q => (bf (fun a => (2 * ↑(Sk.rx 128 32 d (↑a + 40000 * (0 + 2 * i))) - 4096) * W 0 a * (↑8589934592 * 2097152)) (∑ s, (fun a => (2 * ↑(Sk.rx 128 32 d (↑a + 2000 * (0 * 20 + ↑s) + 40000 * (1 + 2 * i))) - 4096) * W 1 a * (↑4294967296 * 2097152)) ᵥ* TT 1 s)) (X q)) q
    simp only [bf, Pi.smul_apply, LinearMap.coe_mk, AddHom.coe_mk, ← dotProduct_mulVec, show TT 1 = _ from (TT_tp 0).symm, tp, vecMul_transpose, mulVec_sum, mulVec_mulVec]
    --> ⊢ sk d i X q = 17592186044416⁻¹ • (9223372036854775808⁻¹ * … ⬝ᵥ ∑ x, (X q * TT 0 x) *ᵥ fun a => (2 * ↑(Sk.rx 128 32 d (↑a + 2000 * (0 * 20 + ↑x) + 40000 * (1 + 2 * i))) - 4096) * W 1 a * (↑4294967296 * 2097152))
    simp only [sk, dotProduct, Finset.sum_apply, mulVec, mul_sum, sum_mul, smul_eq_mul, Fintype.sum_prod_type, Sk.rX, Nat.zero_mul, Nat.zero_add]
    generalize 40000 * (2 * i) = m; generalize 40000 * (1 + _) = n
    --> m n : ℕ
    --> ⊢ ∑ x, ∑ x_1, ∑ i, W 0 x * (X q * TT 0 x_1) x i * W 1 i * (2 * ↑(Sk.rx 128 32 d (↑i + 2000 * ↑x_1 + n)) - 4096) * (2 * ↑(Sk.rx 128 32 d (↑x + m)) - 4096) = ∑ x, ∑ x_1, ∑ i, 17592186044416⁻¹ * (9223372036854775808⁻¹ * ((2 * ↑(Sk.rx 128 32 d (↑x + m)) - 4096) * W 0 x * (↑8589934592 * 2097152) * ((X q * TT 0 x_1) x i * ((2 * ↑(Sk.rx 128 32 d (↑i + 2000 * ↑x_1 + n)) - 4096) * W 1 i * (↑4294967296 * 2097152)))))
    iterate 3 refine sum_congr rfl fun _ _ => ?_
    --> x✝⁵ : Bd;  x✝⁴ : x✝⁵ ∈ univ;  x✝³ : S;  x✝² : x✝³ ∈ univ;  x✝¹ : Bd;  x✝ : x✝¹ ∈ univ
    --> ⊢ W 0 x✝⁵ * (X q * TT 0 x✝³) x✝⁵ x✝¹ * W 1 x✝¹ * (2 * ↑(Sk.rx 128 32 d (↑x✝¹ + 2000 * ↑x✝³ + n)) - 4096) * (2 * ↑(Sk.rx 128 32 d (↑x✝⁵ + m)) - 4096) = 17592186044416⁻¹ * (9223372036854775808⁻¹ * ((2 * ↑(Sk.rx 128 32 d (↑x✝⁵ + m)) - 4096) * W 0 x✝⁵ * (↑8589934592 * 2097152) * ((X q * TT 0 x✝³) x✝⁵ x✝¹ * ((2 * ↑(Sk.rx 128 32 d (↑x✝¹ + 2000 * ↑x✝³ + n)) - 4096) * W 1 x✝¹ * (↑4294967296 * 2097152)))))
    push_cast; /-> ⊢ … = 17592186044416⁻¹ * (9223372036854775808⁻¹ * (… * (8589934592 * 2097152) * ((X q * TT 0 x✝³) x✝⁵ x✝¹ * (… * (4294967296 * 2097152))))) -/ ring
  --> x : Bd → ℝ;  y : S → Bd → ℝ
  --> rx : Rep (hh 0) (fun a => rnd d (a + 40000 * (0 + 2 * i)) (nu 0 a * 8589934592)) x
  --> ry : ∀ (s : S), Rep (hh 1) (fun a => rnd d (a + 2000 * (0 * 20 + ↑s) + 40000 * (1 + 2 * i)) (nu 1 a * 4294967296)) (y s)
  --> sE : ∀ (X : Q4 S → Mat Bd), sk d i X = 17592186044416⁻¹ • fun q => (bf x (∑ s, y s ᵥ* TT 1 s)) (X q)
  clear r; unlet
  --> Ef : ℕ → ℕ → ℕ
  --> «=Ef» : Ef = fun s a => rnd d (a + 2000 * s + 40000 * (1 + 2 * i)) (nu 1 a * 4294967296);  E : ℕ → ℕ
  --> «=E» : E = fun yp => Ef (yp / 2000) (2 * (yp % 1000) + yp / 1000 % 2);  Ez : ℕ → ℕ → ℕ → ℕ
  --> «=Ez» : Ez = fun yr yl yt => if Numerics.dist (E (yr * 1000 + yl)) 9223372036854775808 < yt then 0 else 1
  --> Es : ℕ → ℕ → ℕ → ℕ → ℕ
  --> «=Es» : Es = fun yr yt yk yb => if ∑ yl ∈ range (min yk yb * 8), Ez yr ((yk - yb) * 8 + yl) yt = 0 then yk - yb else yk
  --> El : ℕ → ℕ → ℕ
  --> «=El» : El = fun yr yt => Es yr yt (Es yr yt (Es yr yt (Es yr yt (Es yr yt (Es yr yt (Es yr yt 125 64) 32) 16) 8) 4) 2) 1
  --> En : ℕ → ℕ
  --> «=En» : En = fun yr => if El yr 9223372036854775807 = 0 ∧ yr < 4194304 then El yr 1 else 999
  --> E1 E2 E3 : ℕ → ℕ → ℕ → ℕ;  Ek : ℕ → ℕ → ℕ → ℕ → ℕ → ℕ
  --> «=Ek» : Ek = fun yv yr yh yk ym => if yk = 0 then 9223372036854775808 else kadd (kfull (E1 (yv * 250) (2 * yr) (2 * yh)) (E2 (yv * 250) (2 * yr) (2 * yh)) (2 * yh)) (kscale (E3 (yv * 250 + 2 * yh) (2 * yr + 2 * yh) (2 * (yk - yh))) ((yk - yh) * 3 * 1125899906842624) ym 1)
  --> Er : ℕ → ℕ → ℕ → ℕ → ℕ → ℕ
  --> «=Er» : Er = fun yv yr yn yf ym => if yn < 999 then Ek yv (rpos yr) (min (min yn (rlen yr)) (rhead yr + yf)) (min yn (rlen yr)) ym else 18446744073709551615
  --> Ed : ℕ → ℕ → ℕ → ℕ → ℕ → ℕ
  --> «=Ed» : Ed = fun yv yu ys yb yf => Er (2 * yv + (ys + yb) % 2) ((yu * 20 + ys) * 2000 + yb) (En (2 * yv + (ys + yb) % 2)) yf (rm yu yb)
  --> Ee : ℕ → ℕ → ℕ → ℕ;  X : ℕ → ℕ → ℕ
  --> «=X» : X = fun t a => if t = 0 then rnd d (a + 40000 * (0 + 2 * i)) (nu 0 a * 8589934592) else Ee 0 1 a
  --> Qp : ℕ → ℕ → ℕ
  --> «=Qp» : Qp = fun v k => if k < 4 then (if k = 0 then 16281652 else if k = 1 then 14307862 else if k = 2 then 4456448 else 0) / 16 ^ v % 16 else vd 9 v
  --> QAf : ℕ → ℕ → ℕ;  «=QAf» : QAf = fun v a => X (v % 2) a;  QA : ℕ → ℕ
  --> «=QA» : QA = fun yp => QAf (yp / 2000) (2 * (yp % 1000) + yp / 1000 % 2);  QAz : ℕ → ℕ → ℕ → ℕ
  --> «=QAz» : QAz = fun yr yl yt => if Numerics.dist (QA (yr * 1000 + yl)) 9223372036854775808 < yt then 0 else 1
  --> QAs : ℕ → ℕ → ℕ → ℕ → ℕ
  --> «=QAs» : QAs = fun yr yt yk yb => if ∑ yl ∈ range (min yk yb * 8), QAz yr ((yk - yb) * 8 + yl) yt = 0 then yk - yb else yk
  --> QAl : ℕ → ℕ → ℕ
  --> «=QAl» : QAl = fun yr yt => QAs yr yt (QAs yr yt (QAs yr yt (QAs yr yt (QAs yr yt (QAs yr yt (QAs yr yt 125 64) 32) 16) 8) 4) 2) 1
  --> QAn : ℕ → ℕ
  --> «=QAn» : QAn = fun yr => if QAl yr 9223372036854775807 = 0 ∧ yr < 4194304 then QAl yr 1 else 999
  --> QA1 QA2 QA3 : ℕ → ℕ → ℕ → ℕ;  QAk : ℕ → ℕ → ℕ → ℕ → ℕ → ℕ
  --> «=QAk» : QAk = fun yv yr yh yk ym => if yk = 0 then 9223372036854775808 else kadd (kfull (QA1 (yv * 250) (2 * yr) (2 * yh)) (QA2 (yv * 250) (2 * yr) (2 * yh)) (2 * yh)) (kscale (QA3 (yv * 250 + 2 * yh) (2 * yr + 2 * yh) (2 * (yk - yh))) ((yk - yh) * 3 * 1125899906842624) ym 1)
  --> QAr : ℕ → ℕ → ℕ → ℕ → ℕ → ℕ
  --> «=QAr» : QAr = fun yv yr yn yf ym => if yn < 999 then QAk yv (rpos yr) (min (min yn (rlen yr)) (rhead yr + yf)) (min yn (rlen yr)) ym else 18446744073709551615
  --> QAd : ℕ → ℕ → ℕ → ℕ → ℕ → ℕ
  --> «=QAd» : QAd = fun yv yu ys yb yf => QAr (2 * yv + (ys + yb) % 2) ((yu * 20 + ys) * 2000 + yb) (QAn (2 * yv + (ys + yb) % 2)) yf (rm yu yb)
  --> QBf : ℕ → ℕ → ℕ;  «=QBf» : QBf = fun yv yb => QAd (yv / 20) (Qp (yv / 20) 0) (yv % 20) yb 0
  --> QB : ℕ → ℕ;  «=QB» : QB = fun yp => QBf (yp / 2000) (2 * (yp % 1000) + yp / 1000 % 2)
  --> QBz : ℕ → ℕ → ℕ → ℕ
  --> «=QBz» : QBz = fun yr yl yt => if Numerics.dist (QB (yr * 1000 + yl)) 9223372036854775808 < yt then 0 else 1
  --> QBs : ℕ → ℕ → ℕ → ℕ → ℕ
  --> «=QBs» : QBs = fun yr yt yk yb => if ∑ yl ∈ range (min yk yb * 8), QBz yr ((yk - yb) * 8 + yl) yt = 0 then yk - yb else yk
  --> QBl : ℕ → ℕ → ℕ
  --> «=QBl» : QBl = fun yr yt => QBs yr yt (QBs yr yt (QBs yr yt (QBs yr yt (QBs yr yt (QBs yr yt (QBs yr yt 125 64) 32) 16) 8) 4) 2) 1
  --> QBn : ℕ → ℕ
  --> «=QBn» : QBn = fun yr => if QBl yr 9223372036854775807 = 0 ∧ yr < 4194304 then QBl yr 1 else 999
  --> QB1 QB2 QB3 : ℕ → ℕ → ℕ → ℕ;  QBk : ℕ → ℕ → ℕ → ℕ → ℕ → ℕ
  --> «=QBk» : QBk = fun yv yr yh yk ym => if yk = 0 then 9223372036854775808 else kadd (kfull (QB1 (yv * 250) (2 * yr) (2 * yh)) (QB2 (yv * 250) (2 * yr) (2 * yh)) (2 * yh)) (kscale (QB3 (yv * 250 + 2 * yh) (2 * yr + 2 * yh) (2 * (yk - yh))) ((yk - yh) * 3 * 1125899906842624) ym 1)
  --> QBr : ℕ → ℕ → ℕ → ℕ → ℕ → ℕ
  --> «=QBr» : QBr = fun yv yr yn yf ym => if yn < 999 then QBk yv (rpos yr) (min (min yn (rlen yr)) (rhead yr + yf)) (min yn (rlen yr)) ym else 18446744073709551615
  --> QBd : ℕ → ℕ → ℕ → ℕ → ℕ → ℕ
  --> «=QBd» : QBd = fun yv yu ys yb yf => QBr (2 * yv + (ys + yb) % 2) ((yu * 20 + ys) * 2000 + yb) (QBn (2 * yv + (ys + yb) % 2)) yf (rm yu yb)
  --> QCf : ℕ → ℕ → ℕ
  --> «=QCf» : QCf = fun yv yb => kmul (QBd (yv / 20) (Qp (yv / 400) 1) (yv % 20) yb 0) (gm (Qp (yv / 400) 1) (Qp (yv / 400) 3) yb)
  --> QC : ℕ → ℕ;  «=QC» : QC = fun yp => QCf (yp / 2000) (2 * (yp % 1000) + yp / 1000 % 2)
  --> QCz : ℕ → ℕ → ℕ → ℕ
  --> «=QCz» : QCz = fun yr yl yt => if Numerics.dist (QC (yr * 1000 + yl)) 9223372036854775808 < yt then 0 else 1
  --> QCs : ℕ → ℕ → ℕ → ℕ → ℕ
  --> «=QCs» : QCs = fun yr yt yk yb => if ∑ yl ∈ range (min yk yb * 8), QCz yr ((yk - yb) * 8 + yl) yt = 0 then yk - yb else yk
  --> QCl : ℕ → ℕ → ℕ
  --> «=QCl» : QCl = fun yr yt => QCs yr yt (QCs yr yt (QCs yr yt (QCs yr yt (QCs yr yt (QCs yr yt (QCs yr yt 125 64) 32) 16) 8) 4) 2) 1
  --> QCn : ℕ → ℕ
  --> «=QCn» : QCn = fun yr => if QCl yr 9223372036854775807 = 0 ∧ yr < 4194304 then QCl yr 1 else 999
  --> Qh : ℕ → ℕ;  «=Qh» : Qh = fun yr => QCl yr (2147483647 * Qp (yr / 800) 4);  Qw : ℕ → ℕ
  --> «=Qw» : Qw = fun yp => kwin (QC (2 * yp)) (Qp (yp / 400000) 4) * 8589934592 + kwin (QC (2 * yp + 1)) (Qp (yp / 400000) 4)
  --> Qq : ℕ → ℕ → ℕ → ℕ
  --> «=Qq» : Qq = fun yv yd yf => ∑ ys ∈ range 20, ∑ yt ∈ range 20, ∑ yb ∈ range 2000, sqr (kmd (Numerics.dist (QC ((2 * (yv * 400 + (ys * 20 + yt)) + yb % 2) * 1000 + yb / 2)) 9223372036854775808) (gi yd yf yb) / 65536 + 1)
  --> QN : ℕ → ℝ
  --> «=QN» : QN = fun yv => if (∀ yr < 800, QCn (yv * 800 + yr) < 999) ∧ 0 < Qp yv 4 ∧ Qp yv 4 < 4294967296 then √↑(Qq yv (Qp yv 2) (Qp yv 3)) / 33554432 else 9223372036854775808
  --> Q4 Q1 Q2 : ℕ → ℕ → ℕ → ℕ;  Qk : ℕ → ℕ → ℕ → ℕ → ℕ
  --> «=Qk» : Qk = fun yr ys yh yk => if yk = 0 then 9223372036854775808 else kadd (kfull (Q1 (yr * 250) (ys * 250) (2 * yh)) (Q2 (yr * 250) (ys * 250) (2 * yh)) (2 * yh)) (kscale (Q4 (yr * 125 + yh) (ys * 125 + yh) (yk - yh)) ((yk - yh) * 3 * 4503599627370496) (Qp (yr / 800) 4 * Qp (ys / 800) 4) 262144)
  --> Qr : ℕ → ℕ → ℕ
  --> «=Qr» : Qr = fun yr ys => have yk := min (QCn yr) (QCn ys); Qk yr ys (min yk (max (Qh yr) (Qh ys))) yk
  --> Qm : ℕ → ℕ → ℕ → ℕ → ℕ → ℕ → ℕ
  --> «=Qm» : Qm = fun yv yw ya yb yc yd => kadd (Qr (2 * (yv * 400 + (ya * 20 + yb))) (2 * (yw * 400 + (yc * 20 + yd)))) (Qr (2 * (yv * 400 + (ya * 20 + yb)) + 1) (2 * (yw * 400 + (yc * 20 + yd)) + 1))
  --> Qt : ℕ → ℕ
  --> «=Qt» : Qt = fun yr => ∑ yl ∈ range 1000, if yl < 8 * Qh yr then 0 else Numerics.dist (kwin (QC (yr * 1000 + yl)) (Qp (yr / 800) 4)) 1073741824 + 4096
  --> Qa : ℕ → ℕ → ℝ
  --> «=Qa» : Qa = fun yr ym => if QCn yr = 0 then 0 else if ym = 1 then 1.46 else ↑(Qp (yr / 800) 4) * if ym = 0 then 1 else ↑(Qt yr) / 4611686018427387904
  --> Qg : ℕ → ℕ → ℕ → ℕ → ℕ → ℝ
  --> «=Qg» : Qg = fun yv yi ym yj yn => ∑ ya ∈ range 20, ∑ yb ∈ range 20, Qa (2 * (yv * 400 + (ya * 20 + yb)) + yi) ym * Qa (2 * (yv * 400 + (ya * 20 + yb)) + yj) yn
  --> Qe : ℕ → ℕ → ℝ
  --> «=Qe» : Qe = fun yv yw => √(∑ yi ∈ range 2, ∑ ym ∈ range 3, ∑ yj ∈ range 2, ∑ yn ∈ range 3, Qg yv yi ym yj yn * Qg yw yi (2 - ym) yj (2 - yn)) + (|mr (Qp yv 3)| + 1) * (QN yv + QN yw + 0.1)
  --> SA : ℕ → ℕ;  «=SA» : SA = fun yp => Qm 0 1 (yp / 8000) (yp / 20 % 20) (yp / 400 % 20) (yp % 20)
  --> SB1 SB2 : ℕ → ℕ → ℕ → ℕ;  SBz : ℕ → ℕ
  --> «=SBz» : SBz = fun yr => ∑ yl ∈ range 20, if SA (yr * 20 + yl) < 18446744073709551615 then 0 else 1
  --> SB : ℕ → ℕ
  --> «=SB» : SB = fun yp => if yp < 8000 * 20 ∧ SBz (yp % 8000) = 0 then kfull (SB1 (yp % 8000 * 5) (crow 0 yp) 5) (SB2 (yp % 8000 * 5) (crow 0 yp) 5) 5 else 18446744073709551615
  --> SC1 SC2 : ℕ → ℕ → ℕ → ℕ;  SCz : ℕ → ℕ
  --> «=SCz» : SCz = fun yr => ∑ yl ∈ range 20, if SB (yr * 20 + yl) < 18446744073709551615 then 0 else 1
  --> SC : ℕ → ℕ
  --> «=SC» : SC = fun yp => if yp < 8000 * 20 ∧ SCz (yp % 8000) = 0 then kfull (SC1 (yp % 8000 * 5) (crow 1 yp) 5) (SC2 (yp % 8000 * 5) (crow 1 yp) 5) 5 else 18446744073709551615
  --> SD1 SD2 : ℕ → ℕ → ℕ → ℕ;  SDz : ℕ → ℕ
  --> «=SDz» : SDz = fun yr => ∑ yl ∈ range 20, if SC (yr * 20 + yl) < 18446744073709551615 then 0 else 1
  --> SD : ℕ → ℕ
  --> «=SD» : SD = fun yp => if yp < 8000 * 20 ∧ SDz (yp % 8000) = 0 then kfull (SD1 (yp % 8000 * 5) (crow 2 yp) 5) (SD2 (yp % 8000 * 5) (crow 2 yp) 5) 5 else 18446744073709551615
  --> SE1 SE2 : ℕ → ℕ → ℕ → ℕ;  SEz : ℕ → ℕ
  --> «=SEz» : SEz = fun yr => ∑ yl ∈ range 20, if SD (yr * 20 + yl) < 18446744073709551615 then 0 else 1
  --> SE : ℕ → ℕ
  --> «=SE» : SE = fun yp => if yp < 8000 * 20 ∧ SEz (yp % 8000) = 0 then kfull (SE1 (yp % 8000 * 5) (crow 3 yp) 5) (SE2 (yp % 8000 * 5) (crow 3 yp) 5) 5 else 18446744073709551615
  --> SF1 SF2 : ℕ → ℕ → ℕ → ℕ;  SFz : ℕ → ℕ
  --> «=SFz» : SFz = fun yr => ∑ yl ∈ range 20, if SE (yr * 20 + yl) < 18446744073709551615 then 0 else 1
  --> SF : ℕ → ℕ
  --> «=SF» : SF = fun yp => if yp < 8000 * 20 ∧ SFz (yp % 8000) = 0 then kfull (SF1 (yp % 8000 * 5) (crow 4 yp) 5) (SF2 (yp % 8000 * 5) (crow 4 yp) 5) 5 else 18446744073709551615
  --> SG1 SG2 : ℕ → ℕ → ℕ → ℕ;  SGz : ℕ → ℕ
  --> «=SGz» : SGz = fun yr => ∑ yl ∈ range 20, if SF (yr * 20 + yl) < 18446744073709551615 then 0 else 1
  --> SG : ℕ → ℕ
  --> «=SG» : SG = fun yp => if yp < 8000 * 20 ∧ SGz (yp % 8000) = 0 then kfull (SG1 (yp % 8000 * 5) (crow 5 yp) 5) (SG2 (yp % 8000 * 5) (crow 5 yp) 5) 5 else 18446744073709551615
  --> SH1 SH2 : ℕ → ℕ → ℕ → ℕ;  SHz : ℕ → ℕ
  --> «=SHz» : SHz = fun yr => ∑ yl ∈ range 20, if SG (yr * 20 + yl) < 18446744073709551615 then 0 else 1
  --> SH : ℕ → ℕ
  --> «=SH» : SH = fun yp => if yp < 8000 * 20 ∧ SHz (yp % 8000) = 0 then kfull (SH1 (yp % 8000 * 5) (crow 6 yp) 5) (SH2 (yp % 8000 * 5) (crow 6 yp) 5) 5 else 18446744073709551615
  --> SI1 SI2 : ℕ → ℕ → ℕ → ℕ;  SIz : ℕ → ℕ
  --> «=SIz» : SIz = fun yr => ∑ yl ∈ range 20, if SH (yr * 20 + yl) < 18446744073709551615 then 0 else 1
  --> SI : ℕ → ℕ
  --> «=SI» : SI = fun yp => if yp < 8000 * 20 ∧ SIz (yp % 8000) = 0 then kfull (SI1 (yp % 8000 * 5) (crow 7 yp) 5) (SI2 (yp % 8000 * 5) (crow 7 yp) 5) 5 else 18446744073709551615
  --> SJ1 SJ2 : ℕ → ℕ → ℕ → ℕ;  SJz : ℕ → ℕ
  --> «=SJz» : SJz = fun yr => ∑ yl ∈ range 20, if SI (yr * 20 + yl) < 18446744073709551615 then 0 else 1
  --> SJ : ℕ → ℕ
  --> «=SJ» : SJ = fun yp => if yp < 8000 * 20 ∧ SJz (yp % 8000) = 0 then kfull (SJ1 (yp % 8000 * 5) (crow 8 yp) 5) (SJ2 (yp % 8000 * 5) (crow 8 yp) 5) 5 else 18446744073709551615
  --> Se : ℝ;  «=Se» : Se = Qe 0 1 + 2034;  Sn : ℕ
  --> «=Sn» : Sn = ∑ ya ∈ range 20, ∑ yb ∈ range 20, ∑ yc ∈ range 20, ∑ yd ∈ range 20, sqr (Numerics.dist (SA ((ya * 400 + yb * 20 + yc) * 20 + yd)) 9223372036854775808 / 17179869184 + 1)
  --> V : ℕ → ℕ → ℕ → ℕ → ℕ → ℕ
  --> «=V» : V = fun t b c k d => if t = 0 then SJ ((k * 400 + c * 20 + d) * 20 + b) else SI ((c * 400 + d * 20 + b) * 20 + k)
  --> U : ℕ → ℕ → ℕ → ℕ → ℕ → ℕ;  «=U» : U = fun t b c k d => Qm (2 + 2 * t) (3 + 2 * t) b c d k
  --> ok : ℕ → ℕ → ℕ → ℕ
  --> «=ok» : ok = fun t b c => if ∀ k < 20, ∀ d < 20, V t b c k d < 18446744073709551615 ∧ U t b c k d < 18446744073709551615 then 0 else 1
  --> f : ℕ → ℝ → ℝ
  --> «=f» : f = fun t x => √(∑ b ∈ range 20, ∑ c ∈ range 20, ∑ k ∈ range 20, ∑ d ∈ range 20, (x * kv (V t b c k d) - kv (U t b c k d)) ^ 2) / 17592186044416
  --> e : ℕ → ℝ → ℝ;  «=e» : e = fun t x => (x * Se + Qe (2 + 2 * t) (3 + 2 * t)) / 17592186044416
  --> g : ℝ → ℝ → ℝ
  --> «=g» : g = fun v r => zq (max (v + r) (mr 16 / mr 10 * (f 1 1 + e 1 1))) v r (near (min (zp (v - r)) (zp (v + r)) * 1000000 - 1))
  --> ⊢ Sm (L2 (sk d i Res)) (L2 (sk d i Fit)) (if (∀ t < 3, Qe (2 * t) (2 * t + 1) < 1000000000) ∧ (∀ t < 2, ∀ b < 20, ∀ c < 20, ok t b c = 0) ∧ Sn < 288230376151711744 then g (f 0 2.5) (e 0 2.5) else 0.5)
  have M : Mid Qp QAf Qm Qe := Mid.of F Qa Qg «=Qg» (vec% QC) (two% QA QB Q) (rows% Q QC) (nrm% Q QC) «=Qm» «=Qe»
  have I := (edge% E).inp F (v := 0) (x := y) (by rw [«=Ef»]; /-> ⊢ ∀ (s : S), Rep (hh 1) ((fun s a => rnd d (a + 2000 * s + 40000 * (1 + 2 * i)) (nu 1 a * 4294967296)) (0 * 20 + ↑s)) (y s) -/ exact ry)
  --> I : ∀ (u : ℕ), u = 3 ∨ u = 7 ∨ u = 15 → Inp (Ee 0 1) u (∑ s, y s ᵥ* TT 1 s)
  have O := oper% (Qm 0 1) 20 20
  --> O : Oper (Qm 0 1) SA SI SJ
  replace I (v u) (h : ¬v % 2 = 0 ∧ (u = 3 ∨ u = 7 ∨ u = 15)) : Inp (QAf v) u (∑ s, y s ᵥ* TT 1 s) := by simp only [«=QAf», «=X», if_neg h.1]; /-> ⊢ Inp (fun a => Ee 0 1 a) u (∑ s, y s ᵥ* TT 1 s) -/ exact I u h.2
  replace rx (v u) (h : v % 2 = 0 ∧ bond u = 0) : Inp (QAf v) u x := .of F (by simpa only [«=QAf», «=X», if_pos h.1, h.2])
  clear * - F M I O rx sE «=Qp» «=Sn» «=Se» «=V» «=U» «=ok» «=f» «=e» «=g»
  split_ifs with p; swap; /-> p : ¬((∀ t < 3, Qe (2 * t) (2 * t + 1) < 1000000000) ∧ (∀ t < 2, ∀ b < 20, ∀ c < 20, ok t b c = 0) ∧ Sn < 288230376151711744)  ⊢ Sm (L2 (sk d i Res)) (L2 (sk d i Fit)) 0.5 -/ exact .half
  --> p : (∀ t < 3, Qe (2 * t) (2 * t + 1) < 1000000000) ∧ (∀ t < 2, ∀ b < 20, ∀ c < 20, ok t b c = 0) ∧ Sn < 288230376151711744
  --> ⊢ Sm (L2 (sk d i Res)) (L2 (sk d i Fit)) (g (f 0 2.5) (e 0 2.5))
  subst Qp Sn Se V U ok f e g; beta_reduce at p ⊢
  --> M : Mid (fun v k => if k < 4 then (if k = 0 then 16281652 else if k = 1 then 14307862 else if k = 2 then 4456448 else 0) / 16 ^ v % 16 else vd 9 v) QAf Qm Qe
  --> ⊢ (long)
  obtain ⟨o1, o2⟩ := O (M.bf (v := 0) (w := 1) 4 6 3 1 (by exact ⟨rfl, rfl, rfl, rfl⟩) ⟨rfl, rfl, rfl, rfl⟩ (rx _ _ (by decide)) (I _ _ (by decide)) (p.1 0 (by simp))) (p.1 0 (by simp)) p.2.2
  --> o1 : Apx (fun x => SJ (ix (pm3 x))) (fun q => (bf x (∑ s, y s ᵥ* TT 1 s)) (Kop KK (NN (TT 4 ⊠ TT 6 ⊠ (TT (fl 1) ⊠ TT (fl 3)))) q) / 2.5) (Qe 0 1 + 2034)
  --> o2 : Apx (fun x => SI (ix (pm2 x))) (fun x_1 => (bf x (∑ s, y s ᵥ* TT 1 s)) (NN (TT 4 ⊠ TT 6 ⊠ (TT (fl 1) ⊠ TT (fl 3))) x_1)) (Qe 0 1 + 2034)
  --> ⊢ (long)
  have a := o1.diff (c := 2.5) (M.bf (v := 2) (w := 3) 0 2 7 5 ⟨rfl, rfl, rfl, rfl⟩ ⟨rfl, rfl, rfl, rfl⟩ (rx _ _ (by decide)) (I _ _ (by decide)) (p.1 1 (by simp))) (by norm_num)
    fun q => zero_ne_one.ite_eq_left_iff.1 (p.2.1 0 two_pos _ q.1.1.2 _ q.1.2.2) _ q.2.1.2 _ q.2.2.2
  --> a : |L2 ((2.5 • fun q => (bf x (∑ s, y s ᵥ* TT 1 s)) (Kop KK (NN (TT 4 ⊠ TT 6 ⊠ (TT (fl 1) ⊠ TT (fl 3)))) q) / 2.5) - fun q => (bf x (∑ s, y s ᵥ* TT 1 s)) ((TT 0 ⊠ TT 2 ⊠ (TT (fl 5) ⊠ TT (fl 7))) q)) - √(∑ q, (2.5 * kv (SJ (ix (pm3 q))) - kv (Qm 2 3 ↑q.1.1 ↑q.1.2 ↑q.2.2 ↑q.2.1)) ^ 2)| ≤ 2.5 * (Qe 0 1 + 2034) + Qe 2 3
  --> ⊢ (long)
  have b := o2.diff (M.bf (v := 4) (w := 5) 8 10 15 13 ⟨rfl, rfl, rfl, rfl⟩ ⟨rfl, rfl, rfl, rfl⟩ (rx _ _ (by decide)) (I _ _ (by decide)) (p.1 2 (by simp))) zero_le_one
    fun q => zero_ne_one.ite_eq_left_iff.1 (p.2.1 1 one_lt_two _ q.1.1.2 _ q.1.2.2) _ q.2.1.2 _ q.2.2.2
  --> b : |L2 ((1 • fun x_1 => (bf x (∑ s, y s ᵥ* TT 1 s)) (NN (TT 4 ⊠ TT 6 ⊠ (TT (fl 1) ⊠ TT (fl 3))) x_1)) - fun q => (bf x (∑ s, y s ᵥ* TT 1 s)) ((TT 8 ⊠ TT 10 ⊠ (TT (fl 13) ⊠ TT (fl 15))) q)) - √(∑ q, (1 * kv (SI (ix (pm2 q))) - kv (Qm 4 5 ↑q.1.1 ↑q.1.2 ↑q.2.2 ↑q.2.1)) ^ 2)| ≤ 1 * (Qe 0 1 + 2034) + Qe 4 5
  --> ⊢ (long)
  rw [show _ • _ - _ = fun q => bf x (∑ s, y s ᵥ* TT 1 s) (Res q) by
    ext; simp only [Res, Pi.sub_apply, map_sub]; exact congrArg (· - _) (mul_div_cancel₀ _ (by norm_num))] at a
  --> a : |(L2 fun q => (bf x (∑ s, y s ᵥ* TT 1 s)) (Res q)) - …| ≤ 2.5 * (Qe 0 1 + 2034) + Qe 2 3
  --> ⊢ (long)
  rw [one_smul, show (_ - _ : Q4 S → ℝ) = fun q => bf x (∑ s, y s ᵥ* TT 1 s) (Fit q) by ext; exact (map_sub ..).symm] at b
  --> b : |(L2 fun q => (bf x (∑ s, y s ᵥ* TT 1 s)) (Fit q)) - …| ≤ 1 * (Qe 0 1 + 2034) + Qe 4 5  ⊢ (long)
  simp only [sum4, sE, map_smul_eq_mul, norm_inv, Real.norm_ofNat, inv_mul_eq_div]
  apply Sm.of F <;> rw [← sub_div, abs_div, Nat.abs_ofNat] <;> refine div_le_div_of_nonneg_right ?_ (by simp)
  --> ⊢ |(L2 fun q => (bf x (∑ s, y s ᵥ* TT 1 s)) (Res q)) - √(∑ q, (2.5 * kv (if True then SJ ((↑q.2.1 * 400 + ↑q.1.2 * 20 + ↑q.2.2) * 20 + ↑q.1.1) else SI ((↑q.1.2 * 400 + ↑q.2.2 * 20 + ↑q.1.1) * 20 + ↑q.2.1)) - kv (Qm (2 + 2 * 0) (3 + 2 * 0) ↑q.1.1 ↑q.1.2 ↑q.2.2 ↑q.2.1)) ^ 2)| ≤ 2.5 * (Qe 0 1 + 2034) + Qe (2 + 2 * 0) (3 + 2 * 0)
  exacts [a, b]
seal sample
theorem small : wn (W 0) (W 1) (Res ⊠ TT 0) ≤ mr 9 ∧ wn (W 0) (W 1) (Fit ⊠ TT 0) ≤ mr 10 := by
  obtain ⟨-, -, h9, h12, h⟩ := F.Ske0
  --> h9 : mr 16 ≤ 1e-6;  h12 : mr 12 ≤ 900
  --> h : rexp (mr 11 * mr 12 / 2) * (psi1 + mr 11 / 512) ^ mi 7 ≤ 1e-9
  have := mr0 F 9; have := mr0 F 10; have := mr0 F 16; have := mr0 F 17; have := mr0 F 18; have m := (mr0 F 11).le; have t := mr0 F 12
  --> this✝³ : 0 < mr 9;  this✝² : 0 < mr 10;  this✝¹ : 0 < mr 16;  this✝ : 0 < mr 17;  this : 0 < mr 18
  --> m : 0 ≤ mr 11;  t : 0 < mr 12
  have L (X) : Sk.Law (Q4 S) 128 32 (fun d i => L2 (sk d i X) ^ 2) (wn (W 0) (W 1) (X ⊠ TT 0) ^ 2) := by
    refine cast (congrArg₂ _ (funext₂ fun _ _ => (L2_sq _).symm) (.symm ?_)) (Sk.Law.of (u := 128) (v := 32) rfl fun q (a : Bd) (b : S × Bd) => W 0 a * (X q * TT 0 b.1) a b.2 * W 1 b.2)
    --> ⊢ (wn (W 0) (W 1)) (X ⊠ TT 0) ^ 2 = ∑ s, ∑ a, ∑ b, (W 0 a * (X s * TT 0 b.1) a b.2 * W 1 b.2) ^ 2
    rw [wn_sq, Fintype.sum_prod_type]; congr! 1; simp only [Fintype.sum_prod_type]; /-> x✝ : Q4 S;  a✝ : x✝ ∈ univ  ⊢ ∑ y, ∑ i, ∑ j, (W 0 i * (X ⊠ TT 0) (x✝, y) i j * W 1 j) ^ 2 = ∑ x, ∑ x_1, ∑ x_2, (W 0 x * (X x✝ * TT 0 x_1) x x_2 * W 1 x_2) ^ 2 -/ exact sum_comm
  have T (d) (p : Passes d) : ∑ i : Fin (mi 7), max (L2 (sk d i Res)) (mr 16 / mr 10 * L2 (sk d i Fit)) ^ 2 ≤ mr 12 * mr 16 ^ 2 * P%24 ∧ 10 ^ 9 * mr 17 ^ mi 7 ≤ ∏ i : Fin (mi 7), zp (L2 (sk d i Res)) := by
    replace p := p.1; simp only [test, sum_range, prod_range] at p; split_ifs at p with q; swap; /-> q : ¬(∑ i, (sample d ↑i - ↑(near (sample d ↑i))) ^ 2) / (mr 12 * mr 16 ^ 2 * 16777216) ≤ 1;  p : 1000000000 ≤ 0 / mr 17 ^ mi 7 -/ norm_num at p
    --> q : (∑ i, (sample d ↑i - ↑(near (sample d ↑i))) ^ 2) / (mr 12 * mr 16 ^ 2 * 16777216) ≤ 1
    --> p : 1000000000 ≤ (∏ i, ↑(near (sample d ↑i)) / 1000000) / mr 17 ^ mi 7
    rw [div_le_one (by positivity)] at q; rw [le_div_iff₀ (by positivity)] at p
    --> q : ∑ i, (sample d ↑i - ↑(near (sample d ↑i))) ^ 2 ≤ mr 12 * mr 16 ^ 2 * 16777216
    --> p : 1000000000 * mr 17 ^ mi 7 ≤ ∏ i, ↑(near (sample d ↑i)) / 1000000
    have k (i : Fin (mi 7)) := sample_ok F d i (near (sample d i)) <| abs_lt_of_sq_lt_sq
      (((single_le_sum (fun _ _ => sq_nonneg _) (mem_univ i)).trans q :).trans_lt (by grw [h9, h12]; norm_num)) (by norm_num)
    --> k : ∀ (i : Fin (mi 7)), max (L2 (sk d (↑i) Res)) (mr 16 / mr 10 * L2 (sk d (↑i) Fit)) ≤ sample d ↑i - ↑(near (sample d ↑i)) ∧ ↑(near (sample d ↑i)) / 1000000 ≤ zp (L2 (sk d (↑i) Res))
    exact ⟨by grw [← q]; gcongr; exact (k _).1, le_of_eq_of_le (by norm_num) (p.trans (prod_le_prod (by intros; positivity) fun i _ => (k i).2))⟩
  have k (X c) (c0 : 0 < c) (g : ∀ d i, mr 16 / c * L2 (sk d i X) ≤ max (L2 (sk d i Res)) (mr 16 / mr 10 * L2 (sk d i Fit))) :=
    (L X).weak F.last.1 (fun d p => by
      --> X : Q4 S → Mat Bd;  c : ℝ;  c0 : 0 < c
      --> g : ∀ (d : Chance.Draw) (i : ℕ), mr 16 / c * L2 (sk d i X) ≤ max (L2 (sk d i Res)) (mr 16 / mr 10 * L2 (sk d i Fit))
      --> d : Chance.Draw;  p : Passes d  ⊢ ∑ i, L2 (sk d (↑i) X) ^ 2 ≤ mr 12 * c ^ 2 * 16777216
      replace p := (T d p).1; grw [← g] at p; simp only [mul_pow, ← mul_sum] at p; field_simp at p; /-> p : ∑ x, L2 (sk d (↑x) X) ^ 2 ≤ c ^ 2 * mr 12 * 16777216 -/ linarith only [p])
      m (sq_nonneg c) t.le (p := psi1) ((Sk.psi_le m 12000).trans_eq (by simp only [psi1, Sk.ga, Sk.rs, one_div])) (h.trans (by norm_num))
  --> k : ∀ (X : Q4 S → Mat Bd) (c : ℝ), 0 < c → (∀ (d : Chance.Draw) (i : ℕ), mr 16 / c * L2 (sk d i X) ≤ max (L2 (sk d i Res)) (mr 16 / mr 10 * L2 (sk d i Fit))) → (wn (W 0) (W 1)) (X ⊠ TT 0) ^ 2 ≤ c ^ 2
  have e (z) : (TF F 0).ev 0 z 0 = exp (-(mr 18 * z / 2)) - exp (-(mr 18 * z / 2)) ^ 3 := by
    simp [Sk.Tf.ev, TF, sum_range_succ, za, zk, Sk.hx, ← exp_nat_mul]; /-> ⊢ -rexp (-(3 * mr 18 * z / 2)) + rexp (-(mr 18 * z / 2)) = rexp (-(mr 18 * z / 2)) - rexp (-(3 * (mr 18 * z / 2))) -/ ring_nf
  refine ⟨le_of_sq_le_sq ((L _).sharp F.last.1 (good F) (fun z h => ?_) (by positivity) ‹_› (k _ (mr 16) ‹_› (by simp [ne_of_gt ‹0 < mr 16›])) fun d p => (T d p).2.trans_eq ?_) (by positivity),
    le_of_sq_le_sq (k _ _ ‹_› fun _ _ => le_max_right ..) (by positivity)⟩
  --> z : ℝ;  h : z ≥ 0  ⊢ 0 ≤ (TF F 0 ⋯).ev 0 z 0
  · rw [e, sub_nonneg]; /-> ⊢ rexp (-(mr 18 * z / 2)) ^ 3 ≤ rexp (-(mr 18 * z / 2)) -/ exact pow_le_of_le_one (exp_nonneg _) (by simp; positivity) (by simp)
  --> d : Chance.Draw;  p : Passes d
  --> ⊢ ∏ i, zp (L2 (sk d (↑i) Res)) = ∏ i, (TF F 0 ⋯).ev 0 ((mr 9 ^ 2 * 16777216)⁻¹ * L2 (sk d (↑i) Res) ^ 2) 0
  congr! 1; rw [e, zp]; /-> x✝ : Fin (mi 7);  a✝ : x✝ ∈ univ  ⊢ rexp (-(mr 18 * (L2 (sk d (↑x✝) Res) / mr 9 / 4096) ^ 2 / 2)) - rexp (-(mr 18 * (L2 (sk d (↑x✝) Res) / mr 9 / 4096) ^ 2 / 2)) ^ 3 = rexp (-(mr 18 * ((mr 9 ^ 2 * 16777216)⁻¹ * L2 (sk d (↑x✝) Res) ^ 2) / 2)) - rexp (-(mr 18 * ((mr 9 ^ 2 * 16777216)⁻¹ * L2 (sk d (↑x✝) Res) ^ 2) / 2)) ^ 3 -/ ring_nf

end Fx
end
end

section -- A.Envs

/-! The environments are nearly fixed points of the mixed transfer map. -/
noncomputable section
set_option maxHeartbeats 400000
open Real Finset Numerics Mp Matrix
namespace Fx
def MR (H H' : ℕ → ℕ) (c : ℕ → ℕ → ℕ) (O : Mat Bd) := ∀ i : Bd, Rep H' (c i) ((P%63 * H i : ℝ) • O i)
def cl (O : Mat Bd) : Mat Bd := of fun a => cut nO (O a)
lemma wn_dom {σ} [Fintype σ] {a b : Bd → ℝ} {X Y : σ → Mat Bd} (h : ∀ s i j, X s i j = 0 ∨ X s i j = Y s i j) : wn a b X ≤ wn a b Y := by
  rw [wn_eq, wn_eq]; gcongr 4 with s _ i _ j; /-> s : σ;  a✝² : s ∈ univ;  i : Bd;  a✝¹ : i ∈ univ;  j : Bd;  a✝ : j ∈ univ  ⊢ (a i * X s i j * b j) ^ 2 ≤ (a i * Y s i j * b j) ^ 2 -/ obtain h | h := h s i j <;> simp [h, sq_nonneg]
def hf (D : ℕ → ℕ → ℕ → ℕ → ℕ → ℕ) (m u v i : ℕ) := if i < m then D i u (v % 20) (v / 20) 125 else P%63
variable (F : Facts)
include F
lemma IW_le {d} (hd : d < 6) (a : Bd) : |IW d a| ≤ 11 * hh d a ∧ |W d a| ≤ hh d a := by
  obtain ⟨p, q⟩ := wpos F hd a
  --> p : 0 < ↑(hh d ↑a);  q : 0 < ww d ↑a
  obtain ⟨r, s, -, t, -⟩ := F.Ten0 d hd a a.2 0 two_pos
  --> r : 0 < hh d ↑a;  s : 409600 ≤ nu d ↑a;  t : ww d ↑a ≤ 1
  rw [IW, W, abs_inv, abs_of_pos q, inv_le_iff_one_le_mul₀ q]
  --> ⊢ 1 ≤ 11 * ↑(hh d ↑a) * ww d ↑a ∧ ww d ↑a ≤ ↑(hh d ↑a)
  exact ⟨by grw [ww, ← s]; field_simp; norm_num, t.trans (mod_cast r)⟩
lemma Move.half {A D H O} (h : Move A D) (m u) (r : MR H (hh (bond u)) (fun i a => if i < m then A i a else BIG) O) (H0 : ∀ i : Bd, (0 : ℝ) < H i) (z : ∀ i : Bd, ¬i < m → O i = 0) (hu : u < 16) :
    ∃ z : S → Mat Bd, ∀ s : S, MR (ho u) H (fun b => hf D m u (b * 20 + s)) (z s) ∧ ∀ b i, |(z s - (O * TT u s)ᵀ) b i| ≤ 2.13 / H i / (P%63 * ho u b) := by
  have (s : S) (b : Bd) := rep_ex (c := hf D m u (b * 20 + s)) (x := fun i => P%63 * ho u b * (O * TT u s) i b) (e := fun _ => 2.13) H0 (fun i => by
    --> s : S;  b i : Bd
    --> ⊢ Cd (hf D m u (↑b * 20 + ↑s) ↑i) (9223372036854775808 * ↑(ho u ↑b) * (O * TT u s) i b * ↑(H ↑i)) 2.13
    rw [hf, show _ % 20 = s.1 by omega, show _ / 20 = b.1 by omega, mul_apply_eq_vecMul]; split_ifs with p
    --> p : ↑i < m
    --> ⊢ Cd (D (↑i) u (↑s) (↑b) 125) (9223372036854775808 * ↑(ho u ↑b) * (O i ᵥ* TT u s) b * ↑(H ↑i)) 2.13
    · exact (h i u hu _ (by simpa only [if_pos p] using r i) s 125 b).eq (by rw [smul_vecMul]; simp; ring) (by simp)
    --> p : ¬↑i < m
    --> ⊢ Cd 9223372036854775808 (9223372036854775808 * ↑(ho u ↑b) * (O i ᵥ* TT u s) b * ↑(H ↑i)) 2.13
    norm_num [Cd, kv0, z i p]) fun _ => by norm_num
  --> this : ∀ (s : S) (b : Bd), ∃ y, Rep H (hf D m u (↑b * 20 + ↑s)) y ∧ ∀ (b_1 : Bd), |y b_1 - 9223372036854775808 * ↑(ho u ↑b) * (O * TT u s) b_1 b| ≤ 2.13 / ↑(H ↑b_1)
  choose y y1 y2 using this
  --> y : S → Bd → Bd → ℝ;  y1 : ∀ (s : S) (b : Bd), Rep H (hf D m u (↑b * 20 + ↑s)) (y s b)
  --> y2 : ∀ (s : S) (b b_1 : Bd), |y s b b_1 - 9223372036854775808 * ↑(ho u ↑b) * (O * TT u s) b_1 b| ≤ 2.13 / ↑(H ↑b_1)
  refine ⟨fun s => .of fun b => (P%63 * ho u b : ℝ)⁻¹ • y s b, fun s => ⟨fun b i p => ?_, fun b i => ?_⟩⟩ <;> have := hpos F hu b
  --> s : S;  b i : Bd;  p : (fun b => hf D m u (b * 20 + ↑s)) ↑b ↑i < 18446744073709551615
  --> this : 0 < ↑(ho u ↑b)
  --> ⊢ kv ((fun b => hf D m u (b * 20 + ↑s)) ↑b ↑i) = ((9223372036854775808 * ↑(ho u ↑b)) • (fun s => Matrix.of fun b => (9223372036854775808 * ↑(ho u ↑b))⁻¹ • y s b) s b) i * ↑(H ↑i)
  · rw [y1 s b i p]; simp [-mul_eq_mul_right_iff]; /-> ⊢ y s b i * ↑(H ↑i) = 9223372036854775808 * ↑(ho u ↑b) * ((↑(ho u ↑b))⁻¹ * 9223372036854775808⁻¹ * y s b i) * ↑(H ↑i) -/ field_simp
  --> s : S;  b i : Bd;  this : 0 < ↑(ho u ↑b)
  --> ⊢ |((fun s => Matrix.of fun b => (9223372036854775808 * ↑(ho u ↑b))⁻¹ • y s b) s - (O * TT u s)ᵀ) b i| ≤ …
  grw [← y2 s b i, ← abs_of_pos (a := (P%63 * ho u b : ℝ)) (by positivity), ← abs_div]; apply le_of_eq; congr 1; simp [-transpose_mul]; /-> ⊢ (↑(ho u ↑b))⁻¹ * 9223372036854775808⁻¹ * y s b i - (O * TT u s) i b = (y s b i - 9223372036854775808 * ↑(ho u ↑b) * (O * TT u s) i b) / (9223372036854775808 * ↑(ho u ↑b)) -/ field_simp
lemma Edge.half {A B D E O} (h : Move A D) (u t) (e : Edge B E) (hB : B = hf D nO u) (r : MR (hh (bond t)) (hh (bond u)) A Oᵀ) (o : u < 16 ∧ t < 16 ∧ fl t < 16 ∧ 0x959f / 2 ^ u % 2 = 1 ∧ (fl t = 9 ∨ fl t ∉ [5, 6, 9, 14])) :
    ∃ y, MR (ho u) (ho t) (E · t) y ∧ mn (IW (bond (fl u))) (W (bond (fl t))) (y - tf (TT u) (TT t) (cl O)) ≤ 2e-11 := by
  subst hB
  --> e : Edge (hf D nO u) E
  obtain ⟨hu, ht, o1, o2, o3⟩ := o
  --> hu : u < 16;  ht : t < 16;  o1 : fl t < 16;  o2 : 38303 / 2 ^ u % 2 = 1
  --> o3 : fl t = 9 ∨ fl t ∉ [5, 6, 9, 14]
  obtain ⟨z, k⟩ := h.half F (O := (cl O)ᵀ) nO u (fun i a => by by_cases p : i < nO <;> simp only [p, ite_true, ite_false]; simpa [cl, cut, p] using r i a; /-> i a : Bd;  p : ¬↑i < nO  ⊢ 18446744073709551615 < 18446744073709551615 → kv 18446744073709551615 = ((9223372036854775808 * ↑(hh (bond t) ↑i)) • (cl O)ᵀ i) a * ↑(hh (bond u) ↑a) -/ simp)
    (wpos F (bond6 t) · |>.1) (fun i p => funext fun _ => if_neg p) hu
  --> z : S → Mat Bd
  --> k : ∀ (s : S), MR (ho u) (hh (bond t)) (fun b => hf D nO u (b * 20 + ↑s)) (z s) ∧ ∀ (b i : Bd), |(z s - ((cl O)ᵀ * TT u s)ᵀ) b i| ≤ 2.13 / ↑(hh (bond t) ↑i) / (9223372036854775808 * ↑(ho u ↑b))
  choose y y1 y2 using fun b : Bd => e b t ht _ fun s => (k s).1 b
  --> y : Bd → Bd → ℝ;  y1 : ∀ (b : Bd), Rep (ho t) (E (↑b) t) (y b)
  --> y2 : ∀ (b : Bd), L2 ((y b - ∑ s, ((9223372036854775808 * ↑(ho u ↑b)) • z s b) ᵥ* TT t s) * W (bond (fl t))) ≤ 20 * mr 2
  refine ⟨.of fun b => (P%63 * ho u b : ℝ)⁻¹ • y b, fun b i p => by have := hpos F hu b; rw [y1 b i p]; simp [-mul_eq_mul_right_iff]; field_simp, ?_⟩
  --> ⊢ … ((Matrix.of fun b => (9223372036854775808 * ↑(ho u ↑b))⁻¹ • y b) - (tf (TT u) (TT t)) (cl O)) ≤ 2e-11
  refine (L2_prod fun _ => L2_prod (e := 50 * 11 * 4000 / P%63) fun b => ?_).trans (by grw [sqrt_le_iff (x := Fintype.card Bd) (y := 45) |>.2 (by norm_num)]; /-> ⊢ √↑(Fintype.card Unit) * (45 * (50 * 11 * 4000 / 9223372036854775808)) ≤ 2e-11 -/ norm_num)
  --> x✝ : Unit;  b : Bd
  --> ⊢ (L2 fun x => (wv (IW (bond (fl u))) (W (bond (fl t)))) (LinearMap.const …) (x✝, b, x)) ≤ 50 * 11 * 4000 / 9223372036854775808
  have h0 := hpos F hu b
  --> h0 : 0 < ↑(ho u ↑b)
  let δ (s) := (P%63 * ho u b : ℝ) • (z s - ((cl O)ᵀ * TT u s)ᵀ) b
  have d (s) : L2 (δ s ᵥ* TT t s * W (bond (fl t))) ≤ 50 * (2.13 * 2) := by
    have i := iso F _ o1
    --> i : OB (TT (fl t)) (W (bond (fl t))) (cc (fl t) • W (bond (fl (fl t))))
    rw [← TT_tp, fl_fl] at i
    --> i : OB (tp (TT t)) (W (bond (fl t))) (cc (fl t) • W (bond t))
    refine le_trans (by rw [rn_eq, L2_eq]; exact sqrt_le_sqrt (single_le_sum (f := fun r => ∑ i, ((δ s ᵥ* TT t r) i * W (bond (fl t)) i) ^ 2) (fun _ _ => by positivity) (mem_univ s))) ((rn1 i (δ s)).trans ?_)
    --> ⊢ L2 (δ s * cc (fl t) • W (bond t)) ≤ 50 * (2.13 * 2)
    grw [mul_smul_comm, map_smul_eq_mul, norm_of_nonneg (ccp F _ o1).le, show cc (fl t) ≤ 50 by obtain h | h := o3; exact h ▸ F.Ten2.2.2.2.1.2; /-> h : fl t ∉ [5, 6, 9, 14] -/ norm_num [cc1 F _ ⟨o1, h⟩],
      ← (F.Ten2.2.2.2.2 _ (bond6 t) 0 two_pos).2.2, sum_range, ← L2_eq, ← norm_of_nonneg (r := 2.13) (by norm_num), ← map_smul_eq_mul]
    --> ⊢ 50 * L2 (δ s * W (bond t)) ≤ 50 * L2 (2.13 • fun i => ww (bond t) ↑i / ↑(hh (bond t) ↑i))
    gcongr 1; refine L2_mono fun i => ?_
    --> i : Bd  ⊢ |(δ s * W (bond t)) i| ≤ (2.13 • fun i => ww (bond t) ↑i / ↑(hh (bond t) ↑i)) i
    simp only [δ, Pi.mul_apply, Pi.smul_apply, smul_eq_mul, abs_mul]; grw [(k s).2, W, abs_of_pos (wpos F (bond6 t) i).2]; simp; field_simp; /-> ⊢ ww (bond t) ↑i / ↑(hh (bond t) ↑i) ≤ ww (bond t) ↑i / ↑(hh (bond t) ↑i) -/ rfl
  trans L2 ((IW (bond (fl u)) b / (P%63 * ho u b)) • ((y b - ∑ s, ((P%63 * ho u b : ℝ) • z s b) ᵥ* TT t s) * W (bond (fl t)) + ∑ s, δ s ᵥ* TT t s * W (bond (fl t))))
  --> ⊢ … ≤ L2 ((IW (bond (fl u)) b / (9223372036854775808 * ↑(ho u ↑b))) • ((y b - ∑ s, ((9223372036854775808 * ↑(ho u ↑b)) • z s b) ᵥ* TT t s) * W (bond (fl t)) + ∑ s, δ s ᵥ* TT t s * W (bond (fl t))))
  · refine le_of_eq (congrArg _ (funext fun i => ?_))
    --> i : Bd  ⊢ … … (x✝, b, i) = … i
    simp only [δ, smul_vecMul, ← mul_apply_eq_vecMul]
    --> ⊢ … = (… • ((y b - ∑ s, (9223372036854775808 * ↑(ho u ↑b)) • (z s * TT t s) b) * W (bond (fl t)) + ∑ x, (9223372036854775808 * ↑(ho u ↑b)) • ((z x - ((cl O)ᵀ * TT u x)ᵀ) * TT t x) b * W (bond (fl t)))) i
    simp [wv, LinearMap.const, tf_eq, Matrix.sum_apply, sub_mul, mul_sub, ← sum_mul, ← mul_sum]; field_simp; /-> ⊢ IW (bond (fl u)) b * W (bond (fl t)) i * (y b i - ↑(ho u ↑b) * 9223372036854775808 * ∑ c, ((TT u c)ᵀ * cl O * TT t c) b i) = IW (bond (fl u)) b * W (bond (fl t)) i * (y b i - ↑(ho u ↑b) * 9223372036854775808 * ∑ i_1, (z i_1 * TT t i_1) b i + ↑(ho u ↑b) * 9223372036854775808 * (∑ i_1, (z i_1 * TT t i_1) b i - ∑ c, ((TT u c)ᵀ * cl O * TT t c) b i)) -/ ring
  --> ⊢ L2 ((IW (bond (fl u)) b / (9223372036854775808 * ↑(ho u ↑b))) • ((y b - ∑ s, ((9223372036854775808 * ↑(ho u ↑b)) • z s b) ᵥ* TT t s) * W (bond (fl t)) + ∑ s, δ s ᵥ* TT t s * W (bond (fl t)))) ≤ …
  grw [map_smul_eq_mul, map_add_le_add, y2, le_sum_of_subadditive _ (map_zero _).le (map_add_le_add _), sum_le_sum fun s _ => d s, norm_div, norm_eq_abs, (IW_le F (bond6 _) b).1, ← ho_eq u o2,
    show mr 2 ≤ 190 by obtain ⟨a, b, -⟩ := F.Ten2.2.2.2.2 0 (by omega) 0 two_pos; grw [← sqrt_nonneg] at a; /-> h0 : 0 < ↑(ho u ↑b✝);  a : 47.5 * mr 2 + 70 * 0 ≤ mr 0;  b : mr 0 ≤ 9000 -/ linarith]
  --> ⊢ 11 * ↑(ho u ↑b) / ‖9223372036854775808 * ↑(ho u ↑b)‖ * (20 * 190 + ∑ i, 50 * (2.13 * 2)) ≤ …
  simp; field_simp; /-> ⊢ 20 * (190 + 50 * 2.13 * 2) ≤ 50 * 4000 -/ norm_num
  --> ⊢ 0 ≤ 20 * mr 2 + ∑ i, 50 * (2.13 * 2)
  have := mr0 F 2; /-> this : 0 < mr 2 -/ positivity
omit F in lemma cl_le {a d} {y T : Mat Bd} (o : OB (un T) a (W d)) : mn a (W d) (cl y - T) ≤ mn a (W d) (y - T) + (tail d - 1e-10) := by
  grw [show cl y - T = cl (y - T) + (cl T - T) by ext; simp [cl, cut]; split <;> simp, map_add_le_add, ← mn_un, wn_dom (X := un (cl (y - T))) (Y := un (y - T)) fun _ _ _ => (ite_eq_or_eq ..).symm, mn_un]
  --> ⊢ (mn a (W d)) (y - T) + (mn a (W d)) (cl T - T) ≤ (mn a (W d)) (y - T) + (tail d - 1e-10)
  gcongr
  --> ⊢ (mn a (W d)) (cl T - T) ≤ tail d - 1e-10
  convert o.wn (w := fun i : Bd => if i < nO then 0 else W d i) using 1; /-> ⊢ instPreorder.toLE = instLE -/ rfl
  --> ⊢ (mn a (W d)) (cl T - T) = (wn a fun i => if ↑i < nO then 0 else W d i) (un T)
  · rw [← mn_un, wn_eq, wn_eq]; congr! 4; /-> x✝² : Unit;  a✝² : x✝² ∈ univ;  x✝¹ : Bd;  a✝¹ : x✝¹ ∈ univ;  x✝ : Bd;  a✝ : x✝ ∈ univ  ⊢ (a x✝¹ * un (cl T - T) x✝² x✝¹ x✝ * W d x✝) ^ 2 = (a x✝¹ * un T x✝² x✝¹ x✝ * if ↑x✝ < nO then 0 else W d x✝) ^ 2 -/ split_ifs with p <;> simp [un, cl, cut, p]
  --> ⊢ tail d - 1e-10 = L2 (W d * fun i => if ↑i < nO then 0 else W d i)
  rw [tail, add_sub_cancel_right, L2_eq, sum_range]; congr! 2; split_ifs with p <;> simp [p, W]; /-> x✝ : Fin 2000;  a✝ : x✝ ∈ univ;  p : ¬↑x✝ < nO  ⊢ ww d ↑x✝ ^ 4 = (ww d ↑x✝ * ww d ↑x✝) ^ 2 -/ ring
lemma oc_ok (e) : MR (hh 0) (hh 0) (oc e) (OO e)ᵀ := fun i a p => by
  --> ⊢ kv (oc e ↑i ↑a) = ((9223372036854775808 * ↑(hh 0 ↑i)) • (OO e)ᵀ i) a * ↑(hh 0 ↑a)
  have := (wpos F (bond6 0) i).1.ne'; have := (wpos F (bond6 0) a).1.ne'
  --> this✝ : ↑(hh (bond 0) ↑i) ≠ 0;  this : ↑(hh (bond 0) ↑a) ≠ 0
  change (hh 0 _ : ℝ) ≠ 0 at *
  --> this✝ : ↑(hh 0 ↑a) ≠ 0;  this : ↑(hh 0 ↑i) ≠ 0
  rw [oc, rcode_ok p]; simp [OO, oo]; /-> ⊢ (↑(qq (16 + 2 * e) 0 ↑a ↑i) - 4503599627370496) * ↑(rr (8 + e)) = 9223372036854775808 * ↑(hh 0 ↑i) * ((↑(qq (16 + 2 * e) 0 ↑a ↑i) - 4503599627370496) * ↑(rr (8 + e)) / 9223372036854775808 / ↑(hh 0 ↑a) / ↑(hh 0 ↑i)) * ↑(hh 0 ↑a) -/ field_simp
lemma cl_OO (e) (he : e < 2) : cl (OO e) = OO e := by
  have := (F.Env0 e he).2.2.1
  --> this : 2 * dim (17 + 2 * e) ≤ nO
  rw [show 17 + 2 * e = fl (16 + 2 * e) by unfold fl; omega] at this
  --> this : 2 * dim (fl (16 + 2 * e)) ≤ nO
  ext a i; refine ite_eq_left_iff.2 fun h => ?_
  --> a i : Bd;  h : ¬↑i < nO  ⊢ 0 = OO e a i
  simp [OO, oo, qq, show ¬i < 2 * dim (fl (16 + 2 * e)) by omega]
theorem env (e) (he : e < 2) : Env (ME e) (ME (1 - e)) (W 0) (IW 0) (OO e) (mr 5) (mr (6 + e)) (mr 8) := by
  obtain ⟨h1, h2, -, h3⟩ := F.Env0 e he
  --> h1 : envres e + (tail 0 + tail 1) ≤ (1 - mr 5) * mr (6 + e);  h2 : mr (6 + e) ≤ 1
  --> h3 : (∑ a ∈ range 2000, ∑ i ∈ range 2000, if i < nO then oo e a i ^ 2 * max 1 ((ww 0 a / ww 0 i) ^ 2) else 0) ≤ mr 8 ^ 2
  have n {a b : Bd → ℝ} (h : ∀ i j, (a i * b j) ^ 2 ≤ max 1 ((ww 0 i / ww 0 j) ^ 2)) : mn a b (OO e) ≤ mr 8 := by
    refine le_of_sq_le_sq (le_trans ?_ h3) (mr0 F 8).le
    --> ⊢ (mn a b) (OO e) ^ 2 ≤ ∑ a ∈ range 2000, ∑ i ∈ range 2000, if i < nO then oo e a i ^ 2 * max 1 ((ww 0 a / ww 0 i) ^ 2) else 0
    rw [← cl_OO F e he, mn_sq]; simp only [sum_range]; gcongr 2
    --> i : Bd;  a✝¹ : i ∈ univ;  j : Bd;  a✝ : j ∈ univ
    --> ⊢ (a i * cl (OO e) i j * b j) ^ 2 ≤ if ↑j < nO then oo e ↑i ↑j ^ 2 * max 1 ((ww 0 ↑i / ww 0 ↑j) ^ 2) else 0
    split_ifs with p <;> simp [cl, cut, p, OO]; grw [← h]; /-> p : ↑j < nO  ⊢ (a i * oo e ↑i ↑j * b j) ^ 2 ≤ oo e ↑i ↑j ^ 2 * (a i * b j) ^ 2 -/ linarith only
  refine ⟨le_trans ?_ h1, isoO F e he, n (by simp), n fun _ _ => le_max_right ..⟩
  --> ⊢ (mn (IW 0) (W 0)) ((tf (ME e) (ME (1 - e))) (OO e) - mr 5 • OO e) ≤ envres e + (tail 0 + tail 1)
  have t (d) : 1e-10 ≤ tail d := by simp [tail]
  suffices min 9 (mn (IW 0) (W 0) (tf (ME e) (ME (1 - e)) (OO e) - mr 5 • OO e) - (tail 0 + tail 1)) ≤ envres e from
    sub_le_iff_le_add.1 ((min_le_iff.1 this).resolve_left fun _ => by linarith [t 0, t 1, mul_pos (mr0 F 5) (mr0 F (6 + e))])
  --> ⊢ min 9 ((mn (IW 0) (W 0)) ((tf (ME e) (ME (1 - e))) (OO e) - mr 5 • OO e) - (tail 0 + tail 1)) ≤ envres e
  clear n h1 h2 h3
  obtain ⟨b, c⟩ : (bond (3 * e) = 0 ∧ bond (3 - 3 * e) = 0 ∧ bond (2 - e) = 1 ∧ bond (1 + e) = 1 ∧ bond (fl (3 * e)) = 1 ∧ bond (fl (3 - 3 * e)) = 1 ∧ bond (fl (2 - e)) = 0 ∧ bond (fl (1 + e)) = 0) ∧
    ME (1 - e) = TT (3 - 3 * e) ⊠ TT (1 + e) := by interval_cases e <;> exact ⟨by decide, rfl⟩
  have o (u) (h : u < 4) := ho_eq u (by revert u; /-> ⊢ ∀ u < 4, 38303 / 2 ^ u % 2 = 1 -/ decide)
  --> o : ∀ u < 4, ho u = hh (bond (fl u))
  have i (u) (h : u < 4) := iso1 F u (by revert u; /-> ⊢ ∀ u < 4, u < 16 ∧ u ∉ [5, 6, 9, 14] -/ decide)
  --> i : ∀ u < 4, OB (TT u) (W (bond u)) (W (bond (fl u)))
  replace i := And.intro (And.intro (i (3 * e) (by omega)) (i (3 - 3 * e) (by omega))) (And.intro (i (2 - e) (by omega)) (And.intro (i (1 + e) (by omega)) (i (fl (1 + e)) (by unfold fl; /-> ⊢ 1 + e + 1 - (1 + e) % 2 * 2 < 4 -/ omega))))
  --> i : (OB (TT (3 * e)) (W (bond (3 * e))) (W (bond (fl (3 * e)))) ∧ OB (TT (3 - 3 * e)) (W (bond (3 - 3 * e))) (W (bond (fl (3 - 3 * e))))) ∧ OB (TT (2 - e)) (W (bond (2 - e))) (W (bond (fl (2 - e)))) ∧ OB (TT (1 + e)) (W (bond (1 + e))) (W (bond (fl (1 + e)))) ∧ OB (TT (fl (1 + e))) (W (bond (fl (1 + e)))) (W (bond (fl (fl (1 + e)))))
  simp only [fl_fl, b, ← TT_tp] at i
  --> i : (OB (TT (3 * e)) (W 0) (W 1) ∧ OB (TT (3 - 3 * e)) (W 0) (W 1)) ∧ OB (TT (2 - e)) (W 1) (W 0) ∧ OB (TT (1 + e)) (W 1) (W 0) ∧ OB (tp (TT (1 + e))) (W 0) (W 1)
  unlet
  --> EAf : ℕ → ℕ → ℕ;  «=EAf» : EAf = fun i a => oc e i a;  EA : ℕ → ℕ
  --> «=EA» : EA = fun yp => EAf (yp / 2000) (2 * (yp % 1000) + yp / 1000 % 2);  EAz : ℕ → ℕ → ℕ → ℕ
  --> «=EAz» : EAz = fun yr yl yt => if Numerics.dist (EA (yr * 1000 + yl)) 9223372036854775808 < yt then 0 else 1
  --> EAs : ℕ → ℕ → ℕ → ℕ → ℕ
  --> «=EAs» : EAs = fun yr yt yk yb => if ∑ yl ∈ range (min yk yb * 8), EAz yr ((yk - yb) * 8 + yl) yt = 0 then yk - yb else yk
  --> EAl : ℕ → ℕ → ℕ
  --> «=EAl» : EAl = fun yr yt => EAs yr yt (EAs yr yt (EAs yr yt (EAs yr yt (EAs yr yt (EAs yr yt (EAs yr yt 125 64) 32) 16) 8) 4) 2) 1
  --> EAn : ℕ → ℕ
  --> «=EAn» : EAn = fun yr => if EAl yr 9223372036854775807 = 0 ∧ yr < 4194304 then EAl yr 1 else 999
  --> EA1 EA2 EA3 : ℕ → ℕ → ℕ → ℕ;  EAk : ℕ → ℕ → ℕ → ℕ → ℕ → ℕ
  --> «=EAk» : EAk = fun yv yr yh yk ym => if yk = 0 then 9223372036854775808 else kadd (kfull (EA1 (yv * 250) (2 * yr) (2 * yh)) (EA2 (yv * 250) (2 * yr) (2 * yh)) (2 * yh)) (kscale (EA3 (yv * 250 + 2 * yh) (2 * yr + 2 * yh) (2 * (yk - yh))) ((yk - yh) * 3 * 1125899906842624) ym 1)
  --> EAr : ℕ → ℕ → ℕ → ℕ → ℕ → ℕ
  --> «=EAr» : EAr = fun yv yr yn yf ym => if yn < 999 then EAk yv (rpos yr) (min (min yn (rlen yr)) (rhead yr + yf)) (min yn (rlen yr)) ym else 18446744073709551615
  --> EAd : ℕ → ℕ → ℕ → ℕ → ℕ → ℕ
  --> «=EAd» : EAd = fun yv yu ys yb yf => EAr (2 * yv + (ys + yb) % 2) ((yu * 20 + ys) * 2000 + yb) (EAn (2 * yv + (ys + yb) % 2)) yf (rm yu yb)
  --> EBf : ℕ → ℕ → ℕ
  --> «=EBf» : EBf = fun yv yi => if yi < nO then EAd yi (3 * e) (yv % 20) (yv / 20) 125 else 9223372036854775808
  --> EB : ℕ → ℕ;  «=EB» : EB = fun yp => EBf (yp / 2000) (2 * (yp % 1000) + yp / 1000 % 2)
  --> EBz : ℕ → ℕ → ℕ → ℕ
  --> «=EBz» : EBz = fun yr yl yt => if Numerics.dist (EB (yr * 1000 + yl)) 9223372036854775808 < yt then 0 else 1
  --> EBs : ℕ → ℕ → ℕ → ℕ → ℕ
  --> «=EBs» : EBs = fun yr yt yk yb => if ∑ yl ∈ range (min yk yb * 8), EBz yr ((yk - yb) * 8 + yl) yt = 0 then yk - yb else yk
  --> EBl : ℕ → ℕ → ℕ
  --> «=EBl» : EBl = fun yr yt => EBs yr yt (EBs yr yt (EBs yr yt (EBs yr yt (EBs yr yt (EBs yr yt (EBs yr yt 125 64) 32) 16) 8) 4) 2) 1
  --> EBn : ℕ → ℕ
  --> «=EBn» : EBn = fun yr => if EBl yr 9223372036854775807 = 0 ∧ yr < 4194304 then EBl yr 1 else 999
  --> EB1 EB2 EB3 : ℕ → ℕ → ℕ → ℕ;  EBk : ℕ → ℕ → ℕ → ℕ → ℕ → ℕ
  --> «=EBk» : EBk = fun yv yr yh yk ym => if yk = 0 then 9223372036854775808 else kadd (kfull (EB1 (yv * 250) (2 * yr) (2 * yh)) (EB2 (yv * 250) (2 * yr) (2 * yh)) (2 * yh)) (kscale (EB3 (yv * 250 + 2 * yh) (2 * yr + 2 * yh) (2 * (yk - yh))) ((yk - yh) * 3 * 1125899906842624) ym 1)
  --> EBr : ℕ → ℕ → ℕ → ℕ → ℕ → ℕ
  --> «=EBr» : EBr = fun yv yr yn yf ym => if yn < 999 then EBk yv (rpos yr) (min (min yn (rlen yr)) (rhead yr + yf)) (min yn (rlen yr)) ym else 18446744073709551615
  --> EBd : ℕ → ℕ → ℕ → ℕ → ℕ → ℕ
  --> «=EBd» : EBd = fun yv yu ys yb yf => EBr (2 * yv + (ys + yb) % 2) ((yu * 20 + ys) * 2000 + yb) (EBn (2 * yv + (ys + yb) % 2)) yf (rm yu yb)
  --> EBe : ℕ → ℕ → ℕ → ℕ;  FAf : ℕ → ℕ → ℕ;  «=FAf» : FAf = fun i a => EBe a (3 - 3 * e) i;  FA : ℕ → ℕ
  --> «=FA» : FA = fun yp => FAf (yp / 2000) (2 * (yp % 1000) + yp / 1000 % 2);  FAz : ℕ → ℕ → ℕ → ℕ
  --> «=FAz» : FAz = fun yr yl yt => if Numerics.dist (FA (yr * 1000 + yl)) 9223372036854775808 < yt then 0 else 1
  --> FAs : ℕ → ℕ → ℕ → ℕ → ℕ
  --> «=FAs» : FAs = fun yr yt yk yb => if ∑ yl ∈ range (min yk yb * 8), FAz yr ((yk - yb) * 8 + yl) yt = 0 then yk - yb else yk
  --> FAl : ℕ → ℕ → ℕ
  --> «=FAl» : FAl = fun yr yt => FAs yr yt (FAs yr yt (FAs yr yt (FAs yr yt (FAs yr yt (FAs yr yt (FAs yr yt 125 64) 32) 16) 8) 4) 2) 1
  --> FAn : ℕ → ℕ
  --> «=FAn» : FAn = fun yr => if FAl yr 9223372036854775807 = 0 ∧ yr < 4194304 then FAl yr 1 else 999
  --> FA1 FA2 FA3 : ℕ → ℕ → ℕ → ℕ;  FAk : ℕ → ℕ → ℕ → ℕ → ℕ → ℕ
  --> «=FAk» : FAk = fun yv yr yh yk ym => if yk = 0 then 9223372036854775808 else kadd (kfull (FA1 (yv * 250) (2 * yr) (2 * yh)) (FA2 (yv * 250) (2 * yr) (2 * yh)) (2 * yh)) (kscale (FA3 (yv * 250 + 2 * yh) (2 * yr + 2 * yh) (2 * (yk - yh))) ((yk - yh) * 3 * 1125899906842624) ym 1)
  --> FAr : ℕ → ℕ → ℕ → ℕ → ℕ → ℕ
  --> «=FAr» : FAr = fun yv yr yn yf ym => if yn < 999 then FAk yv (rpos yr) (min (min yn (rlen yr)) (rhead yr + yf)) (min yn (rlen yr)) ym else 18446744073709551615
  --> FAd : ℕ → ℕ → ℕ → ℕ → ℕ → ℕ
  --> «=FAd» : FAd = fun yv yu ys yb yf => FAr (2 * yv + (ys + yb) % 2) ((yu * 20 + ys) * 2000 + yb) (FAn (2 * yv + (ys + yb) % 2)) yf (rm yu yb)
  --> FBf : ℕ → ℕ → ℕ
  --> «=FBf» : FBf = fun yv yi => if yi < nO then FAd yi (2 - e) (yv % 20) (yv / 20) 125 else 9223372036854775808
  --> FB : ℕ → ℕ;  «=FB» : FB = fun yp => FBf (yp / 2000) (2 * (yp % 1000) + yp / 1000 % 2)
  --> FBz : ℕ → ℕ → ℕ → ℕ
  --> «=FBz» : FBz = fun yr yl yt => if Numerics.dist (FB (yr * 1000 + yl)) 9223372036854775808 < yt then 0 else 1
  --> FBs : ℕ → ℕ → ℕ → ℕ → ℕ
  --> «=FBs» : FBs = fun yr yt yk yb => if ∑ yl ∈ range (min yk yb * 8), FBz yr ((yk - yb) * 8 + yl) yt = 0 then yk - yb else yk
  --> FBl : ℕ → ℕ → ℕ
  --> «=FBl» : FBl = fun yr yt => FBs yr yt (FBs yr yt (FBs yr yt (FBs yr yt (FBs yr yt (FBs yr yt (FBs yr yt 125 64) 32) 16) 8) 4) 2) 1
  --> FBn : ℕ → ℕ
  --> «=FBn» : FBn = fun yr => if FBl yr 9223372036854775807 = 0 ∧ yr < 4194304 then FBl yr 1 else 999
  --> FB1 FB2 FB3 : ℕ → ℕ → ℕ → ℕ;  FBk : ℕ → ℕ → ℕ → ℕ → ℕ → ℕ
  --> «=FBk» : FBk = fun yv yr yh yk ym => if yk = 0 then 9223372036854775808 else kadd (kfull (FB1 (yv * 250) (2 * yr) (2 * yh)) (FB2 (yv * 250) (2 * yr) (2 * yh)) (2 * yh)) (kscale (FB3 (yv * 250 + 2 * yh) (2 * yr + 2 * yh) (2 * (yk - yh))) ((yk - yh) * 3 * 1125899906842624) ym 1)
  --> FBr : ℕ → ℕ → ℕ → ℕ → ℕ → ℕ
  --> «=FBr» : FBr = fun yv yr yn yf ym => if yn < 999 then FBk yv (rpos yr) (min (min yn (rlen yr)) (rhead yr + yf)) (min yn (rlen yr)) ym else 18446744073709551615
  --> FBd : ℕ → ℕ → ℕ → ℕ → ℕ → ℕ
  --> «=FBd» : FBd = fun yv yu ys yb yf => FBr (2 * yv + (ys + yb) % 2) ((yu * 20 + ys) * 2000 + yb) (FBn (2 * yv + (ys + yb) % 2)) yf (rm yu yb)
  --> FBe : ℕ → ℕ → ℕ → ℕ;  G : ℕ → ℕ → ℕ;  «=G» : G = fun a i => FBe a (1 + e) i
  --> ⊢ … ≤ if ∀ a < 2000, ∀ i < nO, G a i < 18446744073709551615 then √(∑ a ∈ range 2000, ∑ i ∈ range 2000, ((kv (if i < nO then G a i else 9223372036854775808) / 9223372036854775808 / ↑(hh 0 a) / ↑(hh 0 i) - mr 5 * oo e a i) * ww 0 i / ww 0 a) ^ 2) else 9
  obtain ⟨y, y1, y2⟩ := Edge.half F (move% EA) (3 * e) (3 - 3 * e) (edge% EB) «=EBf» (O := OO e) (by simp only [b, «=EAf»]; exact oc_ok F e) (by clear * - he; revert e; /-> ⊢ ∀ e < 2, 3 * e < 16 ∧ 3 - 3 * e < 16 ∧ fl (3 - 3 * e) < 16 ∧ 38303 / 2 ^ (3 * e) % 2 = 1 ∧ (fl (3 - 3 * e) = 9 ∨ fl (3 - 3 * e) ∉ [5, 6, 9, 14]) -/ decide)
  --> y : Mat Bd;  y1 : MR (ho (3 * e)) (ho (3 - 3 * e)) (fun x => EBe x (3 - 3 * e)) y
  --> y2 : (mn (IW (bond (fl (3 * e)))) (W (bond (fl (3 - 3 * e))))) (y - (tf (TT (3 * e)) (TT (3 - 3 * e))) (cl (OO e))) ≤ 2e-11
  simp (disch := omega) only [o, b, cl_OO F e he] at y1 y2
  --> y1 : MR (hh 1) (hh 1) (fun x => EBe x (3 - 3 * e)) y
  --> y2 : (mn (IW 1) (W 1)) (y - (tf (TT (3 * e)) (TT (3 - 3 * e))) (OO e)) ≤ 2e-11
  obtain ⟨z, z1, z2⟩ := Edge.half F (move% FA) (2 - e) (1 + e) (edge% FB) «=FBf» (O := y) (by rw [«=FAf»]; exact fun i a p => (y1 a i p).trans (by simp [b]; ring)) (by clear * - he; revert e; /-> ⊢ ∀ e < 2, 2 - e < 16 ∧ 1 + e < 16 ∧ fl (1 + e) < 16 ∧ 38303 / 2 ^ (2 - e) % 2 = 1 ∧ (fl (1 + e) = 9 ∨ fl (1 + e) ∉ [5, 6, 9, 14]) -/ decide)
  --> z : Mat Bd;  z1 : MR (ho (2 - e)) (ho (1 + e)) (fun x => FBe x (1 + e)) z
  --> z2 : (mn (IW (bond (fl (2 - e)))) (W (bond (fl (1 + e))))) (z - (tf (TT (2 - e)) (TT (1 + e))) (cl y)) ≤ 2e-11
  simp (disch := omega) only [o, b] at z1 z2
  --> z1 : MR (hh 0) (hh 0) (fun x => FBe x (1 + e)) z
  --> z2 : (mn (IW 0) (W 0)) (z - (tf (TT (2 - e)) (TT (1 + e))) (cl y)) ≤ 2e-11
  subst «=G»
  --> ⊢ … ≤ if ∀ a < 2000, ∀ i < nO, (fun a i => FBe a (1 + e) i) a i < 18446744073709551615 then √(∑ a ∈ range 2000, ∑ i ∈ range 2000, ((kv (if i < nO then (fun a i => FBe a (1 + e) i) a i else 9223372036854775808) / 9223372036854775808 / ↑(hh 0 a) / ↑(hh 0 i) - mr 5 * oo e a i) * ww 0 i / ww 0 a) ^ 2) else 9
  split_ifs with p; swap; /-> p : ¬∀ a < 2000, ∀ i < nO, (fun a i => FBe a (1 + e) i) a i < 18446744073709551615  ⊢ min 9 ((mn (IW 0) (W 0)) ((tf (ME e) (ME (1 - e))) (OO e) - mr 5 • OO e) - (tail 0 + tail 1)) ≤ 9 -/ exact min_le_left ..
  --> p : ∀ a < 2000, ∀ i < nO, (fun a i => FBe a (1 + e) i) a i < 18446744073709551615
  --> ⊢ min 9 ((mn (IW 0) (W 0)) ((tf (ME e) (ME (1 - e))) (OO e) - mr 5 • OO e) - (tail 0 + tail 1)) ≤ √(∑ a ∈ range 2000, ∑ i ∈ range 2000, ((kv (if i < nO then (fun a i => FBe a (1 + e) i) a i else 9223372036854775808) / 9223372036854775808 / ↑(hh 0 a) / ↑(hh 0 i) - mr 5 * oo e a i) * ww 0 i / ww 0 a) ^ 2)
  grw [min_le_right, sub_le_iff_le_add, show √_ = mn (IW 0) (W 0) (cl z - mr 5 • OO e) from ?_]
  --> ⊢ … ≤ (mn (IW 0) (W 0)) (cl z - mr 5 • OO e) + (tail 0 + tail 1)
  · have s := (isoO F e he).step i.1.1 i.1.2 (W1 F 0) (W1 F 1)
    --> s : OB (un ((tf (TT (3 * e)) (TT (3 - 3 * e))) (OO e))) (IW 1) (W 1)
    grw [c, ME, tf_mu, Module.End.mul_apply, le_map_sub_add_map_sub _ _ (cl z), map_sub_rev, cl_le (s.step i.2.1 i.2.2.1 (W1 F 1) (W1 F 0)),
      le_map_sub_add_map_sub _ z (tf (TT (2 - e)) (TT (1 + e)) (cl y)), z2, ← map_sub, tf_le i.2.1 i.2.2.2 (W1 F 1) (W1 F 0), cl_le s, y2]
    --> ⊢ 2e-11 + (2e-11 + (tail 1 - 1e-10)) + (tail 0 - 1e-10) + … ≤ (mn (IW 0) (W 0)) (cl z - mr 5 • OO e) + (tail 0 + tail 1)
    linarith only
  --> ⊢ … = (mn (IW 0) (W 0)) (cl z - mr 5 • OO e)
  rw [← mn_un, wn_eq, Fintype.sum_unique]; simp only [sum_range]; congr! 4 with a _ j
  --> a : Fin 2000;  a✝¹ : a ∈ univ;  j : Fin 2000;  a✝ : j ∈ univ
  --> ⊢ (kv (if ↑j < nO then FBe (↑a) (1 + e) ↑j else 9223372036854775808) / 9223372036854775808 / ↑(hh 0 ↑a) / ↑(hh 0 ↑j) - mr 5 * oo e ↑a ↑j) * ww 0 ↑j / ww 0 ↑a = IW 0 a * un (cl z - mr 5 • OO e) default a j * W 0 j
  have := (wpos F (d := 0) (by omega) a).1; have := (wpos F (d := 0) (by omega) j).1
  --> this✝ : 0 < ↑(hh 0 ↑a);  this : 0 < ↑(hh 0 ↑j)
  split_ifs with q; beta_reduce; rw [show kv (FBe a (1 + e) j) = _ from z1 a j (p a a.2 j q)]
  --> q : ↑j < nO
  --> ⊢ (((9223372036854775808 * ↑(hh 0 ↑a)) • z a) j * ↑(hh 0 ↑j) / 9223372036854775808 / ↑(hh 0 ↑a) / ↑(hh 0 ↑j) - mr 5 * oo e ↑a ↑j) * ww 0 ↑j / ww 0 ↑a = …
  all_goals simp [un, cl, cut, q, kv0, W, IW, OO]; field_simp
theorem envz : ∃ z : S → Mat Bd, (∀ s : S, MR (hh 4) (hh 1) (fun j => XBf (j * 20 + s)) (z s)ᵀ) ∧ wn (IW 1) (W 4) (z - fun s => tf (tp (TT 2)) (TT 8) (OO 1) * TT 10 s) ≤ tail 3 + 1e-10 := by
  obtain ⟨y, y1, y2⟩ := Edge.half F (move% YA) 3 8 (edge% YB) rfl (oc_ok F 1) (by decide)
  --> y : Mat Bd;  y1 : MR (ho 3) (ho 8) (fun x => YBe x 8) y
  --> y2 : (mn (IW (bond (fl 3))) (W (bond (fl 8)))) (y - (tf (TT 3) (TT 8)) (cl (OO 1))) ≤ 2e-11
  obtain ⟨z, k⟩ := (move% XA).half F (H := hh 1) (O := cl y) 2000 10 (fun a i => by
    --> a i : Bd
    --> ⊢ (fun i a => if i < 2000 then XAf i a else 18446744073709551615) ↑a ↑i < 18446744073709551615 → kv ((fun i a => if i < 2000 then XAf i a else 18446744073709551615) ↑a ↑i) = ((9223372036854775808 * ↑(hh 1 ↑a)) • cl y a) i * ↑(hh (bond 10) ↑i)
    simp only [if_pos a.2, XAf]; split_ifs with p; simp only [cl, cut, p, of_apply, Pi.smul_apply]; exact y1 a i; simp [cl, cut, p, kv0]) (wpos F (by omega) · |>.1) (by omega) (by omega)
  --> z : S → Mat Bd
  --> k : ∀ (s : S), MR (ho 10) (hh 1) (fun b => hf XAd 2000 10 (b * 20 + ↑s)) (z s) ∧ ∀ (b i : Bd), |(z s - (cl y * TT 10 s)ᵀ) b i| ≤ 2.13 / ↑(hh 1 ↑i) / (9223372036854775808 * ↑(ho 10 ↑b))
  refine ⟨tp z, fun s => (k s).1, ?_⟩
  --> ⊢ (wn (IW 1) (W 4)) (tp z - fun s => (tf (tp (TT 2)) (TT 8)) (OO 1) * TT 10 s) ≤ tail 3 + 1e-10
  rw [cl_OO F 1 one_lt_two] at y2; change mn (IW 1) (W 3) _ ≤ _ at y2
  --> y2 : (mn (IW 1) (W 3)) (y - (tf (TT 3) (TT 8)) (OO 1)) ≤ 2e-11
  have o : OB (tp (TT 10)) (W 4) (W 3) := TT_tp 10 ▸ iso1 F 11
  grw [le_map_sub_add_map_sub _ _ (cl y * TT 10 ·), add_comm]; gcongr
  --> ⊢ (wn (IW 1) (W 4)) ((fun x => cl y * TT 10 x) - fun s => (tf (tp (TT 2)) (TT 8)) (OO 1) * TT 10 s) ≤ tail 3
  · simp only [Pi.sub_def, ← sub_mul]
    --> ⊢ ((wn (IW 1) (W 4)) fun i => (cl y - (tf (tp (TT 2)) (TT 8)) (OO 1)) * TT 10 i) ≤ tail 3
    grw [wn_unl, o.right, mn_un, show tp (TT 2) = TT 3 from TT_tp 2, cl_le (d := 3) ((isoO F 1 one_lt_two).step (iso1 F 3) (iso1 F 8) (W1 F 0) (W1 F 1)), y2]; /-> ⊢ 2e-11 + (tail 3 - 1e-10) ≤ tail 3 -/ linarith only
  --> ⊢ (wn (IW 1) (W 4)) (tp z - fun x => cl y * TT 10 x) ≤ 1e-10
  refine (L2_le (f := wv _ _ _) (e := 1e-14) fun ⟨s, a, b⟩ => ?_).trans (by grw [sqrt_le_iff (y := 9000) |>.2 (by norm_num)]; /-> ⊢ 9000 * 1e-14 ≤ 1e-10 -/ norm_num)
  --> x✝ : S × Bd × Bd;  s : S;  a b : Bd
  --> ⊢ |(wv (IW 1) (W 4)) (tp z - fun x => cl y * TT 10 x) (s, a, b)| ≤ 1e-14
  change |IW 1 a * (z s - (cl y * TT 10 s)ᵀ) b a * W 4 b| ≤ _
  --> ⊢ |IW 1 a * (z s - (cl y * TT 10 s)ᵀ) b a * W 4 b| ≤ 1e-14
  have := (wpos F (d := 1) (by omega) a).1; have := (wpos F (d := 4) (by omega) b).1
  --> this✝ : 0 < ↑(hh 1 ↑a);  this : 0 < ↑(hh 4 ↑b)
  grw [abs_mul, abs_mul, (k s).2, (IW_le F (by omega) a).1, (IW_le F (by omega) b).2, show ho 10 = hh 4 from rfl]; field_simp; /-> ⊢ 11 * 2.13 ≤ 9223372036854775808 * 1e-14 -/ norm_num

end Fx
end
end

section -- A.Pair


/-! The overlap of the residual with the mirror image. -/
noncomputable section
set_option maxHeartbeats 400000
open Real Finset Numerics Mp Matrix
namespace Fx
def Z0 := mir MM ⊠ tp (TT 12 ⊠ TT 14)
def pv (Y : Mat Bd) (i j : Bd) (m : ℕ) (q : Q4 S) := if m = 0 then Z0 q i j / (2 * hh 0 i * hh 4 j) ^ 2 else ((OO 0)ᵀ * (if m = 1 then MM ⊠ GG else Res) q * Y) i j
def PP (Y : Mat Bd) (i j : Bd) (r : ℝ) := r < 9 → ∃ g : Q4 S → ℕ,
  ∑ m ∈ range 3, (if m = 2 then 1 else 0.001) * |∑ q, (if g q < BIG then Z0 q i j else 0) * pv Y i j m q - pc i j m| ≤ r
lemma dot_ok {σ} [Fintype σ] {P : σ → ℕ} {f g x y : σ → ℝ} {a b} (h : L2 ((fun p => if P p < BIG then 1 else 0) * (f - x)) ≤ a)
    (k : L2 ((fun p => if P p < BIG then 1 else 0) * (g - y)) ≤ b) (c) : |∑ p, (if P p < BIG then x p * y p else 0) - c| ≤
    |∑ p, (if P p < BIG then f p * g p else 0) - c| + √(∑ p, if P p < BIG then f p * f p else 0) * b + a * (√(∑ p, if P p < BIG then g p * g p else 0) + b) := by
  generalize e : (fun p => if P p < BIG then 1 else 0 : σ → ℝ) = i at h k
  --> i : σ → ℝ;  e : (fun p => if P p < 18446744073709551615 then 1 else 0) = i;  h : L2 (i * (f - x)) ≤ a
  --> k : L2 (i * (g - y)) ≤ b
  have d (f g : σ → ℝ) : ∑ p, (if P p < BIG then f p * g p else 0) = (i * f) ⬝ᵥ (i * g) := by simp +contextual [← e, dotProduct]
  have a0 := (apply_nonneg ..).trans h
  --> a0 : 0 ≤ a
  have cs (f g : σ → ℝ) : |f ⬝ᵥ g| ≤ _ := L2_cs f g
  --> cs : ∀ (f g : σ → ℝ), |f ⬝ᵥ g| ≤ L2 f * L2 g
  classical
  simp only [d, ← L2_dot, sqrt_sq (apply_nonneg L2 _)]
  --> ⊢ |(i * x) ⬝ᵥ (i * y) - c| ≤ |(i * f) ⬝ᵥ (i * g) - c| + L2 (i * f) * b + a * (L2 (i * g) + b)
  grw [show _ - c = (i * f) ⬝ᵥ (i * g) - c - (i * f) ⬝ᵥ (i * (g - y)) - (i * (f - x)) ⬝ᵥ (i * g - i * (g - y)) by simp [mul_sub],
    abs_sub, abs_sub, cs, cs, map_sub_le_add L2, h, k]
variable (F : Facts)
include F
lemma par (t) {i} (h : i < vn t) (p : t < 9 ∧ cpar t 2 = bond (fl (cpar t 1)) := by decide) : Par (Rp (vx t i)) (cpar t 0) (cpar t 1) (cpar t 3) := by simp [Par, Rp, F.Pai0 t p.1 i h, p]
lemma unit (t u) {i : Bd} (h : i < vn t) (p : t < 9 ∧ ¬t < 2 ∧ ¬t < 4 ∧ t ≠ 8 := by decide) : Inp (RAf (vx t i)) u (Pi.single i (P%62 / hh (bond u) i)) := .of F fun a _ => by
  --> ⊢ kv (RAf (vx t ↑i) ↑a) = Pi.single i (4611686018427387904 / ↑(hh (bond u) ↑i)) a * ↑(hh (bond u) ↑a)
  simp only [RAf, F.Pai0 t p.1 i h, p, if_false, Fin.val_inj, Pi.single_apply]; split_ifs with e
  --> e : a = i  ⊢ kv 13835058055282163712 = 4611686018427387904 / ↑(hh (bond u) ↑i) * ↑(hh (bond u) ↑a)
  · rw [e, div_mul_cancel₀ _ (wpos F (bond6 u) i).1.ne']; /-> ⊢ kv 13835058055282163712 = 4611686018427387904 -/ norm_num [kv]
  --> e : ¬a = i  ⊢ kv 9223372036854775808 = 0 * ↑(hh (bond u) ↑a)
  simp [kv0]
seal Rm Re Rp
lemma pair_ok {z : S → Mat Bd} (hz : ∀ s : S, MR (hh 4) (hh 1) (fun j => XBf (j * 20 + s)) (z s)ᵀ) (i j : Bd) (hi : i < mi 3) (hj : j < mi 4) : PP (tf (tp (TT 0)) z 1) i j (pair i j) := by
  have h0 := (wpos F (d := 0) (by omega) i).1; have h4 := (wpos F (d := 4) (by omega) j).1
  --> h0 : 0 < ↑(hh 0 ↑i);  h4 : 0 < ↑(hh 4 ↑j)
  obtain ⟨x, y, X, Y, E⟩ : ∃ x y, (∀ t u, t < 2 ∧ bond u = 0 → i < vn t → Inp (RAf (vx t i)) u x) ∧ (∀ t u, (¬t < 2 ∧ t < 4) ∧ (u = 3 ∨ u = 7 ∨ u = 15) → j < vn t → Inp (RAf (vx t j)) u y) ∧
      ∀ X, bf x y X = P%63 * hh 0 i * hh 4 j * ((OO 0)ᵀ * X * tf (tp (TT 0)) z 1) i j := by
    refine ⟨(P%63 * hh 0 i : ℝ) • (OO 0)ᵀ i, ∑ s, ((P%63 * hh 4 j : ℝ) • (z s)ᵀ j) ᵥ* TT 1 s, fun t u p q => ?_, fun t u p q => ?_, fun X => ?_⟩
    --> t u : ℕ;  p : t < 2 ∧ bond u = 0;  q : ↑i < vn t
    --> ⊢ Inp (RAf (vx t ↑i)) u ((9223372036854775808 * ↑(hh 0 ↑i)) • (OO 0)ᵀ i)
    · unfold RAf; simp only [F.Pai0 t (by omega) i q, p, if_true]; /-> ⊢ Inp (fun a => oc 0 (↑i) a) u ((9223372036854775808 * ↑(hh 0 ↑i)) • (OO 0)ᵀ i) -/ exact .of F (by rw [p.2]; /-> ⊢ Rep (hh 0) (fun a => oc 0 (↑i) a) ((9223372036854775808 * ↑(hh 0 ↑i)) • (OO 0)ᵀ i) -/ exact oc_ok F 0 i)
    --> t u : ℕ;  p : (¬t < 2 ∧ t < 4) ∧ (u = 3 ∨ u = 7 ∨ u = 15);  q : ↑j < vn t
    --> ⊢ Inp (RAf (vx t ↑j)) u (∑ s, ((9223372036854775808 * ↑(hh 4 ↑j)) • (z s)ᵀ j) ᵥ* TT 1 s)
    · unfold RAf; simp only [F.Pai0 t (by omega) j q, p, if_true, if_false]; /-> ⊢ Inp (fun a => XBe (↑j) 1 a) u (∑ s, ((9223372036854775808 * ↑(hh 4 ↑j)) • (z s)ᵀ j) ᵥ* TT 1 s) -/ exact (edge% XB).inp F (hz · j) u p.2
    --> X : Mat Bd
    --> ⊢ (bf ((9223372036854775808 * ↑(hh 0 ↑i)) • (OO 0)ᵀ i) (∑ s, ((9223372036854775808 * ↑(hh 4 ↑j)) • (z s)ᵀ j) ᵥ* TT 1 s)) X = …
    simp only [bf, LinearMap.coe_mk, AddHom.coe_mk, smul_vecMul, ← smul_sum, ← mul_apply_eq_vecMul, smul_dotProduct, dotProduct_smul, mul_apply' (M := _ * X)]
    --> ⊢ 9223372036854775808⁻¹ * (9223372036854775808 * ↑(hh 4 ↑j)) • (9223372036854775808 * ↑(hh 0 ↑i)) • (((OO 0)ᵀ * X) i ⬝ᵥ ∑ x, ((z x)ᵀ * TT 1 x) j) = … * ((OO 0)ᵀ * X) i ⬝ᵥ fun j_1 => (tf (tp (TT 0)) z) 1 j_1 j
    rw [show ∑ s, ((z s)ᵀ * TT 1 s) j = fun a => (tf (tp (TT 0)) z 1)ᵀ j a by rw [tf_T, TT_tp]; ext; simp [tf_eq, Matrix.sum_apply]; rfl]; simp; /-> ⊢ 9223372036854775808⁻¹ * (9223372036854775808 * ↑(hh 4 ↑j) * (9223372036854775808 * ↑(hh 0 ↑i) * ((OO 0)ᵀ * X) i ⬝ᵥ fun a => (tf (tp (TT 0)) z) 1 a j)) = … * ((OO 0)ᵀ * X) i ⬝ᵥ fun a => (tf (tp (TT 0)) z) 1 a j -/ ring
  generalize tf (tp (TT 0)) z 1 = T at E ⊢
  --> T : Mat Bd
  --> E : ∀ (X : Mat Bd), (bf x y) X = 9223372036854775808 * ↑(hh 0 ↑i) * ↑(hh 4 ↑j) * ((OO 0)ᵀ * X * T) i j
  --> ⊢ PP T i j (pair ↑i ↑j)
  unlet
  --> SA : ℕ → ℕ
  --> «=SA» : SA = fun yp => Rm (vx 0 ↑i) (vx 2 ↑j) (yp / 8000) (yp / 20 % 20) (yp / 400 % 20) (yp % 20)
  --> SB1 SB2 : ℕ → ℕ → ℕ → ℕ;  SBz : ℕ → ℕ
  --> «=SBz» : SBz = fun yr => ∑ yl ∈ range 20, if SA (yr * 20 + yl) < 18446744073709551615 then 0 else 1
  --> SB : ℕ → ℕ
  --> «=SB» : SB = fun yp => if yp < 8000 * 20 ∧ SBz (yp % 8000) = 0 then kfull (SB1 (yp % 8000 * 5) (crow 0 yp) 5) (SB2 (yp % 8000 * 5) (crow 0 yp) 5) 5 else 18446744073709551615
  --> SC1 SC2 : ℕ → ℕ → ℕ → ℕ;  SCz : ℕ → ℕ
  --> «=SCz» : SCz = fun yr => ∑ yl ∈ range 20, if SB (yr * 20 + yl) < 18446744073709551615 then 0 else 1
  --> SC : ℕ → ℕ
  --> «=SC» : SC = fun yp => if yp < 8000 * 20 ∧ SCz (yp % 8000) = 0 then kfull (SC1 (yp % 8000 * 5) (crow 1 yp) 5) (SC2 (yp % 8000 * 5) (crow 1 yp) 5) 5 else 18446744073709551615
  --> SD1 SD2 : ℕ → ℕ → ℕ → ℕ;  SDz : ℕ → ℕ
  --> «=SDz» : SDz = fun yr => ∑ yl ∈ range 20, if SC (yr * 20 + yl) < 18446744073709551615 then 0 else 1
  --> SD : ℕ → ℕ
  --> «=SD» : SD = fun yp => if yp < 8000 * 20 ∧ SDz (yp % 8000) = 0 then kfull (SD1 (yp % 8000 * 5) (crow 2 yp) 5) (SD2 (yp % 8000 * 5) (crow 2 yp) 5) 5 else 18446744073709551615
  --> SE1 SE2 : ℕ → ℕ → ℕ → ℕ;  SEz : ℕ → ℕ
  --> «=SEz» : SEz = fun yr => ∑ yl ∈ range 20, if SD (yr * 20 + yl) < 18446744073709551615 then 0 else 1
  --> SE : ℕ → ℕ
  --> «=SE» : SE = fun yp => if yp < 8000 * 20 ∧ SEz (yp % 8000) = 0 then kfull (SE1 (yp % 8000 * 5) (crow 3 yp) 5) (SE2 (yp % 8000 * 5) (crow 3 yp) 5) 5 else 18446744073709551615
  --> SF1 SF2 : ℕ → ℕ → ℕ → ℕ;  SFz : ℕ → ℕ
  --> «=SFz» : SFz = fun yr => ∑ yl ∈ range 20, if SE (yr * 20 + yl) < 18446744073709551615 then 0 else 1
  --> SF : ℕ → ℕ
  --> «=SF» : SF = fun yp => if yp < 8000 * 20 ∧ SFz (yp % 8000) = 0 then kfull (SF1 (yp % 8000 * 5) (crow 4 yp) 5) (SF2 (yp % 8000 * 5) (crow 4 yp) 5) 5 else 18446744073709551615
  --> SG1 SG2 : ℕ → ℕ → ℕ → ℕ;  SGz : ℕ → ℕ
  --> «=SGz» : SGz = fun yr => ∑ yl ∈ range 20, if SF (yr * 20 + yl) < 18446744073709551615 then 0 else 1
  --> SG : ℕ → ℕ
  --> «=SG» : SG = fun yp => if yp < 8000 * bx (↑i) (↑j) 0 ∧ SGz (yp % 8000) = 0 then kfull (SG1 (yp % 8000 * 5) (crow 5 yp) 5) (SG2 (yp % 8000 * 5) (crow 5 yp) 5) 5 else 18446744073709551615
  --> SH1 SH2 : ℕ → ℕ → ℕ → ℕ;  SHz : ℕ → ℕ
  --> «=SHz» : SHz = fun yr => ∑ yl ∈ range 20, if SG (yr * 20 + yl) < 18446744073709551615 then 0 else 1
  --> SH : ℕ → ℕ
  --> «=SH» : SH = fun yp => if yp < 8000 * bx (↑i) (↑j) 0 ∧ SHz (yp % 8000) = 0 then kfull (SH1 (yp % 8000 * 5) (crow 6 yp) 5) (SH2 (yp % 8000 * 5) (crow 6 yp) 5) 5 else 18446744073709551615
  --> SI1 SI2 : ℕ → ℕ → ℕ → ℕ;  SIz : ℕ → ℕ
  --> «=SIz» : SIz = fun yr => ∑ yl ∈ range 20, if SH (yr * 20 + yl) < 18446744073709551615 then 0 else 1
  --> SI : ℕ → ℕ
  --> «=SI» : SI = fun yp => if yp < 8000 * bx (↑i) (↑j) 0 ∧ SIz (yp % 8000) = 0 then kfull (SI1 (yp % 8000 * 5) (crow 7 yp) 5) (SI2 (yp % 8000 * 5) (crow 7 yp) 5) 5 else 18446744073709551615
  --> SJ1 SJ2 : ℕ → ℕ → ℕ → ℕ;  SJz : ℕ → ℕ
  --> «=SJz» : SJz = fun yr => ∑ yl ∈ range 20, if SI (yr * 20 + yl) < 18446744073709551615 then 0 else 1
  --> SJ : ℕ → ℕ
  --> «=SJ» : SJ = fun yp => if yp < 8000 * bx (↑i) (↑j) 1 ∧ SJz (yp % 8000) = 0 then kfull (SJ1 (yp % 8000 * 5) (crow 8 yp) 5) (SJ2 (yp % 8000 * 5) (crow 8 yp) 5) 5 else 18446744073709551615
  --> Se : ℝ;  «=Se» : Se = Re (vx 0 ↑i) (vx 2 ↑j) + 2034;  Sn : ℕ
  --> «=Sn» : Sn = ∑ ya ∈ range 20, ∑ yb ∈ range 20, ∑ yc ∈ range 20, ∑ yd ∈ range 20, sqr (Numerics.dist (SA ((ya * 400 + yb * 20 + yc) * 20 + yd)) 9223372036854775808 / 17179869184 + 1)
  --> V : ℕ → ℕ → ℕ → ℕ → ℕ;  «=V» : V = fun b c k d => SJ ((k * 400 + c * 20 + d) * 20 + b)
  --> Z : ℕ → ℕ → ℕ → ℕ → ℕ
  --> «=Z» : Z = fun b c k d => if V b c k d < 18446744073709551615 then Rm (vx 5 ↑i) (vx 4 ↑j) b c k d else 18446744073709551615
  --> U : ℕ → ℕ → ℕ → ℕ → ℕ
  --> «=U» : U = fun b c k d => if Z b c k d < 18446744073709551615 ∧ Z b c k d ≠ 9223372036854775808 then Rm (vx 1 ↑i) (vx 3 ↑j) b c d k else 18446744073709551615
  --> f : ℕ → ℕ → ℕ → ℕ → ℕ → ℝ
  --> «=f» : f = fun m b c k d => if m = 0 then kv (Z b c k d) else if m = 1 then kv (U b c k d) else 2.5 * kv (V b c k d) - kv (U b c k d)
  --> e : ℕ → ℝ
  --> «=e» : e = fun m => if m = 0 then Re (vx 5 ↑i) (vx 4 ↑j) else if m = 1 then Re (vx 1 ↑i) (vx 3 ↑j) else 2.5 * Se + Re (vx 1 ↑i) (vx 3 ↑j)
  --> dot : ℕ → ℕ → ℝ
  --> «=dot» : dot = fun m t => ∑ b ∈ range 20, ∑ c ∈ range 20, ∑ k ∈ range 20, ∑ d ∈ range 20, if U b c k d < 18446744073709551615 then f (t * m) b c k d * f m b c k d else 0
  --> ⊢ PP T i j (if Re (vx 0 ↑i) (vx 2 ↑j) < 1000000000 ∧ e 0 < 1000000000 ∧ e 1 < 1000000000 ∧ Sn < 288230376151711744 then (∑ m ∈ range 3, (if m = 2 then 1 else 1e-3) * (|dot m 0 - pc (↑i) (↑j) m * 21267647932558653966460912964485513216| + √(dot 0 1) * e m + e 0 * (√(dot m 1) + e m))) / 21267647932558653966460912964485513216 else 9)
  have O := oper% (Rm (vx 0 i) (vx 2 j)) (bx i j 0) (bx i j 1)
  --> O : Oper (Rm (vx 0 ↑i) (vx 2 ↑j)) SA SI SJ
  clear * - F hi hj h0 h4 X Y E O «=Sn» «=Se» «=V» «=Z» «=U» «=f» «=e» «=dot»
  split_ifs with p; swap; /-> p : ¬(Re (vx 0 ↑i) (vx 2 ↑j) < 1000000000 ∧ e 0 < 1000000000 ∧ e 1 < 1000000000 ∧ Sn < 288230376151711744)  ⊢ PP T i j 9 -/ simp [PP]
  --> p : Re (vx 0 ↑i) (vx 2 ↑j) < 1000000000 ∧ e 0 < 1000000000 ∧ e 1 < 1000000000 ∧ Sn < 288230376151711744
  --> ⊢ PP T i j (… / …)
  rw [«=e»] at p
  --> p : Re (vx 0 ↑i) (vx 2 ↑j) < 1000000000 ∧ (fun m => if m = 0 then Re (vx 5 ↑i) (vx 4 ↑j) else if m = 1 then Re (vx 1 ↑i) (vx 3 ↑j) else 2.5 * Se + Re (vx 1 ↑i) (vx 3 ↑j)) 0 < 1000000000 ∧ (fun m => if m = 0 then Re (vx 5 ↑i) (vx 4 ↑j) else if m = 1 then Re (vx 1 ↑i) (vx 3 ↑j) else 2.5 * Se + Re (vx 1 ↑i) (vx 3 ↑j)) 1 < 1000000000 ∧ Sn < 288230376151711744
  have a := (O (Mid.bf (v := vx 0 i) (w := vx 2 j) (midR F) 4 6 3 1 (par F 0 (i := i) hi) (par F 2 (i := j) hj) (X 0 4 (by decide) hi) (Y 2 3 (by decide) hj) p.1) p.1 («=Sn».symm.trans_lt p.2.2.2)).1
  --> a : Apx (fun x => SJ (ix (pm3 x))) (fun q => (bf x y) (Kop KK (NN (TT 4 ⊠ TT 6 ⊠ (TT (fl 1) ⊠ TT (fl 3)))) q) / 2.5) (Re (vx 0 ↑i) (vx 2 ↑j) + 2034)
  have b := Mid.bf (v := vx 1 i) (w := vx 3 j) (midR F) 0 2 7 5 (par F 1 (i := i) hi) (par F 3 (i := j) hj) (X 1 0 (by decide) hi) (Y 3 7 (by decide) hj) p.2.2.1
  --> b : Apx (fun q => Rm (vx 1 ↑i) (vx 3 ↑j) ↑q.1.1 ↑q.1.2 ↑q.2.2 ↑q.2.1) (fun q => (bf x y) ((TT 0 ⊠ TT 2 ⊠ (TT (fl 5) ⊠ TT (fl 7))) q)) (Re (vx 1 ↑i) (vx 3 ↑j))
  have c := midR F (u := 3) (t := 1) (u' := 12) (t' := 14) (f := 0) (par F 5 (i := i) hi) (par F 4 (i := j) hj) (unit F 5 _ hi) (unit F 4 _ hj) (p.2.1.trans_eq (by norm_num)) (by decide)
  --> c : Apx (fun q => Rm (vx 5 ↑i) (vx 4 ↑j) ↑q.1.1 ↑q.1.2 ↑q.2.1 ↑q.2.2) (9223372036854775808⁻¹ • od (ch 3 1 0 (Pi.single i (4611686018427387904 / ↑(hh (bond 3) ↑i)))) (ch 12 14 0 (Pi.single j (4611686018427387904 / ↑(hh (bond 12) ↑j))))) (Re (vx 5 ↑i) (vx 4 ↑j))
  let g (q : Q4 S) := U q.1.1 q.1.2 q.2.1 q.2.2
  have k (b c k d) (h : U b c k d < BIG) : V b c k d < BIG ∧ Z b c k d < BIG ∧ Z b c k d = Rm (vx 5 i) (vx 4 j) b c k d ∧ U b c k d = Rm (vx 1 i) (vx 3 j) b c d k := by
    have p := congr($«=Z» b c k d); have q := congr($«=U» b c k d); clear * - p q h; /-> p : Z b c k d = (fun b c k d => if V b c k d < 18446744073709551615 then Rm (vx 5 ↑i) (vx 4 ↑j) b c k d else 18446744073709551615) b c k d;  q : U b c k d = (fun b c k d => if Z b c k d < 18446744073709551615 ∧ Z b c k d ≠ 9223372036854775808 then Rm (vx 1 ↑i) (vx 3 ↑j) b c d k else 18446744073709551615) b c k d -/ grind
  replace a := a.on (g := g) fun q h => by have := (k _ _ _ _ h).1; /-> q : Q4 S;  h : g q < 18446744073709551615;  this : V ↑q.1.1 ↑q.1.2 ↑q.2.1 ↑q.2.2 < 18446744073709551615  ⊢ SJ (ix (pm3 q)) < 18446744073709551615 -/ rwa [«=V»] at this
  --> a : L2 ((fun p => if g p < 18446744073709551615 then 1 else 0) * ((kv ∘ fun x => SJ (ix (pm3 x))) - fun q => …)) ≤ Re (vx 0 ↑i) (vx 2 ↑j) + 2034
  replace b := b.on (g := g) fun q h => (k _ _ _ _ h).2.2.2 ▸ h
  --> b : L2 ((fun p => if g p < 18446744073709551615 then 1 else 0) * ((kv ∘ fun q => …) - fun q => …)) ≤ Re (vx 1 ↑i) (vx 3 ↑j)
  replace c := c.on (g := g) fun q h => (k _ _ _ _ h).2.2.1 ▸ (k _ _ _ _ h).2.1
  --> c : L2 ((fun p => if g p < 18446744073709551615 then 1 else 0) * ((kv ∘ fun q => …) - 9223372036854775808⁻¹ • …)) ≤ Re (vx 5 ↑i) (vx 4 ↑j)
  have w {x y : Q4 S → ℝ} {e} (p : L2 ((fun p => if g p < BIG then 1 else 0) * x) ≤ e) (h : ∀ q, g q < BIG → x q = y q) : L2 ((fun p => if g p < BIG then 1 else 0) * y) ≤ e := by
    simpa +contextual [Pi.mul_def, h] using p
  have r (m) : L2 ((fun p => if g p < BIG then 1 else 0) * ((fun q : Q4 S => f m q.1.1 q.1.2 q.2.1 q.2.2) - fun q => P%63 * hh 0 i * hh 4 j * pv T i j m q)) ≤ e m := by
    simp only [«=f», «=e», pv]; split_ifs
    --> h✝ : m = 0
    --> ⊢ L2 (… * ((fun q => kv (Z ↑q.1.1 ↑q.1.2 ↑q.2.1 ↑q.2.2)) - fun q => … * (Z0 q i j / (2 * ↑(hh 0 ↑i) * ↑(hh 4 ↑j)) ^ 2))) ≤ Re (vx 5 ↑i) (vx 4 ↑j)
    · refine w c fun q h => congrArg₂ (kv · - ·) (k _ _ _ _ h).2.2.1.symm ?_
      --> q : Q4 S;  h : g q < 18446744073709551615
      --> ⊢ (9223372036854775808⁻¹ • od (ch 3 1 0 (Pi.single i (4611686018427387904 / ↑(hh (bond 3) ↑i)))) (ch 12 14 0 (Pi.single j (4611686018427387904 / ↑(hh (bond 12) ↑j))))) q = (fun q => …) q
      beta_reduce; rw [Z0, ← ME1, mu, mul_apply]; simp [od, ch, ga, dotProduct, mul_sum, sum_div, ME, tp, bond]; congr! 1; field_simp; /-> a✝ : x✝ ∈ univ  ⊢ 4611686018427387904 ^ 2 * (TT 3 ⊠ TT 1) q.1 i x✝ * (TT 12 ⊠ TT 14) q.2 j x✝ * 2 ^ 2 = 9223372036854775808 ^ 2 * (TT 3 ⊠ TT 1) q.1 i x✝ * (TT 12 ⊠ TT 14) q.2 j x✝ -/ ring
    --> h✝¹ : ¬m = 0;  h✝ : m = 1
    --> ⊢ L2 (… * ((fun q => kv (U ↑q.1.1 ↑q.1.2 ↑q.2.1 ↑q.2.2)) - fun q => … * ((OO 0)ᵀ * (MM ⊠ GG) q * T) i j)) ≤ Re (vx 1 ↑i) (vx 3 ↑j)
    · exact w b fun q h => congrArg₂ (kv · - ·) (k _ _ _ _ h).2.2.2.symm (E _)
    --> h✝¹ : ¬m = 0;  h✝ : ¬m = 1
    --> ⊢ L2 (… * ((fun q => 2.5 * kv (V ↑q.1.1 ↑q.1.2 ↑q.2.1 ↑q.2.2) - kv (U ↑q.1.1 ↑q.1.2 ↑q.2.1 ↑q.2.2)) - fun q => … * ((OO 0)ᵀ * Res q * T) i j)) ≤ 2.5 * Se + Re (vx 1 ↑i) (vx 3 ↑j)
    have := (map_sub_le_add L2 _ _).trans (add_le_add ((map_smul_eq_mul L2 (2.5 : ℝ) _).trans_le (mul_le_mul_of_nonneg_left a (by simp))) b)
    rw [← mul_smul_comm, ← mul_sub, norm_of_nonneg (by norm_num), ← «=Se»] at this
    --> this : L2 ((fun p => if g p < 18446744073709551615 then 1 else 0) * (2.5 • ((kv ∘ fun x => SJ (ix (pm3 x))) - fun q => (bf x y) (Kop KK (NN (TT 4 ⊠ TT 6 ⊠ (TT (fl 1) ⊠ TT (fl 3)))) q) / 2.5) - ((kv ∘ fun q => Rm (vx 1 ↑i) (vx 3 ↑j) ↑q.1.1 ↑q.1.2 ↑q.2.2 ↑q.2.1) - fun q => (bf x y) ((TT 0 ⊠ TT 2 ⊠ (TT (fl 5) ⊠ TT (fl 7))) q)))) ≤ 2.5 * Se + Re (vx 1 ↑i) (vx 3 ↑j)
    refine w this fun q h => ?_
    --> q : Q4 S;  h : g q < 18446744073709551615
    --> ⊢ (2.5 • ((kv ∘ fun x => SJ (ix (pm3 x))) - fun q => (bf x y) (Kop KK (NN (TT 4 ⊠ TT 6 ⊠ (TT (fl 1) ⊠ TT (fl 3)))) q) / 2.5) - ((kv ∘ fun q => Rm (vx 1 ↑i) (vx 3 ↑j) ↑q.1.1 ↑q.1.2 ↑q.2.2 ↑q.2.1) - fun q => (bf x y) ((TT 0 ⊠ TT 2 ⊠ (TT (fl 5) ⊠ TT (fl 7))) q))) q = … q
    simp only [Pi.sub_apply, ← E, (k _ _ _ _ h).2.2.2, «=V»]; rw [Res, Pi.sub_apply, map_sub]
    --> ⊢ (2.5 • …) q - (… q - …) = 2.5 * kv (SJ ((↑q.2.1 * 400 + ↑q.1.2 * 20 + ↑q.2.2) * 20 + ↑q.1.1)) - kv (Rm (vx 1 ↑i) (vx 3 ↑j) ↑q.1.1 ↑q.1.2 ↑q.2.2 ↑q.2.1) - ((bf x y) (Kop KK (NN (GG ⊠ MM)) q) - (bf x y) ((MM ⊠ GG) q))
    exact (by intros; ring : ∀ a b c d : ℝ, 2.5 * (a - b / 2.5) - (c - d) = 2.5 * a - c - (b - d)) _ _ _ _
  refine fun _ => ⟨g, ?_⟩
  --> x✝ : (∑ m ∈ range 3, (if m = 2 then 1 else 1e-3) * (|dot m 0 - pc (↑i) (↑j) m * 21267647932558653966460912964485513216| + √(dot 0 1) * e m + e 0 * (√(dot m 1) + e m))) / 21267647932558653966460912964485513216 < 9
  --> ⊢ ∑ m ∈ range 3, (if m = 2 then 1 else 1e-3) * |∑ q, (if g q < 18446744073709551615 then Z0 q i j else 0) * pv T i j m q - pc (↑i) (↑j) m| ≤ … / …
  rw [sum_div]; gcongr 1 with m; rw [mul_div_assoc]; gcongr 1
  --> m : ℕ;  a✝ : m ∈ range 3
  --> ⊢ |∑ q, (if g q < 18446744073709551615 then Z0 q i j else 0) * pv T i j m q - pc (↑i) (↑j) m| ≤ (|dot m 0 - pc (↑i) (↑j) m * 21267647932558653966460912964485513216| + √(dot 0 1) * e m + e 0 * (√(dot m 1) + e m)) / 21267647932558653966460912964485513216
  simp only [«=dot», sum4, zero_mul, one_mul]
  grw [← dot_ok (r 0) (r m), le_div_iff₀ (by simp)]; nth_rw 1 [← Nat.abs_ofNat P%124, ← abs_mul, sub_mul, sum_mul]
  --> ⊢ |∑ i_1, (if g i_1 < 18446744073709551615 then Z0 i_1 i j else 0) * pv T i j m i_1 * OfNat.ofNat … - pc (↑i) (↑j) m * OfNat.ofNat …| ≤ |(∑ p, if g p < 18446744073709551615 then 9223372036854775808 * ↑(hh 0 ↑i) * ↑(hh 4 ↑j) * pv T i j 0 p * (9223372036854775808 * ↑(hh 0 ↑i) * ↑(hh 4 ↑j) * pv T i j m p) else 0) - pc (↑i) (↑j) m * 21267647932558653966460912964485513216|
  apply le_of_eq; congr! 3; generalize pv T i j m _ = t; split <;> simp [pv]; field_simp; /-> x✝ : Q4 S;  a✝ : x✝ ∈ univ;  t : ℝ;  h✝ : g x✝ < 18446744073709551615  ⊢ Z0 x✝ i j * t * … * 2 ^ 2 = Z0 x✝ i j * t * 9223372036854775808 ^ 2 -/ ring
lemma gv_ok (t) (ht : t < 2) (a b : Bd) (ha : a < nG) (hb : b < nG) :
    |gv t a b - if t = 0 then tf (tp MM) (tp MM) (dg (W 0)) a b else tf (tp (TT 15 ⊠ TT 13)) (tp (TT 15 ⊠ TT 13)) (dg (W 4)) a b| ≤ ge a b := by
  obtain ⟨p, q⟩ := F.Pai2 a ha b hb t ht
  --> p : Re (vx (6 + t) ↑a) (vx (6 + t) ↑b) < 100000
  --> q : ∀ s < 20, ∀ r < 20, Numerics.gram t (↑a) (↑b) s r < 18446744073709551615
  have h0 := (wpos F (d := 0) (by omega) a).1; have h1 := (wpos F (d := 0) (by omega) b).1
  --> h0 : 0 < ↑(hh 0 ↑a);  h1 : 0 < ↑(hh 0 ↑b)
  have k (u v) (P : ∀ i < nG, Par (Rp (vx (6 + t) i)) u v 1) (n : vn (6 + t) = nG) (o : Ok u v 1 ∧ bond u = 0) :
      |gv t a b - tf (tp (TT u ⊠ TT v)) (tp (TT u ⊠ TT v)) (dg (W (bond (fl v)))) a b| ≤ ge a b := by
    obtain ⟨z, z1, z2⟩ := midR F (P a ha) (P b hb) (unit F _ _ (n ▸ ha) (by omega)) (unit F _ _ (n ▸ hb) (by omega)) (by linarith) ⟨o.1, o.1, rfl⟩
    --> z : Q4 S → ℝ
    --> z1 : ∀ (p : Q4 S), (fun q => Rm (vx (6 + t) ↑a) (vx (6 + t) ↑b) ↑q.1.1 ↑q.1.2 ↑q.2.1 ↑q.2.2) p < 18446744073709551615 → kv ((fun q => Rm (vx (6 + t) ↑a) (vx (6 + t) ↑b) ↑q.1.1 ↑q.1.2 ↑q.2.1 ↑q.2.2) p) = z p
    --> z2 : L2 (z - 9223372036854775808⁻¹ • od (ch u v 1 (Pi.single a (4611686018427387904 / ↑(hh (bond u) ↑a)))) (ch u v 1 (Pi.single b (4611686018427387904 / ↑(hh (bond u) ↑b))))) ≤ Re (vx (6 + t) ↑a) (vx (6 + t) ↑b)
    have l (x : Q4 S → ℝ) (q) : |x q| ≤ L2 x := L2_eq x ▸ abs_le_sqrt (single_le_sum (fun q _ => sq_nonneg (x q)) (mem_univ q))
    have := sum_near (s := univ) fun (s : S × S) _ => (l _ (s, s)).trans (z2.trans p.le)
    --> this : |∑ l, z (l, l) - ∑ l, (9223372036854775808⁻¹ • od (ch u v 1 (Pi.single a (4611686018427387904 / ↑(hh (bond u) ↑a)))) (ch u v 1 (Pi.single b (4611686018427387904 / ↑(hh (bond u) ↑b))))) (l, l)| ≤ ↑(#univ) * 100000
    refine le_of_eq_of_le ?_ ((mul_le_mul_of_nonneg_right this (abs_nonneg (hh 0 a * hh 0 b / P%61 : ℝ))).trans_eq (by simp [ge, abs_div]; /-> ⊢ 400 * 100000 * (↑(hh 0 ↑a) * ↑(hh 0 ↑b) / 2305843009213693952) = 40000000 * ↑(hh 0 ↑a) * ↑(hh 0 ↑b) / 2305843009213693952 -/ ring))
    --> ⊢ … = |∑ l, z (l, l) - ∑ l, (9223372036854775808⁻¹ • od (ch u v 1 (Pi.single a (4611686018427387904 / ↑(hh (bond u) ↑a)))) (ch u v 1 (Pi.single b (4611686018427387904 / ↑(hh (bond u) ↑b))))) (l, l)| * |↑(hh 0 ↑a) * ↑(hh 0 ↑b) / 2305843009213693952|
    rw [← abs_mul, sub_mul]; congr 2
    --> ⊢ gv t ↑a ↑b = (∑ l, z (l, l)) * (↑(hh 0 ↑a) * ↑(hh 0 ↑b) / 2305843009213693952)
    · simp only [gv, sum_range, Fintype.sum_prod_type, fun s r : S => show kv (Numerics.gram t a b s r) = _ from z1 ((s, r), s, r) (q s s.2 r r.2)]; /-> ⊢ (∑ x, ∑ x_1, z ((x, x_1), x, x_1)) * ↑(hh 0 ↑a) * ↑(hh 0 ↑b) / 2305843009213693952 = (∑ x, ∑ y, z ((x, y), x, y)) * … -/ ring
    --> ⊢ … = (∑ l, …) * (↑(hh 0 ↑a) * ↑(hh 0 ↑b) / 2305843009213693952)
    rw [tf_eq, Matrix.sum_apply, sum_mul]; congr! 1; rw [mul_apply]
    --> x✝ : S × S;  a✝ : x✝ ∈ univ
    --> ⊢ ∑ j, ((tp (TT u ⊠ TT v) x✝)ᵀ * dg (W (bond (fl v)))) a j * tp (TT u ⊠ TT v) x✝ j b = … (x✝, x✝) * …
    simp [od, ch, ga, dotProduct, mul_sum, sum_mul, tp, dg, o.2, W]; congr! 1; field_simp; /-> a✝¹ : x✝¹ ∈ univ  ⊢ (TT u ⊠ TT v) x✝¹ a x✝ * ww (bond (fl v)) ↑x✝ ^ 2 * (TT u ⊠ TT v) x✝¹ b x✝ * 9223372036854775808 * 2305843009213693952 = (TT u ⊠ TT v) x✝¹ a x✝ * ww (bond (fl v)) ↑x✝ ^ 2 * (TT u ⊠ TT v) x✝¹ b x✝ * 4611686018427387904 ^ 2 -/ ring
  interval_cases t
  --> ht : 0 < 2;  p : Re (vx (6 + 0) ↑a) (vx (6 + 0) ↑b) < 100000
  --> q : ∀ s < 20, ∀ r < 20, Numerics.gram 0 (↑a) (↑b) s r < 18446744073709551615
  --> k : ∀ (u v : ℕ), (∀ i < nG, Par (Rp (vx (6 + 0) i)) u v 1) → vn (6 + 0) = nG → Ok u v 1 ∧ bond u = 0 → |gv 0 ↑a ↑b - …| ≤ ge ↑a ↑b
  --> ⊢ |gv 0 ↑a ↑b - if 0 = 0 then (tf (tp MM) (tp MM)) (dg (W 0)) a b else …| ≤ ge ↑a ↑b
  exacts [k 0 2 (fun _ h => par F 6 h) rfl (by decide), k 15 13 (fun _ h => par F 7 h) rfl (by decide)]
lemma loss_ok : 1 - loss ≤ wn (W 0) (W 0) MM ^ 2 := by
  rw [← wn_tp, ← dt_dg, loss, sub_sub_cancel, sum_range, dt_eq]; gcongr with a
  --> a : Fin 2000;  a✝ : a ∈ univ
  --> ⊢ (if ↑a < nG then ww 0 ↑a ^ 2 * (gv 0 ↑a ↑a - ge ↑a ↑a) else 0) ≤ ∑ j, dg (W 0) a j * (tf (tp MM) (tp MM)) (dg (W 0)) a j
  have := gv_ok F 0 two_pos a a
  --> this : ↑a < nG → ↑a < nG → |gv 0 ↑a ↑a - if 0 = 0 then (tf (tp MM) (tp MM)) (dg (W 0)) a a else (tf (tp (TT 15 ⊠ TT 13)) (tp (TT 15 ⊠ TT 13))) (dg (W 4)) a a| ≤ ge ↑a ↑a
  have p := (open MatrixOrder in ((cell F).r.pow 1).1.posSemidef).diag_nonneg (i := a)
  --> p : 0 ≤ (tf (tp MM) (tp MM) ^ 1) (dg (W 0)) a a
  rw [pow_one] at p; generalize tf (tp MM) _ _ = G at *
  --> G : Mat Bd;  this : ↑a < nG → ↑a < nG → |gv 0 ↑a ↑a - if 0 = 0 then G a a else …| ≤ ge ↑a ↑a
  --> p : 0 ≤ G a a
  --> ⊢ (if ↑a < nG then ww 0 ↑a ^ 2 * (gv 0 ↑a ↑a - ge ↑a ↑a) else 0) ≤ ∑ j, dg (W 0) a j * G a j
  simp [dg, diagonal, W]; split_ifs with h; swap; /-> h : ¬↑a < nG  ⊢ 0 ≤ ww 0 ↑a ^ 2 * G a a -/ positivity
  --> h : ↑a < nG  ⊢ ww 0 ↑a ^ 2 * (gv 0 ↑a ↑a - ge ↑a ↑a) ≤ ww 0 ↑a ^ 2 * G a a
  grw [← le_of_abs_le (this h h)]; /-> ⊢ ww 0 ↑a ^ 2 * (gv 0 ↑a ↑a - (gv 0 ↑a ↑a - if 0 = 0 then G a a else (tf (tp (TT 15 ⊠ TT 13)) (tp (TT 15 ⊠ TT 13))) (dg (W 4)) a a)) ≤ ww 0 ↑a ^ 2 * G a a -/ simp
lemma Z0_le : wn (W 0) (W 4) Z0 ^ 2 ≤ ∑ a ∈ range 2000, ∑ b ∈ range 2000, if a < nG ∧ b < nG then gv 0 a b * gv 1 a b + ge a b * (|gv 0 a b| + |gv 1 a b| + ge a b) else 0 := by
  have (X : Q4 S → Mat Bd) : wn (W 0) (W 4) X ^ 2 = dt (dg (W 4)) (tf X X (dg (W 0))) := by rw [tf_mid, wn_sq]; simp [dt, dg]; congr! 3; /-> x✝² : Q4 S;  a✝² : x✝² ∈ univ;  x✝¹ : Bd;  a✝¹ : x✝¹ ∈ univ;  x✝ : Bd;  a✝ : x✝ ∈ univ  ⊢ (W 0 x✝¹ * X x✝² x✝¹ x✝ * W 4 x✝) ^ 2 = X x✝² x✝¹ x✝ * W 4 x✝ ^ 2 * (W 0 x✝¹ ^ 2 * X x✝² x✝¹ x✝) -/ ring
  rw [show Z0 = (tp MM ⊠ (TT 15 ⊠ TT 13)) ∘ Equiv.prodCongr (.prodComm ..) (.prodComm ..) from
    funext fun s => congrArg (_ * ·) ((transpose_mul ..).trans congr($(TT_tp 14) _ * $(TT_tp 12) _)), wn_equiv, this, tf_mu, Module.End.mul_apply, tf_adj, dt_eq]
  --> ⊢ ∑ i, ∑ j, (tf (tp MM) (tp MM)) (dg (W 0)) i j * (tf (tp (TT 15 ⊠ TT 13)) (tp (TT 15 ⊠ TT 13))) (dg (W 4)) i j ≤ …
  simp only [sum_range]; gcongr with a _ b; split_ifs with p
  --> a : Bd;  a✝¹ : a ∈ univ;  b : Bd;  a✝ : b ∈ univ;  p : ↑a < nG ∧ ↑b < nG
  --> ⊢ (tf (tp MM) (tp MM)) (dg (W 0)) a b * … (dg (W 4)) a b ≤ gv 0 ↑a ↑b * gv 1 ↑a ↑b + ge ↑a ↑b * (|gv 0 ↑a ↑b| + |gv 1 ↑a ↑b| + ge ↑a ↑b)
  · have {x y u v e : ℝ} (h : |x - u| ≤ e) (g : |y - v| ≤ e) : u * v ≤ x * y + e * (|x| + |y| + e) := by
      have := (abs_nonneg _).trans h
      --> this : 0 ≤ e
      grw [show u * v = x * y + ((x - u) * (y - v - y) - x * (y - v)) by ring, le_abs_self (_ * _ - _), abs_sub, abs_mul, abs_mul, abs_sub _ y, h, g]; /-> ⊢ x * y + (e * (e + |y|) + |x| * e) ≤ x * y + e * (|x| + |y| + e) -/ linarith only
    exact this (gv_ok F 0 two_pos a b p.1 p.2) (gv_ok F 1 one_lt_two a b p.1 p.2)
  --> a : Bd;  a✝¹ : a ∈ univ;  b : Bd;  a✝ : b ∈ univ;  p : ¬(↑a < nG ∧ ↑b < nG)
  --> ⊢ (tf (tp MM) (tp MM)) (dg (W 0)) a b * (tf (tp (TT 15 ⊠ TT 13)) (tp (TT 15 ⊠ TT 13))) (dg (W 4)) a b ≤ 0
  have (a : Bd) (h : ¬a < nG) (s i) : TT 15 s a i = 0 := by simp [TT, qz0 (u := 15) fun k => h k.2.1]
  obtain p | p := not_and_or.1 p <;> simp [tf_eq, Matrix.sum_apply, mul_apply, tp, mu, this _ p]
theorem overlap : ∃ Z Y, |B4 (MM ⊠ GG) (OO 0) Z Y - psum 1| ≤ 1000 * psum 3 ∧ |B4 Res (OO 0) Z Y - psum 2| ≤ psum 3 ∧
    ∀ X x, wn (W 0) (W 1) (X ⊠ TT 0) ≤ x → |B4 (X ⊠ MM) (OO 0) (Y6 MM (NN (GG ⊠ MM))) (OO 1) - B4 X (OO 0) Z Y| ≤ x * tW := by
  obtain ⟨z, z1, z2⟩ := envz F
  --> z : S → Mat Bd;  z1 : ∀ (s : S), MR (hh 4) (hh 1) (fun j => XBf (j * 20 + ↑s)) (z s)ᵀ
  --> z2 : (wn (IW 1) (W 4)) (z - fun s => (tf (tp (TT 2)) (TT 8)) (OO 1) * TT 10 s) ≤ tail 3 + 1e-10
  choose! g k using fun (i j : Bd) p q (r : bx i j 0 ≠ 0) => pair_ok F z1 i j p q (by have := (F.Pai1 i p j q).1; /-> i j : Bd;  p : ↑i < mi 3;  q : ↑j < mi 4;  r : bx (↑i) (↑j) 0 ≠ 0;  this : prad ↑i ↑j < 9  ⊢ pair ↑i ↑j < 9 -/ rwa [prad, if_neg r] at this)
  --> g : Bd → Bd → Q4 S → ℕ
  --> k : ∀ (i j : Bd), ↑i < mi 3 → ↑j < mi 4 → bx (↑i) (↑j) 0 ≠ 0 → ∑ m ∈ range 3, (if m = 2 then 1 else 1e-3) * |∑ q, (if g i j q < 18446744073709551615 then Z0 q i j else 0) * pv ((tf (tp (TT 0)) z) 1) i j m q - pc (↑i) (↑j) m| ≤ pair ↑i ↑j
  let Z (q) : Mat Bd := of fun i j => if i < mi 3 ∧ j < mi 4 ∧ bx i j 0 ≠ 0 then if g i j q < BIG then Z0 q i j else 0 else 0
  have d (q i j) : Z q i j = 0 ∨ Z q i j = Z0 q i j := by simp only [Z, of_apply]; /-> ⊢ (if ↑i < mi 3 ∧ ↑j < mi 4 ∧ bx (↑i) (↑j) 0 ≠ 0 then if g i j q < 18446744073709551615 then Z0 q i j else 0 else 0) = 0 ∨ (if ↑i < mi 3 ∧ ↑j < mi 4 ∧ bx (↑i) (↑j) 0 ≠ 0 then if g i j q < 18446744073709551615 then Z0 q i j else 0 else 0) = Z0 q i j -/ split_ifs <;> simp
  generalize hY : tf (tp (TT 0)) z 1 = Y at k
  --> Y : Mat Bd;  hY : (tf (tp (TT 0)) z) 1 = Y
  --> k : ∀ (i j : Bd), ↑i < mi 3 → ↑j < mi 4 → bx (↑i) (↑j) 0 ≠ 0 → ∑ m ∈ range 3, (if m = 2 then 1 else 1e-3) * |∑ q, … * pv Y i j m q - pc (↑i) (↑j) m| ≤ pair ↑i ↑j
  have s (m) (hm : m < 3) (c : ℝ) (hc : (if m = 0 then 64 else 1) = c * if m = 2 then 1 else 0.001) (c0 : 0 ≤ c) :
      |∑ q, ∑ i, ∑ j, Z q i j * pv Y i j m q * (if m = 0 then 4 * (nu 0 i / P%22 * (nu 4 j / P%22)) ^ 2 else 1 : ℝ) - psum m| ≤ c * psum 3 := by
    rw [← sum_comm_cycle]; simp only [psum, sum_range, hm.ne, if_false, if_true, ← sum_sub_distrib, mul_sum]
    --> ⊢ |∑ x, ∑ x_1, ((∑ z, Z z x x_1 * pv Y x x_1 m z * if m = 0 then 4 * (↑(nu 0 ↑x) / 4194304 * (↑(nu 4 ↑x_1) / 4194304)) ^ 2 else 1) - if ↑x < mi 3 ∧ ↑x_1 < mi 4 ∧ bx (↑x) (↑x_1) 0 ≠ 0 then pc (↑x) (↑x_1) m * if m = 0 then 4 * (↑(nu 0 ↑x) / 4194304 * (↑(nu 4 ↑x_1) / 4194304)) ^ 2 else 1 else 0)| ≤ ∑ x, ∑ i, c * if ↑x < mi 3 ∧ ↑i < mi 4 ∧ bx (↑x) (↑i) 0 ≠ 0 then prad ↑x ↑i else 0
    iterate 2 refine (abs_sum_le_sum_abs ..).trans (sum_le_sum fun _ _ => ?_)
    --> x✝³ : Bd;  x✝² : x✝³ ∈ univ;  x✝¹ : Bd;  x✝ : x✝¹ ∈ univ
    --> ⊢ |(∑ z, Z z x✝³ x✝¹ * pv Y x✝³ x✝¹ m z * if m = 0 then 4 * (↑(nu 0 ↑x✝³) / 4194304 * (↑(nu 4 ↑x✝¹) / 4194304)) ^ 2 else 1) - if ↑x✝³ < mi 3 ∧ ↑x✝¹ < mi 4 ∧ bx (↑x✝³) (↑x✝¹) 0 ≠ 0 then pc (↑x✝³) (↑x✝¹) m * if m = 0 then 4 * (↑(nu 0 ↑x✝³) / 4194304 * (↑(nu 4 ↑x✝¹) / 4194304)) ^ 2 else 1 else 0| ≤ c * if ↑x✝³ < mi 3 ∧ ↑x✝¹ < mi 4 ∧ bx (↑x✝³) (↑x✝¹) 0 ≠ 0 then prad ↑x✝³ ↑x✝¹ else 0
    rename_i i _ j _
    --> i : Bd;  x✝¹ : i ∈ univ;  j : Bd;  x✝ : j ∈ univ
    --> ⊢ |(∑ z, Z z i j * pv Y i j m z * if m = 0 then 4 * (↑(nu 0 ↑i) / 4194304 * (↑(nu 4 ↑j) / 4194304)) ^ 2 else 1) - if ↑i < mi 3 ∧ ↑j < mi 4 ∧ bx (↑i) (↑j) 0 ≠ 0 then pc (↑i) (↑j) m * if m = 0 then 4 * (↑(nu 0 ↑i) / 4194304 * (↑(nu 4 ↑j) / 4194304)) ^ 2 else 1 else 0| ≤ c * if ↑i < mi 3 ∧ ↑j < mi 4 ∧ bx (↑i) (↑j) 0 ≠ 0 then prad ↑i ↑j else 0
    by_cases p : i < mi 3 ∧ j < mi 4 ∧ bx i j 0 ≠ 0; swap; /-> p : ¬(↑i < mi 3 ∧ ↑j < mi 4 ∧ bx (↑i) (↑j) 0 ≠ 0) -/ simp [Z, p]
    --> p : ↑i < mi 3 ∧ ↑j < mi 4 ∧ bx (↑i) (↑j) 0 ≠ 0
    simp only [Z, of_apply, if_pos p, ← sum_mul, ← sub_mul, prad, if_neg p.2.2]
    --> ⊢ |(∑ i_1, (if g i j i_1 < 18446744073709551615 then Z0 i_1 i j else 0) * pv Y i j m i_1 - pc (↑i) (↑j) m) * …| ≤ c * pair ↑i ↑j
    grw [← k i j p.1 p.2.1 p.2.2, ← single_le_sum (s := range 3) (fun _ _ => by positivity) (mem_range.2 hm), ← mul_assoc c, ← hc, abs_mul, mul_comm]; gcongr 1
    --> ⊢ |if m = 0 then 4 * (↑(nu 0 ↑i) / 4194304 * (↑(nu 4 ↑j) / 4194304)) ^ 2 else 1| ≤ if m = 0 then 64 else 1
    obtain ⟨-, a, b⟩ := F.Pai1 i p.1 j p.2.1
    --> a : nu 0 ↑i ≤ 8388608;  b : nu 4 ↑j ≤ 8388608
    split; grw [abs_of_nonneg (by positivity), a, b]; /-> h✝ : m = 0  ⊢ 4 * (↑8388608 / 4194304 * (↑8388608 / 4194304)) ^ 2 ≤ 64 -/ all_goals norm_num
  have b (X) : B4 X (OO 0) Z Y = ∑ q, dt (Z q) ((OO 0)ᵀ * X q * Y) := sum_congr rfl fun _ _ => by rw [dt_r, dt_l, dt_sy, mul_assoc]; /-> X : Q4 S → Mat Bd;  x✝¹ : Q4 S;  x✝ : x✝¹ ∈ univ  ⊢ (dt (Z x✝¹)) ((OO 0)ᵀ * (X x✝¹ * Yᵀᵀ)) = (dt (Z x✝¹)) ((OO 0)ᵀ * (X x✝¹ * Y)) -/ rfl
  refine ⟨Z, Y, by simpa [b, dt, pv] using s 1 (by simp) 1000 (by norm_num), by simpa [b, dt, pv] using s 2 (by simp) 1, fun X x h => ?_⟩
  --> X : Q4 S → Mat Bd;  x : ℝ;  h : (wn (W 0) (W 1)) (X ⊠ TT 0) ≤ x
  have x0 := (apply_nonneg ..).trans h
  --> x0 : 0 ≤ x
  have o : OB Z0 (W 0) (W 4) := (cell F).r.mir1.mul (.mulT (TT_tp 12 ▸ iso1 F 13) (TT_tp 14 ▸ iso1 F 15))
  refine hY ▸ (window _ Z X (TT 12 ⊠ TT 14) z (W1 F 0) (W1 F 1) (W1 F 4) (B := TT 2) (TT_tp 2 ▸ iso1 F 3) ((iso1 F 8).mul (iso1 F 10)) (isoO F 0 two_pos) (isoO F 1 one_lt_two)).trans ?_
  --> ⊢ (wn (W 0) (W 1)) (X ⊠ TT 0) * ((wn (W 0) (W 1)) ((NN (GG ⊠ MM) - TT 8 ⊠ TT 10 ⊠ (TT 12 ⊠ TT 14)) ⊠ TT 0) + (wn (W 0) (W 4)) (mir (TT 0 ⊠ TT 2) ⊠ tp (TT 12 ⊠ TT 14) - Z) + (wn (W 0) (IW 4)) Z * (wn (IW 1) (W 4)) (z - fun s => (tf (tp (TT 2)) (TT 8)) (OO 1) * TT 10 s)) ≤ x * tW
  unfold tW; gcongr ?_ * (?_ + ?_ + ?_ * ?_); exact (small F).2; swap
  --> ⊢ (wn (W 0) (IW 4)) Z ≤ 45
  · grw [wn_dom d, o.wn, W1 F 4, L2_eq, sqrt_le_iff]; /-> ⊢ 0 ≤ 45 ∧ ∑ s, 1 s ^ 2 ≤ 45 ^ 2 -/ norm_num
  --> ⊢ (wn (W 0) (W 4)) (mir (TT 0 ⊠ TT 2) ⊠ tp (TT 12 ⊠ TT 14) - Z) ≤ drop
  apply le_sqrt_of_sq_le
  --> ⊢ … ^ 2 ≤ (∑ a ∈ range 2000, ∑ b ∈ range 2000, if a < nG ∧ b < nG then gv 0 a b * gv 1 a b + ge a b * (|gv 0 a b| + |gv 1 a b| + ge a b) else 0) - psum 0 + 64000 * psum 3
  grw [← Z0_le F, ← s 0 (by simp) 64000 (by norm_num) (by simp), ← neg_le_abs, neg_sub, sub_add_sub_cancel]
  --> ⊢ … ≤ (wn (W 0) (W 4)) Z0 ^ 2 - ∑ q, ∑ i, ∑ j, Z q i j * pv Y i j 0 q * if 0 = 0 then 4 * (↑(nu 0 ↑i) / 4194304 * (↑(nu 4 ↑j) / 4194304)) ^ 2 else 1
  simp only [wn_sq, ← sum_sub_distrib]; gcongr 3 with q _ i _ j
  --> q : (S × S) × S × S;  a✝² : q ∈ univ;  i : Bd;  a✝¹ : i ∈ univ;  j : Bd;  a✝ : j ∈ univ
  --> ⊢ (W 0 i * … q i j * W 4 j) ^ 2 ≤ (W 0 i * Z0 q i j * W 4 j) ^ 2 - Z q i j * pv Y i j 0 q * if True then … else 1
  change (_ * (Z0 q i j - Z q i j) * _) ^ 2 ≤ _
  --> ⊢ (W 0 i * (Z0 q i j - Z q i j) * W 4 j) ^ 2 ≤ …
  apply le_of_eq; /-> ⊢ (W 0 i * (Z0 q i j - Z q i j) * W 4 j) ^ 2 = (W 0 i * Z0 q i j * W 4 j) ^ 2 - Z q i j * pv Y i j 0 q * if True then 4 * (↑(nu 0 ↑i) / 4194304 * (↑(nu 4 ↑j) / 4194304)) ^ 2 else 1 -/ obtain p | p := d q i j <;> simp only [p, pv, if_true, W, ww] <;> ring

end Fx
end
end

section -- A.Top

/-! The gaps of the two transfer maps. -/
noncomputable section
set_option maxHeartbeats 400000
open Real Finset Numerics Mp Matrix
namespace Fx
variable {k e : ℕ}
def c2 (k : ℕ) (f : ℕ → ℕ → ℝ) : Mat Bd := of fun i j => if i < k ∧ j < k then f i j else 0
lemma sum_c2 (h : k ≤ 2000) (f : ℕ → ℕ → ℝ) : ∑ i ∈ range k, ∑ j ∈ range k, f i j = ∑ i : Bd, ∑ j : Bd, if i < k ∧ j < k then f i j else 0 := by
  have (f : ℕ → ℝ) : ∑ i ∈ range k, f i = ∑ i : Bd, if i < k then f i else 0 :=
    (sum_congr rfl fun _ h => (if_pos (mem_range.1 h)).symm).trans (sum_lt (f := fun i => if i < k then f i else 0) h fun _ => (if_neg ·))
  simp [this, ite_and]
lemma wn_c2 (h : k ≤ 2000) (f : ℕ → ℕ → ℕ → ℕ → ℝ) : √(∑ s ∈ range 20, ∑ r ∈ range 20, ∑ i ∈ range k, ∑ j ∈ range k, f s r i j ^ 2) = wn 1 1 fun s : S × S => c2 k (f s.1 s.2) := by
  simp only [sum_c2 h]; /-> ⊢ √(∑ x ∈ range 20, ∑ x_1 ∈ range 20, ∑ i, ∑ j, if ↑i < k ∧ ↑j < k then f x x_1 ↑i ↑j ^ 2 else 0) = … -/ simp [wn_eq, sum_range, Fintype.sum_prod_type, c2]
lemma psd_one {c} {g : ℕ → ℕ → ℝ} {y : Mat Bd} (h : psd k fun i j => (if i = j then c else 0) - g i j) (p : k ≤ 2000) (c0 : 0 ≤ c) (e : ∀ a b : Bd, g a b = y a b)
    (o : ∀ a b : Bd, ¬a < k → g a b = 0 ∧ g b a = 0) (z) : z ⬝ᵥ y *ᵥ z ≤ c * L2 z ^ 2 := by
  grw [← cut_le k z, L2_dot]
  --> ⊢ z ⬝ᵥ y *ᵥ z ≤ c * cut k z ⬝ᵥ cut k z
  convert psd_bd h p (x := c • 1) (y := y) (by simp [e, Matrix.one_apply, Fin.val_inj]) z using 1; rfl; swap; /-> ⊢ c * cut k z ⬝ᵥ cut k z = cut k z ⬝ᵥ (c • 1) *ᵥ cut k z -/ simp [smul_mulVec]
  --> ⊢ z ⬝ᵥ y *ᵥ z = cut k z ⬝ᵥ y *ᵥ cut k z
  simp only [dotProduct, mulVec, mul_sum, cut, ← e]; congr! 2 with a _ b
  --> a : Bd;  a✝¹ : a ∈ univ;  b : Bd;  a✝ : b ∈ univ
  --> ⊢ z a * (g ↑a ↑b * z b) = (if ↑a < k then z a else 0) * (g ↑a ↑b * if ↑b < k then z b else 0)
  by_cases p : a < k <;> by_cases q : b < k <;> simp [p, q, o a b, o b a, -not_lt]
lemma gidx_ok (h : psd (2 * (k * k)) (gidx e k)) (p : k ≤ 2000) (g0 : ∀ a b : Bd, 0 ≤ gp e - gk e * (gh a ^ 2 + gh b ^ 2)) (x y) :
    2 * dt y (c2 k fun a b => dt (c2 k (ft e a b)) x) + gk e * (gg (ι := Bd) (gh ·) y + gg (ι := Bd) (gh ·) x) ≤ gp e * (dt y y + dt x x) + dt (c2 k (gq e)) x ^ 2 := by
  have s (f : ℕ → ℕ → ℕ → ℝ) : ∑ x ∈ range (2 * (k * k)), f (x / k / k) (x / k % k) ((x / k % k + x) % k) = ∑ s ∈ range 2, ∑ a : Fin k × Fin k, f s a.1 a.2 := by
    rw [mul_comm, mul_assoc, sum_blk, sum_blk]; congr! 1
    --> a✝ : x✝ ∈ range 2
    --> ⊢ ∑ r ∈ range k, ∑ r_1 ∈ range k, f ((k * (k * x✝ + r) + r_1) / k / k) ((k * (k * x✝ + r) + r_1) / k % k) (((k * (k * x✝ + r) + r_1) / k % k + (k * (k * x✝ + r) + r_1)) % k) = ∑ a, f x✝ ↑a.1 ↑a.2
    simp only [sum_range, Fintype.sum_prod_type]; congr! 1 with a
    --> a : Fin k;  a✝ : a ∈ univ
    --> ⊢ ∑ i, f ((k * (k * x✝ + ↑a) + ↑i) / k / k) ((k * (k * x✝ + ↑a) + ↑i) / k % k) (((k * (k * x✝ + ↑a) + ↑i) / k % k + (k * (k * x✝ + ↑a) + ↑i)) % k) = ∑ x, f x✝ ↑a ↑x
    have := a.neZero
    --> this : NeZero k
    refine Fintype.sum_equiv (.addLeft a) _ _ fun b => ?_
    --> b : Fin k
    --> ⊢ f ((k * (k * x✝ + ↑a) + ↑b) / k / k) ((k * (k * x✝ + ↑a) + ↑b) / k % k) (((k * (k * x✝ + ↑a) + ↑b) / k % k + (k * (k * x✝ + ↑a) + ↑b)) % k) = f x✝ ↑a ↑((Equiv.addLeft a) b)
    simp [Nat.mul_add_div a.pos, Nat.div_eq_of_lt, Nat.mod_eq_of_lt a.2, Fin.val_add, add_left_comm a.1]
  let v (s a b : ℕ) := (if s = 0 then y else x) (.ofNat _ a) (.ofNat _ b)
  replace h := (h fun x => v (x / k / k) (x / k % k) ((x / k % k + x) % k)).trans_eq ((sum_congr rfl fun x _ => s fun t i j => _ * gent e _ _ _ t i j * v t i j).trans
    (s fun s a b => ∑ t ∈ range 2, ∑ i : Fin k × Fin k, v s a b * gent e s a b t i.1 i.2 * v t i.1 i.2))
  --> h : 0 ≤ ∑ s ∈ range 2, ∑ a, ∑ t ∈ range 2, ∑ i, v s ↑a.1 ↑a.2 * gent e s (↑a.1) (↑a.2) t ↑i.1 ↑i.2 * v t ↑i.1 ↑i.2
  have d (f x) : dt (c2 k f) x = ∑ a : Fin k × Fin k, f a.1 a.2 * x (.ofNat _ a.1) (.ofNat _ a.2) := by
    convert (sum_c2 p fun a b => f a b * x (.ofNat _ a) (.ofNat _ b)).symm using 1 <;> simp [dt, c2, sum_range, Fintype.sum_prod_type]
  --> d : ∀ (f : ℕ → ℕ → ℝ) (x : Mat Bd), (dt (c2 k f)) x = ∑ a, f ↑a.1 ↑a.2 * x (Fin.ofNat 2000 ↑a.1) (Fin.ofNat 2000 ↑a.2)
  let D (x : Mat Bd) := c2 k fun a b => (gp e - gk e * (gh a ^ 2 + gh b ^ 2)) * x (.ofNat _ a) (.ofNat _ b)
  have l (x) : dt (D x) x ≤ gp e * dt x x - gk e * gg (ι := Bd) (gh ·) x := by
    rw [gg, mn_tp]; simp only [D, dt_eq, c2, of_apply, mn_sq, mul_sum, ← sum_add_distrib, ← sum_sub_distrib]; gcongr 2 with a _ b
    --> a : Bd;  a✝¹ : a ∈ univ;  b : Bd;  a✝ : b ∈ univ
    --> ⊢ (if ↑a < k ∧ ↑b < k then (gp e - gk e * (gh ↑a ^ 2 + gh ↑b ^ 2)) * x (Fin.ofNat 2000 ↑a) (Fin.ofNat 2000 ↑b) else 0) * x a b ≤ gp e * (x a b * x a b) - gk e * ((gh ↑a * x a b * 1 b) ^ 2 + (1 a * x a b * gh ↑b) ^ 2)
    split <;> simp <;> linarith only [mul_nonneg (g0 a b) (sq_nonneg (x a b))]
  suffices 2 * dt y (c2 k fun a b => dt (c2 k (ft e a b)) x) ≤ dt (D y) y + dt (D x) x + dt (c2 k (gq e)) x ^ 2 by linarith only [this, l x, l y]
  unfold D; rw [← sub_nonneg, dt_sy y (c2 _ _), sq]; nth_rw 4 [d]; nth_rw 4 [d]; nth_rw 1 [d, d]
  simp only [mul_sum, ← sum_add_distrib, ← sum_sub_distrib]
  refine h.trans_eq (sum_comm.trans (sum_congr rfl fun a _ => ?_))
  --> a : Fin k × Fin k;  x✝ : a ∈ univ  ⊢ (long)
  simp [gent, Fin.val_inj, ← Prod.ext_iff, sum_range_succ, mul_add, add_mul, sum_add_distrib, d, v, mul_assoc, ← mul_sum]; ring
lemma mrow_eq (w j) : mrow w j = ∑ l ∈ range (8 * RCn w), kv (RC (w * 1000 + l)) * VV 1 0 (2 * l + j % 2) j := by
  rw [mrow, VS, ← sum_sub_distrib]; /-> ⊢ ∑ x ∈ range (8 * RCn w), (↑(RC (w * 1000 + x)) * VT j x - 9223372036854775808 * VV 1 0 (2 * x + j % 2) j) = … -/ exact sum_congr rfl fun _ _ => by rw [kv, VT, sub_mul]
def MS (k : ℕ) (s : S × S) := c2 k (ms s.1 s.2)
lemma ft_ok (h : mi 8 ≤ 20) (x) : tf (MS k) (if e = 0 then MS k else mir (MS k)) x = c2 k fun a b => dt (c2 k (ft e a b)) x := by
  have s {f : ℕ → ℝ} (z : ∀ i, ¬i < mi 8 → f i = 0) : ∑ i ∈ range (mi 8), f i = ∑ i : S, f i := (sum_subset (range_mono h) fun i _ h => z i (by simpa using h)).trans (sum_range _)
  have f (a b i j) : ft e a b i j = ∑ s : S × S, ms s.1 s.2 i a * if e = 0 then ms s.1 s.2 j b else ms s.2 s.1 b j := by
    rw [ft]; by_cases p : (a + b + i + j) % 2 = 0
    --> p : (a + b + i + j) % 2 = 0
    --> ⊢ (if (a + b + i + j) % 2 = 0 then ∑ s ∈ range (mi 8), ∑ r ∈ range (mi 8), ms s r i a * if e = 0 then ms s r j b else ms r s b j else 0) = …
    · rw [if_pos p, s fun _ h => by simp [ms, h], Fintype.sum_prod_type]; congr! 1; /-> x✝ : S;  a✝ : x✝ ∈ univ  ⊢ (∑ r ∈ range (mi 8), ms (↑x✝) r i a * if e = 0 then ms (↑x✝) r j b else ms r (↑x✝) b j) = ∑ y, ms (↑(x✝, y).1) (↑(x✝, y).2) i a * if e = 0 then ms (↑(x✝, y).1) (↑(x✝, y).2) j b else ms (↑(x✝, y).2) (↑(x✝, y).1) b j -/ rw [s fun _ h => by simp [ms, h]]
    --> p : ¬(a + b + i + j) % 2 = 0
    --> ⊢ (if (a + b + i + j) % 2 = 0 then ∑ s ∈ range (mi 8), ∑ r ∈ range (mi 8), ms s r i a * if e = 0 then ms s r j b else ms r s b j else 0) = …
    rw [if_neg p, sum_eq_zero]; intros; /-> x✝ : S × S;  a✝ : x✝ ∈ univ  ⊢ (ms (↑x✝.1) (↑x✝.2) i a * if e = 0 then ms (↑x✝.1) (↑x✝.2) j b else ms (↑x✝.2) (↑x✝.1) b j) = 0 -/ split <;> simp [ms] <;> omega
  ext a b; nth_rw 1 [← Mp.expand x]
  --> a b : Bd  ⊢ … (∑ i, ∑ j, x i j • single i j 1) a b = c2 k (fun a b => (dt (c2 k (ft e a b))) x) a b
  simp only [map_sum, map_smul, Matrix.sum_apply, Matrix.smul_apply, tf_single, c2, of_apply, dt_eq, f]
  --> ⊢ ∑ x_1, ∑ x_2, x x_1 x_2 • ∑ s, MS k s x_1 a * … s x_2 b = if ↑a < k ∧ ↑b < k then ∑ i, ∑ j, (if ↑i < k ∧ ↑j < k then ∑ s, ms ↑s.1 ↑s.2 ↑i ↑a * if e = 0 then ms ↑s.1 ↑s.2 ↑j ↑b else ms ↑s.2 ↑s.1 ↑b ↑j else 0) * x i j else 0
  trans ∑ i : Bd, ∑ j : Bd, if a < k ∧ b < k then (if i < k ∧ j < k then ft e a b i j else 0) * x i j else 0; swap; /-> ⊢ (∑ i, ∑ j, if ↑a < k ∧ ↑b < k then (if ↑i < k ∧ ↑j < k then ft e ↑a ↑b ↑i ↑j else 0) * x i j else 0) = … -/ simp [f]
  --> ⊢ … = ∑ i, ∑ j, if ↑a < k ∧ ↑b < k then (if ↑i < k ∧ ↑j < k then ft e ↑a ↑b ↑i ↑j else 0) * x i j else 0
  congr! 2 with i _ j; rw [f]; clear f s
  --> i : Bd;  a✝¹ : i ∈ univ;  j : Bd;  a✝ : j ∈ univ
  --> ⊢ x i j • ∑ s, MS k s i a * … s j b = if ↑a < k ∧ ↑b < k then (if ↑i < k ∧ ↑j < k then ∑ s, ms ↑s.1 ↑s.2 ↑i ↑a * if e = 0 then ms ↑s.1 ↑s.2 ↑j ↑b else ms ↑s.2 ↑s.1 ↑b ↑j else 0) * x i j else 0
  by_cases a < k <;> by_cases b < k <;> by_cases i < k <;> by_cases j < k <;> by_cases e = 0 <;> simp [MS, mir, c2, *, mul_comm (x i j)]
variable (F : Facts) (he : e < 2)
include F he
lemma K_le : mi (5 + e) ≤ 2000 := by have := F.Gap0.1 e he; /-> this : mi (5 + e) ≤ nK ∧ nK ≤ 64 -/ omega
lemma vtt_eq (a b : Bd) : vtt e k a b = ((VM e k)ᵀ * VM e k) a b := by simp [vtt, vtv, sum_range, mul_apply, VM]
lemma VM1 (h : k < 2) : ∀ z, z ⬝ᵥ ((VM e k)ᵀ * VM e k) *ᵥ z ≤ 1 * L2 z ^ 2 :=
  psd_one (F.Gap2 e he k h).1 (K_le F he) zero_le_one (vtt_eq F he) fun _ _ h => by simp [vtt, vtv, VV, h]
lemma sub_ok (h : k < 2) {X : S × S → Mat Bd} (p : X = ME k ∨ X = ME k ∘ Equiv.prodComm S S) : Mp.Sub X (VM e k) (gh ·) (hg e 0 ^ 2 + 0.0003) := by
  have d (g : Bd → ℝ) (V : Mat Bd) (z) : (diagonal g * V) *ᵥ z = g * V *ᵥ z := by ext; /-> x✝ : Bd  ⊢ ((diagonal g * V) *ᵥ z) x✝ = (g * V *ᵥ z) x✝ -/ simp [← mulVec_mulVec, mulVec_diagonal]
  refine .of (by norm_num) (by norm_num) (by norm_num) (fun a => F.Gap5.2 a a.2) (fun z => le_of_eq_of_le ?_ ((hg_ok F (m := e) (by have := F.Gap4.1; omega) h z).trans_eq ?_)) (VM1 F he h)
    (psd_one (F.Gap2 e he k h).2.1 (K_le F he) (by norm_num) (fun a b => ?_) fun _ _ h => by simp [vtt, vtv, VV, h]) fun z => ?_
  --> z : Bd → ℝ  ⊢ L2 ((ap z) X) ^ 2 = L2 ((ap z) (ME k)) ^ 2
  · obtain rfl | rfl := p; rfl; rw [ap_sq, ap_sq]; /-> ⊢ ∑ s, L2 ((ME k ∘ ⇑(Equiv.prodComm S S)) s *ᵥ z) ^ 2 = ∑ s, L2 (ME k s *ᵥ z) ^ 2 -/ exact Equiv.sum_comp _ fun s => L2 (ME k s *ᵥ z) ^ 2
  --> z : Bd → ℝ
  --> ⊢ L2 ((fun a => hg e ↑a) * z) ^ 2 + (if e < 2 then 1 else 0) * L2 (((diagonal fun a => gh ↑a) * (VM e k)ᵀ) *ᵥ z) ^ 2 = hg e 0 ^ 2 * L2 z ^ 2 + L2 ((fun x => gh ↑x) * (VM e k)ᵀ *ᵥ z) ^ 2
  · simp [d, he, L2_sq, fun a : Bd => (F.Gap4.2.2 a a.2 e he).1, mul_pow, mul_sum]
  --> a b : Bd
  --> ⊢ vtt e k ↑a ↑b - ∑ k_1 ∈ range (mi (5 + e)), vtt e k (↑a) k_1 * vtt e k k_1 ↑b = ((VM e k)ᵀ * VM e k - (VM e k)ᵀ * VM e k * ((VM e k)ᵀ * VM e k)) a b
  ·  rw [sum_lt (K_le F he) fun _ h => by simp [vtt, vtv, VV, h]]; simp only [vtt_eq F he, ← mul_apply]; /-> ⊢ ((VM e k)ᵀ * VM e k) a b - ((VM e k)ᵀ * VM e k * ((VM e k)ᵀ * VM e k)) a b = … -/ rfl
  --> z : Bd → ℝ
  --> ⊢ L2 ((fun x => gh ↑x) * ((VM e k)ᵀ * VM e k) *ᵥ z) ^ 2 ≤ 3e-4 * L2 z ^ 2 + L2 ((fun x => gh ↑x) * z) ^ 2
  have := psd_bd (F.Gap2 e he k h).2.2 (K_le F he) (x := diagonal fun a : Bd => 0.0003 + gh a ^ 2) (y := (diagonal (fun a : Bd => gh a) * ((VM e k)ᵀ * VM e k))ᵀ * (diagonal (fun a : Bd => gh a) * ((VM e k)ᵀ * VM e k))) (fun a b => by
    --> a b : Bd
    --> ⊢ (if ↑a = ↑b then 3e-4 + gh ↑a ^ 2 else 0) - ∑ k_1 ∈ range (mi (5 + e)), gh k_1 * vtt e k k_1 ↑a * (gh k_1 * vtt e k k_1 ↑b) = diagonal (fun a => 3e-4 + gh ↑a ^ 2) a b - (((diagonal fun a => gh ↑a) * ((VM e k)ᵀ * VM e k))ᵀ * ((diagonal fun a => gh ↑a) * ((VM e k)ᵀ * VM e k))) a b
    rw [sum_lt (K_le F he) fun _ h => by simp [vtt, vtv, VV, h], mul_apply]; simp only [vtt_eq F he, transpose_apply, diagonal_mul, diagonal_apply, Fin.val_inj]) z
  --> this : cut (mi (5 + e)) z ⬝ᵥ (((diagonal fun a => gh ↑a) * ((VM e k)ᵀ * VM e k))ᵀ * ((diagonal fun a => gh ↑a) * ((VM e k)ᵀ * VM e k))) *ᵥ cut (mi (5 + e)) z ≤ cut (mi (5 + e)) z ⬝ᵥ (diagonal fun a => 3e-4 + gh ↑a ^ 2) *ᵥ cut (mi (5 + e)) z
  grw [← mulVec_mulVec, show VM e k *ᵥ z = VM e k *ᵥ cut (mi (5 + e)) z from funext fun _ => by simp only [mulVec, dotProduct]; congr! 1 with a; by_cases p : a < mi (5 + e) <;> simp [cut, VM, VV, p], mulVec_mulVec, ← d, L2_mv, this]
  --> ⊢ cut (mi (5 + e)) z ⬝ᵥ (diagonal fun a => 3e-4 + gh ↑a ^ 2) *ᵥ cut (mi (5 + e)) z ≤ …
  simp only [L2_sq, mul_sum, ← sum_add_distrib, dotProduct, mulVec_diagonal, cut]; gcongr 1; split <;> simp; linarith only; /-> i : Bd;  a✝ : i ∈ univ;  h✝ : ¬↑i < mi (5 + e)  ⊢ 0 ≤ 3e-4 * z i ^ 2 + (gh ↑i * z i) ^ 2 -/ positivity
lemma MS_ok : wn 1 1 (((VM e 1)ᵀ * MM · * VM e 0) - MS (mi (5 + e))) ≤ mr 14 := by
  have K := K_le F he
  --> K : mi (5 + e) ≤ 2000
  grw [← (F.Gap1 e he).1, wn_c2 K, le_map_sub_add_map_sub _ _ fun s : S × S => c2 (mi (5 + e)) (Numerics.mt s.1 s.2)]
  --> ⊢ (wn 1 1) (… - fun s => c2 (mi (5 + e)) (Numerics.mt ↑s.1 ↑s.2)) + (wn 1 1) ((fun s => c2 (mi (5 + e)) (Numerics.mt ↑s.1 ↑s.2)) - MS (mi (5 + e))) ≤ √↑(mi (5 + e)) * (mr 0 * mr 15 / mr 13) + (wn 1 1) fun s => c2 (mi (5 + e)) fun i j => Numerics.mt (↑s.1) (↑s.2) i j - ms (↑s.1) (↑s.2) i j
  refine add_le_add ?_ (le_of_eq (congrArg _ (by ext; simp [MS, c2]; /-> x✝ : S × S;  i✝ j✝ : Bd  ⊢ ((if ↑i✝ < mi (5 + e) ∧ ↑j✝ < mi (5 + e) then Numerics.mt ↑x✝.1 ↑x✝.2 ↑i✝ ↑j✝ else 0) - if ↑i✝ < mi (5 + e) ∧ ↑j✝ < mi (5 + e) then ms ↑x✝.1 ↑x✝.2 ↑i✝ ↑j✝ else 0) = if ↑i✝ < mi (5 + e) ∧ ↑j✝ < mi (5 + e) then Numerics.mt ↑x✝.1 ↑x✝.2 ↑i✝ ↑j✝ - ms ↑x✝.1 ↑x✝.2 ↑i✝ ↑j✝ else 0 -/ split <;> simp)))
  --> ⊢ (wn 1 1) ((fun x => (VM e 1)ᵀ * MM x * VM e 0) - fun s => c2 (mi (5 + e)) (Numerics.mt ↑s.1 ↑s.2)) ≤ √↑(mi (5 + e)) * (mr 0 * mr 15 / mr 13)
  have m0 := mr0 F 0; have m1 := mr0 F 13; have m2 := mr0 F 15
  --> m0 : 0 < mr 0;  m1 : 0 < mr 13;  m2 : 0 < mr 15
  rw [← sqrt_sq (x := mr 0 * mr 15 / mr 13) (by positivity), ← sqrt_mul (by simp), wn_eq, sum_comm]; gcongr
  --> ⊢ ∑ y, ∑ x, ∑ j, (1 y * … x y j * 1 j) ^ 2 ≤ ↑(mi (5 + e)) * (mr 0 * mr 15 / mr 13) ^ 2
  trans ∑ i : Bd, if i < mi (5 + e) then (mr 0 * mr 15 / mr 13) ^ 2 else 0; swap
  --> ⊢ (∑ i, if ↑i < mi (5 + e) then (mr 0 * mr 15 / mr 13) ^ 2 else 0) ≤ ↑(mi (5 + e)) * (mr 0 * mr 15 / mr 13) ^ 2
  · rw [← sum_lt (f := fun i => if i < mi (5 + e) then (mr 0 * mr 15 / mr 13) ^ 2 else 0) K fun _ => (if_neg ·)]; /-> ⊢ (∑ i ∈ range (mi (5 + e)), if i < mi (5 + e) then (mr 0 * mr 15 / mr 13) ^ 2 else 0) ≤ … -/ simp [sum_range]
  --> ⊢ … ≤ ∑ i, if ↑i < mi (5 + e) then (mr 0 * mr 15 / mr 13) ^ 2 else 0
  gcongr with i; split_ifs with p; swap; /-> i : Bd;  a✝ : i ∈ univ;  p : ¬↑i < mi (5 + e)  ⊢ ∑ x, ∑ j, (1 i * … x i j * 1 j) ^ 2 ≤ 0 -/ simp [c2, p, mul_apply, VM, VV]
  --> i : Bd;  a✝ : i ∈ univ;  p : ↑i < mi (5 + e)
  --> ⊢ ∑ x, ∑ j, (1 i * … x i j * 1 j) ^ 2 ≤ (mr 0 * mr 15 / mr 13) ^ 2
  have n := p.trans_le (F.Gap0.1 e he).1
  --> n : ↑i < nK
  obtain ⟨z, z1, z2⟩ := twoR F (v := vx 8 i) (u := 0) (t := 2) (f := 0) (x := mr 13 • (VM e 1)ᵀ i) (by simp [Par, Rp, F.Pai0 8 (by omega) i n]; decide) (by decide)
    (.of F fun a _ => (F.Gap0.2 i n a a.2).1.trans (by simp [VM, VV, p, show i < mi 6 from n, mul_comm (mr 13), bond]))
  --> z : S × S → Bd → ℝ
  --> z1 : ∀ (s : S × S) (b : Bd), RCf (vx 8 ↑i * 400 + (↑s.1 * 20 + ↑s.2)) ↑b < 18446744073709551615 → kv (RCf (vx 8 ↑i * 400 + (↑s.1 * 20 + ↑s.2)) ↑b) = z s b
  --> z2 : (rn (om (bond (fl 2)) 0)) (z - ch 0 2 0 (mr 13 • (VM e 1)ᵀ i)) ≤ mr 0
  obtain ⟨b0, -, b, -⟩ := (nrmR _).2 ((F.Gap0.2 i n 0 (by omega)).2.trans_eq (by norm_num))
  --> b0 : ∀ r < 800, RCn (vx 8 ↑i * 800 + r) < 999
  --> b : ∀ (s : S × S) (b : Bd), RCf (vx 8 ↑i * 400 + (↑s.1 * 20 + ↑s.2)) ↑b < 18446744073709551615
  have o : rn 1 (z - ch 0 2 0 (mr 13 • (VM e 1)ᵀ i)) ≤ mr 0 * mr 15 := by
    grw [← z2, mul_comm, ← norm_of_nonneg m2.le, ← map_smul_eq_mul]; generalize z - _ = z
    --> z1 : ∀ (s : S × S) (b : Bd), … → … = z✝ s b
    --> z2 : (rn (om (bond (fl 2)) 0)) (z✝ - ch 0 2 0 (mr 13 • (VM e 1)ᵀ i)) ≤ mr 0
    --> ⊢ (rn 1) z ≤ (rn (om (bond (fl 2)) 0)) (mr 15 • z)
    rw [rn_eq, rn_eq]; gcongr 3 with _ _ a; grw [mul_pow, Pi.one_apply, (F.Gap4.2.2 a a.2 e he).2]; simp [om, ga, bond, fl]; /-> i✝ : S × S;  a✝¹ : i✝ ∈ univ;  a : Bd;  a✝ : a ∈ univ  ⊢ z i✝ a ^ 2 * (ww 0 ↑a * mr 15) ^ 2 ≤ (mr 15 * z i✝ a * ww 0 ↑a) ^ 2 -/ linarith only
  grw [← o, rn_eq, div_pow, sq_sqrt (by positivity), sum_div]; gcongr 1 with s
  --> s : S × S;  a✝ : s ∈ univ
  --> ⊢ ∑ j, (1 i * … s i j * 1 j) ^ 2 ≤ (∑ i_1, ((z - ch 0 2 0 (mr 13 • (VM e 1)ᵀ i)) s i_1 * 1 i_1) ^ 2) / mr 13 ^ 2
  convert L2_tp _ zero_le_one (VM1 F he two_pos) ((mr 13)⁻¹ • (z - ch 0 2 0 (mr 13 • (VM e 1)ᵀ i)) s) using 1; rfl; swap
  --> ⊢ … = 1 * L2 ((mr 13)⁻¹ • (z - ch 0 2 0 (mr 13 • (VM e 1)ᵀ i)) s) ^ 2
  · simp [L2_sq, mul_pow, ← mul_sum, div_eq_inv_mul]
  --> ⊢ … = L2 ((VM e 0)ᵀ *ᵥ (mr 13)⁻¹ • … s) ^ 2
  rw [L2_sq]; congr! 1 with j
  --> j : Bd;  a✝ : j ∈ univ
  --> ⊢ (1 i * ((fun x => (VM e 1)ᵀ * MM x * VM e 0) - fun s => c2 (mi (5 + e)) (Numerics.mt ↑s.1 ↑s.2)) s i j * 1 j) ^ 2 = ((VM e 0)ᵀ *ᵥ (mr 13)⁻¹ • (z - ch 0 2 0 (mr 13 • (VM e 1)ᵀ i)) s) j ^ 2
  rw [Pi.sub_apply z, show ch _ _ _ _ s = (mr 13 • (VM e 1)ᵀ i) ᵥ* MM s from funext fun _ => mul_one _, smul_vecMul, smul_sub, inv_smul_smul₀ m1.ne', mulVec_transpose, sub_vecMul,
    ← mul_apply_eq_vecMul, ← mul_apply_eq_vecMul]
  --> ⊢ … = (((mr 13)⁻¹ • z s) ᵥ* VM e 0 - ((VM e 1)ᵀ * MM s * VM e 0) i) j ^ 2
  suffices c2 (mi (5 + e)) (Numerics.mt s.1 s.2) i j = (((mr 13)⁻¹ • z s) ᵥ* VM e 0) j by simp [this, sub_sq_comm]
  by_cases q : j < mi (5 + e); swap; /-> q : ¬↑j < mi (5 + e) -/ simp [c2, q, vecMul, dotProduct, VM, VV]
  --> q : ↑j < mi (5 + e)
  obtain ⟨r1, -, r2⟩ := (vec% RC).ok (2 * (vx 8 i * 400 + (s.1 * 20 + s.2)) + j % 2) (lt_of_eq_of_lt (congrArg RCn (by omega)) (b0 (2 * (s.1 * 20 + s.2) + j % 2) (by omega)))
  --> r1 : RCn (2 * (vx 8 ↑i * 400 + (↑s.1 * 20 + ↑s.2)) + ↑j % 2) ≤ 125
  --> r2 : ∀ l < 1000, RC ((2 * (vx 8 ↑i * 400 + (↑s.1 * 20 + ↑s.2)) + ↑j % 2) * 1000 + l) < 18446744073709551615 ∧ (RCn (2 * (vx 8 ↑i * 400 + (↑s.1 * 20 + ↑s.2)) + ↑j % 2) * 8 ≤ l → RC ((2 * (vx 8 ↑i * 400 + (↑s.1 * 20 + ↑s.2)) + ↑j % 2) * 1000 + l) = 9223372036854775808)
  trans ∑ a : Bd, kv (RCf (vx 8 i * 400 + (s.1 * 20 + s.2)) a) * VV 1 0 a j / mr 13; swap
  --> ⊢ ∑ a, kv (RCf (vx 8 ↑i * 400 + (↑s.1 * 20 + ↑s.2)) ↑a) * VV 1 0 ↑a ↑j / mr 13 = (((mr 13)⁻¹ • z s) ᵥ* VM e 0) j
  · rw [vecMul, dotProduct]; congr! 1; rw [z1 _ _ (b _ _), div_eq_inv_mul]; /-> a✝ : x✝ ∈ univ  ⊢ (mr 13)⁻¹ * (z s x✝ * VV 1 0 ↑x✝ ↑j) = ((mr 13)⁻¹ • z s) x✝ * VM e 0 x✝ j -/ simp [VM, VV, q, show j < mi 6 from q.trans_le (F.Gap0.1 e he).1, mul_assoc]
  --> ⊢ … = ∑ a, kv (RCf (vx 8 ↑i * 400 + (↑s.1 * 20 + ↑s.2)) ↑a) * VV 1 0 ↑a ↑j / mr 13
  rw [c2, of_apply, if_pos ⟨p, q⟩, Numerics.mt, mrow_eq, ← sum_div, sum_par (fun a => kv (RCf _ a) * VV 1 0 a j) j fun _ _ => by rw [VV, if_neg (by omega), mul_zero]]
  --> ⊢ (∑ l ∈ range (8 * RCn (2 * … + ↑j % 2)), kv (RC ((2 * (vx 8 ↑i * 400 + (↑s.1 * 20 + ↑s.2)) + ↑j % 2) * 1000 + l)) * VV 1 0 (2 * l + ↑j % 2) ↑j) / mr 13 = (∑ l ∈ range 1000, kv (RCf (vx 8 ↑i * 400 + (↑s.1 * 20 + ↑s.2)) (2 * l + ↑j % 2)) * VV 1 0 (2 * l + ↑j % 2) ↑j) / mr 13
  generalize RCn _ = n at r1 r2 ⊢
  --> n : ℕ;  r1 : n ≤ 125;  r2 : ∀ l < 1000, … ∧ (n * 8 ≤ l → …)  ⊢ (∑ l ∈ range (8 * n), …) / mr 13 = …
  rw [div_left_inj' m1.ne']; refine (sum_subset (range_mono (by omega : 8 * n ≤ 1000)) fun l p q => ?_).trans (sum_congr rfl fun l p => ?_) <;> rw [mem_range] at p
  --> l : ℕ;  p : l < 1000;  q : l ∉ range (8 * n)
  --> ⊢ kv (RC ((2 * (vx 8 ↑i * 400 + (↑s.1 * 20 + ↑s.2)) + ↑j % 2) * 1000 + l)) * VV 1 0 (2 * l + ↑j % 2) ↑j = 0
  · exact mul_eq_zero_of_left ((congrArg kv ((r2 l p).2 (by rwa [mem_range, not_lt, Nat.mul_comm 8] at q))).trans kv0) _
  --> l : ℕ;  p : l < 1000
  --> ⊢ kv (RC ((2 * (vx 8 ↑i * 400 + (↑s.1 * 20 + ↑s.2)) + ↑j % 2) * 1000 + l)) * VV 1 0 (2 * l + ↑j % 2) ↑j = kv (RCf (vx 8 ↑i * 400 + (↑s.1 * 20 + ↑s.2)) (2 * l + ↑j % 2)) * VV 1 0 (2 * l + ↑j % 2) ↑j
  rw [(vec% RC).eq _ _ (by omega) _ p]
theorem gap : Gap (tf MM (ME e)) (gth e) := by
  have t (e) (h : e < 2) : tp (ME e) = ME (1 - e) ∘ Equiv.prodComm S S := by interval_cases e <;> simp only [Nat.reduceSub, ME1] <;> rfl
  have o (e) (h : e < 2) := And.intro (ME_ob F e h) ((ME_ob F (1 - e) (by omega)).equiv _ (congrFun (t e h)))
  --> o : ∀ e < 2, OB (ME e) (W 0) (W 0) ∧ OB (tp (ME e)) (W 0) (W 0)
  obtain ⟨g0, k0, -⟩ := F.Gap3.1 e he 0 two_pos
  --> g0 : 0 < gp e;  k0 : 0 < mi (5 + e)
  have K := K_le F he
  --> K : mi (5 + e) ≤ 2000
  have b := (F.Gap1 e he).2
  --> b : √(∑ s ∈ range 20, ∑ r ∈ range 20, ∑ i ∈ range (mi (5 + e)), ∑ j ∈ range (mi (5 + e)), ms s r i j ^ 2) + mr 14 ≤ 2.5
  rw [wn_c2 K] at b; change wn 1 1 (MS _) + _ ≤ _ at b
  --> b : (wn 1 1) (MS (mi (5 + e))) + mr 14 ≤ 2.5
  have m := mr0 F 14
  --> m : 0 < mr 14
  obtain ⟨k0, k1, k2⟩ := F.Gap5.1 e he
  --> k0 : 0 < gk e;  k1 : hg e 0 ^ 2 + 3e-4 ≤ gk e * (gp e - gk e * 1.42);  k2 : gk e * 2.84 ≤ gp e
  have G (a : Bd) := F.Gap5.2 a a.2
  --> G : ∀ (a : Bd), gh ↑a ^ 2 ≤ 1.42
  refine Sub.gap (X := MM) (X' := MS (mi (5 + e))) (Y' := if e = 0 then MS (mi (5 + e)) else mir (MS (mi (5 + e)))) (q := c2 (mi (5 + e)) (gq e))
    (lax (W1 F 0) (o 0 two_pos) (o e he)) (sub_ok F he one_lt_two (.inr (t 0 two_pos))) (sub_ok F he (by omega) (.inr (t e he))) (sub_ok F he two_pos (.inl rfl)) (sub_ok F he he (.inl rfl)) g0 (by positivity) (by positivity) (by norm_num) k0 k1 G
    (tf_near (b := 2.5) (MS_ok F he) ?a (by linarith) ?b) fun x y => ?c
  --> ⊢ (wn 1 1) ((fun x => (VM e (1 - e))ᵀ * ME e x * VM e e) - if e = 0 then MS (mi (5 + e)) else mir (MS (mi (5 + e)))) ≤ mr 14
  case a =>
    grw [← MS_ok F he]; interval_cases e; /-> he : 0 < 2;  g0 : 0 < gp 0;  k0✝ : 0 < mi (5 + 0);  K : mi (5 + 0) ≤ 2000;  b : (wn 1 1) (MS (mi (5 + 0))) + mr 14 ≤ 2.5;  k0 : 0 < gk 0;  k1 : hg 0 0 ^ 2 + 3e-4 ≤ gk 0 * (gp 0 - gk 0 * 1.42);  k2 : gk 0 * 2.84 ≤ gp 0  ⊢ (wn 1 1) ((fun x => (VM 0 (1 - 0))ᵀ * ME 0 x * VM 0 0) - if 0 = 0 then MS (mi (5 + 0)) else mir (MS (mi (5 + 0)))) ≤ (wn 1 1) ((fun x => (VM 0 1)ᵀ * MM x * VM 0 0) - MS (mi (5 + 0))) -/ rfl
    --> he : 1 < 2;  g0 : 0 < gp 1;  k0✝ : 0 < mi (5 + 1);  K : mi (5 + 1) ≤ 2000
    --> b : (wn 1 1) (MS (mi (5 + 1))) + mr 14 ≤ 2.5;  k0 : 0 < gk 1
    --> k1 : hg 1 0 ^ 2 + 3e-4 ≤ gk 1 * (gp 1 - gk 1 * 1.42);  k2 : gk 1 * 2.84 ≤ gp 1
    --> ⊢ (wn 1 1) ((fun x => (VM 1 (1 - 1))ᵀ * ME 1 x * VM 1 1) - if 1 = 0 then MS (mi (5 + 1)) else mir (MS (mi (5 + 1)))) ≤ (wn 1 1) ((fun x => (VM 1 1)ᵀ * MM x * VM 1 0) - MS (mi (5 + 1)))
    rw [← wn_mir, ME1]; /-> ⊢ (wn 1 1) (mir ((fun x => (VM 1 (1 - 1))ᵀ * mir MM x * VM 1 1) - …)) ≤ … -/ exact le_of_eq (congrArg _ (by ext1; /-> x✝ : S × S  ⊢ mir … x✝ = … x✝ -/ simp [mir, mul_assoc]))
  --> ⊢ (wn 1 1) (if e = 0 then MS (mi (5 + e)) else mir (MS (mi (5 + e)))) + mr 14 ≤ 2.5
  case b => split; exact b; /-> h✝ : ¬e = 0  ⊢ (wn 1 1) (mir (MS (mi (5 + e)))) + mr 14 ≤ 2.5 -/ rwa [wn_mir]
  --> x y : Mat Bd
  --> ⊢ 2 * (dt y) ((tf (MS (mi (5 + e))) (if e = 0 then MS (mi (5 + e)) else mir (MS (mi (5 + e))))) x) + gk e * (gg (fun x => gh ↑x) y + gg (fun x => gh ↑x) x) ≤ gp e * ((dt y) y + (dt x) x) + (dt (c2 (mi (5 + e)) (gq e))) x ^ 2
  case c =>
    rw [ft_ok F.Gap4.2.1]
    --> ⊢ 2 * (dt y) (c2 (mi (5 + e)) fun a b => (dt (c2 (mi (5 + e)) (ft e a b))) x) + … ≤ …
    exact gidx_ok (psd2 (F.Gap3.1 e he · · |>.2.2) fun a b p _ q r => (F.Gap3.2 e he a q b r).resolve_left p) K (fun _ _ => by grw [G, G]; linarith only [k2]) x y

end Fx
end
end

section -- A.Layer

/-! A maximum principle: Gaussian smoothing keeps a sum of Gaussians below a product of one-site functions. -/
noncomputable section
open Real Finset Matrix
namespace Lp
def D2 (f : ℝ → ℝ) (p q : ℝ) := ∃ g : ℝ → ℝ, (∀ t, HasDerivAt f (g t) t) ∧ g 0 = p ∧ HasDerivAt g q 0
variable {σ ι : Type} [Fintype σ] [Nonempty σ] [Fintype ι] [DecidableEq ι]
lemma D2.max {f p q} {g : ι → ℝ → ℝ} {a b : ι → ℝ} (h : D2 f p q) (k : ∀ i, D2 (g i) (a i) (b i))
    (m : ∀ t, f t - ∑ i, g i t ≤ f 0 - ∑ i, g i 0) : p = ∑ i, a i ∧ q ≤ ∑ i, b i := by
  obtain ⟨f', h1, rfl, h2⟩ := h
  --> f' : ℝ → ℝ;  h1 : ∀ (t : ℝ), HasDerivAt f (f' t) t;  h2 : HasDerivAt f' q 0
  --> ⊢ f' 0 = ∑ i, a i ∧ q ≤ ∑ i, b i
  choose g' k1 e k2 using k
  --> g' : ι → ℝ → ℝ;  k1 : ∀ (i : ι) (t : ℝ), HasDerivAt (g i) (g' i t) t;  e : ∀ (i : ι), g' i 0 = a i
  --> k2 : ∀ (i : ι), HasDerivAt (g' i) (b i) 0
  have d1 (t) := (h1 t).fun_sub (HasDerivAt.fun_sum (u := univ) fun i _ => k1 i t)
  --> d1 : ∀ (t : ℝ), HasDerivAt (fun i => f i - ∑ i_1, g i_1 i) (f' t - ∑ i, g' i t) t
  have d2 := h2.fun_sub (HasDerivAt.fun_sum (u := univ) fun i _ => k2 i)
  --> d2 : HasDerivAt (fun i => f' i - ∑ i_1, g' i_1 i) (q - ∑ i, b i) 0
  have z := IsLocalMax.hasDerivAt_eq_zero (.of_forall m) (d1 0)
  --> z : f' 0 - ∑ i, g' i 0 = 0
  refine ⟨by simpa [e, sub_eq_zero] using z, not_lt.1 fun lt => ?_⟩
  --> lt : ∑ i, b i < q  ⊢ False
  rw [← deriv_eq d1] at d2
  --> d2 : HasDerivAt (deriv fun i => f i - ∑ i_1, g i_1 i) (q - ∑ i, b i) 0
  have := isLocalMin_of_deriv_deriv_pos (d2.deriv ▸ sub_pos.2 lt) ((d1 0).deriv.trans z) (d1 0).continuousAt
  --> this : IsLocalMin (fun i => f i - ∑ i_1, g i_1 i) 0
  have := (Filter.EventuallyEq.deriv (this.mono fun t h => (m t).antisymm h)).deriv_eq
  --> this : deriv (deriv fun t => f t - ∑ i, g i t) 0 = deriv (deriv fun t => f 0 - ∑ i, g i 0) 0
  simp [d2.deriv] at this; /-> this : q - ∑ i, b i = 0 -/ linarith

def Psi (v : ℝ) (W : σ → ℝ) (Z : σ → ι → ℝ) (C y : ι → ℝ) :=
  v * log (∑ s, exp ((W s - ∑ k, (y k - Z s k) ^ 2 / (2 * C k)) / v)) - v / 2 * ∑ k, log (C k)
lemma Psi_pde {v : ℝ} (v0 : 0 < v) (W : σ → ℝ) (Z : σ → ι → ℝ) {C : ι → ℝ} (C0 : ∀ k, 0 < C k) (y) : ∃ p q : ι → ℝ,
    (∀ k e, D2 (fun t => Psi v W Z C (y + Pi.single k (t * e))) (e * p k) (e ^ 2 * q k)) ∧
    ∀ D : ι → ℝ, HasDerivAt (fun t => Psi v W Z (fun k => C k + t * D k) y) (∑ k, D k * (v * q k + p k ^ 2) / 2) 0 := by
  let a (s) := W s - ∑ k, (y k - Z s k) ^ 2 / (2 * C k)
  have ha (s) : W s - ∑ k, (y k - Z s k) ^ 2 / (2 * C k) = a s := rfl
  let m (n : ℕ) (k) := (∑ s, exp (a s / v) * ((Z s k - y k) / C k) ^ n) / ∑ s, exp (a s / v)
  have z (f : σ → ℝ) : ∑ s, exp (f s) ≠ 0 := by positivity
  refine ⟨m 1, fun k => (m 2 k - m 1 k ^ 2) / v - 1 / C k, fun k e => ?_, fun D => ?_⟩
  --> k : ι;  e : ℝ  ⊢ D2 … (e * m 1 k) (e ^ 2 * (fun k => (m 2 k - m 1 k ^ 2) / v - 1 / C k) k)
  · have c := C0 k
    --> c : 0 < C k
    have (s : σ) (t : ℝ) : W s - ∑ j, ((y + Pi.single k t : ι → ℝ) j - Z s j) ^ 2 / (2 * C j) = a s + t * ((Z s k - y k) / C k) - t ^ 2 / (2 * C k) := by
      simp only [a, ← add_sum_erase _ _ (mem_univ k)]
      --> ⊢ W s - (((y + Pi.single k t) k - Z s k) ^ 2 / (2 * C k) + ∑ j ∈ univ.erase k, …) = W s - ((y k - Z s k) ^ 2 / (2 * C k) + ∑ x ∈ univ.erase k, (y x - Z s x) ^ 2 / (2 * C x)) + t * ((Z s k - y k) / C k) - t ^ 2 / (2 * C k)
      rw [sum_congr rfl fun j hj => by rw [Pi.add_apply, Pi.single_eq_of_ne (ne_of_mem_erase hj), add_zero]]; simp; /-> ⊢ W s - ((y k + t - Z s k) ^ 2 / (2 * C k) + (∑ j, (y j - Z s j) ^ 2 / (2 * C j) - (y k - Z s k) ^ 2 / (2 * C k))) = W s - ∑ j, (y j - Z s j) ^ 2 / (2 * C j) + t * ((Z s k - y k) / C k) - t ^ 2 / (2 * C k) -/ ring
    simp only [Psi, this]
    --> ⊢ D2 (fun t => v * log (∑ x, rexp ((a x + t * e * ((Z x k - y k) / C k) - (t * e) ^ 2 / (2 * C k)) / v)) - v / 2 * ∑ k, log (C k)) (e * m 1 k) (e ^ 2 * ((m 2 k - m 1 k ^ 2) / v - 1 / C k))
    have d (s) (t : ℝ) : HasDerivAt (fun t => (a s + t * e * ((Z s k - y k) / C k) - (t * e) ^ 2 / (2 * C k)) / v)
        (((Z s k - y k) / C k - t * (e / C k)) * (e / v)) t :=
      (((((hasDerivAt_mul_const e).mul_const _).const_add _).sub (((hasDerivAt_mul_const e).fun_pow 2).div_const _)).div_const v).congr_deriv (by simp; /-> s : σ;  t : ℝ  ⊢ (e * ((Z s k - y k) / C k) - 2 * (t * e) * e / (2 * C k)) / v = ((Z s k - y k) / C k - t * (e / C k)) * (e / v) -/ ring)
    have d0 (t) := HasDerivAt.fun_sum (u := univ) fun s _ => (d s t).exp
    --> d0 : ∀ (t : ℝ), HasDerivAt (fun y_1 => ∑ i, rexp ((a i + y_1 * e * ((Z i k - y k) / C k) - (y_1 * e) ^ 2 / (2 * C k)) / v)) (∑ i, rexp ((a i + t * e * ((Z i k - y k) / C k) - (t * e) ^ 2 / (2 * C k)) / v) * (((Z i k - y k) / C k - t * (e / C k)) * (e / v))) t
    refine ⟨_, fun t => (((d0 t).log (z _)).const_mul v).sub_const _, ?_, (((HasDerivAt.fun_sum fun s _ => (d s 0).exp.fun_mul
      (((hasDerivAt_mul_const _).const_sub _).mul_const _)).div (d0 0) (z _)).const_mul v).congr_deriv ?_⟩
    --> ⊢ v * ((∑ i, rexp ((a i + 0 * e * ((Z i k - y k) / C k) - (0 * e) ^ 2 / (2 * C k)) / v) * (((Z i k - y k) / C k - 0 * (e / C k)) * (e / v))) / ∑ i, rexp ((a i + 0 * e * ((Z i k - y k) / C k) - (0 * e) ^ 2 / (2 * C k)) / v)) = e * m 1 k
    · simp [m, ← mul_assoc, ← sum_mul]; /-> ⊢ v * ((∑ i, rexp (a i / v) * ((Z i k - y k) / C k)) * (e / v) / ∑ x, rexp (a x / v)) = e * ((∑ x, rexp (a x / v) * ((Z x k - y k) / C k)) / ∑ s, rexp (a s / v)) -/ field_simp
    simp [m, sq, ← mul_assoc, ← sum_mul, sum_add_distrib, mul_right_comm _ (e / v) (_ / C k)]
    generalize ∑ s, exp (a s / v) * _ * _ = A, ∑ s, exp (a s / v) * _ = B
    --> A B : ℝ
    --> ⊢ v * (((A * (e / v) * (e / v) + -((∑ i, rexp (a i / v)) * (e / C k) * (e / v))) * ∑ i, rexp (a i / v) - B * (e / v) * B * (e / v)) / ((∑ i, rexp (a i / v)) * ∑ i, rexp (a i / v))) = e * e * ((A / ∑ s, rexp (a s / v) - (B / ∑ i, rexp (a i / v)) * (B / ∑ i, rexp (a i / v))) / v - (C k)⁻¹)
    have := z (a · / v)
    --> this : ∑ s, rexp (a s / v) ≠ 0
    field_simp; /-> ⊢ e ^ 2 * ((∑ x, rexp (a x / v)) * (A * C k + -(v * ∑ x, rexp (a x / v))) - C k * B ^ 2) = e ^ 2 * (C k * (A * ∑ x, rexp (a x / v) - B ^ 2) - v * (∑ x, rexp (a x / v)) ^ 2) -/ ring
  --> D : ι → ℝ
  --> ⊢ HasDerivAt … (∑ k, D k * (v * (fun k => (m 2 k - m 1 k ^ 2) / v - 1 / C k) k + m 1 k ^ 2) / 2) 0
  have d (k) := (hasDerivAt_mul_const (x := 0) (D k)).const_add (C k)
  --> d : ∀ (k : ι), HasDerivAt (fun x => C k + x * D k) (D k) 0
  refine ((((HasDerivAt.fun_sum fun s _ => (((HasDerivAt.fun_sum fun k _ => (hasDerivAt_const _ _).fun_div ((d k).const_mul 2)
    (by simp [(C0 k).ne'])).const_sub _).div_const v).exp).log (z _)).const_mul v).sub
    ((HasDerivAt.fun_sum fun k _ => (d k).log (by simp [(C0 k).ne'])).const_mul _)).congr_deriv ?_
  --> ⊢ v * ((∑ i, rexp ((W i - ∑ i_1, (y i_1 - Z i i_1) ^ 2 / (2 * (C i_1 + 0 * D i_1))) / v) * ((-∑ i_1, (0 * (2 * (C i_1 + 0 * D i_1)) - (y i_1 - Z i i_1) ^ 2 * (2 * D i_1)) / (2 * (C i_1 + 0 * D i_1)) ^ 2) / v)) / ∑ i, rexp ((W i - ∑ i_1, (y i_1 - Z i i_1) ^ 2 / (2 * (C i_1 + 0 * D i_1))) / v)) - v / 2 * ∑ i, D i / (C i + 0 * D i) = ∑ k, …
  simp only [zero_mul, add_zero, ha, ← sum_neg_distrib, sum_div, mul_sum]
  --> ⊢ ∑ x, ∑ i, v * (rexp (a x / v) * (-((0 - (y i - Z x i) ^ 2 * (2 * D i)) / (2 * C i) ^ 2) / v) / ∑ x, rexp (a x / v)) - ∑ i, v / 2 * (D i / C i) = ∑ x, D x * (v * ((m 2 x - m 1 x ^ 2) / v - 1 / C x) + m 1 x ^ 2) / 2
  rw [sum_comm, ← sum_sub_distrib]; congr! 1 with k
  --> k : ι;  a✝ : k ∈ univ
  --> ⊢ ∑ x, v * (rexp (a x / v) * (-((0 - (y k - Z x k) ^ 2 * (2 * D k)) / (2 * C k) ^ 2) / v) / ∑ x, rexp (a x / v)) - v / 2 * (D k / C k) = D k * (v * ((m 2 k - m 1 k ^ 2) / v - 1 / C k) + m 1 k ^ 2) / 2
  trans D k / 2 * m 2 k - v / 2 * (D k / C k)
  --> ⊢ … = D k / 2 * m 2 k - v / 2 * (D k / C k)
  · simp only [m, sum_div, mul_sum]; congr! 2; field_simp; /-> x✝ : σ;  a✝ : x✝ ∈ univ  ⊢ -((0 - (y k - Z x✝ k) ^ 2 * 2 * D k) / C k ^ 2) = 2 * D k * (Z x✝ k - y k) ^ 2 / C k ^ 2 -/ ring
  --> ⊢ D k / 2 * m 2 k - v / 2 * (D k / C k) = D k * (v * ((m 2 k - m 1 k ^ 2) / v - 1 / C k) + m 1 k ^ 2) / 2
  · field_simp; /-> ⊢ D k * (m 2 k - v / C k) = D k * (m 2 k - m 1 k ^ 2 - v / C k + m 1 k ^ 2) -/ ring

variable {S : Type} [Fintype S] [Nonempty S] (x : S → ℝ)
def us (v : ℝ) (c : S → ℝ) (s y : ℝ) := Psi v c (fun a (_ : Unit) => x a) (fun _ => s) fun _ => y
lemma us_eq (v c s y) : us x v c s y = v * log (∑ a, exp ((c a - (y - x a) ^ 2 / (2 * s)) / v)) - v / 2 * log s := by simp [us, Psi]
variable {O : Matrix ι ι ℝ} (hO : Oᵀ * O = 1)
include hO in lemma parseval (y : ι → ℝ) : ∑ k, (O *ᵥ y) k ^ 2 = ∑ i, y i ^ 2 := by
  simp only [sq]; change _ ⬝ᵥ _ = y ⬝ᵥ y
  rw [dotProduct_mulVec, vecMul_mulVec, hO, vecMul_one]
def Phi (O : Matrix ι ι ℝ) (W : (ι → S) → ℝ) (C y : ι → ℝ) := Psi 1 W (fun s => O *ᵥ fun i => x (s i)) C (O *ᵥ y)

include hO in theorem layer {W} {C D v : ι → ℝ} {c : ι → S → ℝ} {s e T : ℝ} (s0 : 0 < s) (e0 : 0 < e) (T0 : 0 ≤ T)
    (hC : ∀ k, 0 < C k ∧ C k ≤ s - e) (hD : ∀ k, 0 ≤ D k ∧ D k ≤ 1) (v0 : ∀ i, 0 < v i) (hv : ∀ i, v i = ∑ k, O k i ^ 2 * D k)
    (h : ∀ y, Phi x O W C y ≤ ∑ i, us x (v i) (c i) s (y i)) (y) :
    Phi x O W (fun k => C k + T * D k) y ≤ ∑ i, us x (v i) (c i) (s + T) (y i) := by
  by_contra! bad
  --> bad : ∑ i, us x (v i) (c i) (s + T) (y i) < Phi x O W (fun k => C k + T * D k) y  ⊢ False
  obtain ⟨d, d0, hd⟩ := exists_pos_mul_lt (sub_pos.2 bad) T
  --> d : ℝ;  d0 : 0 < d
  --> hd : T * d < Phi x O W (fun k => C k + T * D k) y - ∑ i, us x (v i) (c i) (s + T) (y i)
  let G (t : ℝ) (y) := Phi x O W (fun k => C k + t * D k) y - ∑ i, us x (v i) (c i) (s + t) (y i) - t * d
  have C0 (t : Set.Icc 0 T) (k) : 0 < C k + t * D k := by nlinarith only [(hC k).1, (hD k).1, t.2.1]
  have s1 (t : Set.Icc 0 T) : 0 < s + t := by linarith only [s0, t.2.1]
  obtain ⟨B, hB⟩ : ∃ B, ∀ (t : Set.Icc 0 T) y, 0 < G t y → ‖y‖ ≤ B := by
    let K (a : ι → S) := W a + log (Fintype.card (ι → S)) - (∑ k, log (C k)) / 2 - ∑ i, (c i (a i) - v i / 2 * log (s + T))
    obtain ⟨B, hB⟩ := Finite.exists_le fun a : ι → S => ‖fun i => x (a i)‖ + √(K a / (e / (2 * (s + T) ^ 2)))
    --> B : ℝ;  hB : ∀ (i : ι → S), ‖fun i_1 => x (i i_1)‖ + √(K i / (e / (2 * (s + T) ^ 2))) ≤ B
    refine ⟨B, fun t y g => ?_⟩
    --> bad : ∑ i, us x (v i) (c i) (s + T) (y✝ i) < Phi x O W (fun k => C k + T * D k) y✝
    --> hd : T * d < Phi x O W (fun k => C k + T * D k) y✝ - ∑ i, us x (v i) (c i) (s + T) (y✝ i)
    --> t : ↑(Set.Icc 0 T);  g : 0 < G (↑t) y
    have st := s1 t
    --> st : 0 < s + ↑t
    let F (a : ι → S) := W a - ∑ k, ((O *ᵥ y) k - (O *ᵥ fun i => x (a i)) k) ^ 2 / (2 * (C k + t * D k))
    obtain ⟨a, ha⟩ := Finite.exists_max F
    --> a : ι → S;  ha : ∀ (x : ι → S), F x ≤ F a
    have h1 : log (∑ b, exp (F b / 1)) ≤ log (Fintype.card (ι → S)) + F a := by
      grw [sum_le_sum (g := fun _ => exp (F a)) fun b _ => by simp [ha]]; /-> ⊢ log (∑ i, rexp (F a)) ≤ log ↑(Fintype.card (ι → S)) + F a -/ simp [log_mul, -Fintype.card_pi]
    have h2 : ∑ k, log (C k) ≤ ∑ k, log (C k + t * D k) := sum_le_sum fun k _ => log_le_log (hC k).1 (by nlinarith only [(hD k).1, t.2.1])
    have h3 : ∑ i, (c i (a i) - v i / 2 * log (s + T) - (y i - x (a i)) ^ 2 / (2 * (s + t))) ≤ ∑ i, us x (v i) (c i) (s + t) (y i) := by
      gcongr with i; have := v0 i
      --> i : ι;  a✝ : i ∈ univ;  this : 0 < v i
      --> ⊢ c i (a i) - v i / 2 * log (s + T) - (y i - x (a i)) ^ 2 / (2 * (s + ↑t)) ≤ us x (v i) (c i) (s + ↑t) (y i)
      grw [us_eq, ← single_le_sum (fun _ _ => exp_nonneg _) (mem_univ (a i)), log_exp, ← log_le_log st (add_le_add le_rfl t.2.2)]
      --> ⊢ c i (a i) - v i / 2 * log (s + ↑t) - … ≤ v i * ((c i (a i) - (y i - x (a i)) ^ 2 / (2 * (s + ↑t))) / v i) - v i / 2 * log (s + ↑t)
      field_simp; /-> ⊢ (s + ↑t) * (c i (a i) * 2 - v i * log (s + ↑t)) - (y i - x (a i)) ^ 2 ≤ c i (a i) * 2 * (s + ↑t) - (y i - x (a i)) ^ 2 - v i * (s + ↑t) * log (s + ↑t) -/ linarith only
    have h4 : F a ≤ W a - (∑ i, (y i - x (a i)) ^ 2) * (1 / (2 * (s + t)) + e / (2 * (s + T) ^ 2)) := by
      erw [← parseval hO (y - fun i => x (a i)), sum_mul, mulVec_sub]
      --> ⊢ F a ≤ W a - ∑ i, (O *ᵥ y - O *ᵥ fun i => x (a i)) i ^ 2 * (1 / (2 * (s + ↑t)) + e / (2 * (s + T) ^ 2))
      refine sub_le_sub_left (sum_le_sum fun k _ => mul_le_mul_of_nonneg_left ?_ (sq_nonneg _)) _
      --> k : ι;  x✝ : k ∈ univ  ⊢ 1 / (2 * (s + ↑t)) + e / (2 * (s + T) ^ 2) ≤ (2 * (C k + ↑t * D k))⁻¹
      have := C0 t k
      --> this : 0 < C k + ↑t * D k
      have k : C k + t * D k ≤ s + t - e := by nlinarith only [(hC k).2, (hD k).2, t.2.1]
      --> ⊢ 1 / (2 * (s + ↑t)) + e / (2 * (s + T) ^ 2) ≤ (2 * (C k✝ + ↑t * D k✝))⁻¹
      trans 1 / (2 * (s + t)) + e / (2 * (s + t) ^ 2)
      --> ⊢ 1 / (2 * (s + ↑t)) + e / (2 * (s + T) ^ 2) ≤ 1 / (2 * (s + ↑t)) + e / (2 * (s + ↑t) ^ 2)
      · gcongr; /-> ⊢ ↑t ≤ T -/ exact t.2.2
      --> ⊢ 1 / (2 * (s + ↑t)) + e / (2 * (s + ↑t) ^ 2) ≤ (2 * (C k✝ + ↑t * D k✝))⁻¹
      · field_simp; /-> ⊢ (s + ↑t + e) * (C k✝ + ↑t * D k✝) ≤ (s + ↑t) ^ 2 -/ nlinarith only [k, st, e0]
    rw [sum_sub_distrib, ← sum_div] at h3
    --> h3 : ∑ x, (c x (a x) - v x / 2 * log (s + T)) - (∑ i, (y i - x (a i)) ^ 2) / (2 * (s + ↑t)) ≤ …
    refine (norm_le_insert' _ _).trans (le_trans (add_le_add le_rfl ((pi_norm_le_iff_of_nonneg (sqrt_nonneg _)).2 fun i => abs_le_sqrt ?_)) (hB a))
    --> i : ι  ⊢ (y - fun i => x (a i)) i ^ 2 ≤ K a / (e / (2 * (s + T) ^ 2))
    refine (single_le_sum (fun i _ => sq_nonneg (y i - x (a i))) (mem_univ i)).trans ((le_div_iff₀ (by positivity)).2 ?_)
    --> ⊢ (∑ x_1, (y x_1 - x (a x_1)) ^ 2) * (e / (2 * (s + T) ^ 2)) ≤ K a
    simp only [G, Phi, Psi, F, K] at g h1 h4 ⊢
    --> h4 : W a - ∑ k, ((O *ᵥ y) k - (O *ᵥ fun i => x (a i)) k) ^ 2 / (2 * (C k + ↑t * D k)) ≤ …
    --> g : 0 < 1 * log (∑ x_1, rexp ((W x_1 - ∑ x_2, ((O *ᵥ y) x_2 - (O *ᵥ fun i => x (x_1 i)) x_2) ^ 2 / (2 * (C x_2 + ↑t * D x_2))) / 1)) - 1 / 2 * ∑ x, log (C x + ↑t * D x) - ∑ i, us x (v i) (c i) (s + ↑t) (y i) - ↑t * d
    --> h1 : log (∑ x_1, rexp ((W x_1 - ∑ k, ((O *ᵥ y) k - (O *ᵥ fun i => x (x_1 i)) k) ^ 2 / (2 * (C k + ↑t * D k))) / 1)) ≤ log ↑(Fintype.card (ι → S)) + (W a - ∑ k, ((O *ᵥ y) k - (O *ᵥ fun i => x (a i)) k) ^ 2 / (2 * (C k + ↑t * D k)))
    --> ⊢ … ≤ W a + log ↑(Fintype.card (ι → S)) - (∑ k, log (C k)) / 2 - ∑ i, (c i (a i) - v i / 2 * log (s + T))
    linear_combination g.le + h1 + h2 / 2 + h3 + h4 + d * t.2.1
  have g0 : 0 < G T y := sub_pos.2 hd
  obtain ⟨⟨t, z⟩, mx⟩ := Continuous.exists_forall_ge' (f := fun p : Set.Icc 0 T × (ι → ℝ) => G p.1 p.2)
    (by simp only [G, Phi, us, Psi, mulVec, dotProduct]; /-> ⊢ Continuous fun p => 1 * log (∑ x_1, rexp ((W x_1 - ∑ x_2, (∑ x, O x_2 x * p.2 x - ∑ x_3, O x_2 x_3 * x (x_1 x_3)) ^ 2 / (2 * (C x_2 + ↑p.1 * D x_2))) / 1)) - 1 / 2 * ∑ x, log (C x + ↑p.1 * D x) - ∑ i, (v i * log (∑ x_1, rexp ((c i x_1 - ∑ x_2, (p.2 i - x x_1) ^ 2 / (2 * (s + ↑p.1))) / v i)) - v i / 2 * ∑ x, log (s + ↑p.1)) - ↑p.1 * d -/ fun_prop (disch := intros; first | positivity | simp [(C0 _ _).ne', (s1 _).ne']))
    (⟨T, T0, le_rfl⟩, y) (Filter.mem_of_superset (isCompact_univ.prod (isCompact_closedBall 0 B)).compl_mem_cocompact
      fun p hp => (not_lt.1 fun k => hp (by simp [hB _ _ k])).trans g0.le)
  --> t : ↑(Set.Icc 0 T);  z : ι → ℝ
  --> mx : ∀ (y : ↑(Set.Icc 0 T) × (ι → ℝ)), G (↑y.1) y.2 ≤ G ↑(t, z).1 (t, z).2
  have t0 : 0 < t.1 := t.2.1.lt_of_ne fun k => (h z).not_gt (by simpa [← k, G] using g0.trans_le (mx (⟨T, T0, le_rfl⟩, y)))
  obtain ⟨p, q, h1, h2⟩ := Psi_pde one_pos W (fun s => O *ᵥ fun i => x (s i)) (C0 t) (O *ᵥ z)
  --> p q : ι → ℝ
  --> h1 : ∀ (k : ι) (e : ℝ), D2 (fun t_1 => Psi 1 W (fun s => O *ᵥ fun i => x (s i)) (fun k => C k + ↑t * D k) (O *ᵥ z + Pi.single k (t_1 * e))) (e * p k) (e ^ 2 * q k)
  --> h2 : ∀ (D_1 : ι → ℝ), HasDerivAt (fun t_1 => Psi 1 W (fun s => O *ᵥ fun i => x (s i)) (fun k => C k + ↑t * D k + t_1 * D_1 k) (O *ᵥ z)) (∑ k, D_1 k * (1 * q k + p k ^ 2) / 2) 0
  choose a b k1 k2 using fun i => Psi_pde (v0 i) (c i) (fun a (_ : Unit) => x a) (fun _ => s1 t) fun _ => z i
  --> a b : ι → Unit → ℝ
  --> k1 : ∀ (i : ι) (k : Unit) (e : ℝ), D2 (fun t_1 => Psi (v i) (c i) (fun a x_1 => x a) (fun x => s + ↑t) ((fun x => z i) + Pi.single k (t_1 * e))) (e * a i k) (e ^ 2 * b i k)
  --> k2 : ∀ (i : ι) (D : Unit → ℝ), HasDerivAt (fun t_1 => Psi (v i) (c i) (fun a x_1 => x a) (fun k => s + ↑t + t_1 * D k) fun x => z i) (∑ k, D k * (v i * b i k + a i k ^ 2) / 2) 0
  have m (k) := (h1 k 1).max (fun i => k1 i () (O k i)) fun u => by
    --> k : ι;  u : ℝ
    --> ⊢ Psi 1 W (fun s => O *ᵥ fun i => x (s i)) (fun k => C k + ↑t * D k) (O *ᵥ z + Pi.single k (u * 1)) - ∑ i, Psi (v i) (c i) (fun a x_1 => x a) (fun x => s + ↑t) ((fun x => z i) + Pi.single () (u * O k i)) ≤ Psi 1 W (fun s => O *ᵥ fun i => x (s i)) (fun k => C k + ↑t * D k) (O *ᵥ z + Pi.single k (0 * 1)) - ∑ i, Psi (v i) (c i) (fun a x_1 => x a) (fun x => s + ↑t) ((fun x => z i) + Pi.single () (0 * O k i))
    have e : O *ᵥ O k = Pi.single k 1 := funext fun j => congr($(mul_eq_one_comm.1 hO) j k).trans (Pi.single_apply ..).symm
    simpa [G, Phi, mulVec_add, mulVec_smul, e, us, Psi, Pi.single_apply] using mx (t, z + u • O k)
  --> m : ∀ (k : ι), 1 * p k = ∑ i, O k i * a i () ∧ 1 ^ 2 * q k ≤ ∑ i, O k i ^ 2 * b i ()
  simp only [one_pow, one_mul] at m
  --> m : ∀ (k : ι), p k = ∑ i, O k i * a i () ∧ q k ≤ ∑ i, O k i ^ 2 * b i ()
  have := IsLocalMaxOn.hasFDerivWithinAt_nonpos (s := Set.Icc (-t.1) 0) (y := -t.1) (IsMaxOn.localize fun u hu => by
      --> u : ℝ;  hu : u ∈ Set.Icc (-↑t) 0
      --> ⊢ u ∈ {x_1 | (fun x_2 => (Psi 1 W (fun s => O *ᵥ fun i => x (s i)) (fun k => C k + ↑t * D k + x_2 * D k) (O *ᵥ z) - ∑ i, Psi (v i) (c i) (fun a x_3 => x a) (fun k => s + ↑t + x_2 * 1 k) fun x => z i) - x_2 * d ≤ (Psi 1 W (fun s => O *ᵥ fun i => x (s i)) (fun k => C k + ↑t * D k + 0 * D k) (O *ᵥ z) - ∑ i, Psi (v i) (c i) (fun a x_3 => x a) (fun k => s + ↑t + 0 * 1 k) fun x => z i) - 0 * d) x_1}
      have := mx (⟨t + u, by linarith only [hu.1], by linarith only [hu.2, t.2.2]⟩, z)
      --> this : G ↑(⟨↑t + u, ⋯⟩, z).1 (⟨↑t + u, ⋯⟩, z).2 ≤ G ↑(t, z).1 (t, z).2
      simp [G, Phi, us, add_mul, add_assoc] at this ⊢; linarith only [this])
    (((h2 D).fun_sub (HasDerivAt.fun_sum (u := univ) fun i _ => k2 i 1)).fun_sub (hasDerivAt_mul_const d)).hasFDerivAt.hasFDerivWithinAt
    (mem_posTangentConeAt_of_segment_subset (by simp [segment_eq_Icc', t0.le]))
  --> this : (ContinuousLinearMap.toSpanSingleton ℝ (∑ k, D k * (1 * q k + p k ^ 2) / 2 - ∑ i, ∑ k, 1 k * (v i * b i k + a i k ^ 2) / 2 - d)) (-↑t) ≤ 0
  have l : ∑ k, D k * (q k + p k ^ 2) / 2 ≤ ∑ i, (v i * b i () + a i () ^ 2) / 2 := by
    simp only [← sum_div, mul_add, sum_add_distrib, ← parseval hO (a · ()), hv, sum_mul]
    --> ⊢ (∑ x, D x * q x + ∑ x, D x * p x ^ 2) / 2 ≤ (∑ x, ∑ i, O i x ^ 2 * D i * b x () + ∑ k, (O *ᵥ fun x => a x ()) k ^ 2) / 2
    rw [sum_comm]; gcongr 3 with k _ k
    --> k : ι;  a✝ : k ∈ univ  ⊢ D k * q k ≤ ∑ x, O k x ^ 2 * D k * b x ()
    · have := (hD k).1
      --> this : 0 ≤ D k
      grw [(m k).2, mul_sum]; /-> ⊢ ∑ i, D k * (O k i ^ 2 * b i ()) ≤ ∑ x, O k x ^ 2 * D k * b x () -/ exact sum_le_sum fun _ _ => by linarith only
    --> k : ι;  a✝ : k ∈ univ  ⊢ D k * p k ^ 2 ≤ (O *ᵥ fun x => a x ()) k ^ 2
    · grw [(hD k).2, (m k).1, one_mul]; /-> ⊢ (∑ i, O k i * a i ()) ^ 2 ≤ (O *ᵥ fun x => a x ()) k ^ 2 -/ rfl
  simp at this
  --> this : 0 ≤ ↑t * (∑ x, D x * (q x + p x ^ 2) / 2 - ∑ x, (v x * b x PUnit.unit + a x PUnit.unit ^ 2) / 2 - d)
  nlinarith only [this, l, t0, d0]

def rat (n : ℕ) (c G : ℕ → ℝ) := c n + ∑ k ∈ range n, c k * G k
/-- A decomposition of `1 / (l + m)` into layers that are combinations of resolvents. -/
structure Design where
  (n J : ℕ)
  (m s0 : ℝ)
  (z s d : ℕ → ℝ)
  c : ℕ → ℕ → ℝ
structure Design.OK (P : Design) : Prop where
  pos : 0 < P.m ∧ 0 < P.s0 ∧ P.s0 < P.s 0
  z0 : ∀ k < P.n, 0 < P.z k
  lt : ∀ j < P.J, P.s j < P.s (j + 1)
  lay : ∀ l ∈ Set.Icc 0 160, ∀ j < P.J, rat P.n (P.c j) (fun k => 1 / (l + P.z k)) ∈ Set.Icc 0 1
  tot : ∀ l, P.s0 + ∑ j ∈ range P.J, (P.s (j + 1) - P.s j) * rat P.n (P.c j) (fun k => 1 / (l + P.z k)) = 1 / (l + P.m)
  det : ∀ l ∈ Set.Icc 0 160, -log (l + P.m) / 2 ≤ rat P.n P.d fun k => 1 / (l + P.z k)
variable (w : S → ℝ) (P : Design)
def Reach (v : ℕ → ℝ) : ℕ → (ℝ → ℝ) → Prop
  | 0, u => ∀ y, us x 1 (fun a => log (w a) + P.m / 2 * x a ^ 2) P.s0 y ≤ u y
  | j + 1, u => ∃ c, 0 < v j ∧ Reach v j (us x (v j) c (P.s j)) ∧ ∀ y, us x (v j) c (P.s (j + 1)) y ≤ u y
def Val (G : ℕ → ℝ) (b : ℝ) := ∃ B, Reach x w P (fun j => rat P.n (P.c j) G) P.J (fun y => B + P.m / 2 * y ^ 2) ∧ B + rat P.n P.d G ≤ b
variable {x w P}

include hO in lemma lpa_eig (ok : P.OK) (w0 : ∀ a, 0 < w a) {l b f : ι → ℝ} {H : (ι → ℝ) → ℝ} (hl : ∀ k, l k ∈ Set.Icc 0 160)
    (H0 : ∀ y, 0 ≤ H y) {h0} (hH : ∀ y, H y = h0 + ∑ k, (f k * (O *ᵥ y) k + l k * (O *ᵥ y) k ^ 2 / 2))
    (h : ∀ i, Val x w P (fun j => ∑ k, O k i ^ 2 * (1 / (l k + P.z j))) (b i)) :
    ∑ s : ι → S, (∏ i, w (s i)) * exp (-H fun i => x (s i)) ≤ exp (∑ i, b i) := by
  obtain ⟨m0, s0, s1⟩ := ok.pos
  --> m0 : 0 < P.m;  s0 : 0 < P.s0;  s1 : P.s0 < P.s 0
  have one {O : Matrix ι ι ℝ} (h : Oᵀ * O = 1) (i) : ∑ k, O k i ^ 2 = 1 := by simpa [Matrix.mul_apply, sq] using congr($h i i)
  let r (c k) := rat P.n c fun j => 1 / (l k + P.z j)
  have lin (c i) : rat P.n c (fun j => ∑ k, O k i ^ 2 * (1 / (l k + P.z j))) = ∑ k, O k i ^ 2 * r c k := by
    simp only [r, rat, mul_add, sum_add_distrib, ← sum_mul, one hO, one_mul, mul_sum]; rw [sum_comm]; congr! 3; /-> a✝¹ : x✝¹ ∈ univ;  x✝ : ℕ;  a✝ : x✝ ∈ range P.n  ⊢ c x✝ * (O x✝¹ i ^ 2 * (1 / (l x✝¹ + P.z x✝))) = O x✝¹ i ^ 2 * (c x✝ * (1 / (l x✝¹ + P.z x✝))) -/ ring
  let W (s : ι → S) := ∑ i, (log (w (s i)) + P.m / 2 * x (s i) ^ 2)
  have ind (j) (hj : j ≤ P.J) (u : ι → ℝ → ℝ) (h : ∀ i, Reach x w P (fun j => ∑ k, O k i ^ 2 * r (P.c j) k) j (u i)) (y) :
      Phi x O W (fun k => P.s0 + ∑ j ∈ range j, (P.s (j + 1) - P.s j) * r (P.c j) k) y ≤ ∑ i, u i (y i) := by
    induction' j with j ih generalizing u y
    --> hj : 0 ≤ P.J;  h : ∀ (i : ι), Reach x w P (fun j => ∑ k, O k i ^ 2 * r (P.c j) k) 0 (u i)
    --> ⊢ Phi x O W (fun k => P.s0 + ∑ j ∈ range 0, (P.s (j + 1) - P.s j) * r (P.c j) k) y ≤ ∑ i, u i (y i)
    · refine le_of_eq_of_le ?_ (sum_le_sum fun i _ => h i _)
      --> ⊢ … = ∑ i, us x 1 (fun a => log (w a) + P.m / 2 * x a ^ 2) P.s0 (y i)
      have := parseval hO
      --> this : ∀ (y : ι → ℝ), ∑ k, (O *ᵥ y) k ^ 2 = ∑ i, y i ^ 2
      simp only [Phi, Psi, us_eq, one_mul, div_one, sum_range_zero, add_zero, sum_sub_distrib, ← mul_sum]
      --> ⊢ log (∑ x_1, rexp (W x_1 - ∑ x_2, ((O *ᵥ y) x_2 - (O *ᵥ fun i => x (x_1 i)) x_2) ^ 2 / (2 * P.s0))) - 1 / 2 * ∑ x, log P.s0 = ∑ x_1, log (∑ x_2, rexp (log (w x_2) + P.m / 2 * x x_2 ^ 2 - (y x_1 - x x_2) ^ 2 / (2 * P.s0))) - 1 / 2 * ∑ x, log P.s0
      rw [← log_prod (f := fun _ => ∑ _, _) fun _ _ => by positivity, Fintype.prod_sum]; congr! 3 with s
      --> s : ι → S;  a✝ : s ∈ univ
      --> ⊢ rexp (W s - ∑ x_1, ((O *ᵥ y) x_1 - (O *ᵥ fun i => x (s i)) x_1) ^ 2 / (2 * P.s0)) = ∏ i, rexp (log (w (s i)) + P.m / 2 * x (s i) ^ 2 - (y i - x (s i)) ^ 2 / (2 * P.s0))
      rw [← exp_sum, sum_sub_distrib, ← sum_div, ← sum_div]
      --> ⊢ rexp (W s - (∑ i, ((O *ᵥ y) i - (O *ᵥ fun i => x (s i)) i) ^ 2) / (2 * P.s0)) = rexp (∑ x_1, (log (w (s x_1)) + P.m / 2 * x (s x_1) ^ 2) - (∑ i, (y i - x (s i)) ^ 2) / (2 * P.s0))
      erw [← parseval hO (y - fun i => x (s i)), mulVec_sub]; /-> ⊢ … = rexp (… - (∑ k, (O *ᵥ y - O *ᵥ fun i => x (s i)) k ^ 2) / (2 * P.s0)) -/ rfl
    --> ih : j ≤ P.J → ∀ (u : ι → ℝ → ℝ), (∀ (i : ι), Reach x w P (fun j => ∑ k, O k i ^ 2 * r (P.c j) k) j (u i)) → ∀ (y : ι → ℝ), Phi x O W (fun k => P.s0 + ∑ j ∈ range j, (P.s (j + 1) - P.s j) * r (P.c j) k) y ≤ ∑ i, u i (y i)
    --> hj : j + 1 ≤ P.J;  h : ∀ (i : ι), Reach x w P (fun j => ∑ k, O k i ^ 2 * r (P.c j) k) (j + 1) (u i)
    --> ⊢ Phi x O W (fun k => P.s0 + ∑ j ∈ range (j + 1), (P.s (j + 1) - P.s j) * r (P.c j) k) y ≤ ∑ i, u i (y i)
    choose c v0 h k using h
    --> c : ι → S → ℝ;  v0 : ∀ (i : ι), 0 < (fun j => ∑ k, O k i ^ 2 * r (P.c j) k) j
    --> h : ∀ (i : ι), Reach x w P … j (us x ((fun j => ∑ k, O k i ^ 2 * r (P.c j) k) j) (c i) (P.s j))
    --> k : ∀ (i : ι) (y : ℝ), us x ((fun j => ∑ k, O k i ^ 2 * r (P.c j) k) j) (c i) (P.s (j + 1)) y ≤ u i y
    have lt (i) (hi : i ∈ range j) := sub_nonneg.2 (ok.lt i (by grind)).le
    --> lt : ∀ i ∈ range j, 0 ≤ P.s (i + 1) - P.s i
    have la (k i) (hi : i ∈ range j) := ok.lay _ (hl k) i (by grind)
    --> la : ∀ (k : ι), ∀ i ∈ range j, (rat P.n (P.c i) fun k_1 => 1 / (l k + P.z k_1)) ∈ Set.Icc 0 1
    have := layer x hO (by linarith [sum_nonneg lt, sum_range_sub P.s j]) (sub_pos.2 s1) (sub_pos.2 (ok.lt j hj)).le
      (fun k => ⟨add_pos_of_pos_of_nonneg s0 (sum_nonneg fun i hi => mul_nonneg (lt i hi) (la k i hi).1), by
        --> k : ι
        --> ⊢ (P.s0 + ∑ i ∈ range j, (P.s (i + 1) - P.s i) * rat P.n (P.c i) fun k_1 => 1 / (l k + P.z k_1)) ≤ P.s j - (P.s 0 - P.s0)
        linarith [sum_le_sum fun i hi => mul_le_of_le_one_right (lt i hi) (la k i hi).2, sum_range_sub P.s j]⟩)
      (fun k => ok.lay _ (hl k) j hj) v0 (fun _ => rfl) (ih (by omega) _ h) y
    --> this : Phi x O W (fun k => (P.s0 + ∑ i ∈ range j, (P.s (i + 1) - P.s i) * rat P.n (P.c i) fun k_1 => 1 / (l k + P.z k_1)) + (P.s (j + 1) - P.s j) * rat P.n (P.c j) fun k_1 => 1 / (l k + P.z k_1)) y ≤ ∑ i, us x ((fun j => ∑ k, O k i ^ 2 * r (P.c j) k) j) (c i) (P.s j + (P.s (j + 1) - P.s j)) (y i)
    simpa only [sum_range_succ, add_assoc] using this.trans (sum_le_sum fun i _ => le_of_eq_of_le (by rw [add_sub_cancel]) (k i (y i)))
  simp only [Val, lin] at h
  --> h : ∀ (i : ι), ∃ B, (Reach x w P (fun j => ∑ k, O k i ^ 2 * r (P.c j) k) P.J fun y => B + P.m / 2 * y ^ 2) ∧ B + ∑ k, O k i ^ 2 * r P.d k ≤ b i
  choose B h hb using h
  --> B : ι → ℝ
  --> h : ∀ (i : ι), Reach x w P (fun j => ∑ k, O k i ^ 2 * r (P.c j) k) P.J fun y => B i + P.m / 2 * y ^ 2
  --> hb : ∀ (i : ι), B i + ∑ k, O k i ^ 2 * r P.d k ≤ b i
  obtain ⟨y, hy⟩ : ∃ y, O *ᵥ y = fun k => -f k / (l k + P.m) := ⟨Oᵀ *ᵥ _, by rw [mulVec_mulVec, mul_eq_one_comm.1 hO, one_mulVec]⟩
  have h1 := ind _ le_rfl _ h y
  --> h1 : Phi x O W (fun k => P.s0 + ∑ j ∈ range P.J, (P.s (j + 1) - P.s j) * r (P.c j) k) y ≤ ∑ i, (B i + P.m / 2 * y i ^ 2)
  have h2 := sum_le_sum (s := univ) fun i _ => hb i
  --> h2 : ∑ i, (B i + ∑ k, O k i ^ 2 * r P.d k) ≤ ∑ i, b i
  have h3 := sum_le_sum (s := univ) fun k _ => ok.det _ (hl k)
  --> h3 : ∑ i, -log (l i + P.m) / 2 ≤ ∑ i, rat P.n P.d fun k => 1 / (l i + P.z k)
  rw [sum_add_distrib, sum_comm] at h2
  --> h2 : ∑ x, B x + ∑ y, ∑ x, O y x ^ 2 * r P.d y ≤ ∑ i, b i
  simp only [← sum_mul, show ∀ k, ∑ i, O k i ^ 2 = 1 from one (O := Oᵀ) (mul_eq_one_comm.1 hO), one_mul] at h2
  --> h2 : ∑ x, B x + ∑ x, r P.d x ≤ ∑ i, b i
  have e (s : ι → S) : exp (W s - ∑ k, ((O *ᵥ y) k - (O *ᵥ fun i => x (s i)) k) ^ 2 / (2 * (1 / (l k + P.m)))) =
      (∏ i, w (s i)) * exp (-H fun i => x (s i)) * exp (H y + P.m / 2 * ∑ i, y i ^ 2) := by
    rw [← prod_congr rfl fun i _ => exp_log (w0 (s i)), ← exp_sum, ← exp_add, ← exp_add, hH, hH]
    --> ⊢ … = rexp (∑ x, log (w (s x)) + -(h0 + ∑ k, (f k * (O *ᵥ fun i => x (s i)) k + l k * (O *ᵥ fun i => x (s i)) k ^ 2 / 2)) + (h0 + ∑ k, (f k * (O *ᵥ y) k + l k * (O *ᵥ y) k ^ 2 / 2) + P.m / 2 * ∑ i, y i ^ 2))
    unfold W; rw [sum_add_distrib, ← mul_sum, ← parseval hO, ← parseval hO y, add_sub_assoc, add_assoc, neg_add, add_assoc h0, add_add_add_comm, neg_add_cancel, zero_add]
    --> ⊢ rexp (∑ x, log (w (s x)) + (P.m / 2 * ∑ k, (O *ᵥ fun i => x (s i)) k ^ 2 - …)) = rexp (∑ x, log (w (s x)) + (-… + (… + P.m / 2 * ∑ k, (O *ᵥ y) k ^ 2)))
    simp only [mul_sum, ← sum_neg_distrib, ← sum_sub_distrib, ← sum_add_distrib, hy]; congr! 3 with k
    --> k : ι;  a✝ : k ∈ univ
    --> ⊢ P.m / 2 * (O *ᵥ fun i => x (s i)) k ^ 2 - (-f k / (l k + P.m) - (O *ᵥ fun i => x (s i)) k) ^ 2 / (2 * (1 / (l k + P.m))) = -… + (f k * (-f k / (l k + P.m)) + l k * (-f k / (l k + P.m)) ^ 2 / 2 + P.m / 2 * (-f k / (l k + P.m)) ^ 2)
    have := (hl k).1
    --> this : 0 ≤ l k
    field_simp; /-> ⊢ (l k + P.m) * (P.m * (O *ᵥ fun i => x (s i)) k ^ 2 * (l k + P.m) - (-f k - (O *ᵥ fun i => x (s i)) k * (l k + P.m)) ^ 2) = -((O *ᵥ fun i => x (s i)) k * (l k + P.m) ^ 2 * (2 * f k + (O *ᵥ fun i => x (s i)) k * l k)) + f k ^ 2 * (-(2 * (l k + P.m)) + l k + P.m) -/ ring
  have p : 0 < ∑ s : ι → S, (∏ i, w (s i)) * exp (-H fun i => x (s i)) := sum_pos (fun _ _ => mul_pos (prod_pos fun _ _ => w0 _) (exp_pos _)) univ_nonempty
  simp only [r, ok.tot, Phi, Psi, div_one, e, ← sum_mul, log_mul p.ne' (exp_ne_zero _)] at h1
  --> h1 : 1 * (log (∑ i, (∏ i_1, w (i i_1)) * rexp (-H fun i_1 => x (i i_1))) + log (rexp (H y + P.m / 2 * ∑ i, y i ^ 2))) - 1 / 2 * ∑ x, log (1 / (l x + P.m)) ≤ ∑ i, (B i + P.m / 2 * y i ^ 2)
  simp only [log_exp, one_div, log_inv, sum_add_distrib, ← mul_sum, ← sum_div, r] at h1 h2 h3
  --> h1 : 1 * (… + (H y + P.m / 2 * ∑ i, y i ^ 2)) - 2⁻¹ * ∑ x, -log (l x + P.m) ≤ ∑ x, B x + P.m / 2 * ∑ i, y i ^ 2
  --> h2 : (∑ x, B x + ∑ x, rat P.n P.d fun j => (l x + P.z j)⁻¹) ≤ ∑ i, b i
  --> h3 : (∑ i, -log (l i + P.m)) / 2 ≤ ∑ x, rat P.n P.d fun k => (l x + P.z k)⁻¹
  rw [← log_le_iff_le_exp p]
  --> ⊢ log (∑ s, (∏ i, w (s i)) * rexp (-H fun i => x (s i))) ≤ ∑ i, b i
  linarith [H0 y]

theorem lpa (ok : P.OK) (w0 : ∀ a, 0 < w a) (Q : QuadraticForm ℝ (ι → ℝ)) (L : (ι → ℝ) →ₗ[ℝ] ℝ) {b : ι → ℝ} {H : (ι → ℝ) → ℝ}
    (hQ : ∀ y, 0 ≤ Q y ∧ Q y ≤ 80 * ∑ i, y i ^ 2) (H0 : ∀ y, 0 ≤ H y) {h0} (hH : ∀ y, H y = h0 + L y + Q y)
    (h : ∀ i (G : ℕ → ℝ), (∀ k < P.n, IsGreatest (Set.range fun y : ι → ℝ => 2 * y i - 2 * Q y - P.z k * ∑ j, y j ^ 2) (G k)) → Val x w P G (b i)) :
    ∑ s : ι → S, (∏ i, w (s i)) * exp (-H fun i => x (s i)) ≤ exp (∑ i, b i) := by
  obtain ⟨O, l, hO, e⟩ : ∃ (O : Matrix ι ι ℝ) (l : ι → ℝ), Oᵀ * O = 1 ∧ ∀ y, Q y = ∑ k, l k * (O *ᵥ y) k ^ 2 := by
    have s : Q.toMatrix'.IsHermitian := Q.isSymm_toMatrix'
    refine ⟨s.eigenvectorUnitary.1ᵀ, s.eigenvalues, s.eigenvectorUnitary.2.2, fun y => ?_⟩
    --> y : ι → ℝ  ⊢ Q y = ∑ k, s.eigenvalues k * ((↑s.eigenvectorUnitary)ᵀ *ᵥ y) k ^ 2
    rw [show Q y = y ⬝ᵥ Q.toMatrix' *ᵥ y by
      rw [← toLinearMap₂'_apply']; /-> ⊢ Q y = (((toLinearMap₂' ℝ) Q.toMatrix') y) y -/ exact (Q.associated_eq_self_apply ℝ y).symm.trans congr($(toLinearMap₂'_toMatrix' _) y y).symm]
    --> ⊢ y ⬝ᵥ Q.toMatrix' *ᵥ y = ∑ k, s.eigenvalues k * ((↑s.eigenvectorUnitary)ᵀ *ᵥ y) k ^ 2
    conv_lhs => rw [s.spectral_theorem]
    --> ⊢ y ⬝ᵥ ((Unitary.conjStarAlgAut ℝ (Matrix ι ι ℝ)) s.eigenvectorUnitary) (diagonal (RCLike.ofReal ∘ s.eigenvalues)) *ᵥ y = …
    simp [← mulVec_mulVec]; rw [dotProduct_mulVec, ← mulVec_transpose]
    --> ⊢ (↑s.eigenvectorUnitary)ᵀ *ᵥ y ⬝ᵥ diagonal s.eigenvalues *ᵥ star ↑s.eigenvectorUnitary *ᵥ y = …
    simp [dotProduct, mulVec_diagonal, sq, mul_left_comm, star_eq_conjTranspose]
  have inv (y) : O *ᵥ Oᵀ *ᵥ y = y := by rw [mulVec_mulVec, mul_eq_one_comm.1 hO, one_mulVec]
  have dot (f y : ι → ℝ) : ∑ k, (O *ᵥ f) k * (O *ᵥ y) k = f ⬝ᵥ y := by
    change _ ⬝ᵥ _ = _; /-> ⊢ O *ᵥ f ⬝ᵥ O *ᵥ y = f ⬝ᵥ y -/ rw [dotProduct_mulVec, vecMul_mulVec, hO, vecMul_one]
  have hl (k) : 0 ≤ l k ∧ l k ≤ 80 := by
    have := hQ (Oᵀ *ᵥ Pi.single k 1)
    --> this : 0 ≤ Q (Oᵀ *ᵥ Pi.single k 1) ∧ Q (Oᵀ *ᵥ Pi.single k 1) ≤ 80 * ∑ i, (Oᵀ *ᵥ Pi.single k 1) i ^ 2
    rw [e, ← parseval hO, inv] at this; /-> this : 0 ≤ ∑ k_1, l k_1 * Pi.single k 1 k_1 ^ 2 ∧ ∑ k_1, l k_1 * Pi.single k 1 k_1 ^ 2 ≤ 80 * ∑ k_1, Pi.single k 1 k_1 ^ 2 -/ simpa [Pi.single_apply] using this
  refine lpa_eig hO ok w0 (l := fun k => 2 * l k) (f := O *ᵥ fun i => L fun j => if i = j then 1 else 0) (h0 := h0)
    (fun k => by constructor <;> linarith [hl k]) H0 (fun y => ?_) fun i => h i _ fun j hj => ?_
  --> y : ι → ℝ
  --> ⊢ H y = h0 + ∑ k, ((O *ᵥ fun i => L fun j => if i = j then 1 else 0) k * (O *ᵥ y) k + 2 * l k * (O *ᵥ y) k ^ 2 / 2)
  · rw [hH, sum_add_distrib, dot, e, L.pi_apply_eq_sum_univ, dotProduct_comm]; /-> ⊢ (h0 + ∑ i, y i • L fun j => if i = j then 1 else 0) + ∑ k, l k * (O *ᵥ y) k ^ 2 = h0 + ((y ⬝ᵥ …) + ∑ x, 2 * l x * (O *ᵥ y) x ^ 2 / 2) -/ simp [mul_assoc, add_assoc, dotProduct]
  --> i : ι;  j : ℕ;  hj : j < P.n
  --> ⊢ IsGreatest (Set.range fun y => 2 * y i - 2 * Q y - P.z j * ∑ j, y j ^ 2) (∑ k, O k i ^ 2 * (1 / (2 * l k + P.z j)))
  have (y : ι → ℝ) : 2 * y i - 2 * Q y - P.z j * ∑ j, y j ^ 2 = ∑ k, (2 * O k i * (O *ᵥ y) k - (2 * l k + P.z j) * (O *ᵥ y) k ^ 2) := by
    rw [← single_one_dotProduct i y, ← dot, e, ← parseval hO]; simp only [mul_sum, ← sum_sub_distrib]; congr! 1; simp; /-> a✝ : x✝ ∈ univ  ⊢ 2 * (O x✝ i * (O *ᵥ y) x✝) - 2 * (l x✝ * (O *ᵥ y) x✝ ^ 2) - P.z j * (O *ᵥ y) x✝ ^ 2 = 2 * O x✝ i * (O *ᵥ y) x✝ - (2 * l x✝ + P.z j) * (O *ᵥ y) x✝ ^ 2 -/ ring
  simp only [this]
  --> ⊢ IsGreatest (Set.range fun y => ∑ k, (2 * O k i * (O *ᵥ y) k - (2 * l k + P.z j) * (O *ᵥ y) k ^ 2)) …
  have p (k) : 0 < 2 * l k + P.z j := by linarith [hl k, ok.z0 j hj]
  refine ⟨⟨Oᵀ *ᵥ fun k => O k i / (2 * l k + P.z j), sum_congr rfl fun k _ => ?_⟩, Set.forall_mem_range.2 fun y => sum_le_sum fun k _ => ?_⟩ <;>
    specialize p k
  --> k : ι;  p : 0 < 2 * l k + P.z j;  x✝ : k ∈ univ
  --> ⊢ 2 * O k i * (O *ᵥ Oᵀ *ᵥ fun k => O k i / (2 * l k + P.z j)) k - (2 * l k + P.z j) * (O *ᵥ Oᵀ *ᵥ fun k => O k i / (2 * l k + P.z j)) k ^ 2 = O k i ^ 2 * (1 / (2 * l k + P.z j))
  · rw [inv]; field_simp; /-> ⊢ O k i ^ 2 * (2 - 1) = O k i ^ 2 -/ ring
  --> y : ι → ℝ;  k : ι;  p : 0 < 2 * l k + P.z j;  x✝ : k ∈ univ
  --> ⊢ 2 * O k i * (O *ᵥ y) k - (2 * l k + P.z j) * (O *ᵥ y) k ^ 2 ≤ O k i ^ 2 * (1 / (2 * l k + P.z j))
  · field_simp; /-> ⊢ (O *ᵥ y) k * (2 * l k + P.z j) * (2 * O k i - (O *ᵥ y) k * (2 * l k + P.z j)) ≤ O k i ^ 2 -/ linarith only [sq_nonneg (O k i - (2 * l k + P.z j) * (O *ᵥ y) k)]

end Lp
end
end

section -- A.Smooth

/-! Smooth functions on a cube, and integration by parts. -/
noncomputable section
open MeasureTheory Real Finset
open scoped ContDiff
namespace HS
variable {ι : Type} [Fintype ι] [DecidableEq ι]

def cube (ι : Type) : Set (ι → ℝ) := Set.univ.pi fun _ => Set.Icc (-1) 1
lemma mem_cube {x : ι → ℝ} : x ∈ cube ι ↔ ∀ i, |x i| ≤ 1 := by
  simp only [cube, Set.mem_univ_pi, abs_le, Set.mem_Icc]
lemma cube_cpt : IsCompact (cube ι) := isCompact_univ_pi fun _ => isCompact_Icc
lemma cube_int {f : (ι → ℝ) → ℝ} (h : Continuous f) : IntegrableOn f (cube ι) :=
  h.continuousOn.integrableOn_compact cube_cpt

def SmA (ι : Type) [Fintype ι] : Subalgebra ℝ C(ι → ℝ, ℝ) where
  carrier := {f | ContDiff ℝ ∞ f}
  mul_mem' {f g} (a : ContDiff ℝ ∞ f) (b : ContDiff ℝ ∞ g) := a.mul b
  add_mem' {f g} (a : ContDiff ℝ ∞ f) (b : ContDiff ℝ ∞ g) := a.add b
  algebraMap_mem' r := show ContDiff ℝ ∞ fun _ : ι → ℝ => r from contDiff_const
def Sm (ι : Type) [Fintype ι] : Type := SmA ι
instance : CommRing (Sm ι) := inferInstanceAs (CommRing (SmA ι))
instance : Algebra ℝ (Sm ι) := inferInstanceAs (Algebra ℝ (SmA ι))
@[coe] def Sm.ev (F : Sm ι) (x : ι → ℝ) : ℝ := F.1 x
instance : CoeFun (Sm ι) fun _ => (ι → ℝ) → ℝ := ⟨Sm.ev⟩
def mk (f : (ι → ℝ) → ℝ) (h : ContDiff ℝ ∞ f) : Sm ι := ⟨⟨f, h.continuous⟩, h⟩
def toC : Sm ι →ₐ[ℝ] C(ι → ℝ, ℝ) := (SmA ι).val
variable (F G : Sm ι) (x v : ι → ℝ)
@[fun_prop] lemma Sm.sm : ContDiff ℝ ∞ F := F.2
@[fun_prop] lemma Sm.cont : Continuous F := F.sm.continuous
lemma Sm.diff : DifferentiableAt ℝ F x := F.sm.differentiable (by simp) x
@[ext] lemma Sm.ext {F G : Sm ι} (h : ∀ x, F x = G x) : F = G := Subtype.ext (ContinuousMap.ext h)
@[simp] lemma ev_mk (f h) : mk f h x = f x := rfl
@[simp] lemma ev_add : (F + G) x = F x + G x := rfl
@[simp] lemma ev_sub : (F - G) x = F x - G x := rfl
@[simp] lemma ev_neg : (-F) x = -F x := rfl
@[simp] lemma ev_mul : (F * G) x = F x * G x := rfl
@[simp] lemma ev_pow (n : ℕ) : (F ^ n) x = F x ^ n := rfl
@[simp] lemma ev_smul (c : ℝ) : (c • F) x = c * F x := rfl
@[simp] lemma ev_one : (1 : Sm ι) x = 1 := rfl
@[simp] lemma ev_zero : (0 : Sm ι) x = 0 := rfl
@[simp] lemma ev_toC : toC F x = F x := rfl
@[simp] lemma ev_sum {α} (s : Finset α) (F : α → Sm ι) : (∑ i ∈ s, F i) x = ∑ i ∈ s, F i x := by
  rw [← ev_toC, map_sum]; /-> ⊢ (∑ x ∈ s, toC (F x)) x = ∑ i ∈ s, ↑(F i) x -/ simp

def pd0 (i : ι) (F : Sm ι) : Sm ι :=
  mk (fun x => fderiv ℝ F x (Pi.single i 1)) ((F.sm.fderiv_right (by simp)).clm_apply contDiff_const)
def pd (i : ι) : Derivation ℝ (Sm ι) (Sm ι) := .mk'
  ⟨⟨pd0 i, fun F G => Sm.ext fun x => congr($(fderiv_add (F.diff x) (G.diff x)) _)⟩,
    fun c F => Sm.ext fun x => congr($(fderiv_const_smul (F.diff x) c) _)⟩
  fun F G => Sm.ext fun x => congr($(fderiv_mul (F.diff x) (G.diff x)) _)
lemma pd_def (i) : pd i F x = fderiv ℝ F x (Pi.single i 1) := rfl

lemma pd_comm (i j) : pd i (pd j F) = pd j (pd i F) := by
  ext x
  --> x : ι → ℝ  ⊢ ↑((pd i) ((pd j) F)) x = ↑((pd j) ((pd i) F)) x
  have h (i j) : pd i (pd j F) x = fderiv ℝ (fderiv ℝ F) x (Pi.single i 1) (Pi.single j 1) := by
    change fderiv ℝ (fun x => fderiv ℝ F x (Pi.single j 1)) x (Pi.single i 1) = _
    --> ⊢ (fderiv ℝ (fun x => (fderiv ℝ (↑F) x) (Pi.single j 1)) x) (Pi.single i 1) = …
    rw [fderiv_clm_apply ((F.sm.fderiv_right (m := ∞) (by simp)).differentiable (by simp) x) (by simp)]
    --> ⊢ (fderiv ℝ (↑F) x ∘SL fderiv ℝ (fun x => Pi.single j 1) x + (fderiv ℝ (fderiv ℝ ↑F) x).flip (Pi.single j 1)) (Pi.single i 1) = …
    simp
  rw [h, h]
  --> ⊢ ((fderiv ℝ (fderiv ℝ ↑F) x) (Pi.single i 1)) (Pi.single j 1) = ((fderiv ℝ (fderiv ℝ ↑F) x) (Pi.single j 1)) (Pi.single i 1)
  exact F.sm.contDiffAt.isSymmSndFDerivAt (by simp; norm_cast) _ _

lemma line (t : ℝ) : HasDerivAt (fun t : ℝ => F (x + t • v)) (∑ i, v i * pd i F (x + t • v)) t := by
  refine ((F.diff _).hasFDerivAt.comp_hasDerivAt t (((hasDerivAt_id t).smul_const v).const_add x)).congr_deriv ?_
  --> ⊢ (fderiv ℝ (↑F) (x + id t • v)) (1 • v) = ∑ i, v i * ↑((pd i) F) (x + t • v)
  simp only [pd_def, one_smul, id]
  --> ⊢ (fderiv ℝ (↑F) (x + t • v)) v = ∑ i, v i * (fderiv ℝ (↑F) (x + t • v)) (Pi.single i 1)
  generalize fderiv ℝ F _ = L
  --> L : (ι → ℝ) →L[ℝ] ℝ  ⊢ L v = ∑ i, v i * L (Pi.single i 1)
  simp only [← smul_eq_mul, ← map_smul, ← map_sum]
  --> ⊢ L v = L (∑ x, v x • Pi.single x 1)
  congr 1; ext i; /-> i : ι  ⊢ v i = (∑ x, v x • Pi.single x 1) i -/ simp [Pi.single_apply]

lemma pd_eq {F : Sm ι} {x i} {f : ℝ → ℝ} {d} (h : ∀ t, F (Function.update x i t) = f t)
    (hd : HasDerivAt f d (x i)) : pd i F x = d := by
  obtain rfl := funext h
  --> h : ∀ (t : ℝ), ↑F (Function.update x i t) = (fun x_1 => ↑F (Function.update x i x_1)) t
  --> hd : HasDerivAt (fun x_1 => ↑F (Function.update x i x_1)) d (x i)
  exact ((F.diff x).hasFDerivAt.comp_hasDerivAt_of_eq _ (hasDerivAt_update x i _) (by simp)).unique hd

def X (i : ι) : Sm ι := mk (· i) (by fun_prop)
def sexp : Sm ι := mk (fun x => exp (F x)) F.sm.exp
@[simp] lemma ev_X (i) : X i x = x i := rfl
@[simp] lemma ev_sexp : sexp F x = exp (F x) := rfl
@[simp] lemma pd_X (i j : ι) : pd i (X j) = if j = i then 1 else 0 := by
  ext x
  --> x : ι → ℝ  ⊢ ↑((pd i) (X j)) x = ↑(if j = i then 1 else 0) x
  split_ifs with h
  --> h : j = i  ⊢ ↑((pd i) (X j)) x = ↑1 x
  · exact pd_eq (by simp [h]) (hasDerivAt_id _)
  --> h : ¬j = i  ⊢ ↑((pd i) (X j)) x = ↑0 x
  · exact pd_eq (by simp [h]) (hasDerivAt_const _ (x j))
@[simp] lemma pd_sexp (i) : pd i (sexp F) = sexp F * pd i F :=
  Sm.ext fun x => congr($(fderiv_exp (F.diff x)) _)

def Van (i : ι) (F : Sm ι) : Prop := ∀ x, |x i| = 1 → F x = 0
lemma Van.pd {F : Sm ι} {i j} (h : Van i F) (ij : i ≠ j) : Van i (pd j F) :=
  fun x hx => pd_eq (fun t => h _ (by simp [ij, hx])) (hasDerivAt_const _ 0)

lemma fibre0 {G : (ι → ℝ) → ℝ} (hm : Measurable G) (hG : Integrable G) {v : ι → ℝ} {j} (hv : v j = 1)
    (h : ∀ x : ι → ℝ, 0 ≤ ∫ t : ℝ, G (x + t • v)) : 0 ≤ ∫ x, G x := by
  have key (G : (ι → ℝ) → ℝ) (t : ℝ) :
      ∫ x : ι → ℝ, exp (-1 * x j ^ 2) * G (x + t • v) = ∫ x : ι → ℝ, exp (-1 * (x j - t) ^ 2) * G x := by
    rw [← integral_sub_right_eq_self _ (t • v)]; /-> ⊢ ∫ (x : ι → ℝ), rexp (-1 * (x - t • v) j ^ 2) * G (x - t • v + t • v) ∂volume = … -/ simp [hv]
  have g (a : ℝ) : ∫ t, exp (-1 * (a - t) ^ 2) = √(π / 1) := by
    rw [integral_sub_left_eq_self (fun t => exp (-1 * t ^ 2)), integral_gaussian]
  have i1 : Integrable (fun p : ℝ × (ι → ℝ) => exp (-1 * (p.2 j - p.1) ^ 2) * G p.2) (volume.prod volume) := by
    rw [integrable_prod_iff' (Measurable.aestronglyMeasurable (by fun_prop))]
    --> ⊢ (∀ᵐ (y : ι → ℝ), Integrable (fun x => rexp (-1 * ((x, y).2 j - (x, y).1) ^ 2) * G (x, y).2) volume) ∧ Integrable (fun y => ∫ (x : ℝ), ‖rexp (-1 * ((x, y).2 j - (x, y).1) ^ 2) * G (x, y).2‖) volume
    refine ⟨.of_forall fun x => ((integrable_exp_neg_mul_sq one_pos).comp_sub_left (x j)).mul_const (G x), ?_⟩
    --> ⊢ Integrable (fun y => ∫ (x : ℝ), ‖rexp (-1 * ((x, y).2 j - (x, y).1) ^ 2) * G (x, y).2‖) volume
    simp only [norm_mul, norm_of_nonneg (exp_nonneg _), integral_mul_const, g]
    --> ⊢ Integrable (fun y => √(π / 1) * ‖G y‖) volume
    exact hG.norm.const_mul _
  have i2 : Integrable (fun p : ℝ × (ι → ℝ) => exp (-1 * p.2 j ^ 2) * G (p.2 + p.1 • v)) (volume.prod volume) := by
    rw [integrable_prod_iff (Measurable.aestronglyMeasurable (by fun_prop))]
    --> ⊢ (∀ᵐ (x : ℝ), Integrable (fun y => rexp (-1 * (x, y).2 j ^ 2) * G ((x, y).2 + (x, y).1 • v)) volume) ∧ Integrable (fun x => ∫ (y : ι → ℝ), ‖rexp (-1 * (x, y).2 j ^ 2) * G ((x, y).2 + (x, y).1 • v)‖) volume
    refine ⟨.of_forall fun t => (hG.comp_add_right (t • v)).bdd_mul (c := 1) (Measurable.aestronglyMeasurable (by fun_prop)) (by simp [sq_nonneg]), ?_⟩
    --> ⊢ Integrable (fun x => ∫ (y : ι → ℝ), ‖rexp (-1 * (x, y).2 j ^ 2) * G ((x, y).2 + (x, y).1 • v)‖) volume
    simpa only [norm_mul, norm_of_nonneg (exp_nonneg _), key (‖G ·‖)] using i1.integral_norm_prod_left
  have e := integral_integral_swap (f := fun t x => exp (-1 * x j ^ 2) * G (x + t • v)) i2
  --> e : ∫ (x : ℝ), ∫ (y : ι → ℝ), rexp (-1 * y j ^ 2) * G (y + x • v) ∂volume = ∫ (y : ι → ℝ), ∫ (x : ℝ), rexp (-1 * y j ^ 2) * G (y + x • v) ∂volume
  simp only [key] at e
  --> e : ∫ (x : ℝ) (x_1 : ι → ℝ), rexp (-1 * (x_1 j - x) ^ 2) * G x_1 = …
  rw [integral_integral_swap i1] at e
  --> e : ∫ (y : ι → ℝ) (x : ℝ), rexp (-1 * (y j - x) ^ 2) * G y = …
  simp only [integral_mul_const, g, integral_const_mul] at e
  --> e : √(π / 1) * ∫ (a : ι → ℝ), G a = ∫ (y : ι → ℝ), rexp (-1 * y j ^ 2) * ∫ (a : ℝ), G (y + a • v) ∂volume
  exact nonneg_of_mul_nonneg_right (e ▸ integral_nonneg fun x => mul_nonneg (exp_nonneg _) (h x)) (by positivity)

/-- The union of the lines of direction `v` that cross the cube between its two `j` faces. -/
def tube (j : ι) (v : ι → ℝ) : Set (ι → ℝ) := {x | |x j| ≤ 1 ∧ ∀ i, |x i - x j * v i| ≤ 1 - |v i|}
lemma tube_meas (j) : MeasurableSet (tube j v) := measurableSet_setOf.2 (by fun_prop)
lemma tube_sub (j) : tube j v ⊆ cube ι := fun x h => mem_cube.2 fun i => by
  --> ⊢ |x i| ≤ 1
  have := abs_sub_abs_le_abs_sub (x i) (x j * v i)
  --> this : |x i| - |x j * v i| ≤ |x i - x j * v i|
  nlinarith [h.1, h.2 i, abs_mul (x j) (v i), abs_nonneg (v i)]
lemma tube_single (j : ι) : tube j (Pi.single j 1) = cube ι :=
  (tube_sub _ _).antisymm fun x h => ⟨mem_cube.1 h j, fun i => by
    --> ⊢ |x i - x j * Pi.single j 1 i| ≤ 1 - |Pi.single j 1 i|
    by_cases e : i = j <;> simp [e, mem_cube.1 h]⟩

lemma fibre {G : (ι → ℝ) → ℝ} (hm : Measurable G) (hG : IntegrableOn G (cube ι)) {v : ι → ℝ} {j} (hv : v j = 1)
    (h : ∀ x : ι → ℝ, x j = 0 → x ∈ cube ι → 0 ≤ ∫ t in (-1 : ℝ)..1, G (x + t • v)) : 0 ≤ ∫ x in tube j v, G x := by
  rw [← integral_indicator (tube_meas v j)]
  --> ⊢ 0 ≤ ∫ (x : ι → ℝ), (tube j v).indicator G x ∂volume
  refine fibre0 (hm.indicator (tube_meas v j)) ((hG.mono_set (tube_sub v j)).integrable_indicator (tube_meas v j)) hv fun x => ?_
  --> x : ι → ℝ  ⊢ 0 ≤ ∫ (t : ℝ), (tube j v).indicator G (x + t • v)
  obtain ⟨y, a, hy, rfl⟩ : ∃ (y : ι → ℝ) (a : ℝ), y j = 0 ∧ x = y + a • v := ⟨x - x j • v, x j, by simp [hv]⟩
  --> ⊢ 0 ≤ ∫ (t : ℝ), (tube j v).indicator G (y + a • v + t • v)
  simp only [add_assoc, ← add_smul]
  --> ⊢ 0 ≤ ∫ (t : ℝ), (tube j v).indicator G (y + (a + t) • v)
  rw [integral_add_left_eq_self (fun t : ℝ => (tube j v).indicator G (y + t • v))]
  --> ⊢ 0 ≤ ∫ (x : ℝ), (tube j v).indicator G (y + x • v) ∂volume
  by_cases c : ∀ i, |y i| ≤ 1 - |v i|
  --> c : ∀ (i : ι), |y i| ≤ 1 - |v i|
  · refine (h y hy (mem_cube.2 fun i => (c i).trans (by simp))).trans_eq ?_
    --> ⊢ ∫ (t : ℝ) in -1..1, G (y + t • v) = ∫ (x : ℝ), (tube j v).indicator G (y + x • v) ∂volume
    rw [intervalIntegral.integral_of_le (by norm_num), ← integral_Icc_eq_integral_Ioc, ← integral_indicator measurableSet_Icc]
    --> ⊢ ∫ (x : ℝ), (Set.Icc (-1) 1).indicator (fun t => G (y + t • v)) x ∂volume = …
    congr 1; ext t
    --> t : ℝ  ⊢ (Set.Icc (-1) 1).indicator (fun t => G (y + t • v)) t = (tube j v).indicator G (y + t • v)
    simp [Set.indicator, tube, hy, hv, c, ← abs_le]
  --> c : ¬∀ (i : ι), |y i| ≤ 1 - |v i|
  · simp [Set.indicator, tube, hy, hv, c]

def I : Sm ι →ₗ[ℝ] ℝ :=
  ⟨⟨fun F => ∫ x in cube ι, F x, fun F G => integral_add (cube_int F.cont) (cube_int G.cont)⟩,
    fun c F => integral_const_mul c F⟩
lemma I_mono {F G : Sm ι} (h : ∀ x ∈ cube ι, F x ≤ G x) : I F ≤ I G :=
  setIntegral_mono_on (cube_int F.cont) (cube_int G.cont) cube_cpt.measurableSet h

lemma I_pd {F : Sm ι} {j} (h : Van j F) : I (pd j F) = 0 := by
  suffices ∀ F : Sm ι, Van j F → 0 ≤ I (pd j F) from
    le_antisymm (by simpa using this (-F) fun x hx => by simp [h x hx]) (this F h)
  intro F h
  --> h✝ : Van j F✝
  change 0 ≤ ∫ x in cube ι, pd j F x
  rw [← tube_single j]
  --> ⊢ 0 ≤ ∫ (x : ι → ℝ) in tube j (Pi.single j 1), ↑((pd j) F) x
  refine fibre (Sm.cont _).measurable (cube_int (Sm.cont _)) (by simp) fun x hx _ => ?_
  --> x : ι → ℝ;  hx : x j = 0;  x✝ : x ∈ cube ι
  --> ⊢ 0 ≤ ∫ (t : ℝ) in -1..1, ↑((pd j) F) (x + t • Pi.single j 1)
  rw [intervalIntegral.integral_eq_sub_of_hasDerivAt (fun t _ => (line F x (Pi.single j 1) t).congr_deriv
    (by simp [Pi.single_apply])) (Continuous.intervalIntegrable (by fun_prop) _ _), h, h] <;> simp [hx]

def Iw (H : Sm ι) : Sm ι →ₗ[ℝ] ℝ := I ∘ₗ LinearMap.mulRight ℝ (sexp (-H))
lemma Iw_I (H) : Iw H F = I (F * sexp (-H)) := rfl
lemma Iw_def (H) : Iw H F = ∫ x in cube ι, F x * exp (-H x) := rfl
lemma Iw_mono {H F G : Sm ι} (h : ∀ x, F x ≤ G x) : Iw H F ≤ Iw H G :=
  I_mono fun x _ => mul_le_mul_of_nonneg_right (h x) (exp_nonneg _)
lemma Iw_nn {H F : Sm ι} (h : ∀ x, 0 ≤ F x) : 0 ≤ Iw H F := map_zero (Iw H) ▸ Iw_mono h
lemma Iw_pos (H : Sm ι) : 0 < Iw H 1 := by
  have : NeZero (volume.restrict (cube ι)) := ⟨by simp [cube, Real.volume_Icc_pi]⟩
  simpa [Iw_def] using integral_exp_pos (cube_int (sexp (-H)).cont)

lemma Iw_deriv (H : Sm ι) (a : ℝ) : HasDerivAt (fun a : ℝ => Iw (H + a • G) F) (-Iw (H + a • G) (F * G)) a := by
  rw [← map_neg]
  --> ⊢ HasDerivAt (fun a => (Iw (H + a • G)) F) ((Iw (H + a • G)) (-(F * G))) a
  let D (a : ℝ) (x) := -(F x * G x) * exp (-(H x + a * G x))
  obtain ⟨C, hC⟩ := ((isCompact_closedBall a 1).prod cube_cpt).exists_bound_of_continuousOn
    (f := fun p => D p.1 p.2) (by fun_prop)
  --> C : ℝ;  hC : ∀ x ∈ Metric.closedBall a 1 ×ˢ cube ι, ‖D x.1 x.2‖ ≤ C
  exact (hasDerivAt_integral_of_dominated_loc_of_deriv_le (F' := D) (bound := fun _ => C)
    (F := fun a x => F x * exp (-(H x + a * G x))) (Metric.closedBall_mem_nhds a one_pos)
    (.of_forall fun _ => by fun_prop) (cube_int (by fun_prop)) (by fun_prop)
    (ae_restrict_of_forall_mem cube_cpt.measurableSet fun x hx a ha => hC (a, x) ⟨ha, hx⟩)
    (cube_int (by fun_prop)) (.of_forall fun x a _ =>
      (((hasDerivAt_mul_const _).const_add _).neg.exp.const_mul _).congr_deriv (by simp [D]; ring))).2

end HS
end
end

section -- A.HS

/-! The Helffer-Sjöstrand covariance bound on a cube. -/
noncomputable section
open MeasureTheory Real Finset
namespace HS
variable {ι : Type} [Fintype ι] [DecidableEq ι] {H : Sm ι} {V : ι → Sm ι} {Q : ι → ι → ℝ}

def dl (H : Sm ι) (i : ι) (F : Sm ι) := pd i H * F - pd i F
def dv (H : Sm ι) (V : ι → Sm ι) := ∑ i, dl H i (V i)
def Cl (V : ι → Sm ι) := (∀ i, Van i (V i)) ∧ ∀ i j, pd i (V j) = pd j (V i)
lemma Cl.zero : Cl (0 : ι → Sm ι) := by simp [Cl, Van]
lemma Cl.add {W} (h : Cl V) (k : Cl W) : Cl (V + W) :=
  ⟨fun i x hx => by simp [h.1 i x hx, k.1 i x hx], fun i j => by simp [h.2 i j, k.2 i j]⟩
def Hess (Q : ι → ι → ℝ) (H : Sm ι) := ∀ i j, pd j (pd i H) = Q i j • 1
def qf (Q : ι → ι → ℝ) (x y : ι → ℝ) := ∑ j, ∑ i, Q i j * (x i * y j)

lemma adj {F G : Sm ι} {i} (h : Van i (F * G)) : Iw H (dl H i F * G) = Iw H (F * pd i G) := by
  rw [eq_comm, ← sub_eq_zero, Iw_I, Iw_I, ← map_sub,
    ← I_pd (F := F * G * sexp (-H)) (j := i) fun x hx => by rw [ev_mul, h x hx, zero_mul]]
  --> ⊢ I (F * (pd i) G * sexp (-H) - dl H i F * G * sexp (-H)) = I ((pd i) (F * G * sexp (-H)))
  congr 1; simp [dl]; /-> ⊢ F * (pd i) G * sexp (-H) - ((pd i) H * F - (pd i) F) * G * sexp (-H) = -(F * G * (sexp (-H) * (pd i) H)) + sexp (-H) * (F * (pd i) G + G * (pd i) F) -/ ring
lemma dv_adj (h : ∀ i, Van i (V i)) (G) : Iw H (dv H V * G) = ∑ i, Iw H (V i * pd i G) := by
  rw [dv, sum_mul, map_sum]
  --> ⊢ ∑ x, (Iw H) (dl H x (V x) * G) = ∑ i, (Iw H) (V i * (pd i) G)
  exact sum_congr rfl fun i _ => adj fun x hx => by simp [h i x hx]

lemma bochner (hH : Hess Q H) (h : Cl V) (w : ι → ℝ) : Iw H (dv H (fun j => w j • V j) * dv H V) =
    ∑ j, w j * ∑ i, Iw H (pd i (V j) ^ 2) + Iw H (∑ j, ∑ i, Q i j • (V i * w j • V j)) := by
  rw [dv_adj fun i x hx => by simp [h.1 i x hx]]
  --> ⊢ ∑ i, (Iw H) (w i • V i * (pd i) (dv H V)) = …
  simp only [dv, map_sum, mul_sum, ← sum_add_distrib]
  --> ⊢ ∑ x, ∑ x_1, (Iw H) (w x • V x * (pd x) (dl H x_1 (V x_1))) = ∑ x, ∑ x_1, (w x * (Iw H) ((pd x_1) (V x) ^ 2) + (Iw H) (Q x_1 x • (V x_1 * w x • V x)))
  refine sum_congr rfl fun j _ => sum_congr rfl fun i _ => ?_
  --> j : ι;  x✝¹ : j ∈ univ;  i : ι;  x✝ : i ∈ univ
  --> ⊢ (Iw H) (w j • V j * (pd j) (dl H i (V i))) = w j * (Iw H) ((pd i) (V j) ^ 2) + (Iw H) (Q i j • (V i * w j • V j))
  have := adj (H := H) (F := pd j (V i)) (G := V j) (i := i) fun x hx => by
    --> x : ι → ℝ;  hx : |x i| = 1  ⊢ ↑((pd j) (V i) * V j) x = 0
    obtain rfl | e := eq_or_ne i j
    --> ⊢ ↑((pd i) (V i) * V i) x = 0
    · simp [h.1 i x hx]
    --> e : i ≠ j
    · simp [(h.1 i).pd e x hx]
  --> this : (Iw H) (dl H i ((pd j) (V i)) * V j) = (Iw H) ((pd j) (V i) * (pd i) (V j))
  rw [h.2 i j] at this ⊢
  --> this : (Iw H) (dl H i ((pd j) (V i)) * V j) = (Iw H) ((pd j) (V i) * (pd j) (V i))
  --> ⊢ … = w j * (Iw H) ((pd j) (V i) ^ 2) + (Iw H) (Q i j • (V i * w j • V j))
  rw [sq, ← this, ← smul_eq_mul (w j), ← map_smul, ← map_add]
  --> ⊢ … = (Iw H) (w j • (dl H i ((pd j) (V i)) * V j) + Q i j • (V i * w j • V j))
  congr 1; ext x; simp [dl, hH i j, pd_comm _ i j]; /-> x : ι → ℝ  ⊢ w j * (↑(V j) x * (↑((pd i) H) x * ↑((pd j) (V i)) x + Q i j * ↑(V i) x - ↑((pd j) ((pd i) (V i))) x)) = w j * ((↑((pd i) H) x * ↑((pd j) (V i)) x - ↑((pd j) ((pd i) (V i))) x) * ↑(V j) x) + Q i j * (w j * (↑(V i) x * ↑(V j) x)) -/ ring

def N2 (F : Sm ι) := I (F ^ 2)
lemma N2_nn (F : Sm ι) : 0 ≤ N2 F := integral_nonneg fun x => sq_nonneg (F x)
lemma N2_le {K : Sm ι} (F G : Sm ι) (c : ℝ) (h : K = F + c • G) : N2 K ≤ 2 * N2 F + 2 * c ^ 2 * N2 G := by
  refine (I_mono (G := (2 : ℝ) • F ^ 2 + (2 * c ^ 2) • G ^ 2) fun x _ => ?_).trans (by simp [N2])
  --> x : ι → ℝ;  x✝ : x ∈ cube ι  ⊢ ↑(K ^ 2) x ≤ ↑(2 • F ^ 2 + (2 * c ^ 2) • G ^ 2) x
  simp [h]; /-> ⊢ (↑F x + c * ↑G x) ^ 2 ≤ 2 * ↑F x ^ 2 + 2 * c ^ 2 * ↑G x ^ 2 -/ nlinarith [sq_nonneg (F x - c * G x)]
lemma Sm.bdd (F : Sm ι) : ∃ C > 0, ∀ x ∈ cube ι, |F x| ≤ C := by
  simpa using (cube_cpt.image F.cont).isBounded.exists_pos_norm_le

lemma compar (H : Sm ι) : ∃ C > 0, ∀ s ∈ Set.Icc (0 : ℝ) 1, ∀ F,
    N2 F ≤ C * Iw (s • H) (F ^ 2) ∧ Iw (s • H) (F ^ 2) ≤ C * N2 F := by
  obtain ⟨C, C0, h⟩ := H.bdd
  --> C : ℝ;  C0 : C > 0;  h : ∀ x ∈ cube ι, |↑H x| ≤ C
  refine ⟨exp C, exp_pos _, fun s hs F => ?_⟩
  --> s : ℝ;  hs : s ∈ Set.Icc 0 1;  F : Sm ι
  --> ⊢ N2 F ≤ rexp C * (Iw (s • H)) (F ^ 2) ∧ (Iw (s • H)) (F ^ 2) ≤ rexp C * N2 F
  simp only [N2, Iw_I, ← smul_eq_mul (exp C), ← map_smul]
  --> ⊢ I (F ^ 2) ≤ I (rexp C • (F ^ 2 * sexp (-(s • H)))) ∧ I (F ^ 2 * sexp (-(s • H))) ≤ I (rexp C • F ^ 2)
  constructor <;> refine I_mono fun x hx => ?_ <;> have := abs_le.1 (h x hx) <;> simp
  --> x : ι → ℝ;  hx : x ∈ cube ι;  this : -C ≤ ↑H x ∧ ↑H x ≤ C
  --> ⊢ ↑F x ^ 2 ≤ rexp C * (↑F x ^ 2 * rexp (-(s * ↑H x)))
  · rw [mul_left_comm, ← exp_add]
    --> ⊢ ↑F x ^ 2 ≤ ↑F x ^ 2 * rexp (C + -(s * ↑H x))
    exact le_mul_of_one_le_right (sq_nonneg _) (one_le_exp (by nlinarith [hs.1, hs.2]))
  --> x : ι → ℝ;  hx : x ∈ cube ι;  this : -C ≤ ↑H x ∧ ↑H x ≤ C
  --> ⊢ ↑F x ^ 2 * rexp (-(s * ↑H x)) ≤ rexp C * ↑F x ^ 2
  · rw [mul_comm]; gcongr; /-> ⊢ -(s * ↑H x) ≤ C -/ nlinarith [hs.1, hs.2]

lemma poincare {F : Sm ι} {j} (h : Van j F) : N2 F ≤ 4 * N2 (pd j F) := by
  have := I_mono (F := F ^ 2) (G := (4 : ℝ) • pd j F ^ 2 + (2 : ℝ) • pd j (X j * F * F)) fun x hx => by
    --> x : ι → ℝ;  hx : x ∈ cube ι  ⊢ ↑(F ^ 2) x ≤ ↑(4 • (pd j) F ^ 2 + 2 • (pd j) (X j * F * F)) x
    have := (sq_le_one_iff_abs_le_one _).2 (mem_cube.1 hx j)
    --> this : x j ^ 2 ≤ 1
    simp; /-> ⊢ ↑F x ^ 2 ≤ 4 * ↑((pd j) F) x ^ 2 + (2 * (x j * ↑F x * ↑((pd j) F) x) + 2 * (↑F x * (x j * ↑((pd j) F) x + ↑F x))) -/ nlinarith [sq_nonneg (F x + 2 * x j * pd j F x), sq_nonneg (pd j F x)]
  --> this : I (F ^ 2) ≤ I (4 • (pd j) F ^ 2 + 2 • (pd j) (X j * F * F))
  rwa [map_add, map_smul, map_smul, I_pd fun x hx => by simp [h x hx], smul_zero, add_zero] at this

lemma apriori (hH : Hess Q H) (hQ : ∀ x, 0 ≤ qf Q x x) (a b : ι → Sm ι) : ∃ C > 0, ∀ s ∈ Set.Icc (0 : ℝ) 1,
    ∀ V (c : ℝ), Cl V → N2 (∑ i, (a i * V i + b i * pd i (V i))) ≤ C * N2 (dv (s • H) V + c • 1) := by
  obtain ⟨C, C0, hC⟩ := compar H
  --> C : ℝ;  C0 : C > 0
  --> hC : ∀ s ∈ Set.Icc 0 1, ∀ (F : Sm ι), N2 F ≤ C * (Iw (s • H)) (F ^ 2) ∧ (Iw (s • H)) (F ^ 2) ≤ C * N2 F
  obtain ⟨D, D0, hD⟩ := Sm.bdd (∑ i, a i ^ 2 + ∑ i, b i ^ 2)
  --> D : ℝ;  D0 : D > 0;  hD : ∀ x ∈ cube ι, |↑(∑ i, a i ^ 2 + ∑ i, b i ^ 2) x| ≤ D
  refine ⟨D * 5 * C * C, by positivity, fun s hs V c h => ?_⟩
  --> s : ℝ;  hs : s ∈ Set.Icc 0 1;  V : ι → Sm ι;  c : ℝ;  h : Cl V
  --> ⊢ N2 (∑ i, (a i * V i + b i * (pd i) (V i))) ≤ D * 5 * C * C * N2 (dv (s • H) V + c • 1)
  have h1 := I_mono (F := (∑ i, (a i * V i + b i * pd i (V i))) ^ 2) (G := D • (∑ i, V i ^ 2 + ∑ i, pd i (V i) ^ 2)) fun x hx => by
    --> x : ι → ℝ;  hx : x ∈ cube ι
    --> ⊢ ↑((∑ i, (a i * V i + b i * (pd i) (V i))) ^ 2) x ≤ ↑(D • (∑ i, V i ^ 2 + ∑ i, (pd i) (V i) ^ 2)) x
    have := sum_mul_sq_le_sq_mul_sq univ (Sum.elim (a · x) (b · x)) (Sum.elim (V · x) fun i => pd i (V i) x)
    --> this : (∑ i, Sum.elim (fun x_1 => ↑(a x_1) x) (fun x_1 => ↑(b x_1) x) i * Sum.elim (fun x_1 => ↑(V x_1) x) (fun i => ↑((pd i) (V i)) x) i) ^ 2 ≤ (∑ i, Sum.elim (fun x_1 => ↑(a x_1) x) (fun x_1 => ↑(b x_1) x) i ^ 2) * ∑ i, Sum.elim (fun x_1 => ↑(V x_1) x) (fun i => ↑((pd i) (V i)) x) i ^ 2
    simp [sum_add_distrib, -smul_add] at this ⊢
    --> this : (∑ a₁, ↑(a a₁) x * ↑(V a₁) x + ∑ a₂, ↑(b a₂) x * ↑((pd a₂) (V a₂)) x) ^ 2 ≤ (∑ a₁, ↑(a a₁) x ^ 2 + ∑ a₂, ↑(b a₂) x ^ 2) * (∑ a₁, ↑(V a₁) x ^ 2 + ∑ a₂, ↑((pd a₂) (V a₂)) x ^ 2)
    --> ⊢ (∑ i, ↑(a i) x * ↑(V i) x + ∑ i, ↑(b i) x * ↑((pd i) (V i)) x) ^ 2 ≤ D * (∑ i, ↑(V i) x ^ 2 + ∑ i, ↑((pd i) (V i)) x ^ 2)
    refine this.trans ?_
    --> ⊢ (∑ a₁, ↑(a a₁) x ^ 2 + ∑ a₂, ↑(b a₂) x ^ 2) * (∑ a₁, ↑(V a₁) x ^ 2 + ∑ a₂, ↑((pd a₂) (V a₂)) x ^ 2) ≤ …
    gcongr; /-> ⊢ ∑ a₁, ↑(a a₁) x ^ 2 + ∑ a₂, ↑(b a₂) x ^ 2 ≤ D -/ simpa using le_of_abs_le (hD x hx)
  --> h1 : I ((∑ i, (a i * V i + b i * (pd i) (V i))) ^ 2) ≤ I (D • (∑ i, V i ^ 2 + ∑ i, (pd i) (V i) ^ 2))
  simp only [map_smul, map_add, map_sum, smul_eq_mul, ← N2.eq_1] at h1
  --> h1 : N2 (∑ i, (a i * V i + b i * (pd i) (V i))) ≤ D * (∑ x, N2 (V x) + ∑ x, N2 ((pd x) (V x)))
  have h2 := bochner (H := s • H) (Q := s • Q) (fun i j => by simp [hH i j, smul_smul]) h 1
  --> h2 : (Iw (s • H)) ((dv (s • H) fun j => 1 j • V j) * dv (s • H) V) = ∑ j, 1 j * ∑ i, (Iw (s • H)) ((pd i) (V j) ^ 2) + (Iw (s • H)) (∑ j, ∑ i, (s • Q) i j • (V i * 1 j • V j))
  simp only [Pi.one_apply, one_smul, one_mul, ← sq] at h2
  --> h2 : (Iw (s • H)) ((dv (s • H) fun j => V j) ^ 2) = ∑ x, ∑ i, (Iw (s • H)) ((pd i) (V x) ^ 2) + (Iw (s • H)) (∑ x, ∑ x_1, (s • Q) x_1 x • (V x_1 * V x))
  have h3 : ∑ j, Iw (s • H) (pd j (V j) ^ 2) ≤ Iw (s • H) (dv (s • H) V ^ 2) := by
    rw [h2]
    --> ⊢ … ≤ ∑ x, ∑ i, (Iw (s • H)) ((pd i) (V x) ^ 2) + (Iw (s • H)) (∑ x, ∑ x_1, (s • Q) x_1 x • (V x_1 * V x))
    refine le_add_of_le_of_nonneg (sum_le_sum fun j _ => single_le_sum (f := fun i => Iw _ (pd i (V j) ^ 2))
      (fun i _ => Iw_nn fun x => sq_nonneg _) (mem_univ j)) (Iw_nn fun x => ?_)
    --> x : ι → ℝ  ⊢ 0 ≤ ↑(∑ x, ∑ x_1, (s • Q) x_1 x • (V x_1 * V x)) x
    simpa [qf, mul_sum, mul_assoc] using mul_nonneg hs.1 (hQ (V · x))
  have h4 : Iw (s • H) (dv (s • H) V ^ 2 + dv (s • H) V * (2 * c) • 1) ≤ Iw (s • H) ((dv (s • H) V + c • 1) ^ 2) :=
    Iw_mono fun x => by simp; /-> x : ι → ℝ  ⊢ ↑(dv (s • H) V) x ^ 2 + 2 * c * ↑(dv (s • H) V) x ≤ (↑(dv (s • H) V) x + c) ^ 2 -/ nlinarith [sq_nonneg c]
  rw [map_add, dv_adj h.1] at h4
  --> h4 : (Iw (s • H)) (dv (s • H) V ^ 2) + ∑ i, (Iw (s • H)) (V i * (pd i) ((2 * c) • 1)) ≤ …
  simp at h4
  --> h4 : (Iw (s • H)) (dv (s • H) V ^ 2) ≤ (Iw (s • H)) ((dv (s • H) V + c • 1) ^ 2)
  have h5 : ∑ j, N2 (pd j (V j)) ≤ C * (C * N2 (dv (s • H) V + c • 1)) := by
    grw [← (hC s hs _).2, ← h4, ← h3, mul_sum]
    --> ⊢ ∑ j, N2 ((pd j) (V j)) ≤ ∑ i, C * (Iw (s • H)) ((pd i) (V i) ^ 2)
    exact sum_le_sum fun j _ => (hC s hs _).1
  grw [h1, sum_le_sum fun j _ => poincare (h.1 j), ← mul_sum, h5]
  --> ⊢ D * (4 * (C * (C * N2 (dv (s • H) V + c • 1))) + C * (C * N2 (dv (s • H) V + c • 1))) ≤ …
  linarith

def Solv (H : Sm ι) := ∀ F, ∀ e > 0, ∃ (V : _) (c : ℝ), Cl V ∧ N2 (dv H V + c • 1 - F) ≤ e

def wave (k : ι → ℤ) : Sm ι := mk (fun x => ∏ i, cos (k i * π / 2 * (x i + 1))) (by fun_prop)
lemma wave_solv (k : ι → ℤ) : ∃ (V : _) (c : ℝ), Cl V ∧ dv 0 V + c • 1 = wave k := by
  obtain rfl | hk := eq_or_ne k 0
  --> ⊢ ∃ V c, Cl V ∧ dv 0 V + c • 1 = wave 0
  · exact ⟨0, 1, .zero, by ext; /-> x✝ : ι → ℝ  ⊢ ↑(dv 0 0 + 1 • 1) x✝ = ↑(wave 0) x✝ -/ simp [dv, dl, wave]⟩
  --> hk : k ≠ 0
  let m (i) := k i * π / 2
  let P (i) (x : ι → ℝ) := ∏ j ∈ univ.erase i, cos (m j * (x j + 1))
  have hP (i x t) : P i (Function.update x i t) = P i x := prod_congr rfl fun j hj => by simp [ne_of_mem_erase hj]
  have h0 (i x) : wave k x = cos (m i * (x i + 1)) * P i x := (mul_prod_erase univ _ (mem_univ i)).symm
  have d (i) (t : ℝ) := ((hasDerivAt_id' t).add_const 1).const_mul (m i)
  --> d : ∀ (i : ι) (t : ℝ), HasDerivAt (fun y => m i * (y + 1)) (m i * 1) t
  have h1 (i x) := pd_eq (F := wave k) (x := x) (i := i) (by simp [h0 i, hP]) ((d i _).cos.mul_const (P i x))
  --> h1 : ∀ (i : ι) (x : ι → ℝ), ↑((pd i) (wave k)) x = -sin (m i * (x i + 1)) * (m i * 1) * P i x
  have h2 (i x) : pd i (pd i (wave k)) x = -(m i ^ 2 * wave k x) := by
    rw [pd_eq (by simp [h1, hP]) (((d i _).sin.neg.mul_const (m i)).mul_const (P i x)), h0 i]; /-> ⊢ -(cos (m i * (x i + 1)) * (m i * 1)) * m i * P i x = -(m i ^ 2 * (cos (m i * (x i + 1)) * P i x)) -/ ring
  obtain ⟨i, hi : k i ≠ 0⟩ := Function.ne_iff.1 hk
  --> i : ι;  hi : k i ≠ 0
  have : 0 < ∑ i, m i ^ 2 := sum_pos' (fun _ _ => sq_nonneg _) ⟨i, mem_univ _, by positivity⟩
  refine ⟨fun i => (∑ i, m i ^ 2)⁻¹ • pd i (wave k), 0, ⟨fun i x hx => ?_, fun i j => by simp [pd_comm _ i j]⟩, ?_⟩
  --> hi : k i✝ ≠ 0;  x : ι → ℝ;  hx : |x i| = 1
  --> ⊢ ↑((fun i => (∑ i, m i ^ 2)⁻¹ • (pd i) (wave k)) i) x = 0
  · rcases (abs_eq zero_le_one).1 hx with e | e <;> simp [h1, e, m, one_add_one_eq_two]
  --> ⊢ (dv 0 fun i => (∑ i, m i ^ 2)⁻¹ • (pd i) (wave k)) + 0 • 1 = wave k
  · ext x; /-> x : ι → ℝ  ⊢ ↑((dv 0 fun i => (∑ i, m i ^ 2)⁻¹ • (pd i) (wave k)) + 0 • 1) x = ↑(wave k) x -/ simp [dv, dl, h2, ← mul_sum, ← sum_mul, this.ne']

lemma solv_zero : Solv (0 : Sm ι) := by
  let S := Submodule.span ℝ (Set.range (wave (ι := ι)))
  have hS (k) : wave k ∈ S := Submodule.subset_span ⟨k, rfl⟩
  have hm : S * S ≤ S := by
    rw [Submodule.span_mul_span, Submodule.span_le]
    --> ⊢ Set.range wave * Set.range wave ⊆ ↑S
    rintro _ ⟨_, ⟨k, rfl⟩, _, ⟨l, rfl⟩, rfl⟩
    --> k l : ι → ℤ  ⊢ (fun x1 x2 => x1 * x2) (wave k) (wave l) ∈ ↑S
    suffices wave k * wave l = ∑ s : ι → Bool, (∏ i : ι, (1 / 2 : ℝ)) • wave fun i => k i + if s i then l i else -l i by
      --> this : wave k * wave l = ∑ s, (∏ i, 1 / 2) • wave fun i => k i + if s i = true then l i else -l i
      simp only [this]; /-> ⊢ (∑ s, (∏ i, 1 / 2) • wave fun i => k i + if s i = true then l i else -l i) ∈ ↑S -/ exact S.sum_mem fun _ _ => S.smul_mem _ (hS _)
    ext x
    --> x : ι → ℝ
    --> ⊢ ↑(wave k * wave l) x = ↑(∑ s, (∏ i, 1 / 2) • wave fun i => k i + if s i = true then l i else -l i) x
    simp only [ev_mul, ev_sum, ev_smul, wave, ev_mk, ← prod_mul_distrib]
    --> ⊢ ∏ x_1, cos (↑(k x_1) * π / 2 * (x x_1 + 1)) * cos (↑(l x_1) * π / 2 * (x x_1 + 1)) = ∑ i, ∏ x_1, 1 / 2 * cos (↑(k x_1 + if i x_1 = true then l x_1 else -l x_1) * π / 2 * (x x_1 + 1))
    rw [← Fintype.prod_sum fun i (s : Bool) => 1 / 2 * cos ((k i + if s then l i else -l i : ℤ) * π / 2 * (x i + 1))]
    --> ⊢ … = ∏ i, ∑ j, 1 / 2 * cos (↑(k i + if j = true then l i else -l i) * π / 2 * (x i + 1))
    refine prod_congr rfl fun i _ => ?_
    --> i : ι;  x✝ : i ∈ univ  ⊢ cos (↑(k i) * π / 2 * (x i + 1)) * cos (↑(l i) * π / 2 * (x i + 1)) = …
    simp [add_mul, add_div, cos_add, neg_div]; /-> ⊢ … = 2⁻¹ * (cos (↑(k i) * π / 2 * (x i + 1)) * cos (↑(l i) * π / 2 * (x i + 1)) - sin (↑(k i) * π / 2 * (x i + 1)) * sin (↑(l i) * π / 2 * (x i + 1))) + 2⁻¹ * (cos (↑(k i) * π / 2 * (x i + 1)) * cos (↑(l i) * π / 2 * (x i + 1)) + sin (↑(k i) * π / 2 * (x i + 1)) * sin (↑(l i) * π / 2 * (x i + 1))) -/ ring
  let A := S.toSubalgebra (by convert hS 0; ext; simp [wave]) fun x y a b => hm (Submodule.mul_mem_mul a b)
  have := isCompact_iff_compactSpace.1 (cube_cpt (ι := ι))
  --> this : CompactSpace ↑(cube ι)
  have hA : (A.map ((ContinuousMap.compRightAlgHom ℝ ℝ ⟨fun x : cube ι => x.1, by fun_prop⟩).comp toC)).SeparatesPoints := by
    intro x y h
    --> x y : ↑(cube ι);  h : x ≠ y  ⊢ ∃ f ∈ (fun f => ⇑f) '' ↑…, f x ≠ f y
    obtain ⟨i, hi⟩ := Function.ne_iff.1 (Subtype.val_injective.ne h)
    --> i : ι;  hi : ↑x i ≠ ↑y i
    refine ⟨_, ⟨_, ⟨_, hS (Pi.single i 1), rfl⟩, rfl⟩, fun e : wave _ x.1 = wave _ y.1 => hi ?_⟩
    --> e : ↑(wave (Pi.single i 1)) ↑x = ↑(wave (Pi.single i 1)) ↑y  ⊢ ↑x i = ↑y i
    have w (x) : wave (Pi.single i 1) x = cos (π / 2 * (x i + 1)) :=
      (Fintype.prod_eq_single i (by simp +contextual)).trans (by simp)
    have m (x : cube ι) : π / 2 * (x.1 i + 1) ∈ Set.Icc 0 π := by
      have := abs_le.1 (mem_cube.1 x.2 i); /-> this : -1 ≤ ↑x i ∧ ↑x i ≤ 1 -/ constructor <;> nlinarith [pi_pos]
    simpa using injOn_cos (m x) (m y) (by rwa [w, w] at e)
  intro F e he
  --> F : Sm ι;  e : ℝ;  he : e > 0  ⊢ ∃ V c, Cl V ∧ N2 (dv 0 V + c • 1 - F) ≤ e
  obtain ⟨d, d0, hd⟩ := exists_pos_mul_lt he (I (1 : Sm ι))
  --> d : ℝ;  d0 : 0 < d;  hd : I 1 * d < e
  obtain ⟨⟨_, G, hG : G ∈ S, rfl⟩, h⟩ := ContinuousMap.exists_mem_subalgebra_near_continuous_of_separatesPoints _ hA
    (F ·.1) (by fun_prop) _ (sqrt_pos.2 d0)
  --> G : Sm ι;  hG : G ∈ S
  --> h : ∀ (x : ↑(cube ι)), ‖↑⟨↑((ContinuousMap.compRightAlgHom ℝ ℝ { toFun := fun x => ↑x, continuous_toFun := ⋯ }).comp toC) G, ⋯⟩ x - ↑F ↑x‖ < √d
  obtain ⟨V, c, hV, e⟩ : ∃ (V : _) (c : ℝ), Cl V ∧ dv 0 V + c • 1 = G := by
    refine Submodule.span_induction (Set.forall_mem_range.2 wave_solv) ⟨0, 0, .zero, by simp [dv, dl]⟩ ?_ ?_ hG
    --> ⊢ ∀ (x y : Sm ι), x ∈ Submodule.span ℝ (Set.range wave) → y ∈ Submodule.span ℝ (Set.range wave) → (∃ V c, Cl V ∧ dv 0 V + c • 1 = x) → (∃ V c, Cl V ∧ dv 0 V + c • 1 = y) → ∃ V c, Cl V ∧ dv 0 V + c • 1 = x + y
    · rintro _ _ - - ⟨V, c, h, rfl⟩ ⟨W, d, k, rfl⟩
      --> d0 : 0 < d✝;  hd : I 1 * d✝ < e
      --> h✝ : ∀ (x : ↑(cube ι)), ‖↑⟨↑((ContinuousMap.compRightAlgHom ℝ ℝ { toFun := fun x => ↑x, continuous_toFun := ⋯ }).comp toC) G, ⋯⟩ x - ↑F ↑x‖ < √d✝
      --> V : ι → Sm ι;  c : ℝ;  h : Cl V;  W : ι → Sm ι;  k : Cl W
      --> ⊢ ∃ V_1 c_1, Cl V_1 ∧ dv 0 V_1 + c_1 • 1 = dv 0 V + c • 1 + (dv 0 W + d • 1)
      exact ⟨V + W, c + d, h.add k, by simp [dv, dl, sum_add_distrib]; /-> ⊢ -∑ x, (pd x) (W x) + -∑ x, (pd x) (V x) + (c + d) • 1 = -∑ x, (pd x) (V x) + c • 1 + (-∑ x, (pd x) (W x) + d • 1) -/ module⟩
    --> ⊢ ∀ (a : ℝ), ∀ x ∈ Submodule.span ℝ (Set.range wave), (∃ V c, Cl V ∧ dv 0 V + c • 1 = x) → ∃ V c, Cl V ∧ dv 0 V + c • 1 = a • x
    · rintro a _ - ⟨V, c, h, rfl⟩
      --> a : ℝ;  V : ι → Sm ι;  c : ℝ;  h : Cl V
      --> ⊢ ∃ V_1 c_1, Cl V_1 ∧ dv 0 V_1 + c_1 • 1 = a • (dv 0 V + c • 1)
      exact ⟨a • V, a * c, ⟨fun i x hx => by simp [h.1 i x hx], fun i j => by simp [h.2 i j]⟩, by simp [dv, dl, smul_sum, smul_smul]⟩
  --> he : e✝ > 0;  hd : I 1 * d < e✝;  V : ι → Sm ι;  c : ℝ;  hV : Cl V;  e : dv 0 V + c • 1 = G
  --> ⊢ ∃ V c, Cl V ∧ N2 (dv 0 V + c • 1 - F) ≤ e✝
  refine ⟨V, c, hV, (I_mono (G := d • 1) fun x hx => ?_).trans (by simp; /-> ⊢ d * I 1 ≤ e✝ -/ linarith)⟩
  --> x : ι → ℝ;  hx : x ∈ cube ι  ⊢ ↑((dv 0 V + c • 1 - F) ^ 2) x ≤ ↑(d • 1) x
  rw [e, ev_smul, ev_one, mul_one]
  --> ⊢ ↑((G - F) ^ 2) x ≤ d
  exact (Real.sq_lt.2 (abs_lt.1 (h ⟨x, hx⟩))).le

lemma solv (hH : Hess Q H) (hQ : ∀ x, 0 ≤ qf Q x x) : Solv H := by
  obtain ⟨C, C0, hC⟩ := apriori hH hQ (pd · H) 0
  --> C : ℝ;  C0 : C > 0
  --> hC : ∀ s ∈ Set.Icc 0 1, ∀ (V : ι → Sm ι) (c : ℝ), Cl V → N2 (∑ i, ((pd i) H * V i + 0 i * (pd i) (V i))) ≤ C * N2 (dv (s • H) V + c • 1)
  have step (s d : ℝ) (hs : s ∈ Set.Icc 0 1) (hd : d ^ 2 * C ≤ 1 / 8) (h : Solv (s • H)) : Solv ((s + d) • H) := by
    intro F e he
    --> F : Sm ι;  e : ℝ;  he : e > 0  ⊢ ∃ V c, Cl V ∧ N2 (dv ((s + d) • H) V + c • 1 - F) ≤ e
    have (k : ℕ) : ∃ (V : _) (c : ℝ), Cl V ∧ N2 (dv ((s + d) • H) V + c • 1 - F) ≤ (1 / 2) ^ k * N2 F + e / 2 := by
      induction' k with k ih
      --> ⊢ ∃ V c, Cl V ∧ N2 (dv ((s + d) • H) V + c • 1 - F) ≤ (1 / 2) ^ 0 * N2 F + e / 2
      · exact ⟨0, 0, .zero, by simp [dv, dl, N2]; /-> ⊢ 0 ≤ e / 2 -/ linarith⟩
      --> ih : ∃ V c, Cl V ∧ N2 (dv ((s + d) • H) V + c • 1 - F) ≤ (1 / 2) ^ k * N2 F + e / 2
      --> ⊢ ∃ V c, Cl V ∧ N2 (dv ((s + d) • H) V + c • 1 - F) ≤ (1 / 2) ^ (k + 1) * N2 F + e / 2
      obtain ⟨V, c, hV, h1⟩ := ih
      --> V : ι → Sm ι;  c : ℝ;  hV : Cl V
      --> h1 : N2 (dv ((s + d) • H) V + c • 1 - F) ≤ (1 / 2) ^ k * N2 F + e / 2
      set G := dv ((s + d) • H) V + c • 1 - F
      obtain ⟨W, b, hW, h2⟩ := h (-G) (e / 10) (by positivity)
      --> W : ι → Sm ι;  b : ℝ;  hW : Cl W;  h2 : N2 (dv (s • H) W + b • 1 - -G) ≤ e / 10
      refine ⟨V + W, c + b, hV.add hW, ?_⟩
      --> ⊢ N2 (dv ((s + d) • H) (V + W) + (c + b) • 1 - F) ≤ (1 / 2) ^ (k + 1) * N2 F + e / 2
      grw [N2_le (dv (s • H) W + b • 1 - -G) _ d, hC s hs W b hW, ← mul_assoc, mul_assoc 2, hd, h2,
        N2_le (dv (s • H) W + b • 1 - -G) G (-1) (by simp), h2, h1, pow_succ _ k]
      --> ⊢ 2 * (e / 10) + 2 * (1 / 8) * (2 * (e / 10) + 2 * (-1) ^ 2 * ((1 / 2) ^ k * N2 F + e / 2)) ≤ (1 / 2) ^ k * (1 / 2) * N2 F + e / 2
      · linarith
      --> ⊢ 0 ≤ N2 (dv (s • H) W + b • 1)
      · exact N2_nn _
      --> ⊢ … - F = dv (s • H) W + b • 1 - -G + d • ∑ i, ((pd i) H * W i + 0 i * (pd i) (W i))
      · ext x; simp [G, dv, dl, mul_add, add_mul, sum_add_distrib, mul_sum, mul_assoc]; /-> x : ι → ℝ  ⊢ (long) -/ ring
    --> this : ∀ (k : ℕ), ∃ V c, Cl V ∧ N2 (dv ((s + d) • H) V + c • 1 - F) ≤ (1 / 2) ^ k * N2 F + e / 2
    obtain ⟨d, d0, hd⟩ := exists_pos_mul_lt (half_pos he) (N2 F)
    --> hd✝ : d✝ ^ 2 * C ≤ 1 / 8
    --> this : ∀ (k : ℕ), ∃ V c, Cl V ∧ N2 (dv ((s + d✝) • H) V + c • 1 - F) ≤ (1 / 2) ^ k * N2 F + e / 2
    --> d0 : 0 < d;  hd : N2 F * d < e / 2  ⊢ ∃ V c, Cl V ∧ N2 (dv ((s + d✝) • H) V + c • 1 - F) ≤ e
    obtain ⟨k, hk⟩ := exists_pow_lt_of_lt_one d0 one_half_lt_one
    --> k : ℕ;  hk : (1 / 2) ^ k < d
    obtain ⟨V, c, hV, h⟩ := this k
    --> V : ι → Sm ι;  c : ℝ;  hV : Cl V
    --> h : N2 (dv ((s + d✝) • H) V + c • 1 - F) ≤ (1 / 2) ^ k * N2 F + e / 2
    exact ⟨V, c, hV, by nlinarith [N2_nn F]⟩
  obtain ⟨n, hn⟩ := exists_nat_gt (8 * C + 1)
  --> n : ℕ;  hn : 8 * C + 1 < ↑n
  have n0 : (0 : ℝ) < n := by linarith
  have (k : ℕ) (hk : k ≤ n) : Solv ((k / n : ℝ) • H) := by
    induction' k with k ih
    --> hk : 0 ≤ n  ⊢ Solv ((↑0 / ↑n) • H)
    · simpa using solv_zero
    --> ih : k ≤ n → Solv ((↑k / ↑n) • H);  hk : k + 1 ≤ n  ⊢ Solv ((↑(k + 1) / ↑n) • H)
    rw [Nat.cast_succ, add_div]
    --> ⊢ Solv ((↑k / ↑n + 1 / ↑n) • H)
    exact step _ _ ⟨by positivity, (div_le_one n0).2 (by norm_cast; omega)⟩ (by field_simp; nlinarith) (ih (by omega))
  simpa [n0.ne'] using this n le_rfl

def lin (b : ι → ℝ) : Sm ι := ∑ i, b i • X i
def ham (Q : ι → ι → ℝ) (b : ι → ℝ) : Sm ι := (2⁻¹ : ℝ) • ∑ j, ∑ i, Q i j • (X i * X j) + lin b
@[simp] lemma pd_lin (b : ι → ℝ) (i) : pd i (lin b) = b i • 1 := by simp [lin]
lemma ev_ham (b x) : ham Q b x = 2⁻¹ * qf Q x x + b ⬝ᵥ x := by simp [ham, lin, qf, dotProduct]
lemma ham_hess (hs : ∀ i j, Q i j = Q j i) (b) : Hess Q (ham Q b) := fun i j => by
  --> ⊢ (pd j) ((pd i) (ham Q b)) = Q i j • 1
  simp [ham, sum_add_distrib, hs j i]; /-> ⊢ 2⁻¹ • Q i j • 1 + 2⁻¹ • Q i j • 1 = Q i j • 1 -/ module

def Hardy (Q : ι → ι → ℝ) (j : ι) (p : (ι → ℝ) → ℝ) := IntegrableOn p (cube ι) ∧
  ∀ b F, Van j F → ∫ x in cube ι, p x * (F x ^ 2 * exp (-ham Q b x)) ≤ ∑ i, Iw (ham Q b) (pd i F ^ 2)

structure Setup (Q : ι → ι → ℝ) (f g : ι → ℝ) (D : ℝ) : Prop where
  sy : ∀ i j, Q i j = Q j i
  ps : ∀ x, 0 ≤ qf Q x x
  co : ∃ (p : ι → (ι → ℝ) → ℝ) (w : ι → ℝ), (∀ j, 0 ≤ w j) ∧ (∀ j, Hardy Q j (p j)) ∧ ∀ x ∈ cube ι, ∀ V : ι → ℝ,
    ∑ i, g i * V i + ∑ i, f i * (w i * V i) ≤ ∑ j, w j * (p j x * V j ^ 2) + qf Q V (fun j => w j * V j) + D

lemma cov_le {f g D} (S : Setup Q f g D) (b) (m n : ℝ) (hn : Iw (ham Q b) (lin g - n • 1) = 0) :
    Iw (ham Q b) ((lin f - m • 1) * (lin g - n • 1)) ≤ D * Iw (ham Q b) 1 := by
  obtain ⟨p, w, w0, hp, co⟩ := S.co
  --> p : ι → (ι → ℝ) → ℝ;  w : ι → ℝ;  w0 : ∀ (j : ι), 0 ≤ w j;  hp : ∀ (j : ι), Hardy Q j (p j)
  --> co : ∀ x ∈ cube ι, ∀ (V : ι → ℝ), ∑ i, g i * V i + ∑ i, f i * (w i * V i) ≤ (∑ j, w j * (p j x * V j ^ 2) + qf Q V fun j => w j * V j) + D
  have hH := ham_hess S.sy b
  --> hH : Hess Q (ham Q b)
  set H := ham Q b
  --> ⊢ (Iw H) ((lin f - m • 1) * (lin g - n • 1)) ≤ D * (Iw H) 1
  set F := lin f - m • 1
  --> ⊢ (Iw H) (F * (lin g - n • 1)) ≤ D * (Iw H) 1
  set G := lin g - n • 1
  --> ⊢ (Iw H) (F * G) ≤ D * (Iw H) 1
  obtain ⟨C, C0, hC⟩ := apriori hH S.ps (fun i => w i • pd i H) fun i => -w i • 1
  --> C : ℝ;  C0 : C > 0
  --> hC : ∀ s ∈ Set.Icc 0 1, ∀ (V : ι → Sm ι) (c : ℝ), Cl V → N2 (∑ i, (w i • (pd i) H * V i + -w i • 1 * (pd i) (V i))) ≤ C * N2 (dv (s • H) V + c • 1)
  obtain ⟨K, K0, hK⟩ := compar H
  --> K : ℝ;  K0 : K > 0
  --> hK : ∀ s ∈ Set.Icc 0 1, ∀ (F : Sm ι), N2 F ≤ K * (Iw (s • H)) (F ^ 2) ∧ (Iw (s • H)) (F ^ 2) ≤ K * N2 F
  specialize hC 1 (by simp); specialize hK 1 (by simp)
  --> hC : ∀ (V : ι → Sm ι) (c : ℝ), Cl V → … ≤ C * N2 (dv (1 • H) V + c • 1)
  --> hK : ∀ (F : Sm ι), N2 F ≤ K * (Iw (1 • H)) (F ^ 2) ∧ (Iw (1 • H)) (F ^ 2) ≤ K * N2 F
  rw [one_smul] at hC hK
  --> hC : ∀ (V : ι → Sm ι) (c : ℝ), Cl V → … ≤ C * N2 (dv H V + c • 1)
  --> hK : ∀ (F : Sm ι), N2 F ≤ K * (Iw H) (F ^ 2) ∧ (Iw H) (F ^ 2) ≤ K * N2 F
  refine le_of_forall_pos_le_add fun e he => ?_
  --> e : ℝ;  he : 0 < e  ⊢ (Iw H) (F * G) ≤ D * (Iw H) 1 + e
  obtain ⟨d, d0, hd⟩ := exists_pos_mul_lt he (K + K * (2 * (C * (2 + 2 * N2 F)) + 2 * N2 G))
  --> d : ℝ;  d0 : 0 < d;  hd : (K + K * (2 * (C * (2 + 2 * N2 F)) + 2 * N2 G)) * d < e
  obtain ⟨V, c, hV, h⟩ := solv hH S.ps F (min 1 (d ^ 2)) (by positivity)
  --> V : ι → Sm ι;  c : ℝ;  hV : Cl V;  h : N2 (dv H V + c • 1 - F) ≤ min 1 (d ^ 2)
  rw [le_min_iff] at h
  --> h : N2 (dv H V + c • 1 - F) ≤ 1 ∧ N2 (dv H V + c • 1 - F) ≤ d ^ 2
  set E := dv H V + c • 1 - F
  have h1 := bochner hH hV w
  --> h1 : (Iw H) ((dv H fun j => w j • V j) * dv H V) = ∑ j, w j * ∑ i, (Iw H) ((pd i) (V j) ^ 2) + (Iw H) (∑ j, ∑ i, Q i j • (V i * w j • V j))
  have h2 := dv_adj (H := H) (V := fun j => w j • V j) (fun i x hx => by simp [hV.1 i x hx]) (F - c • 1)
  --> h2 : (Iw H) ((dv H fun j => w j • V j) * (F - c • 1)) = ∑ i, (Iw H) (w i • V i * (pd i) (F - c • 1))
  have h3 := dv_adj (H := H) hV.1 G
  --> h3 : (Iw H) (dv H V * G) = ∑ i, (Iw H) (V i * (pd i) G)
  set Y := dv H fun j => w j • V j
  have h4 : N2 Y ≤ C * N2 (dv H V + c • 1) := by
    convert hC V c hV using 2; /-> ⊢ Y = ∑ i, (w i • (pd i) H * V i + -w i • 1 * (pd i) (V i)) -/ simp [Y, dv, dl, sub_eq_add_neg]
  have h5 : Iw H (Y * dv H V - Y * (F - c • 1) - dv H V * G + F * G - c • G) ≤ e := by
    refine (Iw_mono (G := d⁻¹ • E ^ 2 + d • (Y - G) ^ 2) fun x => ?_).trans ?_
    --> x : ι → ℝ
    --> ⊢ ↑(Y * dv H V - Y * (F - c • 1) - dv H V * G + F * G - c • G) x ≤ ↑(d⁻¹ • E ^ 2 + d • (Y - G) ^ 2) x
    · have (a b : ℝ) : a * b ≤ d⁻¹ * a ^ 2 + d * b ^ 2 := by
        field_simp; /-> ⊢ a * b * d ≤ a ^ 2 + b ^ 2 * d ^ 2 -/ nlinarith only [sq_nonneg (2 * a - d * b), sq_nonneg (d * b)]
      refine le_trans ?_ (this _ _)
      --> ⊢ ↑(Y * dv H V - Y * (F - c • 1) - dv H V * G + F * G - c • G) x ≤ ↑E x * ↑(Y - G) x
      change _ ≤ E x * (Y x - G x)
      --> ⊢ ↑(Y * dv H V - Y * (F - c • 1) - dv H V * G + F * G - c • G) x ≤ ↑E x * (↑Y x - ↑G x)
      simp [E]; /-> ⊢ ↑Y x * ↑(dv H V) x - ↑Y x * (↑F x - c) - ↑(dv H V) x * ↑G x + ↑F x * ↑G x ≤ (↑(dv H V) x + c - ↑F x) * (↑Y x - ↑G x) + c * ↑G x -/ linarith only
    --> ⊢ (Iw H) (d⁻¹ • E ^ 2 + d • (Y - G) ^ 2) ≤ e
    simp only [map_add, map_smul, smul_eq_mul]
    --> ⊢ d⁻¹ * (Iw H) (E ^ 2) + d * (Iw H) ((Y - G) ^ 2) ≤ e
    grw [(hK _).2, (hK _).2, h.2, N2_le Y G (-1) (by module), h4, N2_le (K := _ + _) E F 1 (by simp [E]), h.1, ← hd]
    --> ⊢ d⁻¹ * (K * d ^ 2) + d * (K * (2 * (C * (2 * 1 + 2 * 1 ^ 2 * N2 F)) + 2 * (-1) ^ 2 * N2 G)) ≤ (K + K * (2 * (C * (2 + 2 * N2 F)) + 2 * N2 G)) * d
    field_simp; /-> ⊢ 1 + 2 * (2 * C * (1 + N2 F) + N2 G) ≤ 1 + 2 * (2 * C * (1 + N2 F) + N2 G) -/ linarith only
  have it (j) : IntegrableOn (fun x => w j * (p j x * (V j x ^ 2 * exp (-H x)))) (cube ι) :=
    ((hp j).1.mul_continuousOn (by fun_prop) cube_cpt).const_mul _
  have h6 : Iw H (∑ i, V i * pd i G + ∑ i, w i • V i * pd i (F - c • 1) - ∑ j, ∑ i, Q i j • (V i * w j • V j) - D • 1) ≤
      ∑ j, w j * ∑ i, Iw H (pd i (V j) ^ 2) := by
    refine le_trans ?_ (sum_le_sum fun j _ => mul_le_mul_of_nonneg_left ((hp j).2 b _ (hV.1 j)) (w0 j))
    --> ⊢ … ≤ ∑ i, w i * ∫ (x : ι → ℝ) in cube ι, p i x * (↑(V i) x ^ 2 * rexp (-↑(ham Q b) x))
    simp only [← integral_const_mul]
    --> ⊢ … ≤ ∑ x, ∫ (a : ι → ℝ) in cube ι, w x * (p x a * (↑(V x) a ^ 2 * rexp (-↑(ham Q b) a)))
    rw [← integral_finset_sum _ fun j _ => it j]
    --> ⊢ … ≤ ∫ (a : ι → ℝ) in cube ι, ∑ i, w i * (p i a * (↑(V i) a ^ 2 * rexp (-↑H a)))
    refine setIntegral_mono_on (cube_int (Sm.cont _)) (integrable_finset_sum _ fun j _ => it j) cube_cpt.measurableSet fun x hx => ?_
    --> x : ι → ℝ;  hx : x ∈ cube ι
    --> ⊢ ↑((LinearMap.mulRight ℝ (sexp (-H))) …) x ≤ ∑ i, w i * (p i x * (↑(V i) x ^ 2 * rexp (-↑H x)))
    have := co x hx (V · x)
    --> this : ∑ i, g i * ↑(V i) x + ∑ i, f i * (w i * ↑(V i) x) ≤ (∑ j, w j * (p j x * ↑(V j) x ^ 2) + qf Q (fun x_1 => ↑(V x_1) x) fun j => w j * ↑(V j) x) + D
    simp [F, G, qf, ← mul_assoc, ← sum_mul, exp_pos] at this ⊢
    --> this : ∑ i, g i * ↑(V i) x + ∑ x_1, f x_1 * w x_1 * ↑(V x_1) x ≤ ∑ x_1, w x_1 * p x_1 x * ↑(V x_1) x ^ 2 + ∑ x_1, (∑ i, Q i x_1 * ↑(V i) x) * w x_1 * ↑(V x_1) x + D
    --> ⊢ ∑ i, g i * ↑(V i) x + ∑ i, f i * w i * ↑(V i) x ≤ ∑ i, w i * p i x * ↑(V i) x ^ 2 + D + ∑ x_1, (∑ i, Q i x_1 * w x_1 * ↑(V i) x) * ↑(V x_1) x
    simp only [mul_right_comm (Q _ _) (w _), sum_mul] at this ⊢
    --> this : … ≤ … + ∑ x_1, ∑ i, Q i x_1 * ↑(V i) x * w x_1 * ↑(V x_1) x + D
    --> ⊢ … ≤ ∑ i, w i * p i x * ↑(V i) x ^ 2 + D + ∑ x_1, ∑ i, Q i x_1 * ↑(V i) x * w x_1 * ↑(V x_1) x
    linarith only [this]
  simp only [(Iw H).map_sub, map_add, (Iw H).map_smul, map_sum, hn, smul_eq_mul] at h1 h5 h6
  --> h1 : (Iw H) (Y * dv H V) = … + ∑ x, ∑ x_1, Q x_1 x * (Iw H) (V x_1 * w x • V x)
  --> h5 : (Iw H) (Y * dv H V) - (Iw H) (Y * (F - c • 1)) - (Iw H) (dv H V * G) + (Iw H) (F * G) - c * 0 ≤ e
  --> h6 : ∑ x, (Iw H) (V x * (pd x) G) + ∑ x, (Iw H) (w x • V x * (pd x) (F - c • 1)) - ∑ x, ∑ x_1, Q x_1 x * (Iw H) (V x_1 * w x • V x) - D * (Iw H) 1 ≤ …
  linarith only [h1, h2, h3, h5, h6]

def LZ (Q : ι → ι → ℝ) (b : ι → ℝ) := log (Iw (ham Q b) 1)

theorem cross {f g D} (S : Setup Q f g D) (b) : LZ Q (b + g + f) - LZ Q (b + f) - (LZ Q (b + g) - LZ Q b) ≤ D := by
  have mv {u u' : ℝ → ℝ} (h : ∀ t, HasDerivAt u (u' t) t) (k : ∀ t, u' t ≤ D) : u 1 - u 0 ≤ D := by
    simpa using image_sub_le_mul_sub_of_deriv_le (fun t => (h t).differentiableAt) (fun t => (h t).deriv ▸ k t) zero_le_one
  have d (b f F) (t : ℝ) : HasDerivAt (fun t : ℝ => Iw (ham Q (b + t • f)) F) (-Iw (ham Q (b + t • f)) (F * lin f)) t := by
    have (t : ℝ) : ham Q (b + t • f) = ham Q b + t • lin f := by
      simp [ham, lin, add_smul, sum_add_distrib, smul_sum, smul_smul, add_assoc]
    simp only [this]; /-> ⊢ HasDerivAt (fun t => (Iw (ham Q b + t • lin f)) F) (-(Iw (ham Q b + t • lin f)) (F * lin f)) t -/ exact Iw_deriv ..
  have l (b t) := (d b f 1 t).log (Iw_pos _).ne'
  --> l : ∀ (b : ι → ℝ) (t : ℝ), HasDerivAt (fun y => log ((Iw (ham Q (b + y • f))) 1)) (-(Iw (ham Q (b + t • f))) (1 * lin f) / (Iw (ham Q (b + t • f))) 1) t
  refine le_trans (by simp [LZ]) (mv (fun t => (l (b + g) t).sub (l b t)) fun t => ?_)
  --> t : ℝ
  --> ⊢ -(Iw (ham Q (b + g + t • f))) (1 * lin f) / (Iw (ham Q (b + g + t • f))) 1 - -(Iw (ham Q (b + t • f))) (1 * lin f) / (Iw (ham Q (b + t • f))) 1 ≤ D
  refine le_trans (by simp [add_right_comm]) (mv (fun s => (d (b + t • f) g (lin f) s).neg.div
    (d (b + t • f) g 1 s) (Iw_pos _).ne') fun s => ?_)
  --> s : ℝ
  --> ⊢ (- -(Iw (ham Q (b + t • f + s • g))) (lin f * lin g) * (Iw (ham Q (b + t • f + s • g))) 1 - (-fun t_1 => (Iw (ham Q (b + t • f + t_1 • g))) (lin f)) s * -(Iw (ham Q (b + t • f + s • g))) (1 * lin g)) / (Iw (ham Q (b + t • f + s • g))) 1 ^ 2 ≤ D
  simp only [Pi.neg_apply, one_mul]
  --> ⊢ (… - -(Iw (ham Q (b + t • f + s • g))) (lin f) * -(Iw (ham Q (b + t • f + s • g))) (lin g)) / … ≤ D
  generalize b + t • f + s • g = b
  --> ⊢ (- -(Iw (ham Q b)) (lin f * lin g) * (Iw (ham Q b)) 1 - -(Iw (ham Q b)) (lin f) * -(Iw (ham Q b)) (lin g)) / (Iw (ham Q b)) 1 ^ 2 ≤ D
  have p := Iw_pos (ham Q b)
  --> p : 0 < (Iw (ham Q b)) 1
  have := cov_le S b 0 (Iw (ham Q b) (lin g) / Iw (ham Q b) 1) (by simp [p.ne'])
  --> this : (Iw (ham Q b)) ((lin f - 0 • 1) * (lin g - ((Iw (ham Q b)) (lin g) / (Iw (ham Q b)) 1) • 1)) ≤ D * (Iw (ham Q b)) 1
  simp only [zero_smul, sub_zero, mul_sub, mul_smul_comm, mul_one, map_sub, map_smul, smul_eq_mul] at this
  --> this : (Iw (ham Q b)) (lin f * lin g) - (Iw (ham Q b)) (lin g) / (Iw (ham Q b)) 1 * (Iw (ham Q b)) (lin f) ≤ D * (Iw (ham Q b)) 1
  field_simp at this ⊢
  --> this : (Iw (ham Q b)) (lin f * lin g) * (Iw (ham Q b)) 1 - (Iw (ham Q b)) (lin g) * (Iw (ham Q b)) (lin f) ≤ (Iw (ham Q b)) 1 ^ 2 * D
  --> ⊢ (Iw (ham Q b)) (lin f * lin g) * (Iw (ham Q b)) 1 - (Iw (ham Q b)) (lin g) * (Iw (ham Q b)) (lin f) ≤ (Iw (ham Q b)) 1 ^ 2 * D
  linarith

end HS
end
end

section -- A.Hardy

/-! Hardy inequalities along lines, from Riccati certificates. -/
noncomputable section
open MeasureTheory Real Finset
namespace HS
variable {ι : Type} [Fintype ι] [DecidableEq ι] {Q : ι → ι → ℝ}

def BM (f : ℝ → ℝ) := Measurable f ∧ ∃ C, ∀ t, |f t| ≤ C
lemma BM.int {X} [MeasurableSpace X] {μ : Measure X} {f} (h : BM f) {p G : X → ℝ} (hp : Measurable p)
    (hG : Integrable G μ) : Integrable (fun x => f (p x) * G x) μ :=
  h.2.elim fun _ k => hG.bdd_mul (h.1.comp hp).aestronglyMeasurable (.of_forall fun _ => k _)
def cell (K : ℕ) (t : ℝ) : ℕ := min ⌊K * (t + 1)⌋₊ (2 * K)
lemma BM.cell (K) (a : ℕ → ℝ) : BM fun t => a (cell K t) :=
  ⟨measurable_from_nat.comp ((Measurable.nat_floor (by fun_prop)).min measurable_const), ∑ c ≤ 2 * K, |a c|,
    fun t => single_le_sum (f := (|a ·|)) (by simp) (by simp [HS.cell])⟩

structure H1 (s : ℝ) (a U : ℝ → ℝ) : Prop where
  ba : BM a
  bU : BM U
  le : ∀ (h : ℝ) (f f' : ℝ → ℝ), (∀ t, HasDerivAt f (f' t) t) → Continuous f' → f (-1) = 0 → f 1 = 0 →
    0 ≤ ∫ t in (-1 : ℝ)..1, a t * (f' t ^ 2 * exp (h * t - s / 2 * t ^ 2)) - U t * (f t ^ 2 * exp (h * t - s / 2 * t ^ 2))

def ric (a U p q g : ℝ) := g * g / a + max (p * g) (q * g) + U
def Step (K : ℕ) (s : ℝ) (a U : ℕ → ℝ) (h0 h1 t t' g g' : ℝ) (c : ℕ) :=
  t < t' ∧ c ≤ 2 * K ∧ c ≤ K * (t + 1) ∧ K * (t' + 1) ≤ c + 1 ∧
    max (ric (a c) (U c) (s * t - h1) (s * t' - h0) g) (ric (a c) (U c) (s * t - h1) (s * t' - h0) g') ≤ (g' - g) / (t' - t)

lemma exists_step (h : ℕ → ℝ) {x : ℝ} {n} (a : h 0 ≤ x) (b : x < h n) : ∃ k < n, h k ≤ x ∧ x ≤ h (k + 1) := by
  induction' n with n ih
  --> b : x < h 0  ⊢ ∃ k < 0, h k ≤ x ∧ x ≤ h (k + 1)
  · linarith
  --> ih : x < h n → ∃ k < n, h k ≤ x ∧ x ≤ h (k + 1);  b : x < h (n + 1)
  --> ⊢ ∃ k < n + 1, h k ≤ x ∧ x ≤ h (k + 1)
  rcases lt_or_ge x (h n) with c | c
  --> c : x < h n
  · exact (ih c).imp fun k hk => ⟨by omega, hk.2⟩
  --> c : h n ≤ x
  · exact ⟨n, by omega, c, b.le⟩

theorem H1.of {K n m : ℕ} {s H : ℝ} {a U t hh : ℕ → ℝ} (K0 : 0 < K) (s0 : 0 ≤ s)
    (ha : ∀ c ≤ 2 * K, 0 < a c ∧ 1 / a c + s + U c ≤ H) (t0 : t 0 = -1) (t1 : t n = 1) (h0 : hh 0 ≤ -H) (h1 : H ≤ hh m)
    (st : ∀ k < m, ∃ g : ℕ → ℝ, ∀ i < n, ∃ c, Step K s a U (hh k) (hh (k + 1)) (t i) (t (i + 1)) (g i) (g (i + 1)) c) :
    H1 s (fun t => a (cell K t)) fun t => U (cell K t) := by
  refine ⟨.cell .., .cell .., fun h f f' df cf' f0 f1 => ?_⟩
  --> h : ℝ;  f f' : ℝ → ℝ;  df : ∀ (t : ℝ), HasDerivAt f (f' t) t;  cf' : Continuous f';  f0 : f (-1) = 0
  --> f1 : f 1 = 0
  --> ⊢ 0 ≤ ∫ (t : ℝ) in -1..1, a (cell K t) * (f' t ^ 2 * rexp (h * t - s / 2 * t ^ 2)) - U (cell K t) * (f t ^ 2 * rexp (h * t - s / 2 * t ^ 2))
  have cf : Continuous f := continuous_iff_continuousAt.2 fun t => (df t).continuousAt
  set F := fun t => a (cell K t) * (f' t ^ 2 * exp (h * t - s / 2 * t ^ 2)) - U (cell K t) * (f t ^ 2 * exp (h * t - s / 2 * t ^ 2))
  --> ⊢ 0 ≤ intervalIntegral F (-1) 1 volume
  have it (u v) : IntegrableOn F (Set.Icc u v) :=
    ((BM.cell ..).int measurable_id (Continuous.integrableOn_Icc (by fun_prop))).sub
      ((BM.cell ..).int measurable_id (Continuous.integrableOn_Icc (by fun_prop)))
  let B (t) := -(f t ^ 2 * exp (h * t - s / 2 * t ^ 2))
  have key (u v g d : ℝ) (uv : u ≤ v) (r : ∀ x ∈ Set.Ioo u v,
      (g + d * (x - u)) ^ 2 / a (cell K x) + (s * x - h) * (g + d * (x - u)) + U (cell K x) ≤ d) :
      (g + d * (v - u)) * B v - (g + d * (u - u)) * B u ≤ ∫ t in u..v, F t := by
    have D (x) := ((((hasDerivAt_id' x).sub_const u).const_mul d).const_add g).fun_mul (((df x).fun_pow 2).fun_mul
      (((hasDerivAt_id' x).const_mul h).fun_sub ((hasDerivAt_pow 2 x).const_mul (s / 2))).exp).fun_neg
    --> D : ∀ (x : ℝ), HasDerivAt (fun i => (g + d * (i - u)) * -(f i ^ 2 * rexp (h * i - s / 2 * i ^ 2))) (d * 1 * -(f x ^ 2 * rexp (h * x - s / 2 * x ^ 2)) + (g + d * (x - u)) * -(↑2 * f x ^ (2 - 1) * f' x * rexp (h * x - s / 2 * x ^ 2) + f x ^ 2 * (rexp (h * x - s / 2 * x ^ 2) * (h * 1 - s / 2 * (↑2 * x ^ (2 - 1)))))) x
    refine intervalIntegral.sub_le_integral_of_hasDeriv_right_of_le uv (fun x _ => (D x).continuousAt.continuousWithinAt)
      (fun x _ => (D x).hasDerivWithinAt) (it _ _) fun x hx => ?_
    --> x : ℝ;  hx : x ∈ Set.Ioo u v
    --> ⊢ d * 1 * -(f x ^ 2 * rexp (h * x - s / 2 * x ^ 2)) + (g + d * (x - u)) * -(↑2 * f x ^ (2 - 1) * f' x * rexp (h * x - s / 2 * x ^ 2) + f x ^ 2 * (rexp (h * x - s / 2 * x ^ 2) * (h * 1 - s / 2 * (↑2 * x ^ (2 - 1))))) ≤ F x
    replace r := sub_nonneg.2 (r x hx)
    --> r : 0 ≤ d - ((g + d * (x - u)) ^ 2 / a (cell K x) + (s * x - h) * (g + d * (x - u)) + U (cell K x))
    have p := (ha (cell K x) (min_le_right ..)).1
    --> p : 0 < a (cell K x)
    generalize g + d * (x - u) = g at r
    --> D : ∀ (x : ℝ), HasDerivAt (fun i => (g✝ + d * (i - u)) * …) (… + (g✝ + d * (x - u)) * …) x
    --> r : 0 ≤ d - (g ^ 2 / a (cell K x) + (s * x - h) * g + U (cell K x))  ⊢ … + g * … ≤ F x
    refine sub_nonneg.1 ((mul_nonneg (exp_nonneg (h * x - s / 2 * x ^ 2)) (add_nonneg (mul_nonneg r (sq_nonneg (f x)))
      (div_nonneg (sq_nonneg (a (cell K x) * f' x + g * f x)) p.le))).trans_eq ?_)
    --> ⊢ rexp (h * x - s / 2 * x ^ 2) * ((d - (g ^ 2 / a (cell K x) + (s * x - h) * g + U (cell K x))) * f x ^ 2 + (a (cell K x) * f' x + g * f x) ^ 2 / a (cell K x)) = F x - (… + …)
    simp [F]; field_simp; /-> ⊢ (d * a (cell K x) - (g * (g + a (cell K x) * (x * s - h)) + a (cell K x) * U (cell K x))) * f x ^ 2 + (a (cell K x) * f' x + g * f x) ^ 2 = a (cell K x) * (a (cell K x) * f' x ^ 2 - U (cell K x) * f x ^ 2 - f x * (-(d * f x) + g * (-(f x * (h - x * s)) + -(2 * f' x)))) -/ ring
  by_cases big : H ≤ |h|
  --> big : H ≤ |h|
  · refine le_trans (by simp [B, f0, f1]) (key _ _ (if 0 ≤ h then 1 else -1) 0 (by simp) fun x hx => ?_)
    --> x : ℝ;  hx : x ∈ Set.Ioo (-1) 1
    --> ⊢ ((if 0 ≤ h then 1 else -1) + 0 * (x - -1)) ^ 2 / a (cell K x) + (s * x - h) * ((if 0 ≤ h then 1 else -1) + 0 * (x - -1)) + U (cell K x) ≤ 0
    have := (ha (cell K x) (min_le_right ..)).2
    --> this : 1 / a (cell K x) + s + U (cell K x) ≤ H
    rcases abs_cases h with e | e <;> split_ifs with k <;> simp at this ⊢ <;> nlinarith only [hx.1, hx.2, s0, this, big, e.1, e.2, k]
  --> big : ¬H ≤ |h|
  rw [not_le, abs_lt] at big
  --> big : -H < h ∧ h < H
  obtain ⟨k, hk, k0, k1⟩ := exists_step hh (x := h) (n := m) (by linarith) (by linarith)
  --> k : ℕ;  hk : k < m;  k0 : hh k ≤ h;  k1 : h ≤ hh (k + 1)
  obtain ⟨g, hg⟩ := st k hk
  --> g : ℕ → ℝ;  hg : ∀ i < n, ∃ c, Step K s a U (hh k) (hh (k + 1)) (t i) (t (i + 1)) (g i) (g (i + 1)) c
  rw [← t0, ← t1, ← intervalIntegral.sum_integral_adjacent_intervals fun _ _ => (it _ _).intervalIntegrable]
  --> ⊢ 0 ≤ ∑ k ∈ range n, ∫ (x : ℝ) in t k..t (k + 1), F x
  refine le_trans (by rw [sum_range_sub fun i => g i * B (t i)]; /-> ⊢ 0 ≤ g n * B (t n) - g 0 * B (t 0) -/ simp [B, t0, t1, f0, f1])
    (sum_le_sum (f := fun i => g (i + 1) * B (t (i + 1)) - g i * B (t i)) fun i hi => ?_)
  --> i : ℕ;  hi : i ∈ range n
  --> ⊢ g (i + 1) * B (t (i + 1)) - g i * B (t i) ≤ ∫ (x : ℝ) in t i..t (i + 1), F x
  obtain ⟨c, lt, c0, c1, c2, r⟩ := hg i (mem_range.1 hi)
  --> c : ℕ;  lt : t i < t (i + 1);  c0 : c ≤ 2 * K;  c1 : ↑c ≤ ↑K * (t i + 1)
  --> c2 : ↑K * (t (i + 1) + 1) ≤ ↑c + 1
  --> r : max (ric (a c) (U c) (s * t i - hh (k + 1)) (s * t (i + 1) - hh k) (g i)) (ric (a c) (U c) (s * t i - hh (k + 1)) (s * t (i + 1) - hh k) (g (i + 1))) ≤ (g (i + 1) - g i) / (t (i + 1) - t i)
  obtain ⟨d, hd⟩ : ∃ d, g (i + 1) = g i + d * (t (i + 1) - t i) :=
    ⟨(g (i + 1) - g i) / (t (i + 1) - t i), by simp [(sub_pos.2 lt).ne']⟩
  refine le_trans (by simp [hd]) (key _ _ (g i) d lt.le fun x ⟨x0, x1⟩ => ?_)
  --> x : ℝ;  x✝ : x ∈ Set.Ioo (t i) (t (i + 1));  x0 : t i < x;  x1 : x < t (i + 1)
  --> ⊢ (g i + d * (x - t i)) ^ 2 / a (cell K x) + (s * x - h) * (g i + d * (x - t i)) + U (cell K x) ≤ d
  have K1 : (0 : ℝ) < K := by positivity
  rw [cell, (Nat.floor_eq_on_Ico c _ ⟨c1.trans (by gcongr), c2.trans_lt' (by gcongr)⟩), min_eq_left c0]
  --> ⊢ (g i + d * (x - t i)) ^ 2 / a c + (s * x - h) * (g i + d * (x - t i)) + U c ≤ d
  have R (g : ℝ) : g ^ 2 / a c + (s * x - h) * g + U c ≤ ric (a c) (U c) (s * t i - hh (k + 1)) (s * t (i + 1) - hh k) g := by
    rw [ric, sq]; gcongr
    --> ⊢ (s * x - h) * g ≤ max ((s * t i - hh (k + 1)) * g) ((s * t (i + 1) - hh k) * g)
    rcases le_total 0 g with e | e
    --> e : 0 ≤ g
    · exact le_max_of_le_right (by gcongr)
    --> e : g ≤ 0
    · exact le_max_of_le_left (mul_le_mul_of_nonpos_right (by gcongr) e)
  grw [← R, ← R, hd, add_sub_cancel_left, mul_div_cancel_right₀ _ (sub_pos.2 lt).ne', max_le_iff] at r
  --> r : g i ^ 2 / a c + (s * x - h) * g i + U c ≤ d ∧ (g i + d * (t (i + 1) - t i)) ^ 2 / a c + (s * x - h) * (g i + d * (t (i + 1) - t i)) + U c ≤ d
  rw [← sub_pos] at x0 x1 lt
  --> lt : 0 < t (i + 1) - t i;  x0 : 0 < x - t i;  x1 : 0 < t (i + 1) - x
  have p := (ha c c0).1
  --> p : 0 < a c
  have : 0 ≤ d ^ 2 / a c * (x - t i) * (t (i + 1) - x) * (t (i + 1) - t i) := by positivity
  refine le_of_mul_le_mul_left ?_ lt
  --> ⊢ (t (i + 1) - t i) * (… + U c) ≤ (t (i + 1) - t i) * d
  linear_combination mul_le_mul_of_nonneg_left r.1 x1.le + mul_le_mul_of_nonneg_left r.2 x0.le + this

lemma H1.tube {a U v} {j : ι} (h : H1 (qf Q v v) a U) (hv : v j = 1) (b) {F : Sm ι} (hF : Van j F) :
    let G := (tube j v).indicator fun x => a (x j) * ((∑ i, v i * pd i F x) ^ 2 * exp (-ham Q b x)) - U (x j) * (F x ^ 2 * exp (-ham Q b x))
    IntegrableOn G (cube ι) ∧ 0 ≤ ∫ x in cube ι, G x := by
  refine ⟨Integrable.indicator ?it (tube_meas ..), ?_⟩
  --> ⊢ Integrable (fun x => …) (volume.restrict (cube ι))
  · exact (h.ba.int (by fun_prop) (cube_int (by fun_prop))).sub (h.bU.int (by fun_prop) (cube_int (by fun_prop)))
  --> ⊢ 0 ≤ ∫ (x : ι → ℝ) in cube ι, (HS.tube j v).indicator (fun x => …) x
  rw [setIntegral_indicator (tube_meas ..), Set.inter_eq_right.2 (tube_sub _ _)]
  --> ⊢ 0 ≤ ∫ (x : ι → ℝ) in HS.tube j v, … ∂volume
  have := h.ba.1; have := h.bU.1; have (F : Sm ι) := F.cont.measurable
  --> this✝¹ : Measurable a;  this✝ : Measurable U;  this : ∀ (F : Sm ι), Measurable ↑F
  refine fibre (by fun_prop) ?it hv fun x hx _ => ?_
  --> x : ι → ℝ;  hx : x j = 0;  x✝ : x ∈ cube ι
  --> ⊢ 0 ≤ ∫ (t : ℝ) in -1..1, a ((x + t • v) j) * ((∑ i, v i * ↑((pd i) F) (x + t • v)) ^ 2 * rexp (-↑(ham Q b) (x + t • v))) - U ((x + t • v) j) * (↑F (x + t • v) ^ 2 * rexp (-↑(ham Q b) (x + t • v)))
  obtain ⟨k, hk⟩ : ∃ k, ∀ t : ℝ, -ham Q b (x + t • v) = k * t - qf Q v v / 2 * t ^ 2 + -ham Q b x := by
    refine ⟨-(qf Q x v + qf Q v x) / 2 - b ⬝ᵥ v, fun t => ?_⟩
    --> t : ℝ
    --> ⊢ -↑(ham Q b) (x + t • v) = (-(qf Q x v + qf Q v x) / 2 - b ⬝ᵥ v) * t - qf Q v v / 2 * t ^ 2 + -↑(ham Q b) x
    have : qf Q (x + t • v) (x + t • v) = qf Q x x + t * (qf Q x v + qf Q v x) + t ^ 2 * qf Q v v := by
      simp only [qf, mul_sum, ← sum_add_distrib]; congr! 2; simp; /-> a✝¹ : x✝¹ ∈ univ;  a✝ : x✝ ∈ univ  ⊢ Q x✝ x✝¹ * ((x x✝ + t * v x✝) * (x x✝¹ + t * v x✝¹)) = Q x✝ x✝¹ * (x x✝ * x x✝¹) + t * (Q x✝ x✝¹ * (x x✝ * v x✝¹) + Q x✝ x✝¹ * (v x✝ * x x✝¹)) + t ^ 2 * (Q x✝ x✝¹ * (v x✝ * v x✝¹)) -/ ring
    simp [ev_ham, this]; /-> ⊢ -(t * b ⬝ᵥ v) + -(b ⬝ᵥ x) + -(2⁻¹ * (qf Q x x + t * (qf Q x v + qf Q v x) + t ^ 2 * qf Q v v)) = ((-qf Q v x + -qf Q x v) / 2 - b ⬝ᵥ v) * t - qf Q v v / 2 * t ^ 2 + (-(b ⬝ᵥ x) + -(2⁻¹ * qf Q x x)) -/ ring
  refine (mul_nonneg (h.le k _ _ (line F x v) (by fun_prop) (hF _ (by simp [hx, hv])) (hF _ (by simp [hx, hv])))
    (exp_nonneg (-ham Q b x))).trans_eq ?_
  --> ⊢ (∫ (t : ℝ) in -1..1, a t * (… * rexp (k * t - qf Q v v / 2 * t ^ 2)) - U t * (↑F (x + t • v) ^ 2 * rexp (k * t - qf Q v v / 2 * t ^ 2))) * rexp (-↑(ham Q b) x) = ∫ (t : ℝ) in -1..1, a ((x + t • v) j) * ((∑ i, v i * ↑((pd i) F) (x + t • v)) ^ 2 * rexp (-↑(ham Q b) (x + t • v))) - …
  rw [← intervalIntegral.integral_mul_const]
  --> ⊢ ∫ (x_1 : ℝ) in -1..1, (a x_1 * ((∑ i, v i * ↑((pd i) F) (x + x_1 • v)) ^ 2 * rexp (k * x_1 - qf Q v v / 2 * x_1 ^ 2)) - U x_1 * (↑F (x + x_1 • v) ^ 2 * rexp (k * x_1 - qf Q v v / 2 * x_1 ^ 2))) * rexp (-↑(ham Q b) x) = …
  congr! 2; simp [hk, hx, hv, exp_add]; /-> ⊢ (a x✝ * ((∑ i, v i * ↑((pd i) F) (x + x✝ • v)) ^ 2 * rexp (k * x✝ - qf Q v v / 2 * x✝ ^ 2)) - U x✝ * (↑F (x + x✝ • v) ^ 2 * rexp (k * x✝ - qf Q v v / 2 * x✝ ^ 2))) * rexp (-↑(ham Q b) x) = a x✝ * ((∑ i, v i * ↑((pd i) F) (x + x✝ • v)) ^ 2 * (rexp (k * x✝ - qf Q v v / 2 * x✝ ^ 2) * rexp (-↑(ham Q b) x))) - U x✝ * (↑F (x + x✝ • v) ^ 2 * (rexp (k * x✝ - qf Q v v / 2 * x✝ ^ 2) * rexp (-↑(ham Q b) x))) -/ ring

theorem hardy_of {a U v a' U' v'} {j : ι} (h : H1 (qf Q v v) a U) (h' : H1 (qf Q v' v') a' U') (hv : v j = 1) (hv' : v' j = 1)
    (p : ∀ t, 0 ≤ a t ∧ 0 ≤ a' t ∧ ∀ D : ι → ℝ, a t * (∑ i, v i * D i) ^ 2 + a' t * (∑ i, v' i * D i) ^ 2 ≤ ∑ i, D i ^ 2) :
    Hardy Q j ((tube j v).indicator (fun x => U (x j)) + (tube j v').indicator fun x => U' (x j)) := by
  have it {U} (h : BM U) (v) : IntegrableOn ((tube j v).indicator fun x => U (x j)) (cube ι) :=
    Integrable.indicator (by simpa using h.int (measurable_pi_apply j) (cube_int continuous_one)) (tube_meas ..)
  have i := (it h.bU v).add (it h'.bU v')
  --> i : IntegrableOn (((tube j v).indicator fun x => U (x j)) + (tube j v').indicator fun x => U' (x j)) (cube ι) volume
  refine ⟨i, fun b F hF => ?_⟩
  --> b : ι → ℝ;  F : Sm ι;  hF : Van j F
  --> ⊢ ∫ (x : ι → ℝ) in cube ι, … x * (↑F x ^ 2 * rexp (-↑(ham Q b) x)) ≤ ∑ i, (Iw (ham Q b)) ((pd i) F ^ 2)
  obtain ⟨i1, l1⟩ := h.tube hv b hF
  --> i1 : IntegrableOn ((tube j v).indicator fun x => a (x j) * ((∑ i, v i * ↑((pd i) F) x) ^ 2 * rexp (-↑(ham Q b) x)) - U (x j) * (↑F x ^ 2 * rexp (-↑(ham Q b) x))) (cube ι) volume
  --> l1 : 0 ≤ ∫ (x : ι → ℝ) in cube ι, (tube j v).indicator (fun x => a (x j) * ((∑ i, v i * ↑((pd i) F) x) ^ 2 * rexp (-↑(ham Q b) x)) - U (x j) * (↑F x ^ 2 * rexp (-↑(ham Q b) x))) x
  obtain ⟨i2, l2⟩ := h'.tube hv' b hF
  --> i2 : IntegrableOn ((tube j v').indicator fun x => a' (x j) * ((∑ i, v' i * ↑((pd i) F) x) ^ 2 * rexp (-↑(ham Q b) x)) - U' (x j) * (↑F x ^ 2 * rexp (-↑(ham Q b) x))) (cube ι) volume
  --> l2 : 0 ≤ ∫ (x : ι → ℝ) in cube ι, (tube j v').indicator (fun x => a' (x j) * ((∑ i, v' i * ↑((pd i) F) x) ^ 2 * rexp (-↑(ham Q b) x)) - U' (x j) * (↑F x ^ 2 * rexp (-↑(ham Q b) x))) x
  have i0 := i.mul_continuousOn (g' := fun x => F x ^ 2 * exp (-ham Q b x)) (by fun_prop) cube_cpt
  --> i0 : IntegrableOn (fun x => (((tube j v).indicator fun x => U (x j)) + (tube j v').indicator fun x => U' (x j)) x * (↑F x ^ 2 * rexp (-↑(ham Q b) x))) (cube ι) volume
  refine (le_add_of_nonneg_right (add_nonneg l1 l2)).trans ?_
  --> ⊢ (∫ (x : ι → ℝ) in cube ι, …) + ((∫ (x : ι → ℝ) in cube ι, (tube j v).indicator (fun x => a (x j) * ((∑ i, v i * ↑((pd i) F) x) ^ 2 * rexp (-↑(ham Q b) x)) - U (x j) * (↑F x ^ 2 * rexp (-↑(ham Q b) x))) x) + ∫ (x : ι → ℝ) in cube ι, (tube j v').indicator (fun x => a' (x j) * ((∑ i, v' i * ↑((pd i) F) x) ^ 2 * rexp (-↑(ham Q b) x)) - U' (x j) * (↑F x ^ 2 * rexp (-↑(ham Q b) x))) x) ≤ ∑ i, (Iw (ham Q b)) ((pd i) F ^ 2)
  rw [← integral_add' i1 i2, ← integral_add' i0 (i1.add i2), ← map_sum, Iw_def]
  --> ⊢ ∫ (a_1 : ι → ℝ) in cube ι, ((fun x => …) + (((tube j v).indicator fun x => …) + (tube j v').indicator fun x => …)) a_1 ≤ ∫ (x : ι → ℝ) in cube ι, ↑(∑ x, (pd x) F ^ 2) x * rexp (-↑(ham Q b) x)
  refine integral_mono (i0.add (i1.add i2)) (cube_int (by fun_prop)) fun x => ?_
  --> x : ι → ℝ  ⊢ (long)
  obtain ⟨p1, p2, p3⟩ := p (x j)
  --> p1 : 0 ≤ a (x j);  p2 : 0 ≤ a' (x j)
  --> p3 : ∀ (D : ι → ℝ), a (x j) * (∑ i, v i * D i) ^ 2 + a' (x j) * (∑ i, v' i * D i) ^ 2 ≤ ∑ i, D i ^ 2
  --> ⊢ (long)
  have e := exp_nonneg (-ham Q b x)
  --> e : 0 ≤ rexp (-↑(ham Q b) x)  ⊢ (long)
  have n (v : ι → ℝ) := mul_nonneg (sq_nonneg (∑ i, v i * pd i F x)) e
  --> n : ∀ (v : ι → ℝ), 0 ≤ (∑ i, v i * ↑((pd i) F) x) ^ 2 * rexp (-↑(ham Q b) x)  ⊢ (long)
  simp only [Pi.add_apply, Set.indicator, ev_sum, ev_pow]
  --> ⊢ ((if x ∈ tube j v then U (x j) else 0) + if x ∈ tube j v' then U' (x j) else 0) * (↑F x ^ 2 * rexp (-↑(ham Q b) x)) + ((if x ∈ tube j v then … else 0) + if x ∈ tube j v' then … else 0) ≤ (∑ i, ↑((pd i) F) x ^ 2) * rexp (-↑(ham Q b) x)
  split_ifs <;> linarith only [mul_le_mul_of_nonneg_left (p3 (pd · F x)) e, mul_nonneg p1 (n v), mul_nonneg p2 (n v')]

end HS
end
end

section -- A.Chain


/-! Exponential mixing along the helix. -/
noncomputable section
open MeasureTheory Real Finset HS
namespace Hx
def ox (p : ℕ) := 2024113321232 / 10 ^ p % 10
def oy (p : ℕ) := 242131312322 / 10 ^ p % 10
def qc (p : ℕ) : ℝ := if p = 0 then 20 else if p < 5 then -8 else if p < 9 then 2 else 1
def lc (a b z : ℝ) (p : ℕ) : ℝ := if p = 0 then -z else if p < 5 then if p % 2 = 1 then a else b else 0
def qw (a b : ℝ) (p : ℕ) := qc p * a ^ ox p * b ^ oy p / (a * b) ^ 2
def off (N : ℤ) (p : ℕ) : ℤ := (ox p - 2) * N + (oy p - 2) * (N + 1)
def St (N : ℤ) (q : ℕ → ℝ) (V : ℤ → ℝ) (s : ℤ) := ∑ p ∈ range 13, q p * V (s + off N p)
variable {N t s : ℤ} {A : Finset ℤ} {V x : ℤ → ℝ} {a b c z g : ℝ}
@[simp] lemma off_zero : off N 0 = 0 := by simp [off, ox, oy]
lemma St_eq (q) : St N q V s = q 0 * V s + q 1 * V (s + N) + q 2 * V (s + N + 1) + q 3 * V (s - N) + q 4 * V (s - N - 1) +
    q 5 * V (s + 2 * N + 1) + q 6 * V (s - 1) + q 7 * V (s + 1) + q 8 * V (s - 2 * N - 1) + q 9 * V (s + 2 * N) +
    q 10 * V (s + 2 * N + 2) + q 11 * V (s - 2 * N) + q 12 * V (s - 2 * N - 2) := by
  simp [St, sum_range_succ, off, ox, oy]; /-> ⊢ q 0 * V s + q 1 * V (s + N) + q 2 * V (s + (N + 1)) + q 3 * V (s + -N) + q 4 * V (s + (-1 + -N)) + q 5 * V (s + (N + (N + 1))) + q 6 * V (s + -1) + q 7 * V (s + 1) + q 8 * V (s + (-N + (-1 + -N))) + q 9 * V (s + 2 * N) + q 10 * V (s + 2 * (N + 1)) + q 11 * V (s + -(2 * N)) + q 12 * V (s + -(2 * (N + 1))) = … -/ ring_nf
def qq (N i j : ℤ) := St N qc (fun s => if s = i then 1 else 0) j
lemma qq_sy (i j) : qq N i j = qq N j i := by
  have (s : ℤ) : (if s = i then 1 else 0 : ℝ) = if i + j - s = j then 1 else 0 := by grind
  simp [qq, this, St_eq, qc]; ring_nf
lemma qq_sum (hV : ∀ s ∉ A, V s = 0) (j) : ∑ i ∈ A, qq N i j * V i = St N qc V j := by
  simp only [qq, St, sum_mul]; rw [sum_comm]; congr! 1; /-> x✝ : ℕ;  a✝ : x✝ ∈ range 13  ⊢ ∑ x ∈ A, (qc x✝ * if j + off N x✝ = x then 1 else 0) * V x = qc x✝ * V (j + off N x✝) -/ simp +contextual [hV]
lemma St_sy {B} (hV : ∀ s ∉ A, V s = 0) (hx : ∀ s ∉ B, x s = 0) : ∑ i ∈ A, St N qc x i * V i = ∑ s ∈ B, x s * St N qc V s := by
  simp only [← qq_sum hV, ← qq_sum hx, sum_mul, mul_sum]; rw [sum_comm]; congr! 2; rw [qq_sy]; /-> a✝¹ : x✝¹ ∈ B;  a✝ : x✝ ∈ A  ⊢ qq N x✝ x✝¹ * x x✝¹ * V x✝ = x x✝¹ * (qq N x✝ x✝¹ * V x✝) -/ ring
def QQ (N : ℤ) (A : Finset ℤ) (i j : A) := qq N i j
lemma qf_QQ (V W : A → ℝ) : qf (QQ N A) V W = ∑ j, W j * St N qc (ex V) j := by
  simp only [← qq_sum (ex_out V), ← sum_coe_sort A, ex_coe, qf, mul_sum, QQ]; congr! 2; /-> x✝¹ : ↥A;  a✝¹ : x✝¹ ∈ univ;  x✝ : ↥A;  a✝ : x✝ ∈ univ  ⊢ qq N ↑x✝ ↑x✝¹ * (V x✝ * W x✝¹) = W x✝¹ * (qq N ↑x✝ ↑x✝¹ * V x✝) -/ ring
lemma En_ex (N0 : 0 ≤ N) (V : Ico (2 * N + 2) t → ℝ) (x) :
    En N t (x + ex V) = En N t x + ham (QQ N _) (fun i => St N qc x i.1) V := by
  have h (x) : En N t (x + ex V) = En N t x + ∑ i, V i * St N qc x i + En N t (ex V) := by
    rw [En_expand (ex_out V), ← sum_coe_sort]; congr! 4 with i; /-> i : ↥(Ico (2 * N + 2) t);  a✝ : i ∈ univ  ⊢ ex V ↑i = V i -/ simp
    --> i : ↥(Ico (2 * N + 2) t);  a✝ : i ∈ univ  ⊢ Grad N t x ↑i = St N qc x ↑i
    have := mem_Ico.1 i.2
    --> this : 2 * N + 2 ≤ ↑i ∧ ↑i < t
    simp (disch := omega) only [Grad, Adj, bl, mem_Ico, if_pos]
    --> ⊢ 2 * (Pl N x (↑i - N) + Pl N x (↑i - N)) + 2 * (Pl N x (↑i - N - 1) + Pl N x (↑i - N - 1)) - 2 * (Pl N x ↑i + Pl N x ↑i) - 2 * (Pl N x (↑i - 2 * N - 1) + Pl N x (↑i - 2 * N - 1)) + (Kk N x ↑i - Kk N x (↑i - 2 * N - 1) - Kk N x (↑i - 1) + Kk N x (↑i - 2 * N - 2)) = St N qc x ↑i
    simp [St_eq, qc, Pl, Kk]; ring_nf
  have e : En N t (-ex V) = En N t (ex V) := sum_congr rfl fun _ _ => by simp [hl, Pl, Kk]; /-> x✝ : x✝¹ ∈ Ico 0 t  ⊢ (long) -/ ring
  have k := h (-ex V)
  --> k : En N t (-ex V + ex V) = En N t (-ex V) + ∑ i, V i * St N qc (-ex V) ↑i + En N t (ex V)
  rw [neg_add_cancel, e, En, sum_eq_zero fun _ _ => hl_zero N0 (by simp)] at k
  --> k : 0 = En N t (ex V) + ∑ i, V i * St N qc (-ex V) ↑i + En N t (ex V)
  simp only [St, Pi.neg_apply, mul_neg, sum_neg_distrib] at k
  --> k : 0 = En N t (ex V) + -∑ x, V x * ∑ x_1 ∈ range 13, qc x_1 * ex V (↑x + off N x_1) + En N t (ex V)
  rw [h, ev_ham, qf_QQ, dotProduct_comm, dotProduct]; unfold St; /-> ⊢ En N t x + ∑ i, V i * ∑ p ∈ range 13, qc p * x (↑i + off N p) + En N t (ex V) = En N t x + (2⁻¹ * ∑ j, V j * ∑ p ∈ range 13, qc p * ex V (↑j + off N p) + ∑ i, V i * ∑ p ∈ range 13, qc p * x (↑i + off N p)) -/ linarith

structure Pot where
  (y lam : ℝ)
  (a b U P nd : ℝ → ℝ)
  h1 : H1 20 a fun t => U t + 4 * P t
  h2 : H1 (20 - 64 * y + 100 * y * y) b fun t => lam - U t
  ab : ∀ t, 0 < a t ∧ 0 < b t ∧ 0 ≤ P t ∧ a t < 1 ∧ b t * (1 / (1 - a t) + 4 * y * y) ≤ 1
  blk : ∀ t x, |t| ≤ 1 → |x| ≤ 1 → 1 - |y| < |x - t * y| → nd t ≤ P x

def Win (P : Pot) (a b z g : ℝ) := ∃ K : ℕ → ℕ → ℝ,
  (∀ N (r : ℤ → ℝ), ∑ p ∈ range 13, ∑ q ∈ range 13, (K p q + g * lc a b z p * lc a b z q) * r (off N q - off N p) =
    ∑ p ∈ range 13, qw a b p * r (off N p)) ∧
  (∀ v : ℕ → ℝ, 0 ≤ ∑ p ∈ range 13, ∑ q ∈ range 13, v p * K p q * v q + P.lam * v 0 ^ 2) ∧
  ∀ (v : ℕ → ℝ) t, ∀ i < 4, 0 ≤ ∑ p ∈ range 13, ∑ q ∈ range 13, v p * K p q * v q + P.U t * v 0 ^ 2 + P.nd t * v (i + 1) ^ 2
variable {P : Pot}
def PotOK (P : Pot) (N : ℤ) (A : Finset ℤ) (x : ℤ → ℝ) (j : ℤ) (p : ℝ) :=
  p = P.lam + 4 * P.P (x j) ∨ p = P.U (x j) + 4 * P.P (x j) ∧
    ∃ i < 4, j + off N (i + 1) ∉ A ∨ P.nd (x j) ≤ P.P (x (j + off N (i + 1)))

lemma hardy_site (N0 : 9 ≤ N) (j : A) : ∃ p, Hardy (QQ N A) j p ∧ ∀ x ∈ cube A, PotOK P N A (ex x) j (p x) := by
  let pl (y : ℝ) (s : ℤ) := ∑ p ∈ range 5, if s = j + off N p then (if p = 0 then 1 else y) else 0
  have ev (y s) : pl y s = if s = j then 1 else if s = j + N ∨ s = j + N + 1 ∨ s = j - N ∨ s = j - N - 1 then y else 0 := by
    simp [pl, sum_range_succ, off, ox, oy]; /-> ⊢ (((((if s = ↑j then 1 else 0) + if s = ↑j + N then y else 0) + if s = ↑j + (N + 1) then y else 0) + if s = ↑j + -N then y else 0) + if s = ↑j + (-1 + -N) then y else 0) = … -/ grind
  have q1 : qf (QQ N A) (Pi.single j 1) (Pi.single j 1) = 20 := by
    trans qq N j j; /-> ⊢ qf (QQ N A) (Pi.single j 1) (Pi.single j 1) = qq N ↑j ↑j -/ simp [qf, Pi.single_apply, QQ]
    --> ⊢ qq N ↑j ↑j = 20
    simp (disch := omega) only [qq, St_eq, if_neg]; /-> ⊢ (qc 0 * if True then 1 else 0) + qc 1 * 0 + qc 2 * 0 + qc 3 * 0 + qc 4 * 0 + qc 5 * 0 + qc 6 * 0 + qc 7 * 0 + qc 8 * 0 + qc 9 * 0 + qc 10 * 0 + qc 11 * 0 + qc 12 * 0 = 20 -/ simp [qc]
  have h1 := q1 ▸ P.h1
  --> h1 : H1 (qf (QQ N A) (Pi.single j 1) (Pi.single j 1)) P.a fun t => P.U t + 4 * P.P t
  by_cases! inn : ∃ i < 4, j + off N (i + 1) ∉ A
  --> inn : ∃ i < 4, ↑j + off N (i + 1) ∉ A
  · have b0 : BM fun _ => 0 := .cell 0 0
    --> b0 : BM fun x => 0
    refine ⟨_, hardy_of h1 (v' := Pi.single j 1) ⟨b0, b0, by simp⟩ (by simp) (by simp) fun t => ⟨(P.ab t).1.le, le_rfl, fun D => ?_⟩,
      fun x hx => .inr ⟨by simp [tube_single, hx], by grind⟩⟩
    --> t : ℝ;  D : ↥A → ℝ
    --> ⊢ P.a t * (∑ i, Pi.single j 1 i * D i) ^ 2 + 0 * (∑ i, Pi.single j 1 i * D i) ^ 2 ≤ ∑ i, D i ^ 2
    grw [← single_le_sum (fun i _ => sq_nonneg (D i)) (mem_univ j), (P.ab t).2.2.2.1]
    --> ⊢ 1 * (∑ i, Pi.single j 1 i * D i) ^ 2 + 0 * (∑ i, Pi.single j 1 i * D i) ^ 2 ≤ D j ^ 2
    simp [Pi.single_apply]
  --> inn : ∀ i < 4, ↑j + off N (i + 1) ∈ A
  have sm (y : ℝ) (F : ℤ → ℝ) : ∑ i : A, pl y i * F i = F j + y * (F (j + N) + F (j + N + 1) + F (j - N) + F (j - N - 1)) := by
    rw [sum_coe_sort A fun i => pl y i * F i]
    --> ⊢ ∑ i ∈ A, pl y i * F i = F ↑j + y * (F (↑j + N) + F (↑j + N + 1) + F (↑j - N) + F (↑j - N - 1))
    simp [pl, sum_range_succ, add_mul, sum_add_distrib, inn]; simp [off, ox, oy]; /-> ⊢ F ↑j + y * F (↑j + N) + y * F (↑j + (N + 1)) + y * F (↑j + -N) + y * F (↑j + (-1 + -N)) = … -/ ring_nf
  have q2 (y : ℝ) : qf (QQ N A) (pl y ·) (pl y ·) = 20 - 64 * y + 100 * y * y := by
    have : ex (fun i : A => pl y i) = pl y := by
      ext s; unfold ex; split_ifs with h; /-> s : ℤ;  h : s ∈ A  ⊢ (fun i => pl y ↑i) ⟨s, h⟩ = pl y s -/ rfl
      --> s : ℤ;  h : s ∉ A  ⊢ 0 = pl y s
      refine (sum_eq_zero fun p hp => if_neg ?_).symm
      --> p : ℕ;  hp : p ∈ range 5  ⊢ ¬s = ↑j + off N p
      rintro rfl; cases p; simp at h; /-> hp : n✝ + 1 ∈ range 5;  h : ↑j + off N (n✝ + 1) ∉ A  ⊢ False -/ exact h (inn _ (by grind))
    rw [qf_QQ, this, sm]
    --> ⊢ St N qc (pl y) ↑j + y * (St N qc (pl y) (↑j + N) + St N qc (pl y) (↑j + N + 1) + St N qc (pl y) (↑j - N) + St N qc (pl y) (↑j - N - 1)) = 20 - 64 * y + 100 * y * y
    simp (disch := omega) only [St_eq, ev, if_pos, if_neg, if_true, true_or, or_true]; simp [qc]; /-> ⊢ 20 + -(8 * y) + -(8 * y) + -(8 * y) + -(8 * y) + y * (20 * y + -8 + 2 * y + 2 * y + y + (20 * y + -8 + 2 * y + 2 * y + y) + (20 * y + -8 + 2 * y + 2 * y + y) + (20 * y + -8 + 2 * y + 2 * y + y)) = 20 - 64 * y + 100 * y * y -/ ring
  refine ⟨_, hardy_of h1 (q2 _ ▸ P.h2) (by simp) (by simp [ev]) fun t => ?_, fun x hx => ?_⟩
  --> t : ℝ
  --> ⊢ 0 ≤ P.a t ∧ 0 ≤ P.b t ∧ ∀ (D : ↥A → ℝ), P.a t * (∑ i, Pi.single j 1 i * D i) ^ 2 + P.b t * (∑ i, pl P.y ↑i * D i) ^ 2 ≤ ∑ i, D i ^ 2
  · obtain ⟨a0, b0, -, a1, h⟩ := P.ab t
    --> a0 : 0 < P.a t;  b0 : 0 < P.b t;  a1 : P.a t < 1;  h : P.b t * (1 / (1 - P.a t) + 4 * P.y * P.y) ≤ 1
    refine ⟨a0.le, b0.le, fun D => ?_⟩
    --> D : ↥A → ℝ
    rw [← sub_pos] at a1
    --> a1 : 0 < 1 - P.a t
    set S := ∑ i : A, pl P.y i * D i
    --> ⊢ P.a t * (∑ i, Pi.single j 1 i * D i) ^ 2 + P.b t * S ^ 2 ≤ ∑ i, D i ^ 2
    have := single_le_sum (fun i _ => sq_nonneg (D i - P.b t * S * pl P.y i)) (mem_univ j)
    --> this : (D j - P.b t * S * pl P.y ↑j) ^ 2 ≤ ∑ x, (D x - P.b t * S * pl P.y ↑x) ^ 2
    simp only [show ∀ d k v : ℝ, (d - k * v) ^ 2 = d ^ 2 - 2 * k * (v * d) + k ^ 2 * (v * v) by intros; /-> ⊢ (d✝ - k✝ * v✝) ^ 2 = d✝ ^ 2 - 2 * k✝ * (v✝ * d✝) + k✝ ^ 2 * (v✝ * v✝) -/ ring,
      sum_add_distrib, sum_sub_distrib, ← mul_sum, sm, show ∑ i : A, pl P.y i * D i = S from rfl] at this
    --> this : D j ^ 2 - 2 * (P.b t * S) * (pl P.y ↑j * D j) + (P.b t * S) ^ 2 * (pl P.y ↑j * pl P.y ↑j) ≤ ∑ x, D x ^ 2 - 2 * (P.b t * S) * S + (P.b t * S) ^ 2 * (pl P.y ↑j + P.y * (pl P.y (↑j + N) + pl P.y (↑j + N + 1) + pl P.y (↑j - N) + pl P.y (↑j - N - 1)))
    simp (disch := omega) only [ev, if_neg, if_true, true_or, or_true] at this
    --> this : D j ^ 2 - 2 * (P.b t * S) * (1 * D j) + (P.b t * S) ^ 2 * (1 * 1) ≤ ∑ x, D x ^ 2 - 2 * (P.b t * S) * S + (P.b t * S) ^ 2 * (1 + P.y * (P.y + P.y + P.y + P.y))
    rw [show ∑ i, (Pi.single j 1 : A → ℝ) i * D i = D j by simp [Pi.single_apply]]
    --> ⊢ P.a t * D j ^ 2 + P.b t * S ^ 2 ≤ ∑ i, D i ^ 2
    have k : 2 * (P.b t * S) * D j ≤ (1 - P.a t) * D j ^ 2 + (P.b t * S) ^ 2 * (1 / (1 - P.a t)) := by
      field_simp; /-> ⊢ 2 * P.b t * S * D j * (1 - P.a t) ≤ D j ^ 2 * (1 - P.a t) ^ 2 + P.b t ^ 2 * S ^ 2 -/ linarith only [sq_nonneg ((1 - P.a t) * D j - P.b t * S)]
    linarith only [this, k, mul_le_mul_of_nonneg_left h (show 0 ≤ P.b t * S ^ 2 by positivity)]
  --> x : ↥A → ℝ;  hx : x ∈ cube ↥A
  --> ⊢ PotOK P N A (ex x) (↑j) ((((tube j (Pi.single j 1)).indicator fun x => P.U (x j) + 4 * P.P (x j)) + (tube j fun x => pl P.y ↑x).indicator fun x => P.lam - P.U (x j)) x)
  by_cases h : x ∈ tube j (pl P.y ·)
  --> h : x ∈ tube j fun x => pl P.y ↑x
  · left; simp [tube_single, hx, h]; /-> ⊢ P.U (x j) + 4 * P.P (x j) + (P.lam - P.U (x j)) = P.lam + 4 * P.P (x j) -/ ring
  --> h : x ∉ tube j fun x => pl P.y ↑x
  refine .inr ⟨by simp [tube_single, hx, h], ?_⟩
  --> ⊢ ∃ i < 4, ↑j + off N (i + 1) ∉ A ∨ P.nd (ex x ↑j) ≤ P.P (ex x (↑j + off N (i + 1)))
  rw [mem_cube] at hx
  --> hx : ∀ (i : ↥A), |x i| ≤ 1
  obtain ⟨i, hi⟩ := not_forall.1 (not_and.1 h (hx j))
  --> i : ↥A;  hi : ¬|x i - x j * (fun x => pl P.y ↑x) i| ≤ 1 - |(fun x => pl P.y ↑x) i|
  obtain ⟨p, hp, e⟩ := exists_ne_zero_of_sum_ne_zero (show pl P.y i ≠ 0 from fun e => by simp [e, hx] at hi)
  --> p : ℕ;  hp : p ∈ range 5;  e : (if ↑i = ↑j + off N p then if p = 0 then 1 else P.y else 0) ≠ 0
  replace e := (ite_ne_right_iff.1 e).1
  --> e : ↑i = ↑j + off N p
  simp only [ev] at hi
  --> hi : ¬|x i - x j * if ↑i = ↑j then 1 else if ↑i = ↑j + N ∨ ↑i = ↑j + N + 1 ∨ ↑i = ↑j - N ∨ ↑i = ↑j - N - 1 then P.y else 0| ≤ 1 - |if ↑i = ↑j then 1 else if ↑i = ↑j + N ∨ ↑i = ↑j + N + 1 ∨ ↑i = ↑j - N ∨ ↑i = ↑j - N - 1 then P.y else 0|
  split_ifs at hi with k
  --> k : ↑i = ↑j;  hi : ¬|x i - x j * 1| ≤ 1 - |1|
  · simp [Subtype.ext k] at hi
  --> k : ¬↑i = ↑j;  h✝ : ↑i = ↑j + N ∨ ↑i = ↑j + N + 1 ∨ ↑i = ↑j - N ∨ ↑i = ↑j - N - 1
  --> hi : ¬|x i - x j * P.y| ≤ 1 - |P.y|
  · rcases p with _ | p; /-> hp : 0 ∈ range 5;  e : ↑i = ↑j + off N 0 -/ simp [k] at e
    --> hp : p + 1 ∈ range 5;  e : ↑i = ↑j + off N (p + 1)
    exact ⟨p, by grind, .inr (by simpa [← e] using P.blk _ _ (hx _) (hx _) (not_le.1 hi))⟩
  --> k : ¬↑i = ↑j;  h✝ : ¬(↑i = ↑j + N ∨ ↑i = ↑j + N + 1 ∨ ↑i = ↑j - N ∨ ↑i = ↑j - N - 1)
  --> hi : ¬|x i - x j * 0| ≤ 1 - |0|
  · simp [hx] at hi

lemma coer (W : Win P a b z g) (g0 : 0 < g) (hV : ∀ s ∉ A, V s = 0) {p : ℤ → ℝ} (hp : ∀ j ∈ A, PotOK P N A x j (p j)) (B) :
    ∑ s ∈ B, g * St N (lc a b z) V s ^ 2 ≤ ∑ j ∈ A, V j * (V j * p j) + ∑ j ∈ A, V j * St N (qw a b) V j := by
  obtain ⟨K, h0, h1, h2⟩ := W
  --> K : ℕ → ℕ → ℝ
  --> h0 : ∀ (N : ℤ) (r : ℤ → ℝ), ∑ p ∈ range 13, ∑ q ∈ range 13, (K p q + g * lc a b z p * lc a b z q) * r (off N q - off N p) = ∑ p ∈ range 13, qw a b p * r (off N p)
  have H := hsum hV
  --> H : ∀ (F : ℤ → ℝ) (d : ℤ), HasSum (fun s => V (s + d) * F s) (∑ i ∈ A, V i * F (i - d))
  have k0 := hasSum_sum (s := range 13) fun p _ => hasSum_sum (s := range 13) fun q _ =>
    (H (fun s => V (s + off N q)) (off N p)).mul_left (K p q + g * lc a b z p * lc a b z q)
  --> k0 : HasSum (fun b_1 => ∑ i ∈ range 13, ∑ i_1 ∈ range 13, (K i i_1 + g * lc a b z i * lc a b z i_1) * (V (b_1 + off N i) * V (b_1 + off N i_1))) (∑ i ∈ range 13, ∑ i_1 ∈ range 13, (K i i_1 + g * lc a b z i * lc a b z i_1) * ∑ i_2 ∈ A, V i_2 * V (i_2 - off N i + off N i_1))
  simp only [sub_add_eq_add_sub, add_sub_assoc, h0 N fun d => ∑ i ∈ A, V i * V (i + d)] at k0
  --> k0 : HasSum … (∑ p ∈ range 13, qw a b p * ∑ i ∈ A, V i * V (i + off N p))
  have k1 := hasSum_sum (s := range 4) fun i _ =>
    ((Equiv.addRight (off N (i + 1))).hasSum_iff.2 (H (fun s => V s * P.P (x s)) 0))
  --> k1 : HasSum (fun b => ∑ i ∈ range 4, ((fun s => V (s + 0) * (V s * P.P (x s))) ∘ ⇑(Equiv.addRight (off N (i + 1)))) b) (∑ i ∈ range 4, ∑ i ∈ A, V i * (V (i - 0) * P.P (x (i - 0))))
  have k := ((H (fun s => V s * p s) 0).add k0).add (k1.sub ((H (fun s => V s * P.P (x s)) 0).mul_left 4))
  have gen {F G : ℤ → ℝ} {a} (h : HasSum F a) (G0 : ∀ s, 0 ≤ G s) (k : ∀ s, G s ≤ F s) : ∑ s ∈ B, G s ≤ a :=
    (sum_le_sum fun s _ => k s).trans (sum_le_hasSum _ (fun s _ => (G0 s).trans (k s)) h)
  refine (gen k (fun s => by positivity) fun s => ?_).trans_eq ?_
  swap
  --> ⊢ ∑ i ∈ A, V i * (V (i - 0) * p (i - 0)) + ∑ p ∈ range 13, qw a b p * ∑ i ∈ A, V i * V (i + off N p) + (∑ i ∈ range 4, ∑ i ∈ A, V i * (V (i - 0) * P.P (x (i - 0))) - 4 * ∑ i ∈ A, V i * (V (i - 0) * P.P (x (i - 0)))) = …
  · simp [St]; simp only [mul_sum]; rw [sum_comm]; congr! 2; /-> a✝¹ : x✝¹ ∈ A;  x✝ : ℕ;  a✝ : x✝ ∈ range 13  ⊢ qw a b x✝ * (V x✝¹ * V (x✝¹ + off N x✝)) = V x✝¹ * (qw a b x✝ * V (x✝¹ + off N x✝)) -/ ring
  --> s : ℤ
  --> ⊢ g * St N (lc a b z) V s ^ 2 ≤ V (s + 0) * (V s * p s) + ∑ i ∈ range 13, ∑ i_1 ∈ range 13, (K i i_1 + g * lc a b z i * lc a b z i_1) * (V (s + off N i) * V (s + off N i_1)) + (∑ i ∈ range 4, ((fun s => V (s + 0) * (V s * P.P (x s))) ∘ ⇑(Equiv.addRight (off N (i + 1)))) s - 4 * (V (s + 0) * (V s * P.P (x s))))
  have e (l v : ℕ → ℝ) : ∑ p ∈ range 13, ∑ q ∈ range 13, (K p q + g * l p * l q) * (v p * v q) =
      ∑ p ∈ range 13, ∑ q ∈ range 13, v p * K p q * v q + g * (∑ p ∈ range 13, l p * v p) ^ 2 := by
    rw [sq, sum_mul_sum]; simp only [mul_sum, ← sum_add_distrib]; congr! 2; /-> x✝¹ : ℕ;  a✝¹ : x✝¹ ∈ range 13;  x✝ : ℕ;  a✝ : x✝ ∈ range 13  ⊢ (K x✝¹ x✝ + g * l x✝¹ * l x✝) * (v x✝¹ * v x✝) = v x✝¹ * K x✝¹ x✝ * v x✝ + g * (l x✝¹ * v x✝¹ * (l x✝ * v x✝)) -/ ring
  have nn (s) : 0 ≤ V s * (V s * P.P (x s)) := mul_assoc (V s) .. ▸ mul_nonneg (mul_self_nonneg _) (P.ab _).2.2.1
  have n2 := sum_nonneg (s := range 4) fun i _ => nn (s + off N (i + 1))
  --> n2 : 0 ≤ ∑ i ∈ range 4, V (s + off N (i + 1)) * (V (s + off N (i + 1)) * P.P (x (s + off N (i + 1))))
  specialize h1 fun p => V (s + off N p)
  --> h1 : 0 ≤ ∑ p ∈ range 13, ∑ q ∈ range 13, V (s + off N p) * K p q * V (s + off N q) + P.lam * V (s + off N 0) ^ 2
  specialize h2 (fun p => V (s + off N p)) (x s)
  --> h2 : ∀ i < 4, 0 ≤ ∑ p ∈ range 13, ∑ q ∈ range 13, V (s + off N p) * K p q * V (s + off N q) + P.U (x s) * V (s + off N 0) ^ 2 + P.nd (x s) * V (s + off N (i + 1)) ^ 2
  simp only [e, St, Function.comp, Equiv.coe_addRight, add_zero, off_zero] at h1 h2 ⊢
  --> h1 : 0 ≤ ∑ p ∈ range 13, ∑ q ∈ range 13, V (s + off N p) * K p q * V (s + off N q) + P.lam * V s ^ 2
  --> h2 : ∀ i < 4, 0 ≤ … + P.U (x s) * V s ^ 2 + …
  --> ⊢ g * (∑ p ∈ range 13, lc a b z p * V (s + off N p)) ^ 2 ≤ V s * (V s * p s) + (∑ p ∈ range 13, ∑ q ∈ range 13, V (s + off N p) * K p q * V (s + off N q) + g * (∑ p ∈ range 13, lc a b z p * V (s + off N p)) ^ 2) + (∑ i ∈ range 4, V (s + off N (i + 1)) * (V (s + off N (i + 1)) * P.P (x (s + off N (i + 1)))) - 4 * (V s * (V s * P.P (x s))))
  by_cases! hs : s ∉ A
  --> hs : s ∉ A
  · rw [hV s hs] at h1 ⊢; /-> h1 : 0 ≤ ∑ p ∈ range 13, ∑ q ∈ range 13, V (s + off N p) * K p q * V (s + off N q) + P.lam * 0 ^ 2  ⊢ … ≤ 0 * (0 * p s) + … + (… - 4 * (0 * (0 * P.P (x s)))) -/ linarith only [h1, n2]
  --> hs : s ∈ A
  obtain e | ⟨e, i, hi, h⟩ := hp s hs <;> rw [e]
  --> e : p s = P.lam + 4 * P.P (x s)  ⊢ … ≤ V s * (V s * (P.lam + 4 * P.P (x s))) + … + …
  · linarith only [h1, n2]
  --> e : p s = P.U (x s) + 4 * P.P (x s);  i : ℕ;  hi : i < 4
  --> h : s + off N (i + 1) ∉ A ∨ P.nd (x s) ≤ P.P (x (s + off N (i + 1)))
  --> ⊢ … ≤ V s * (V s * (P.U (x s) + 4 * P.P (x s))) + … + …
  grw [← single_le_sum (fun i _ => nn (s + off N (i + 1))) (mem_range.2 hi)]
  --> ⊢ … ≤ … + (… - 4 * (V s * (V s * P.P (x s))))
  specialize h2 i hi
  --> h2 : 0 ≤ ∑ p ∈ range 13, ∑ q ∈ range 13, V (s + off N p) * K p q * V (s + off N q) + P.U (x s) * V s ^ 2 + P.nd (x s) * V (s + off N (i + 1)) ^ 2
  rcases h with h | h
  --> h : s + off N (i + 1) ∉ A
  · rw [hV _ h] at h2 ⊢; /-> h2 : 0 ≤ … + P.nd (x s) * 0 ^ 2  ⊢ … ≤ … + (0 * (0 * P.P (x (s + off N (i + 1)))) - 4 * (V s * (V s * P.P (x s)))) -/ linarith only [h2]
  --> h : P.nd (x s) ≤ P.P (x (s + off N (i + 1)))
  · grw [h] at h2; /-> h2 : 0 ≤ … + P.P (x (s + off N (i + 1))) * V (s + off N (i + 1)) ^ 2 -/ linarith only [h2]

def srcm (N : ℕ) (c z : ℝ) (k : ℕ) :=
  2 * exp (c * (k - N)) * (2 + (if k ≤ N then |z - 8| else 0) + if k = 0 then |2 - exp (c * N) ^ 2| else 0)
def srcB (N : ℕ) (c z g : ℝ) := (∑ k ∈ range (2 * N + 2), srcm N c z k ^ 2) / g

def srcx (N : ℕ) (c z : ℝ) (x : ℤ → ℝ) (k : ℕ) := exp (c * (k - N)) * (|x (k - N - N)| + |x (k - N - (N + 1))| +
  (if k ≤ N then |z - 8| else 0) * |x (k - N)| + (if k = 0 then |2 - exp (c * N) ^ 2| else 0) * |x k|)
def srcX (N : ℕ) (c z g : ℝ) (x) := (∑ k ∈ range (2 * N + 2), srcx N c z x k ^ 2) / g
lemma srcX_le {N} {x y : ℤ → ℝ} (g0 : 0 < g) (h : ∀ s, |x s| + |y s| ≤ 2) : srcX N c z g x + srcX N c z g y ≤ srcB N c z g := by
  rw [srcX, srcX, ← add_div, ← sum_add_distrib, srcB]; gcongr
  --> h : ∀ (s : ℤ), |x✝ s| + |y s| ≤ 2;  x : ℕ;  a✝ : x ∈ range (2 * N + 2)
  --> ⊢ srcx N c z x✝ x ^ 2 + srcx N c z y x ^ 2 ≤ srcm N c z x ^ 2
  refine (pow_add_pow_le ?_ ?_ two_ne_zero).trans (pow_le_pow_left₀ ?_ ?_ 2) <;> unfold srcx; /-> ⊢ 0 ≤ rexp (c * (↑x - ↑N)) * (|x✝ (↑x - ↑N - ↑N)| + |x✝ (↑x - ↑N - (↑N + 1))| + (if x ≤ N then |z - 8| else 0) * |x✝ (↑x - ↑N)| + (if x = 0 then |2 - rexp (c * ↑N) ^ 2| else 0) * |x✝ ↑x|) -/ iterate 3 positivity
  --> ⊢ rexp (c * (↑x - ↑N)) * (|x✝ (↑x - ↑N - ↑N)| + |x✝ (↑x - ↑N - (↑N + 1))| + (if x ≤ N then |z - 8| else 0) * |x✝ (↑x - ↑N)| + (if x = 0 then |2 - rexp (c * ↑N) ^ 2| else 0) * |x✝ ↑x|) + rexp (c * (↑x - ↑N)) * (|y (↑x - ↑N - ↑N)| + |y (↑x - ↑N - (↑N + 1))| + (if x ≤ N then |z - 8| else 0) * |y (↑x - ↑N)| + (if x = 0 then |2 - rexp (c * ↑N) ^ 2| else 0) * |y ↑x|) ≤ srcm N c z x
  simp only [← le_sub_iff_add_le] at h
  --> h : ∀ (s : ℤ), |x✝ s| ≤ 2 - |y s|
  grw [h, h, h, h, srcm]; /-> ⊢ rexp (c * (↑x - ↑N)) * (2 - |y (↑x - ↑N - ↑N)| + (2 - |y (↑x - ↑N - (↑N + 1))|) + (if x ≤ N then |z - 8| else 0) * (2 - |y (↑x - ↑N)|) + … * (2 - |y ↑x|)) + … ≤ 2 * rexp (c * (↑x - ↑N)) * ((2 + if x ≤ N then |z - 8| else 0) + if x = 0 then |2 - rexp (c * ↑N) ^ 2| else 0) -/ linarith only
lemma source {N : ℕ} (N0 : 9 ≤ N) {S : ℝ} (g0 : 0 < g) (hV : ∀ s ≤ 0, V s = 0) (k : ℝ)
    (h : ∀ B, ∑ s ∈ B, g * St N (lc (exp (c * N)) (exp (c * (N + 1))) z) V s ^ 2 ≤ S) :
    ∑ s ∈ Icc (-2 * N - 1 : ℤ) 0, x s * St N qc (fun s => exp (k + c * s) * V s) s ≤ S / 2 + exp k ^ 2 * srcX N c z g x / 2 := by
  set Y := St N (lc (exp (c * N)) (exp (c * (N + 1))) z) V
  let Z (s : ℤ) := exp (k + c * s) * Y s
  have e (s) (hs : s ∈ Icc (-2 * N - 1 : ℤ) 0) : x s * St N qc (fun s => exp (k + c * s) * V s) s =
      1 * x s * Z (s + N) + 1 * x s * Z (s + (N + 1)) + (z - 8) * x s * Z (s + 0) + (2 - exp (c * N) ^ 2) * x s * Z (s + -N) := by
    rw [mem_Icc] at hs
    --> hs : -2 * ↑N - 1 ≤ s ∧ s ≤ 0
    simp (disch := omega) only [Z, Y, St_eq, hV]
    simp [qc, lc, mul_add, two_mul, mul_two, exp_add, exp_neg]; field_simp; ring_nf
  have b (u : ℝ) (d : ℤ) (hd : d ≤ N + 1) : ∑ s ∈ Icc (-2 * N - 1 : ℤ) 0, u * x s * Z (s + d) ≤
      ∑ j ∈ range (2 * N + 2), if j - N ≤ d then |u| * |x (j - N - d)| * |Z (j - N)| else 0 := by
    rw [← sum_filter]
    --> ⊢ … ≤ ∑ a ∈ range (2 * N + 2) with ↑a - ↑N ≤ d, |u| * |x (↑a - ↑N - d)| * |Z (↑a - ↑N)|
    refine (sum_le_sum (g := fun s => |u| * |x s| * |Z (s + d)|) fun s _ => by grw [← abs_mul, ← abs_mul, ← le_abs_self]).trans ?_
    --> ⊢ ∑ i ∈ Icc (-2 * ↑N - 1) 0, |u| * |x i| * |Z (i + d)| ≤ …
    rw [← sum_filter_of_ne (p := fun s => -N ≤ s + d) fun s _ h => by
      --> s : ℤ;  x✝ : s ∈ Icc (-2 * ↑N - 1) 0;  h : |u| * |x s| * |Z (s + d)| ≠ 0  ⊢ -↑N ≤ s + d
      contrapose! h; simp (disch := omega) only [Z, Y, St_eq, hV]; /-> h : s + d < -↑N  ⊢ (long) -/ simp [lc]]
    --> ⊢ ∑ x_1 ∈ Icc (-2 * ↑N - 1) 0 with -↑N ≤ x_1 + d, |u| * |x x_1| * |Z (x_1 + d)| ≤ …
    refine (sum_nbij' (fun s => (s + d + N).toNat) (fun j => j - N - d) ?_ ?_ ?_ ?_ fun s hs => ?_).le
    --> ⊢ ∀ a ∈ {x ∈ Icc (-2 * ↑N - 1) 0 | -↑N ≤ x + d}, (a + d + ↑N).toNat ∈ {a ∈ range (2 * N + 2) | ↑a - ↑N ≤ d}
    iterate 4 simp <;> omega
    --> s : ℤ;  hs : s ∈ {x ∈ Icc (-2 * ↑N - 1) 0 | -↑N ≤ x + d}
    --> ⊢ |u| * |x s| * |Z (s + d)| = |u| * |x (↑(s + d + ↑N).toNat - ↑N - d)| * |Z (↑(s + d + ↑N).toNat - ↑N)|
    simp at hs; /-> hs : (-(2 * ↑N) ≤ s + 1 ∧ s ≤ 0) ∧ -↑N ≤ s + d -/ congrm _ * |x ?_| * |Z ?_| <;> omega
  rw [sum_congr rfl e]; simp only [sum_add_distrib]
  --> ⊢ ∑ x_1 ∈ Icc (-2 * ↑N - 1) 0, 1 * x x_1 * Z (x_1 + ↑N) + ∑ x_1 ∈ Icc (-2 * ↑N - 1) 0, 1 * x x_1 * Z (x_1 + (↑N + 1)) + ∑ x_1 ∈ Icc (-2 * ↑N - 1) 0, (z - 8) * x x_1 * Z (x_1 + 0) + ∑ x_1 ∈ Icc (-2 * ↑N - 1) 0, (2 - rexp (c * ↑N) ^ 2) * x x_1 * Z (x_1 + -↑N) ≤ …
  grw [b _ _ (by omega), b _ _ le_rfl, b _ _ (by omega), b _ _ (by omega), ← h ((range (2 * N + 2)).image fun j : ℕ => j - N),
    sum_image (by simp)]
  simp only [srcX, sum_div, mul_sum, ← sum_add_distrib]
  refine sum_le_sum fun j _ => le_trans (b := exp k * srcx N c z x j * |Y (j - N)|) ?_ ?_
  --> j : ℕ;  x✝ : j ∈ range (2 * N + 2)
  --> ⊢ ((((if ↑j - ↑N ≤ ↑N then |1| * |x (↑j - ↑N - ↑N)| * |Z (↑j - ↑N)| else 0) + if ↑j - ↑N ≤ ↑N + 1 then |1| * |x (↑j - ↑N - (↑N + 1))| * |Z (↑j - ↑N)| else 0) + if ↑j - ↑N ≤ 0 then |z - 8| * |x (↑j - ↑N - 0)| * |Z (↑j - ↑N)| else 0) + if ↑j - ↑N ≤ -↑N then |2 - rexp (c * ↑N) ^ 2| * |x (↑j - ↑N - -↑N)| * |Z (↑j - ↑N)| else 0) ≤ rexp k * srcx N c z x j * |Y (↑j - ↑N)|
  · have (s : ℤ) : 0 ≤ exp k * exp (c * (j - N)) * |Y (j - N)| * |x (j - N - s)| := by positivity
    simp [Z, srcx, exp_add]; split_ifs <;> linarith only [this N, this (N + 1)]
  --> j : ℕ;  x✝ : j ∈ range (2 * N + 2)
  --> ⊢ rexp k * srcx N c z x j * |Y (↑j - ↑N)| ≤ g * Y (↑j - ↑N) ^ 2 / 2 + rexp k ^ 2 * (srcx N c z x j ^ 2 / g) / 2
  · rw [← sq_abs (Y _)]; field_simp; /-> ⊢ rexp k * srcx N c z x j * |Y (↑j - ↑N)| * g * 2 ≤ |Y (↑j - ↑N)| ^ 2 * g ^ 2 + rexp k ^ 2 * srcx N c z x j ^ 2 -/ linarith only [sq_nonneg (g * |Y (j - N)| - exp k * srcx N c z x j)]

theorem mix {N : ℕ} (N0 : 9 ≤ N) (W : Win P (exp (c * N)) (exp (c * (N + 1))) z g) (g0 : 0 < g) (ht : 4 * N + 4 ≤ t) :
    Mix N t (srcB N c z g * exp (-c * (t - 2 * N - 1))) := by
  suffices k : ∀ x x' y y', LK N t x y - LK N t x y' - (LK N t x' y - LK N t x' y') ≤
      (srcX N c z g (fun s => (x - x') (s + (2 * N + 1))) + srcX N c z g fun s => (y - y') (t - s)) / 2 * exp (-c * (t - 2 * N - 1)) by
    --> k : ∀ (x x' y y' : ℤ → ℝ), LK (↑N) t x y - LK (↑N) t x y' - (LK (↑N) t x' y - LK (↑N) t x' y') ≤ ((srcX N c z g fun s => (x - x') (s + (2 * ↑N + 1))) + srcX N c z g fun s => (y - y') (t - s)) / 2 * rexp (-c * (↑t - 2 * ↑N - 1))
    intro x x' y y' u v hx hy
    --> x x' y y' u v : ℤ → ℝ;  hx : ∀ (s : ℤ), |x s - x' s| + |x s - u s| ≤ 2
    --> hy : ∀ (s : ℤ), |y s - y' s| + |y s - v s| ≤ 2
    --> ⊢ LK (↑N) t x y - LK (↑N) t x y' - (LK (↑N) t x' y - LK (↑N) t x' y') + (LK (↑N) t x y - LK (↑N) t x v - (LK (↑N) t u y - LK (↑N) t u v)) ≤ srcB N c z g * rexp (-c * (↑t - 2 * ↑N - 1))
    grw [k, k, ← add_mul, ← add_div, add_add_add_comm, srcX_le g0 (by exact fun _ => hx _), srcX_le g0 (by exact fun _ => hy _)]; /-> ⊢ (srcB N c z g + srcB N c z g) / 2 * rexp (-c * (↑t - 2 * ↑N - 1)) ≤ … -/ simp
  intro x x' y y'
  --> x x' y y' : ℤ → ℝ
  let A := Ico (2 * N + 2 : ℤ) t
  let f (a b x) (i : A) := St N qc (bl a b x) i
  have n0 := N.cast_nonneg (α := ℤ)
  --> n0 : 0 ≤ ↑N
  have e (x y) : LK N t x y = LZ (QQ N A) (f 0 (2 * N + 2) x + f t (t + 2 * N + 2) y) -
      (En N t (bl 0 (2 * N + 2) x) + En N t (bl t (t + 2 * N + 2) y)) := by
    rw [← log_exp (En .. + _), LZ, ← log_div (Iw_pos _).ne' (exp_ne_zero _), Iw_def, ← integral_div, LK]
    --> ⊢ log (∫ (V : ↥(Ico (2 * ↑N + 2) t) → ℝ) in Set.univ.pi fun x => Set.Icc (-1) 1, rexp (-En (↑N) t (bl 0 (2 * ↑N + 2) x + bl t (t + 2 * ↑N + 2) y + ex V))) = log (∫ (a : ↥A → ℝ) in cube ↥A, ↑1 a * rexp (-↑(ham (QQ (↑N) A) …) a) / rexp …)
    congr! 3 with V
    --> x✝ : ↥(Ico (2 * ↑N + 2) t) → ℝ  ⊢ rexp (-En (↑N) t (… + ex x✝)) = ↑1 x✝ * rexp (-… x✝) / …
    rw [ev_one, one_mul, ← exp_sub, En_ex n0, neg_add_rev, ← sub_eq_add_neg]
    --> ⊢ rexp (-↑(ham (QQ (↑N) (Ico (2 * ↑N + 2) t)) fun i => St (↑N) qc (bl 0 (2 * ↑N + 2) x + bl t (t + 2 * ↑N + 2) y) ↑i) x✝ - En (↑N) t (bl 0 (2 * ↑N + 2) x + bl t (t + 2 * ↑N + 2) y)) = rexp (-… - …)
    congr 2
    --> ⊢ -↑(ham (QQ (↑N) (Ico (2 * ↑N + 2) t)) fun i => St (↑N) qc (bl 0 (2 * ↑N + 2) x + bl t (t + 2 * ↑N + 2) y) ↑i) x✝ = -↑(ham (QQ (↑N) A) (f 0 (2 * ↑N + 2) x + f t (t + 2 * ↑N + 2) y)) x✝
    · congr; ext; /-> x✝ : ↥(Ico (2 * ↑N + 2) t)  ⊢ St (↑N) qc … ↑x✝ = … x✝ -/ simp [f, St, mul_add, sum_add_distrib]
    --> ⊢ … = En (↑N) t (bl 0 (2 * ↑N + 2) x) + En (↑N) t (bl t (t + 2 * ↑N + 2) y)
    simp only [En, ← sum_add_distrib]; congr! 1 with s
    --> s : ℤ;  a✝ : s ∈ Ico 0 t
    --> ⊢ hl (↑N) … s = hl (↑N) (bl 0 (2 * ↑N + 2) x) s + hl (↑N) (bl t (t + 2 * ↑N + 2) y) s
    by_cases h : s < 2 * N + 2
    --> h : s < 2 * ↑N + 2
    · rw [hl_zero (x := bl t _ _) n0 (by grind [bl]), add_zero]; /-> ⊢ hl (↑N) (bl 0 (2 * ↑N + 2) x + bl t (t + 2 * ↑N + 2) y) s = hl (↑N) (bl 0 (2 * ↑N + 2) x) s -/ exact hl_congr n0 (by simp [bl]; /-> ⊢ ∀ (i : ℤ), s ≤ i → i ≤ s + 2 * ↑N + 2 → t ≤ i → i < t + 2 * ↑N + 2 → y i = 0 -/ grind)
    --> h : ¬s < 2 * ↑N + 2
    · rw [hl_zero (x := bl 0 _ _) n0 (by grind [bl]), zero_add]; /-> ⊢ hl (↑N) (bl 0 (2 * ↑N + 2) x + bl t (t + 2 * ↑N + 2) y) s = hl (↑N) (bl t (t + 2 * ↑N + 2) y) s -/ exact hl_congr n0 (by simp [bl]; /-> ⊢ ∀ (i : ℤ), s ≤ i → i ≤ s + 2 * ↑N + 2 → 0 ≤ i → i < 2 * ↑N + 2 → x i = 0 -/ grind)
  have fs (a b x x') : f a b (x - x') = f a b x - f a b x' := by
    ext; simp only [f, St, Pi.sub_apply, ← sum_sub_distrib, bl]; congr! 1; /-> x✝¹ : ↥A;  a✝ : x✝ ∈ range 13  ⊢ (qc x✝ * if ↑x✝¹ + off (↑N) x✝ ∈ Ico a b then x (↑x✝¹ + off (↑N) x✝) - x' (↑x✝¹ + off (↑N) x✝) else 0) = (qc x✝ * if ↑x✝¹ + off (↑N) x✝ ∈ Ico a b then x (↑x✝¹ + off (↑N) x✝) else 0) - qc x✝ * if ↑x✝¹ + off (↑N) x✝ ∈ Ico a b then x' (↑x✝¹ + off (↑N) x✝) else 0 -/ split <;> ring
  suffices S : Setup (QQ N A) (f 0 (2 * N + 2) (x - x')) (f t (t + 2 * N + 2) (y - y')) ((srcX N c z g (fun s => (x - x') (s + (2 * N + 1))) + srcX N c z g fun s => (y - y') (t - s)) / 2 * exp (-c * (t - 2 * N - 1))) by
    --> S : Setup (QQ (↑N) A) (f 0 (2 * ↑N + 2) (x - x')) (f t (t + 2 * ↑N + 2) (y - y')) (((srcX N c z g fun s => (x - x') (s + (2 * ↑N + 1))) + srcX N c z g fun s => (y - y') (t - s)) / 2 * rexp (-c * (↑t - 2 * ↑N - 1)))
    refine le_of_eq_of_le ?_ (cross S (f 0 (2 * N + 2) x' + f t (t + 2 * N + 2) y'))
    --> ⊢ … = LZ (QQ (↑N) A) (f 0 (2 * ↑N + 2) x' + f t (t + 2 * ↑N + 2) y' + f t (t + 2 * ↑N + 2) (y - y') + f 0 (2 * ↑N + 2) (x - x')) - LZ (QQ (↑N) A) (f 0 (2 * ↑N + 2) x' + f t (t + 2 * ↑N + 2) y' + f 0 (2 * ↑N + 2) (x - x')) - (LZ (QQ (↑N) A) (f 0 (2 * ↑N + 2) x' + f t (t + 2 * ↑N + 2) y' + f t (t + 2 * ↑N + 2) (y - y')) - LZ (QQ (↑N) A) (f 0 (2 * ↑N + 2) x' + f t (t + 2 * ↑N + 2) y'))
    simp only [e, fs]; abel_nf
  refine ⟨fun _ _ => qq_sy .., fun V => ?_, ?_⟩
  --> V : ↥A → ℝ  ⊢ 0 ≤ qf (QQ (↑N) A) V V
  · simpa [ev_ham, St, En, hl, Pl, Kk] using En_nn.trans_eq (En_ex n0 V 0)
  --> ⊢ ∃ p w, (∀ (j : ↥A), 0 ≤ w j) ∧ (∀ (j : ↥A), Hardy (QQ (↑N) A) j (p j)) ∧ ∀ x_1 ∈ cube ↥A, ∀ (V : ↥A → ℝ), ∑ i, f t (t + 2 * ↑N + 2) (y - y') i * V i + ∑ i, f 0 (2 * ↑N + 2) (x - x') i * (w i * V i) ≤ (∑ j, w j * (p j x_1 * V j ^ 2) + qf (QQ (↑N) A) V fun j => w j * V j) + … * rexp (-c * (↑t - 2 * ↑N - 1))
  choose p hp ok using hardy_site (P := P) (A := A) (N := N) (by omega)
  --> p : ↥A → (↥A → ℝ) → ℝ;  hp : ∀ (j : ↥A), Hardy (QQ (↑N) A) j (p j)
  --> ok : ∀ (j : ↥A), ∀ x ∈ cube ↥A, PotOK P (↑N) A (ex x) (↑j) (p j x)
  let w (s : ℤ) := exp (c * (s - (2 * N + 1 + t) / 2))
  refine ⟨p, fun j => w j * w j, fun _ => by positivity, hp, fun u hu V => ?_⟩
  --> u : ↥A → ℝ;  hu : u ∈ cube ↥A;  V : ↥A → ℝ
  --> ⊢ … + ∑ i, f 0 (2 * ↑N + 2) (x - x') i * ((fun j => w ↑j * w ↑j) i * V i) ≤ (∑ j, (fun j => w ↑j * w ↑j) j * (p j u * V j ^ 2) + qf (QQ (↑N) A) V fun j => (fun j => w ↑j * w ↑j) j * V j) + …
  have co := coer W g0 (N := N) (A := A) (V := fun s => w s * ex V s) (x := ex u) (p := ex (p · u))
    (fun s h => by simp [ex, h]) fun j hj => by simpa [ex, hj] using ok ⟨j, hj⟩ u hu
  --> co : ∀ (B : Finset ℤ), ∑ s ∈ B, g * St (↑N) (lc (rexp (c * ↑N)) (rexp (c * (↑N + 1))) z) (fun s => w s * ex V s) s ^ 2 ≤ ∑ j ∈ A, w j * ex V j * (w j * ex V j * ex (fun x => p x u) j) + ∑ j ∈ A, w j * ex V j * St (↑N) (qw (rexp (c * ↑N)) (rexp (c * (↑N + 1)))) (fun s => w s * ex V s) j
  have s1 := source (c := c) (z := z) (V := fun s => w (s + (2 * N + 1)) * ex V (s + (2 * N + 1))) N0 g0
    (fun s h => by rw [ex_out _ _ (by grind), mul_zero]) (x := fun s => (x - x') (s + (2 * N + 1))) (-c * (t - 2 * N - 1) / 2)
    fun B => le_of_eq_of_le (by rw [sum_map]; congr! 3; simp [St, add_right_comm _ (off ..)]) (co (B.map (addRightEmbedding (2 * N + 1 : ℤ))))
  have s2 := source (c := c) (z := z) (V := fun s => w (t - s) * ex V (t - s)) N0 g0
    (fun s h => by rw [ex_out _ _ (by grind), mul_zero]) (x := fun s => (y - y') (t - s)) (-c * (t - 2 * N - 1) / 2)
    fun B => le_of_eq_of_le (by rw [sum_map]; congr! 3; simp [St_eq, lc]; ring_nf) (co (B.map (Equiv.subLeft t).toEmbedding))
  --> s2 : ∑ s ∈ Icc (-2 * ↑N - 1) 0, (y - y') (t - s) * St (↑N) qc (fun s => rexp (-c * (↑t - 2 * ↑N - 1) / 2 + c * ↑s) * (w (t - s) * ex V (t - s))) s ≤ (∑ j ∈ A, w j * ex V j * (w j * ex V j * ex (fun x => p x u) j) + ∑ j ∈ A, w j * ex V j * St (↑N) (qw (rexp (c * ↑N)) (rexp (c * (↑N + 1)))) (fun s => w s * ex V s) j) / 2 + (rexp (-c * (↑t - 2 * ↑N - 1) / 2) ^ 2 * srcX N c z g fun s => (y - y') (t - s)) / 2
  have sy (a b x) (w : ℤ → ℝ) : ∑ i, f a b x i * (w i * V i) = ∑ s ∈ Ico a b, x s * St N qc (fun s => w s * ex V s) s := by
    refine Eq.trans ?_ ((St_sy (A := A) (N := N) (V := fun s => w s * ex V s) (x := bl a b x) (fun s h => by simp [ex, h])
      fun _ h => if_neg h).trans (sum_congr rfl fun s h => by rw [bl, if_pos h]))
    --> ⊢ ∑ i, f a b x i * (w ↑i * V i) = ∑ i ∈ A, St (↑N) qc (bl a b x) i * (w i * ex V i)
    simp [← sum_coe_sort A, f]
  have tw (s) : w s * St N qc (fun s => w s * w s * ex V s) s = w s * w s * St N (qw (exp (c * N)) (exp (c * (N + 1)))) (fun s => w s * ex V s) s := by
    simp only [St, mul_sum]; congr! 1 with p
    --> hp : ∀ (j : ↥A), Hardy (QQ (↑N) A) j (p✝ j)
    --> ok : ∀ (j : ↥A), ∀ x ∈ cube ↥A, PotOK P (↑N) A (ex x) (↑j) (p✝ j x)
    --> co : ∀ (B : Finset ℤ), … ≤ ∑ j ∈ A, w j * ex V j * (w j * ex V j * ex (fun x => p✝ x u) j) + …
    --> s2 : … ≤ (∑ j ∈ A, w j * ex V j * (w j * ex V j * ex (fun x => p✝ x u) j) + …) / 2 + …;  p : ℕ
    --> a✝ : p ∈ range 13
    --> ⊢ w s * (qc p * (w (s + off (↑N) p) * w (s + off (↑N) p) * ex V (s + off (↑N) p))) = w s * w s * (qw (rexp (c * ↑N)) (rexp (c * (↑N + 1))) p * (w (s + off (↑N) p) * ex V (s + off (↑N) p)))
    have : w (s + off N p) = w s * exp (c * N) ^ ox p * exp (c * (N + 1)) ^ oy p / (exp (c * N) * exp (c * (N + 1))) ^ 2 := by
      simp only [w, ← exp_nat_mul, ← exp_add, ← exp_sub, off]; push_cast; /-> ⊢ rexp (c * (↑s + ((↑(ox p) - 2) * ↑N + (↑(oy p) - 2) * (↑N + 1)) - (2 * ↑N + 1 + ↑t) / 2)) = rexp (c * (↑s - (2 * ↑N + 1 + ↑t) / 2) + ↑(ox p) * (c * ↑N) + ↑(oy p) * (c * (↑N + 1)) - 2 * (c * ↑N + c * (↑N + 1))) -/ ring_nf
    rw [this, qw]; ring
  refine le_trans (le_of_eq ?_) ((add_le_add s2 s1).trans_eq ?_)
  --> ⊢ … = ∑ s ∈ Icc (-2 * ↑N - 1) 0, (y - y') (t - s) * St (↑N) qc (fun s => rexp (-c * (↑t - 2 * ↑N - 1) / 2 + c * ↑s) * (w (t - s) * ex V (t - s))) s + ∑ s ∈ Icc (-2 * ↑N - 1) 0, (x - x') (s + (2 * ↑N + 1)) * St (↑N) qc (fun s => rexp (-c * (↑t - 2 * ↑N - 1) / 2 + c * ↑s) * (w (s + (2 * ↑N + 1)) * ex V (s + (2 * ↑N + 1)))) s
  · congr 1
    --> ⊢ ∑ i, f t (t + 2 * ↑N + 2) (y - y') i * V i = ∑ s ∈ Icc (-2 * ↑N - 1) 0, (y - y') (t - s) * St (↑N) qc (fun s => rexp (-c * (↑t - 2 * ↑N - 1) / 2 + c * ↑s) * (w (t - s) * ex V (t - s))) s
    · refine Eq.trans (by simp) ((sy t (t + 2 * N + 2) (y - y') 1).trans (sum_equiv (.subLeft t) (by simp; omega) fun s _ => ?_))
      --> s : ℤ;  x✝ : s ∈ Ico t (t + 2 * ↑N + 2)
      --> ⊢ (y - y') s * St (↑N) qc (fun s => 1 s * ex V s) s = (y - y') (t - (Equiv.subLeft t) s) * St (↑N) qc … ((Equiv.subLeft t) s)
      have (s : ℤ) : exp (-c * (t - 2 * N - 1) / 2 + c * s) * w (t - s) = 1 := by simp [w, ← exp_add]; /-> ⊢ -(c * (↑t - 2 * ↑N - 1)) / 2 + c * ↑s + c * (↑t - ↑s - (2 * ↑N + 1 + ↑t) / 2) = 0 -/ ring
      simp only [← mul_assoc, this]; simp [St_eq, qc]; left; ring_nf
    --> ⊢ ∑ i, f 0 (2 * ↑N + 2) (x - x') i * ((fun j => w ↑j * w ↑j) i * V i) = ∑ s ∈ Icc (-2 * ↑N - 1) 0, (x - x') (s + (2 * ↑N + 1)) * St (↑N) qc (fun s => rexp (-c * (↑t - 2 * ↑N - 1) / 2 + c * ↑s) * (w (s + (2 * ↑N + 1)) * ex V (s + (2 * ↑N + 1)))) s
    · refine (sy _ _ _ fun s => w s * w s).trans (sum_equiv (.subRight (2 * N + 1)) (by simp; omega) fun s _ => ?_)
      --> s : ℤ;  x✝ : s ∈ Ico 0 (2 * ↑N + 2)
      --> ⊢ (x - x') s * St (↑N) qc (fun s => w s * w s * ex V s) s = (x - x') ((Equiv.subRight (2 * ↑N + 1)) s + (2 * ↑N + 1)) * St (↑N) qc … ((Equiv.subRight (2 * ↑N + 1)) s)
      simp [St, w, ← mul_assoc (exp _), ← exp_add]; left; congr! 1; /-> a✝ : x✝ ∈ range 13  ⊢ qc x✝ * (rexp (c * (↑s + ↑(off (↑N) x✝) - (2 * ↑N + 1 + ↑t) / 2) + c * (↑s + ↑(off (↑N) x✝) - (2 * ↑N + 1 + ↑t) / 2)) * ex V (s + off (↑N) x✝)) = qc x✝ * (rexp (-(c * (↑t - 2 * ↑N - 1)) / 2 + c * (↑s - (2 * ↑N + 1) + ↑(off (↑N) x✝)) + c * (↑s - (2 * ↑N + 1) + ↑(off (↑N) x✝) + (2 * ↑N + 1) - (2 * ↑N + 1 + ↑t) / 2)) * ex V (s - (2 * ↑N + 1) + off (↑N) x✝ + (2 * ↑N + 1))) -/ ring_nf
  rw [add_add_add_comm, add_halves]
  congr 1; congr 1
  --> ⊢ ∑ j ∈ A, w j * ex V j * (w j * ex V j * ex (fun x => p x u) j) = …
  · rw [← sum_coe_sort]; congr! 1; simp; /-> x✝ : ↥A;  a✝ : x✝ ∈ univ  ⊢ w ↑x✝ * V x✝ * (w ↑x✝ * V x✝ * p x✝ u) = w ↑x✝ * w ↑x✝ * (p x✝ u * V x✝ ^ 2) -/ ring
  --> ⊢ ∑ j ∈ A, w j * ex V j * St (↑N) (qw (rexp (c * ↑N)) (rexp (c * (↑N + 1)))) (fun s => w s * ex V s) j = …
  · trans qf (QQ N A) (fun j => w j * w j * V j) V
    --> ⊢ … = qf (QQ (↑N) A) (fun j => w ↑j * w ↑j * V j) V
    · rw [qf_QQ, ← sum_coe_sort, show ex (fun j : A => w j * w j * V j) = fun s => w s * w s * ex V s by ext; /-> ⊢ ex (fun j => w ↑j * w ↑j * V j) x✝ = w x✝ * w x✝ * ex V x✝ -/ simp [ex]]
      --> ⊢ ∑ i, w ↑i * ex V ↑i * St (↑N) … (fun s => w s * ex V s) ↑i = ∑ j, V j * St (↑N) qc (fun s => w s * w s * ex V s) ↑j
      congr! 1 with j
      --> j : ↥A;  a✝ : j ∈ univ  ⊢ w ↑j * ex V ↑j * St (↑N) … (fun s => w s * ex V s) ↑j = …
      rw [mul_left_cancel₀ (exp_ne_zero _) ((tw j).trans (mul_assoc ..)), ex_coe]; /-> ⊢ w ↑j * V j * … = V j * (w ↑j * St (↑N) (qw (rexp (c * ↑N)) (rexp (c * (↑N + 1)))) (fun s => w s * ex V s) ↑j) -/ ring
    --> ⊢ qf (QQ (↑N) A) (fun j => w ↑j * w ↑j * V j) V = qf (QQ (↑N) A) V fun j => (fun j => w ↑j * w ↑j) j * V j
    · unfold qf QQ; rw [sum_comm]; congr! 2; rw [qq_sy]; /-> x✝¹ : ↥A;  a✝¹ : x✝¹ ∈ univ;  x✝ : ↥A;  a✝ : x✝ ∈ univ  ⊢ qq ↑N ↑x✝ ↑x✝¹ * ((fun j => w ↑j * w ↑j * V j) x✝¹ * V x✝) = qq ↑N ↑x✝ ↑x✝¹ * (V x✝ * (fun j => (fun j => w ↑j * w ↑j) j * V j) x✝¹) -/ ring
  --> ⊢ (rexp (-c * (↑t - 2 * ↑N - 1) / 2) ^ 2 * …) / 2 + (rexp (-c * (↑t - 2 * ↑N - 1) / 2) ^ 2 * srcX N c z g fun s => (x - x') (s + (2 * ↑N + 1))) / 2 = ((srcX N c z g fun s => (x - x') (s + (2 * ↑N + 1))) + srcX N c z g fun s => (y - y') (t - s)) / 2 * rexp (-c * (↑t - 2 * ↑N - 1))
  · rw [sq, ← exp_add, add_halves]; /-> ⊢ (rexp (-c * (↑t - 2 * ↑N - 1)) * …) / 2 + (rexp (-c * (↑t - 2 * ↑N - 1)) * …) / 2 = … -/ rw [← add_div, ← mul_add, add_comm, mul_div_assoc, mul_comm]

end Hx
end
end

section -- A.Torus



/-! Quadrature, and the comparison of the free energy with the Perron eigenvalue. -/
noncomputable section
open MeasureTheory Real Finset HS Filter Topology
namespace Hx
variable {S : Type} [Fintype S] [Inhabited S] {R : Rule S} {ι : Type} [Fintype ι] [DecidableEq ι] {f0 ep : ℝ}

def Quad (R : Rule S) (f0 ep : ℝ) := ∀ h, |h| ≤ 44 →
  Cls ep (∫ a in (-1 : ℝ)..1, exp (h * a - 10 * a ^ 2)) (exp f0 * ∑ a, R.w a * exp (h * R.x a - 10 * R.x a ^ 2))

lemma fibre_cls {F G : (ι → ℝ) → ℝ} (hF : Continuous F) (hG : Continuous G) (j : ι) (h : ∀ x ∈ cube ι, x j = 0 →
    Cls ep (∫ t in (-1 : ℝ)..1, F (Function.update x j t)) (∫ t in (-1 : ℝ)..1, G (Function.update x j t))) :
    Cls ep (∫ x in cube ι, F x) (∫ x in cube ι, G x) := by
  constructor
  --> ⊢ ∫ (x : ι → ℝ) in cube ι, F x ≤ rexp ep * ∫ (x : ι → ℝ) in cube ι, G x
  all_goals
    rw [← sub_nonneg, ← integral_const_mul, ← integral_sub (cube_int (by fun_prop)) (cube_int ‹_›), ← tube_single j]
    refine fibre (by fun_prop) (cube_int (by fun_prop)) (by simp) fun x x0 hx => ?_
    simp only [show ∀ t : ℝ, x + t • Pi.single j 1 = Function.update x j t by intro t; ext i; by_cases h : i = j <;> simp [h, x0]]
    rw [intervalIntegral.integral_sub]
    · simp [(h x hx x0).1, (h x hx x0).2]
    all_goals exact Continuous.intervalIntegrable (by fun_prop) _ _

theorem Quad.multi (q : Quad R f0 ep) {H : (ι → ℝ) → ℝ} (hc : Continuous H)
    (hH : ∀ i, ∀ x ∈ cube ι, x i = 0 → ∃ h, |h| ≤ 44 ∧ ∀ a, H (Function.update x i a) = H x + (h * a - 10 * a ^ 2)) :
    Cls (Fintype.card ι * ep) (∫ x in cube ι, exp (H x)) (exp f0 ^ Fintype.card ι * R.E univ fun s => exp (H fun i => R.x (s i))) := by
  let Z (A : Finset ι) (s : ι → S) (x : ι → ℝ) (i) := if i ∈ A then R.x (s i) else x i
  have cZ (A s) : Continuous (Z A s) := continuous_pi fun i => .if_const _ (by fun_prop) (by fun_prop)
  have (A : Finset ι) : Cls (#A * ep) (∫ x in cube ι, exp (H x)) (∫ x in cube ι, (exp f0 / 2) ^ #A * R.E A fun s => exp (H (Z A s x))) := by
    induction' A using Finset.induction_on with j A hj ih
    --> ⊢ Cls (↑(#∅) * ep) … (∫ (x : ι → ℝ) in cube ι, (rexp f0 / 2) ^ #∅ * R.E ∅ fun s => rexp (H (Z ∅ s x)))
    · simp [Cls, Z, R.E_empty]
    --> j : ι;  hj : j ∉ A
    --> ih : Cls (↑(#A) * ep) (∫ (x : ι → ℝ) in cube ι, rexp (H x)) (∫ (x : ι → ℝ) in cube ι, (rexp f0 / 2) ^ #A * R.E A fun s => rexp (H (Z A s x)))
    --> ⊢ Cls (↑(#(insert j A)) * ep) … (∫ (x : ι → ℝ) in cube ι, (rexp f0 / 2) ^ #(insert j A) * R.E (insert j A) fun s => rexp (H (Z (insert j A) s x)))
    rw [card_insert_of_notMem hj, Nat.cast_succ, add_one_mul]
    --> ⊢ Cls (↑(#A) * ep + ep) … (∫ (x : ι → ℝ) in cube ι, (rexp f0 / 2) ^ (#A + 1) * …)
    refine ih.trans (fibre_cls (by unfold Rule.E; fun_prop) (by unfold Rule.E; fun_prop) j fun x hx x0 => ?_)
    --> x : ι → ℝ;  hx : x ∈ cube ι;  x0 : x j = 0
    --> ⊢ Cls ep (∫ (t : ℝ) in -1..1, (rexp f0 / 2) ^ #A * R.E A fun s => rexp (H (Z A s (Function.update x j t)))) (∫ (t : ℝ) in -1..1, (rexp f0 / 2) ^ (#A + 1) * R.E (insert j A) fun s => rexp (H (Z (insert j A) s (Function.update x j t))))
    have e1 (s t) : Z A s (Function.update x j t) = Function.update (Z A s x) j t := by ext; simp only [Z]; /-> ⊢ (if x✝ ∈ A then R.x (s x✝) else Function.update x j t x✝) = Function.update (fun i => if i ∈ A then R.x (s i) else x i) j t x✝ -/ grind
    have e2 (s t a) : Z (insert j A) (Function.update s j a) (Function.update x j t) = Function.update (Z A s x) j (R.x a) := by
      ext; simp only [Z]; /-> ⊢ (if x✝ ∈ insert j A then R.x (Function.update s j a x✝) else Function.update x j t x✝) = Function.update (fun i => if i ∈ A then R.x (s i) else x i) j (R.x a) x✝ -/ grind
    simp only [R.E_insert hj, e1, e2, intervalIntegral.integral_const_mul, intervalIntegral.integral_const]
    --> ⊢ Cls ep ((rexp f0 / 2) ^ #A * ∫ (x_1 : ℝ) in -1..1, R.E A fun s => rexp (H (Function.update (Z A s x) j x_1))) ((rexp f0 / 2) ^ (#A + 1) * (1 - -1) • R.E A fun s => ∑ x_1, R.w x_1 * rexp (H (Function.update (Z A s x) j (R.x x_1))))
    refine Cls.mul (c := (exp f0 / 2) ^ #A) (R.E_cls (A := A) (F := fun s => ∫ t in (-1 : ℝ)..1, exp (H (Function.update (Z A s x) j t)))
      (G := fun s => exp f0 * ∑ a, R.w a * exp (H (Function.update (Z A s x) j (R.x a)))) fun s _ => ?_) (by positivity) ?_ ?_
    --> s : ι → S;  x✝ : s ∈ cfg A
    --> ⊢ Cls ep (∫ (t : ℝ) in -1..1, rexp (H (Function.update (Z A s x) j t))) (rexp f0 * ∑ a, R.w a * rexp (H (Function.update (Z A s x) j (R.x a))))
    · obtain ⟨h, hh, e⟩ := hH j (Z A s x) (mem_cube.2 fun i => by unfold Z; split; exacts [R.x1 _, mem_cube.1 hx _]) (by simp [Z, hj, x0])
      --> h : ℝ;  hh : |h| ≤ 44
      --> e : ∀ (a : ℝ), H (Function.update (Z A s x) j a) = H (Z A s x) + (h * a - 10 * a ^ 2)
      exact (q h hh).mul (exp_nonneg (H (Z A s x))) (by simp [e, exp_add]) (by simp [e, exp_add, mul_sum, mul_left_comm])
    --> ⊢ … = (rexp f0 / 2) ^ #A * R.E A fun s => ∫ (t : ℝ) in -1..1, rexp (H (Function.update (Z A s x) j t))
    · rw [Rule.E]; unfold Rule.E
      --> ⊢ (rexp f0 / 2) ^ #A * ∫ (x_1 : ℝ) in -1..1, ∑ s ∈ cfg A, R.wt A s * (fun s => …) s = (rexp f0 / 2) ^ #A * ∑ s ∈ cfg A, R.wt A s * …
      rw [intervalIntegral.integral_finset_sum fun _ _ => Continuous.intervalIntegrable (by fun_prop) _ _]; /-> ⊢ (rexp f0 / 2) ^ #A * ∑ i ∈ cfg A, ∫ (x_1 : ℝ) in -1..1, R.wt A i * … i = … -/ simp
    --> ⊢ … = (rexp f0 / 2) ^ #A * R.E A fun s => rexp f0 * ∑ a, R.w a * rexp (H (Function.update (Z A s x) j (R.x a)))
    · rw [← R.mul_E]; simp; /-> ⊢ (rexp f0 / 2) ^ (#A + 1) * ((1 + 1) * …) = (rexp f0 / 2) ^ #A * (rexp f0 * R.E A fun s => ∑ x_1, R.w x_1 * rexp (H (Function.update (Z A s x) j (R.x x_1)))) -/ ring
  convert this univ using 1; /-> ⊢ ↑(Fintype.card ι) * ep = ↑(#univ) * ep -/ simp
  --> ⊢ … = ∫ (x : ι → ℝ) in cube ι, (rexp f0 / 2) ^ #univ * R.E univ fun s => rexp (H (Z univ s x))
  simp [Z, cube, Measure.real, volume_Icc_pi, one_add_one_eq_two, div_pow]; /-> ⊢ … = 2 ^ Fintype.card ι * (rexp f0 ^ Fintype.card ι / 2 ^ Fintype.card ι * R.E univ fun s => rexp (H fun i => R.x (s i))) -/ field_simp

lemma exists_quad (h : 0 < ep) : ∃ (k : ℕ) (R : Rule (Fin (k + 1))), Quad R 0 ep := by
  obtain ⟨k, hk⟩ := exists_nat_one_div_lt (show 0 < ep / 128 by positivity)
  --> k : ℕ;  hk : 1 / (↑k + 1) < ep / 128
  let x (i : ℕ) : ℝ := 2 * i / (k + 1) - 1
  have x1 (i) (hi : i ≤ k + 1) : |x i| ≤ 1 := by
    rify at hi; rw [abs_le]; unfold x; /-> hi : ↑i ≤ ↑k + 1  ⊢ -1 ≤ 2 * ↑i / (↑k + 1) - 1 ∧ 2 * ↑i / (↑k + 1) - 1 ≤ 1 -/ constructor <;> field_simp <;> linarith [i.cast_nonneg (α := ℝ)]
  have dx (i) : x (i + 1) = x i + 2 / (k + 1) := by simp [x]; /-> ⊢ 2 * (↑i + 1) / (↑k + 1) - 1 = 2 * ↑i / (↑k + 1) - 1 + 2 / (↑k + 1) -/ ring
  refine ⟨k, ⟨fun i => x i, fun _ => 2 / (k + 1), fun _ => by positivity, fun i => x1 _ i.2.le⟩, fun h hh => ?_⟩
  --> h : ℝ;  hh : |h| ≤ 44
  --> ⊢ Cls ep (∫ (a : ℝ) in -1..1, rexp (h * a - 10 * a ^ 2)) (rexp 0 * ∑ a, { x := fun i => x ↑i, w := fun x => 2 / (↑k + 1), w0 := ⋯, x1 := ⋯ }.w a * rexp (h * { x := fun i => x ↑i, w := fun x => 2 / (↑k + 1), w0 := ⋯, x1 := ⋯ }.x a - 10 * { x := fun i => x ↑i, w := fun x => 2 / (↑k + 1), w0 := ⋯, x1 := ⋯ }.x a ^ 2))
  have c : Continuous fun a => exp (h * a - 10 * a ^ 2) := by fun_prop
  have e := intervalIntegral.sum_integral_adjacent_intervals (a := x) (n := k + 1) (μ := volume) fun _ _ => c.intervalIntegrable _ _
  --> e : ∑ k ∈ range (k + 1), ∫ (x : ℝ) in x k..x (k + 1), rexp (h * x - 10 * x ^ 2) = ∫ (x : ℝ) in x 0..x (k + 1), rexp (h * x - 10 * x ^ 2)
  rw [show x 0 = -1 by simp [x], show x (k + 1) = 1 by simp [x]; field_simp; ring] at e
  --> e : … = ∫ (x : ℝ) in -1..1, rexp (h * x - 10 * x ^ 2)
  simp only [← e, sum_range, exp_zero, one_mul, Cls, mul_sum]
  --> ⊢ ∑ i, ∫ (x : ℝ) in x ↑i..x (↑i + 1), rexp (h * x - 10 * x ^ 2) ≤ ∑ i, rexp ep * (2 / (↑k + 1) * rexp (h * x ↑i - 10 * x ↑i ^ 2)) ∧ ∑ x_1, 2 / (↑k + 1) * rexp (h * x ↑x_1 - 10 * x ↑x_1 ^ 2) ≤ ∑ i, rexp ep * ∫ (x : ℝ) in x ↑i..x (↑i + 1), rexp (h * x - 10 * x ^ 2)
  have l (a b : ℝ) (ha : |a| ≤ 1) (hb : |b| ≤ 1) (ab : |a - b| ≤ 2 / (k + 1)) : exp (h * a - 10 * a ^ 2) ≤ exp ep * exp (h * b - 10 * b ^ 2) := by
    have := le_abs_self ((a - b) * (h - 10 * (a + b)))
    --> this : (a - b) * (h - 10 * (a + b)) ≤ |(a - b) * (h - 10 * (a + b))|
    grw [abs_mul, ab, abs_sub, abs_mul, abs_add_le, ha, hb, hh, Nat.abs_ofNat] at this
    --> this : (a - b) * (h - 10 * (a + b)) ≤ 2 / (↑k + 1) * (44 + 10 * (1 + 1))
    rw [← exp_add, exp_le_exp]; /-> ⊢ h * a - 10 * a ^ 2 ≤ ep + (h * b - 10 * b ^ 2) -/ linear_combination this + 128 * hk
  constructor <;> refine sum_le_sum fun i _ => ?_
  --> i : Fin (k + 1);  x✝ : i ∈ univ
  --> ⊢ ∫ (x : ℝ) in x ↑i..x (↑i + 1), rexp (h * x - 10 * x ^ 2) ≤ rexp ep * (2 / (↑k + 1) * rexp (h * x ↑i - 10 * x ↑i ^ 2))
  all_goals
    rw [show 2 / (k + 1) * exp (h * x i - 10 * x i ^ 2) = ∫ _ in x i..x (i + 1), exp (h * x i - 10 * x i ^ 2) by simp [dx],
      ← intervalIntegral.integral_const_mul]
    refine intervalIntegral.integral_mono_on (by simp [dx]; positivity) (Continuous.intervalIntegrable (by fun_prop) _ _)
      (Continuous.intervalIntegrable (by fun_prop) _ _) fun a ⟨a0, a1⟩ => ?_
    have := abs_le.1 (x1 _ i.2); have := abs_le.1 (x1 _ i.2.le)
    apply l <;> rw [abs_le] <;> constructor <;> linarith [dx i]

section
variable {G : Type} [AddCommGroup G] [Fintype G]
def cv (u v : G) (x : G → ℝ) (s : G) := x (s + u) + x (s - u) + x (s + v) + x (s - v) - 4 * x s
def Zc (u v : G) := ∫ x in cube G, exp (-∑ s, cv u v x s ^ 2 / 2)
lemma Zc_cmp {G' : Type} [AddCommGroup G'] [Fintype G'] (u v : G) (u' v' : G') (e : G ≃ G') (B : Finset G)
    (h : ∀ x, ∀ s ∉ B, cv u v (fun s => x (e s)) s = cv u' v' x (e s)) : |log (Zc u v) - log (Zc u' v')| ≤ #B * 32 := by
  classical
  have b {G : Type} [AddCommGroup G] (u v : G) (x : G → ℝ) (h : ∀ s, |x s| ≤ 1) (s) : 0 ≤ cv u v x s ^ 2 ∧ cv u v x s ^ 2 ≤ 64 := by
    refine ⟨sq_nonneg _, ?_⟩
    --> ⊢ cv u v x s ^ 2 ≤ 64
    grw [← sq_abs, cv, abs_sub, abs_add_le, abs_add_three, abs_mul, h, h, h, h, h]; /-> ⊢ (1 + 1 + 1 + 1 + |4| * 1) ^ 2 ≤ 64 -/ norm_num
  have : NeZero (volume.restrict (cube G')) := ⟨by simp [cube, Real.volume_Icc_pi]⟩
  refine Cls.log ?_ (integral_exp_pos (cube_int (by unfold cv; /-> ⊢ Continuous fun x => rexp (-∑ s, (x (s + u') + x (s - u') + x (s + v') + x (s - v') - 4 * x s) ^ 2 / 2) -/ fun_prop)))
  --> ⊢ Cls (↑(#B) * 32) (Zc u v) (Zc u' v')
  rw [show Zc u v = ∫ x in cube G', exp (-∑ s, cv u v (fun s => x (e s)) s ^ 2 / 2) by
    simp only [Zc, cube, volume_pi, Measure.restrict_pi_pi]
    --> ⊢ (∫ (x : G → ℝ), rexp (-∑ s, cv u v x s ^ 2 / 2) ∂Measure.pi fun i => volume.restrict (Set.Icc (-1) 1)) = ∫ (x : G' → ℝ), … ∂Measure.pi fun i => volume.restrict (Set.Icc (-1) 1)
    exact (((measurePreserving_piCongrLeft (fun _ => volume.restrict (Set.Icc (-1 : ℝ) 1)) e).symm _).integral_comp' _).symm]
  --> ⊢ Cls (↑(#B) * 32) (∫ (x : G' → ℝ) in cube G', rexp (-∑ s, cv u v (fun s => x (e s)) s ^ 2 / 2)) (Zc u' v')
  constructor
  --> ⊢ ∫ (x : G' → ℝ) in cube G', rexp (-∑ s, cv u v (fun s => x (e s)) s ^ 2 / 2) ≤ rexp (↑(#B) * 32) * Zc u' v'
  all_goals
    rw [Zc, ← integral_const_mul]
    refine setIntegral_mono_on (cube_int (by unfold cv; fun_prop)) (cube_int (by unfold cv; fun_prop)) cube_cpt.measurableSet fun x hx => ?_
    rw [← exp_add, exp_le_exp, ← e.sum_comp, show (#B * 32 : ℝ) = ∑ s, if s ∈ B then 32 else 0 by simp]
    simp only [← sum_neg_distrib, ← sum_add_distrib]
    refine sum_le_sum fun s _ => ?_
    split_ifs with k
    · linarith [b u v (fun s => x (e s)) (fun _ => mem_cube.1 hx _) s, b u' v' x (mem_cube.1 hx) (e s)]
    · simp [h x s k]
end

def LZc (N n : ℕ) [NeZero n] := log (Zc (N : ZMod n) (N + 1))
lemma LZc_swap (N L n : ℕ) [NeZero n] (h : n = 2 * N * L + N + L + 1) : LZc N n = LZc L n := by
  have z : (2 * N * L + N + L + 1 : ZMod n) = 0 := by norm_cast; /-> ⊢ ↑(2 * N * L + N + L + 1) = 0 -/ simp [← h]
  have := Zc_cmp (N : ZMod n) (N + 1) (L : ZMod n) (L + 1) ⟨(-(2 * L + 1) * ·), ((2 * N + 1) * ·),
    fun s => by linear_combination -2 * s * z, fun s => by linear_combination -2 * s * z⟩ ∅ fun x s _ => by
    --> x : ZMod n → ℝ;  s : ZMod n;  x✝ : s ∉ ∅
    --> ⊢ cv (↑N) (↑N + 1) (fun s => x ({ toFun := fun x => -(2 * ↑L + 1) * x, invFun := fun x => (2 * ↑N + 1) * x, left_inv := ⋯, right_inv := ⋯ } s)) s = cv (↑L) (↑L + 1) x ({ toFun := fun x => -(2 * ↑L + 1) * x, invFun := fun x => (2 * ↑N + 1) * x, left_inv := ⋯, right_inv := ⋯ } s)
    have a : (-(2 * L + 1) * N : ZMod n) = L + 1 := by linear_combination -z
    simp only [cv, Equiv.coe_fn_mk, mul_add, mul_sub, a]; /-> ⊢ x (-(2 * ↑L + 1) * s + (↑L + 1)) + x (-(2 * ↑L + 1) * s - (↑L + 1)) + x (-(2 * ↑L + 1) * s + (↑L + 1 + -(2 * ↑L + 1) * 1)) + x (-(2 * ↑L + 1) * s - (↑L + 1 + -(2 * ↑L + 1) * 1)) - 4 * x (-(2 * ↑L + 1) * s) = x (-(2 * ↑L + 1) * s + ↑L) + x (-(2 * ↑L + 1) * s - ↑L) + x (-(2 * ↑L + 1) * s + (↑L + 1)) + x (-(2 * ↑L + 1) * s - (↑L + 1)) - 4 * x (-(2 * ↑L + 1) * s) -/ ring_nf
  --> this : |log (Zc (↑N) (↑N + 1)) - log (Zc (↑L) (↑L + 1))| ≤ ↑(#∅) * 32
  simpa [sub_eq_zero, LZc] using this

lemma LZc_square (L : ℕ) [NeZero L] : |log (Problem.partition L) - LZc L (L * L)| ≤ 64 * L := by
  have z : (L * L : ZMod (L * L)) = 0 := by norm_cast; /-> ⊢ ↑(L * L) = 0 -/ exact ZMod.natCast_self _
  let f (s : ZMod L × ZMod L) : ZMod (L * L) := (L * (s.1 + s.2).val + s.2.val : ℕ)
  have hf : f.Bijective := (Fintype.bijective_iff_surjective_and_card _).2 ⟨fun s =>
    ⟨((s.val / L : ℕ) - s.val, s.val), by
      --> s : ZMod (L * L)  ⊢ f (↑(s.val / L) - ↑s.val, ↑s.val) = s
      simp only [f, sub_add_cancel, ZMod.val_natCast, Nat.mod_eq_of_lt (Nat.div_lt_of_lt_mul s.val_lt), Nat.div_add_mod]; simp⟩, by simp⟩
  have v (a : ZMod L) (h : a + 1 ≠ 0) : (a + 1).val = a.val + 1 := by
    have e : a + 1 = (a.val + 1 : ℕ) := by simp
    rw [e, ZMod.val_cast_of_lt (lt_of_le_of_ne a.val_lt fun k : a.val + 1 = L => h (by rw [e, k]; /-> k : a.val + 1 = L  ⊢ ↑L = 0 -/ simp))]
  have w (a : ZMod L) : (L * (a + 1).val : ZMod (L * L)) = L * a.val + L := by
    rw [← mul_add_one]; norm_cast; rw [ZMod.natCast_eq_natCast_iff]
    --> ⊢ L * (a + 1).val ≡ L * (a.val + 1) [MOD L * L]
    exact .mul_left' _ (by simp [← ZMod.natCast_eq_natCast_iff])
  have a (s) : f (s + (1, 0)) = f s + L := by simp [f, add_right_comm s.1 1, w, -ZMod.natCast_val]; /-> ⊢ ↑L * ↑(s.1 + s.2).val + ↑L + ↑s.2.val = ↑L * ↑(s.1 + s.2).val + ↑s.2.val + ↑L -/ ring
  have b (s) (h : s.2 + 1 ≠ 0) : f (s + (0, 1)) = f s + (L + 1) := by simp [f, ← add_assoc, w, v _ h, -ZMod.natCast_val]; ring
  refine (Zc_cmp (1, 0) (0, 1) _ _ (.ofBijective f hf) (univ ×ˢ {0, -1}) fun x s hs => ?_).trans ?_
  --> x : ZMod (L * L) → ℝ;  s : ZMod L × ZMod L;  hs : s ∉ univ ×ˢ {0, -1}
  --> ⊢ cv (1, 0) (0, 1) (fun s => x ((Equiv.ofBijective f hf) s)) s = cv (↑L) (↑L + 1) x ((Equiv.ofBijective f hf) s)
  · simp [eq_neg_iff_add_eq_zero, -Finset.product_singleton] at hs
    --> hs : ¬s.2 = 0 ∧ ¬s.2 + 1 = 0
    simp [cv, a, b s hs.2, eq_sub_of_add_eq (a (s - (1, 0))).symm, eq_sub_of_add_eq (b (s - (0, 1)) (by simp [hs.1])).symm]
  --> ⊢ ↑(#(univ ×ˢ {0, -1})) * 32 ≤ 64 * ↑L
  · grw [card_product, card_le_two]; simp; /-> ⊢ ↑L * 2 * 32 ≤ 64 * ↑L -/ linarith

lemma zbij (n : ℕ) [NeZero n] : Set.BijOn (Int.cast : ℤ → ZMod n) (Ico (0 : ℤ) n) (univ : Finset (ZMod n)) :=
  ⟨by simp, fun a ha b hb e => by
    --> ⊢ a = b
    simp at ha hb; /-> ha : 0 ≤ a ∧ a < ↑n;  hb : 0 ≤ b ∧ b < ↑n -/ rwa [ZMod.intCast_eq_intCast_iff', Int.emod_eq_of_lt ha.1 ha.2, Int.emod_eq_of_lt hb.1 hb.2] at e,
    fun s _ => ⟨s.val, by simp [-ZMod.natCast_val, s.val_lt], by simp⟩⟩
lemma Quad.torus (q : Quad R f0 ep) {N n : ℕ} [NeZero n] (N0 : 0 < N) (hn : 2 * N + 2 < n) :
    Cls (n * ep) (Zc (N : ZMod n) (N + 1)) (exp f0 ^ n * R.E (𝕄 N) fun x => R.KK N n x x) := by
  have sh (F : ZMod n → ℝ) (d) : ∑ s, (F (s + d) - F s) = 0 := by rw [sum_sub_distrib, sub_eq_zero]; /-> ⊢ ∑ x, F (x + d) = ∑ x, F x -/ exact Equiv.sum_comp (.addRight d) F
  have ad (u) (F G : ZMod n → ℝ) : ∑ s, ((F (s + u) + F (s - u) - 2 * F s) * G s + (F (s + u) - F s) * (G (s + u) - G s)) = 0 := by
    rw [← sh (fun s => (F s - F (s - u)) * G s) u]; congr! 1; simp; /-> a✝ : x✝ ∈ univ  ⊢ (F (x✝ + u) + F (x✝ - u) - 2 * F x✝) * G x✝ + (F (x✝ + u) - F x✝) * (G (x✝ + u) - G x✝) = (F (x✝ + u) - F x✝) * G (x✝ + u) - (F x✝ - F (x✝ - u)) * G x✝ -/ ring
  let C := cv (N : ZMod n) (N + 1)
  have CC (x i) : C (C x) i = St N qc (fun s => x (i + s)) 0 := by simp [C, cv, St_eq, qc]; ring_nf
  have en (x) : ∑ s, C x s ^ 2 / 2 = En N n (x ·) := by
    trans ∑ s, hl N (fun i => x (s + i)) 0
    --> ⊢ ∑ s, C x s ^ 2 / 2 = ∑ s, hl (↑N) (fun i => x (s + ↑i)) 0
    · have a := ad N x fun s => x (s + N + 1) + x (s - N - 1) - 2 * x s
      --> a : ∑ s, ((x (s + ↑N) + x (s - ↑N) - 2 * x s) * (x (s + ↑N + 1) + x (s - ↑N - 1) - 2 * x s) + (x (s + ↑N) - x s) * (x (s + ↑N + ↑N + 1) + x (s + ↑N - ↑N - 1) - 2 * x (s + ↑N) - (x (s + ↑N + 1) + x (s - ↑N - 1) - 2 * x s))) = 0
      have b := ad (N + 1) (fun s => x (s + N) - x s) fun s => x (s + N) - x s
      --> b : ∑ s, ((x (s + (↑N + 1) + ↑N) - x (s + (↑N + 1)) + (x (s - (↑N + 1) + ↑N) - x (s - (↑N + 1))) - 2 * (x (s + ↑N) - x s)) * (x (s + ↑N) - x s) + (x (s + (↑N + 1) + ↑N) - x (s + (↑N + 1)) - (x (s + ↑N) - x s)) * (x (s + (↑N + 1) + ↑N) - x (s + (↑N + 1)) - (x (s + ↑N) - x s))) = 0
      have c := congr(($a - $b) * 2 - $(sh (fun s => Pl N (fun i => x (s + i)) 0 ^ 2) 1) -
        $(sh (fun s => Kk N (fun i => x (s - N - 1 + i)) 0 ^ 2 / 2) (N + 1)))
      rw [← sub_eq_zero]
      --> ⊢ ∑ s, C x s ^ 2 / 2 - ∑ s, hl (↑N) (fun i => x (s + ↑i)) 0 = 0
      simp only [← sum_add_distrib, ← sum_sub_distrib, sum_mul] at c ⊢
      --> ⊢ ∑ x_1, (C x x_1 ^ 2 / 2 - hl (↑N) (fun i => x (x_1 + ↑i)) 0) = 0
      refine (sum_congr rfl fun s _ => ?_).trans (c.trans (by simp))
      --> s : ZMod n;  x✝ : s ∈ univ  ⊢ (long)
      simp [C, cv, hl, Pl, Kk]; ring_nf
    --> ⊢ ∑ s, hl (↑N) (fun i => x (s + ↑i)) 0 = En ↑N ↑n fun x_1 => x ↑x_1
    · exact (sum_nbij _ (zbij n).1 (zbij n).2.1 (zbij n).2.2 (by simp [hl, Pl, Kk, add_assoc])).symm
  have h := q.multi (H := fun x => -∑ s, C x s ^ 2 / 2) (by unfold C cv; fun_prop) fun i x hx x0 => by
    --> i : ZMod n;  x : ZMod n → ℝ;  hx : x ∈ cube (ZMod n);  x0 : x i = 0
    --> ⊢ ∃ h, |h| ≤ 44 ∧ ∀ (a : ℝ), -∑ s, C (Function.update x i a) s ^ 2 / 2 = -∑ s, C x s ^ 2 / 2 + (h * a - 10 * a ^ 2)
    let d (s) : ℝ := if s = i then 1 else 0
    have a (F : ZMod n → ℝ) : ∑ s, F s * C d s = C F i := by
      simp [C, cv, d, mul_add, mul_sub, sum_add_distrib, sub_eq_iff_eq_add (c := i), ← eq_sub_iff_add_eq (b := i)]; /-> ⊢ F (i - ↑N) + F (i + ↑N) + F (i - (↑N + 1)) + F (i + (↑N + 1)) - F i * 4 = F (i + ↑N) + F (i - ↑N) + F (i + (↑N + 1)) + F (i - (↑N + 1)) - 4 * F i -/ ring
    have b : C (C d) i = 20 := by
      have (s : ℤ) (h : s ≠ 0 ∧ -n < s ∧ s < n) : d (i + s) = 0 := if_neg fun e =>
        h.1 (Int.eq_zero_of_abs_lt_dvd ((ZMod.intCast_zmod_eq_zero_iff_dvd ..).1 (add_eq_left.1 e)) (abs_lt.2 h.2))
      simp (disch := omega) only [CC, St_eq, this]; /-> ⊢ qc 0 * d (i + ↑0) + qc 1 * 0 + qc 2 * 0 + qc 3 * 0 + qc 4 * 0 + qc 5 * 0 + qc 6 * 0 + qc 7 * 0 + qc 8 * 0 + qc 9 * 0 + qc 10 * 0 + qc 11 * 0 + qc 12 * 0 = 20 -/ simp [qc, d]
    refine ⟨-C (C x) i, ?_, fun t => ?_⟩
    --> ⊢ |(-C (C x) i)| ≤ 44
    · rw [abs_neg, CC, St, sum_range_succ']; simp [x0]
      --> ⊢ |∑ x_1 ∈ range 12, qc (x_1 + 1) * x (i + ↑(off (↑N) (x_1 + 1)))| ≤ 44
      refine (abs_sum_le_sum_abs ..).trans ((sum_le_sum (g := fun p => |qc (p + 1)|) fun p _ => ?_).trans (by norm_num [sum_range_succ, qc]))
      --> p : ℕ;  x✝ : p ∈ range 12  ⊢ |qc (p + 1) * x (i + ↑(off (↑N) (p + 1)))| ≤ |qc (p + 1)|
      grw [abs_mul, mem_cube.1 hx, mul_one]
    --> t : ℝ
    --> ⊢ -∑ s, C (Function.update x i t) s ^ 2 / 2 = -∑ s, C x s ^ 2 / 2 + (-C (C x) i * t - 10 * t ^ 2)
    have (s : ZMod n) : C (Function.update x i t) s ^ 2 / 2 = C x s ^ 2 / 2 + t * (C x s * C d s) + t ^ 2 / 2 * (C d s * C d s) := by
      simp only [C, cv, show ∀ s, Function.update x i t s = x s + t * d s by simp only [d]; grind]; ring
    simp only [this, sum_add_distrib, ← mul_sum, a, b]; /-> ⊢ -(∑ x_1, C x x_1 ^ 2 / 2 + t * C (C x) i + t ^ 2 / 2 * 20) = -∑ x_1, C x x_1 ^ 2 / 2 + (-C (C x) i * t - 10 * t ^ 2) -/ ring
  --> h : Cls (↑(Fintype.card (ZMod n)) * ep) (∫ (x : ZMod n → ℝ) in cube (ZMod n), rexp (-∑ s, C x s ^ 2 / 2)) (rexp f0 ^ Fintype.card (ZMod n) * R.E univ fun s => rexp (-∑ s_1, C (fun i => R.x (s i)) s_1 ^ 2 / 2))
  rw [ZMod.card, ← R.E_bij (F := fun s => R.bw N n (cat n s s)) _ (zbij n),
    R.E_cat (2 * N + 2) (n - (2 * N + 2)) (by omega)] at h
  --> h : Cls (↑n * ep) … (rexp f0 ^ n * R.E (Ico 0 (2 * ↑N + 2)) fun s => R.E (Ico 0 (↑n - (2 * ↑N + 2))) fun t => R.bw N (↑n) (cat (↑n) (cat (2 * ↑N + 2) s t) (cat (2 * ↑N + 2) s t)))
  · rwa [R.E_congr fun x _ => R.E_congr fun s _ => R.bw_congr N (u := cat n (cat (2 * N + 2) x s) x) (by cf)] at h
  --> h : Cls (↑n * ep) … (rexp f0 ^ n * …)
  --> ⊢ ∀ s ∈ cfg (Ico 0 ↑n), ∀ t ∈ cfg univ, (∀ i ∈ Ico 0 ↑n, s i = t ↑i) → R.bw N (↑n) (cat (↑n) s s) = rexp (-∑ s, C (fun i => R.x (t i)) s ^ 2 / 2)
  intro s _ t _ e
  --> s : ℤ → S;  a✝¹ : s ∈ cfg (Ico 0 ↑n);  t : ZMod n → S;  a✝ : t ∈ cfg univ
  --> e : ∀ i ∈ Ico 0 ↑n, s i = t ↑i
  rw [en]
  --> ⊢ R.bw N (↑n) (cat (↑n) s s) = rexp (-En ↑N ↑n fun x => R.x (t ↑x))
  refine R.bw_congr N (u := (t ·)) fun i _ _ => ?_
  --> i : ℤ;  x✝¹ : 0 ≤ i;  x✝ : i < ↑n + 2 * ↑N + 2  ⊢ cat (↑n) s s i = t ↑i
  unfold cat; /-> ⊢ (if i < ↑n then s i else s (i - ↑n)) = t ↑i -/ split <;> rw [e _ (by grind)] <;> simp

lemma Quad.dmix2 (q : Quad R f0 ep) (e0 : 0 ≤ ep) {N t : ℕ} {D} (N0 : 0 < N) (ht : 2 * N + 2 ≤ t) (h : Mix N t D) : R.DMix N t (D + 4 * t * ep) ∧ R.DMix2 N t (D / 2 + 4 * t * ep) := by
  let A := Ico (2 * N + 2 : ℤ) t
  have n0 := N.cast_nonneg (α := ℤ)
  --> n0 : 0 ≤ ↑N
  have k (y x : ℤ → S) : |LK N t (fun i => R.x (y i)) (fun i => R.x (x (i - t))) - (#A * f0 + log (R.KK N t y x))| ≤ t * ep := by
    let z := bl 0 (2 * N + 2) (fun i => R.x (y i)) + bl t (t + 2 * N + 2) fun i => R.x (x (i - t))
    have h := q.multi (H := fun V : A → ℝ => -En N t (z + ex V)) (by simp only [En_ex n0]; fun_prop) fun i V hV V0 => by
      --> i : ↥A;  V : ↥A → ℝ;  hV : V ∈ cube ↥A;  V0 : V i = 0
      --> ⊢ ∃ h, |h| ≤ 44 ∧ ∀ (a : ℝ), -En (↑N) (↑t) (z + ex (Function.update V i a)) = -En (↑N) (↑t) (z + ex V) + (h * a - 10 * a ^ 2)
      have b (s) : |(z + ex V) s| ≤ 1 := by
        simp only [z, Pi.add_apply, bl, ex]; /-> ⊢ |((if s ∈ Ico 0 (2 * ↑N + 2) then R.x (y s) else 0) + if s ∈ Ico (↑t) (↑t + 2 * ↑N + 2) then R.x (x (s - ↑t)) else 0) + if h : s ∈ A then V ⟨s, h⟩ else 0| ≤ 1 -/ split_ifs <;> first | simp [R.x1, mem_cube.1 hV]; done | grind
      refine ⟨-St N qc (z + ex V) i, ?_, fun a => ?_⟩
      --> ⊢ |(-St (↑N) qc (z + ex V) ↑i)| ≤ 44
      · rw [abs_neg, St, sum_range_succ', off_zero, add_zero, show (z + ex V) i = 0 by simp [z, bl, V0]; grind, mul_zero, add_zero]
        --> ⊢ |∑ k ∈ range 12, qc (k + 1) * (z + ex V) (↑i + off (↑N) (k + 1))| ≤ 44
        refine (abs_sum_le_sum_abs ..).trans ((sum_le_sum (g := fun p => |qc (p + 1)|) fun p _ => ?_).trans (by norm_num [sum_range_succ, qc]))
        --> p : ℕ;  x✝ : p ∈ range 12  ⊢ |qc (p + 1) * (z + ex V) (↑i + off (↑N) (p + 1))| ≤ |qc (p + 1)|
        grw [abs_mul, b, mul_one]
      --> a : ℝ  ⊢ … = -En (↑N) (↑t) (z + ex V) + (-St (↑N) qc (z + ex V) ↑i * a - 10 * a ^ 2)
      rw [show ex (Function.update V i a) = ex V + ex (Pi.single i a) by ext; simp only [Pi.add_apply, ex, Pi.single_apply]; /-> x✝ : ℤ  ⊢ (if h : x✝ ∈ A then Function.update V i a ⟨x✝, h⟩ else 0) = (if h : x✝ ∈ A then V ⟨x✝, h⟩ else 0) + if h : x✝ ∈ A then if ⟨x✝, ⋯⟩ = i then a else 0 else 0 -/ grind,
        ← add_assoc, En_ex n0, ev_ham]
      --> ⊢ -(En (↑N) (↑t) (z + ex V) + (2⁻¹ * qf (QQ (↑N) (Ico (2 * ↑N + 2) ↑t)) (Pi.single i a) (Pi.single i a) + (fun i => St (↑N) qc (z + ex V) ↑i) ⬝ᵥ Pi.single i a)) = …
      have : qq N i i = 20 := by simp (disch := omega) only [qq, St_eq, if_neg]; simp [qc]
      simp [qf, Pi.single_apply, QQ, this]; /-> ⊢ -(St (↑N) qc (z + ex V) ↑i * a) + -(2⁻¹ * (20 * (a * a))) + -En (↑N) (↑t) (z + ex V) = -En (↑N) (↑t) (z + ex V) + (-(St (↑N) qc (z + ex V) ↑i * a) - 10 * a ^ 2) -/ ring
    --> h : Cls (↑(Fintype.card ↥A) * ep) (∫ (x : ↥A → ℝ) in cube ↥A, rexp (-En (↑N) (↑t) (z + ex x))) (rexp f0 ^ Fintype.card ↥A * R.E univ fun s => rexp (-En (↑N) (↑t) (z + ex fun i => R.x (s i))))
    rw [Fintype.card_coe, show R.E univ _ = R.KK N t y x from R.E_bij (fun i : A => i - (2 * N + 2 : ℤ))
      ⟨fun i _ => by grind, fun _ _ _ _ _ => by grind, fun i hi => ⟨⟨i + (2 * N + 2), by grind⟩, by simp⟩⟩ fun s _ u _ e => by
        --> h : Cls (↑(#A) * ep) … (rexp f0 ^ #A * …);  s : ↥A → S;  x✝¹ : s ∈ cfg univ;  u : ℤ → S
        --> x✝ : u ∈ cfg (Ico 0 (↑t - (2 * ↑N + 2)));  e : ∀ i ∈ univ, s i = u (↑i - (2 * ↑N + 2))
        --> ⊢ rexp (-En (↑N) (↑t) (z + ex fun i => R.x (s i))) = R.bw N (↑t) (cat (↑t) (cat (2 * ↑N + 2) y u) x)
        congrm exp (-?_); refine En_congr n0 ?_; simp only [z, Pi.add_apply, bl, ex, cat, e _ (mem_univ _), A, mem_Ico]; grind] at h
    --> h : Cls (↑(#A) * ep) (∫ (x : ↥A → ℝ) in cube ↥A, rexp (-En (↑N) (↑t) (z + ex x))) (rexp f0 ^ #A * R.KK N (↑t) y x)
    have p := R.KK_pos N t y x
    --> p : 0 < R.KK N (↑t) y x
    have := h.log (by positivity)
    --> this : |log (∫ (x : ↥A → ℝ) in cube ↥A, rexp (-En (↑N) (↑t) (z + ex x))) - log (rexp f0 ^ #A * R.KK N (↑t) y x)| ≤ ↑(#A) * ep
    rw [log_mul (by positivity) p.ne', log_pow, log_exp] at this
    --> this : |… - (↑(#A) * f0 + log (R.KK N (↑t) y x))| ≤ ↑(#A) * ep
    exact this.trans (by gcongr; simp [A]; /-> ⊢ 0 ≤ 2 * ↑N + 2 -/ omega)
  refine ⟨⟨ht, fun y v x z => ?_⟩, fun σ s y v x z => ?_⟩ <;> simp +singlePass only [← exp_log (R.KK_pos ..)] <;> simp only [← exp_add, exp_le_exp, abs_le] at k ⊢
  --> y v x z : ℤ → S
  --> k : ∀ (y x : ℤ → S), -(↑t * ep) ≤ … ∧ (LK (↑N) (↑t) (fun i => R.x (y i)) fun i => R.x (x (i - ↑t))) - (↑(#A) * f0 + log (R.KK N (↑t) y x)) ≤ ↑t * ep
  --> ⊢ log (R.KK N (↑t) y x) + log (R.KK N (↑t) v z) ≤ D + 4 * ↑t * ep + (log (R.KK N (↑t) y z) + log (R.KK N (↑t) v x))
  · have d (a b) : |R.x a - R.x b| + |R.x a - R.x a| ≤ 2 := by grw [sub_self, abs_sub, R.x1, R.x1]; /-> ⊢ 1 + 1 + |0| ≤ 2 -/ norm_num
    linarith only [h _ _ _ _ _ _ (fun i => d (y i) (v i)) fun i => d (x (i - t)) (z (i - t)), k y x, k v z, k y z, k v x]
  --> σ : S → S;  s : ∀ (a : S), R.x (σ a) = -R.x a;  y v x z : ℤ → S
  --> k : ∀ (y x : ℤ → S), -(↑t * ep) ≤ … ∧ (LK (↑N) (↑t) (fun i => R.x (y i)) fun i => R.x (x (i - ↑t))) - (↑(#A) * f0 + log (R.KK N (↑t) y x)) ≤ ↑t * ep
  --> ⊢ log (R.KK N (↑t) y x) + log (R.KK N (↑t) v z) + (log (R.KK N (↑t) y x) + log (R.KK N (↑t) (σ ∘ v) (σ ∘ z))) ≤ D / 2 + 4 * ↑t * ep + (log (R.KK N (↑t) y z) + log (R.KK N (↑t) v x)) + (D / 2 + 4 * ↑t * ep + (log (R.KK N (↑t) y (σ ∘ z)) + log (R.KK N (↑t) (σ ∘ v) x)))
  have d (a b) : |R.x a - R.x b| + |R.x a - R.x (σ b)| ≤ 2 := by have p := R.x1 a; have q := R.x1 b; rw [s]; clear * - p q; /-> p : |R.x a| ≤ 1;  q : |R.x b| ≤ 1  ⊢ |R.x a - R.x b| + |R.x a - -R.x b| ≤ 2 -/ grind
  have := And.intro (k (σ ∘ v) (σ ∘ z)) (And.intro (k y (σ ∘ z)) (k (σ ∘ v) x))
  simp only [Function.comp_apply] at this
  linarith only [h _ _ _ _ _ _ (fun i => d (y i) (v i)) fun i => d (x (i - t)) (z (i - t)), k y x, k v z, k y z, k v x, this]

lemma Quad.dmix (q : Quad R f0 ep) (e0 : 0 ≤ ep) {N t : ℕ} {D} (N0 : 0 < N) (ht : 2 * N + 2 ≤ t) (h : Mix N t D) : R.DMix N t (D + 4 * t * ep) := (q.dmix2 e0 N0 ht h).1
def MixAll (N : ℕ) (c B : ℝ) := 0 < N ∧ ∀ t : ℕ, 4 * N + 4 ≤ t → Mix N t (B * exp (-(c / N) * (t - 2 * N - 1)))
def Asym (c B : ℝ) := 0 ≤ c ∧ 0 ≤ B ∧ ∀ᶠ N : ℕ in atTop, MixAll N c (B * N)

lemma Quad.rate (q : Quad R f0 ep) {N t n : ℕ} [NeZero n] {l D U} (e : R.Eig N l U) (h : R.DMix N t D) (hn : 0 < N ∧ t ≤ n ∧ 2 * N + 2 < n) :
    |LZc N n / n - (f0 + log l)| ≤ ep + D / n := by
  have := e.l0; have n0 : (0 : ℝ) < n := by simp [NeZero.pos]
  --> this : 0 < l
  have := ((q.torus hn.1 hn.2.2).trans ((e.trace h hn.2.1).mul (by positivity) rfl rfl)).log (by positivity)
  --> this : |log (Zc (↑N) (↑N + 1)) - log (rexp f0 ^ n * l ^ n)| ≤ ↑n * ep + D
  rw [log_mul (by positivity) (by positivity), log_pow, log_pow, log_exp] at this
  --> this : |log (Zc (↑N) (↑N + 1)) - (↑n * f0 + ↑n * log l)| ≤ ↑n * ep + D
  grw [div_sub' n0.ne', abs_div, mul_add, LZc, this, abs_of_pos n0]; field_simp; /-> ⊢ ↑n * ep + D ≤ ↑n * ep + D -/ rfl

theorem Quad.finite_size (q : Quad R f0 ep) {N : ℕ} (N0 : 2 ≤ N) {l U c B} (e : R.Eig N l U) (h : Asym c B) :
    |value - (f0 + log l)| ≤ ep + B * exp (-c * (2 * N - 1)) / (2 * N + 1) := by
  obtain ⟨c0, B0, h⟩ := h
  --> c0 : 0 ≤ c;  B0 : 0 ≤ B;  h : ∀ᶠ (N : ℕ) in atTop, MixAll N c (B * ↑N)
  obtain ⟨D, hD⟩ : ∃ D, R.DMix N (2 * N + 2) D := by
    obtain ⟨C, hC⟩ := (isCompact_univ_pi fun _ : ℤ => isCompact_Icc (a := (-1 : ℝ)) (b := 1)).exists_bound_of_continuousOn
      (f := En N (2 * N + 2)) (by unfold En hl Pl Kk; /-> ⊢ ContinuousOn (fun x => ∑ s ∈ Ico 0 (2 * ↑N + 2), ((x (s + ↑N) + x (s + ↑N + 1) - x s - x (s + 2 * ↑N + 1)) ^ 2 + (x (s + 1 + ↑N) + x (s + 1 + ↑N + 1) - x (s + 1) - x (s + 1 + 2 * ↑N + 1)) ^ 2 + (x s - x (s + 2 * ↑N + 1) - x (s + 1) + x (s + 2 * ↑N + 2)) ^ 2 / 2)) (Set.univ.pi fun x => Set.Icc (-1) 1) -/ fun_prop)
    --> C : ℝ;  hC : ∀ x ∈ Set.univ.pi fun x => Set.Icc (-1) 1, ‖En (↑N) (2 * ↑N + 2) x‖ ≤ C
    refine ⟨C + C + (C + C), le_rfl, fun _ _ _ _ => ?_⟩
    --> x✝³ x✝² x✝¹ x✝ : ℤ → S
    --> ⊢ R.KK N (↑(2 * N + 2)) x✝³ x✝¹ * R.KK N (↑(2 * N + 2)) x✝² x✝ ≤ rexp (C + C + (C + C)) * (R.KK N (↑(2 * N + 2)) x✝³ x✝ * R.KK N (↑(2 * N + 2)) x✝² x✝¹)
    have (s : ℤ → S) := abs_le.1 (hC (fun i => R.x (s i)) fun i _ => abs_le.1 (R.x1 _))
    --> this : ∀ (s : ℤ → S), (-C ≤ En (↑N) (2 * ↑N + 2) fun i => R.x (s i)) ∧ (En (↑N) (2 * ↑N + 2) fun i => R.x (s i)) ≤ C
    simp [Rule.KK, R.E_empty, Rule.bw, ← exp_add]
    grw [← En_nn, (this _).2, (this _).2, ← En_nn]
    --> ⊢ -0 ≤ C + C + (C + C) + (-C + -C) + 0
    linarith [this default]
  set r := B * exp (-c * (2 * N - 1)) / (2 * N + 1)
  --> ⊢ |value - (f0 + log l)| ≤ ep + r
  suffices ∀ d > 0, ∀ᶠ L : ℕ in atTop, |log (Problem.partition (L + 1)) / (L + 1) ^ 2 - (f0 + log l)| ≤ ep + r + d by
    --> this : ∀ d > 0, ∀ᶠ (L : ℕ) in atTop, |log (Problem.partition (L + 1)) / (↑L + 1) ^ 2 - (f0 + log l)| ≤ ep + r + d
    simp only [abs_le, sub_le_iff_le_add', le_sub_iff_add_le', eventually_and] at this ⊢
    --> this : ∀ d > 0, (∀ᶠ (x : ℕ) in atTop, f0 + log l + -(ep + r + d) ≤ log (Problem.partition (x + 1)) / (↑x + 1) ^ 2) ∧ ∀ᶠ (x : ℕ) in atTop, log (Problem.partition (x + 1)) / (↑x + 1) ^ 2 ≤ f0 + log l + (ep + r + d)
    --> ⊢ f0 + log l + -(ep + r) ≤ value ∧ value ≤ f0 + log l + (ep + r)
    have o := this 1 one_pos
    --> o : (∀ᶠ (x : ℕ) in atTop, f0 + log l + -(ep + r + 1) ≤ log (Problem.partition (x + 1)) / (↑x + 1) ^ 2) ∧ ∀ᶠ (x : ℕ) in atTop, log (Problem.partition (x + 1)) / (↑x + 1) ^ 2 ≤ f0 + log l + (ep + r + 1)
    constructor <;> refine le_of_forall_pos_le_add fun d hd => ?_
    --> d : ℝ;  hd : 0 < d  ⊢ f0 + log l + -(ep + r) ≤ value + d
    · linarith! [show _ ≤ value from le_limsup_of_frequently_le (this d hd).1.frequently ⟨_, o.2⟩]
    --> d : ℝ;  hd : 0 < d  ⊢ value ≤ f0 + log l + (ep + r) + d
    · linarith! [show value ≤ _ from limsup_le_of_le (IsBoundedUnder.isCoboundedUnder_le ⟨_, o.1⟩) (this d hd).2]
  intro d hd
  --> d : ℝ;  hd : d > 0
  have d0 : 0 < d / 4 := by positivity
  obtain ⟨k, R', q'⟩ := exists_quad (show 0 < d / 20 by positivity)
  --> k : ℕ;  R' : Rule (Fin (k + 1));  q' : Quad R' 0 (d / 20)
  have sm (C : ℝ) := (tendsto_const_div_atTop_nhds_zero_nat C).eventually_le_const d0
  --> sm : ∀ (C : ℝ), ∀ᶠ (a : ℕ) in atTop, C / ↑a ≤ d / 4
  suffices ∀ᶠ L : ℕ in atTop, ∀ [NeZero L], |log (Problem.partition L) / L ^ 2 - (f0 + log l)| ≤ ep + r + d from
    ((tendsto_add_atTop_nat 1).eventually this).mono fun L h => by simpa using h
  filter_upwards [h, sm (64 + 2 * B), eventually_forall_ge_atTop.2 (sm D), eventually_ge_atTop 9] with L ⟨L0, m⟩ s1 s2 L9 _
  --> L : ℕ;  L0 : 0 < L
  --> m : ∀ (t : ℕ), 4 * L + 4 ≤ t → Mix (↑L) (↑t) (B * ↑L * rexp (-(c / ↑L) * (↑t - 2 * ↑L - 1)))
  --> s1 : (64 + 2 * B) / ↑L ≤ d / 4;  s2 : ∀ (y : ℕ), L ≤ y → D / ↑y ≤ d / 4;  L9 : 9 ≤ L
  obtain ⟨l', U', e'⟩ := R'.perron L
  --> l' : ℝ;  U' : Fn (Fin (k + 1));  e' : R'.Eig L l' U'
  have a (n : ℕ) [NeZero n] (hn : 4 * L + 4 ≤ n) (w : ℝ) (w0 : 0 < w) (hw : w * L + 1 ≤ n) :
      |LZc L n / n - log l'| ≤ d / 4 + B * exp (-c * (w - 2)) / w := by
    have := q'.rate (n := n) e' (q'.dmix (by positivity) L0 (by omega) (m n hn)) (by omega)
    --> this : |LZc L n / ↑n - (0 + log l')| ≤ d / 20 + (B * ↑L * rexp (-(c / ↑L) * (↑n - 2 * ↑L - 1)) + 4 * ↑n * (d / 20)) / ↑n
    rw [zero_add] at this
    --> this : |LZc L n / ↑n - log l'| ≤ d / 20 + (B * ↑L * rexp (-(c / ↑L) * (↑n - 2 * ↑L - 1)) + 4 * ↑n * (d / 20)) / ↑n
    have n0 := NeZero.pos n
    --> n0 : 0 < n
    have k : -(c / L) * (n - 2 * L - 1) ≤ -c * (w - 2) := by field_simp; /-> ⊢ -(c * (↑n - ↑L * 2 - 1)) ≤ -(c * ↑L * (w - 2)) -/ nlinarith
    have k2 : B * L * exp (-c * (w - 2)) / n ≤ B * exp (-c * (w - 2)) / w := by field_simp; /-> ⊢ B * ↑L * w ≤ B * ↑n -/ nlinarith
    grw [this, k, add_div, k2]; field_simp; /-> ⊢ 4 * (d * w + (20 * B * rexp (-(c * (w - 2))) + d * w * 4)) ≤ 20 * (d * w + B * rexp (-(c * (w - 2))) * 4) -/ linarith
  obtain ⟨n, hn⟩ := exists_eq (a' := 2 * N * L + N + L + 1)
  --> n : ℕ;  hn : n = 2 * N * L + N + L + 1
  have : NeZero n := ⟨by omega⟩
  have L9' : (9 : ℝ) ≤ L := by simpa
  have a1 := a n (by nlinarith) (2 * N + 1) (by positivity) (by norm_cast; /-> ⊢ (2 * N + 1) * L + 1 ≤ n -/ linarith)
  --> a1 : |LZc L n / ↑n - log l'| ≤ d / 4 + B * rexp (-c * (2 * ↑N + 1 - 2)) / (2 * ↑N + 1)
  have a2 := a (L * L) (by nlinarith) (L / 2) (by positivity) (by push_cast; /-> ⊢ ↑L / 2 * ↑L + 1 ≤ ↑L * ↑L -/ nlinarith)
  --> a2 : |LZc L (L * L) / ↑(L * L) - log l'| ≤ d / 4 + B * rexp (-c * (↑L / 2 - 2)) / (↑L / 2)
  have a3 := q.rate (n := n) e hD ⟨by omega, by nlinarith, by nlinarith⟩
  --> a3 : |LZc N n / ↑n - (f0 + log l)| ≤ ep + D / ↑n
  have a4 : |log (Problem.partition L) / L ^ 2 - LZc L (L * L) / (L * L : ℕ)| ≤ 64 / L := by
    grw [Nat.cast_mul, sq, ← sub_div, abs_div, LZc_square, abs_mul_self]; field_simp; /-> ⊢ 1 ≤ 1 -/ rfl
  grw [exp_le_one_iff.2 (by nlinarith)] at a2
  --> a2 : |LZc L (L * L) / ↑(L * L) - log l'| ≤ d / 4 + B * 1 / (↑L / 2)
  rw [LZc_swap N L n hn] at a3
  --> a3 : |LZc L n / ↑n - (f0 + log l)| ≤ ep + D / ↑n
  rw [show (2 * N + 1 - 2 : ℝ) = 2 * N - 1 by ring] at a1
  --> a1 : |LZc L n / ↑n - log l'| ≤ d / 4 + B * rexp (-c * (2 * ↑N - 1)) / (2 * ↑N + 1)
  rw [abs_le] at *
  --> a1 : -(d / 4 + …) ≤ LZc L n / ↑n - log l' ∧ LZc L n / ↑n - log l' ≤ d / 4 + B * rexp (-c * (2 * ↑N - 1)) / (2 * ↑N + 1)
  --> a2 : -(d / 4 + B * 1 / (↑L / 2)) ≤ LZc L (L * L) / ↑(L * L) - log l' ∧ LZc L (L * L) / ↑(L * L) - log l' ≤ d / 4 + B * 1 / (↑L / 2)
  --> a3 : -(ep + D / ↑n) ≤ LZc L n / ↑n - (f0 + log l) ∧ LZc L n / ↑n - (f0 + log l) ≤ ep + D / ↑n
  --> a4 : -(64 / ↑L) ≤ … ∧ log (Problem.partition L) / ↑L ^ 2 - LZc L (L * L) / ↑(L * L) ≤ 64 / ↑L
  --> ⊢ -(ep + r + d) ≤ … ∧ log (Problem.partition L) / ↑L ^ 2 - (f0 + log l) ≤ ep + r + d
  specialize s2 n (by omega)
  --> s2 : D / ↑n ≤ d / 4
  unfold r; constructor
  --> ⊢ -(ep + B * rexp (-c * (2 * ↑N - 1)) / (2 * ↑N + 1) + d) ≤ log (Problem.partition L) / ↑L ^ 2 - (f0 + log l)
  · linear_combination a1.2 + a2.1 + a3.1 + a4.1 + s1 + s2
  --> ⊢ log (Problem.partition L) / ↑L ^ 2 - (f0 + log l) ≤ ep + B * rexp (-c * (2 * ↑N - 1)) / (2 * ↑N + 1) + d
  · linear_combination a1.1 + a2.2 + a3.2 + a4.2 + s1 + s2

end Hx
end
end

section -- A.Endgame

/-! From an approximate eigenvector to the Perron eigenvalue. -/
noncomputable section
open Real Finset
namespace Hx.Rule
variable {S : Type} [Fintype S] [Inhabited S] (R : Rule S) (N : ℕ)
def Op (t : ℕ) (c : ℝ) := ∀ f, R.nr N ((R.T N ^ t) f) ≤ exp c * R.nr N f
/-- Norm, overlap with the mirror image, residual, and first-order term of a trial vector. -/
def Trial (a b r d : ℝ) := ∃ u, R.nr N u ≤ a ∧ b ≤ R.BB N u u ∧ R.nr N (R.T N u - u) ≤ r ∧ |R.BB N u (R.T N u - u)| ≤ d
variable {R N} {l c d a b r L P K : ℝ} {U : Fn S} {t k : ℕ} {n D : ℕ → ℝ}
lemma Op.add (h : R.Op N t c) (g : R.Op N k d) : R.Op N (t + k) (c + d) := fun f => by
  --> ⊢ (R.nr N) ((R.T N ^ (t + k)) f) ≤ rexp (c + d) * (R.nr N) f
  grw [pow_add, Module.End.mul_apply, h _, g _, exp_add, mul_assoc]
lemma Op.zero : R.Op N 0 0 := by simp [Op]
lemma Op.mono (h : R.Op N t c) (g : c ≤ d) : R.Op N t d := fun f => by grw [h _, g]

def theta (D : ℕ → ℝ) (t : ℕ) (L P : ℝ) (j : ℕ) := D (t + j) * (P * exp (j * L))
def cond (n D : ℕ → ℝ) (t k : ℕ) (L P : ℝ) := ∑ j ∈ range t, exp (n j) + (∑ j ∈ range (t + k), theta D t L P j) / (1 - theta D t L P k)

theorem Eig.step (e : R.Eig N l U) (tr : R.Trial N a b r d) (hn : ∀ j < t, R.Op N j (n j)) (hD : ∀ j, ∃ x y, R.DMix N (t + j) x ∧ R.Up N l U (t + j) y ∧ max (exp y - 1) (1 - exp (-x)) ≤ D (t + j))
    (hL : log l ≤ L) (hP : l ^ t * R.nr N U ^ 2 ≤ P) (h : theta D t L P k < 1 ∧ cond n D t k L P * r ≤ K ∧ K * K < b) :
    (K * a < b → |l - 1| ≤ (d + K * r) / (b - K * a)) ∧ (l ^ t * R.nr N U) ^ 2 ≤ (a + K) ^ 2 / (b - K * K) := by
  obtain ⟨u, ha, hb, hr, hd⟩ := tr
  --> u : Fn S;  ha : (R.nr N) u ≤ a;  hb : b ≤ (R.BB N u) u;  hr : (R.nr N) ((R.T N) u - u) ≤ r
  --> hd : |(R.BB N u) ((R.T N) u - u)| ≤ d
  obtain ⟨h1, h2, h3⟩ := h
  --> h1 : theta D t L P k < 1;  h2 : cond n D t k L P * r ≤ K;  h3 : K * K < b
  have l0 := e.l0
  --> l0 : 0 < l
  have P0 : 0 ≤ P := le_trans (by positivity) hP
  choose x y hx hy hD using hD
  --> x y : ℕ → ℝ;  hx : ∀ (j : ℕ), R.DMix N (t + j) (x j);  hy : ∀ (j : ℕ), R.Up N l U (t + j) (y j)
  --> hD : ∀ (j : ℕ), max (rexp (y j) - 1) (1 - rexp (-x j)) ≤ D (t + j)
  have d0 (j) : 0 ≤ D (t + j) := le_trans (by simpa using (hx j).nn) (max_le_iff.1 (hD j)).2
  have dec (j f) : R.nr N ((R.T N ^ (t + j)) (f - R.BB N U f • U)) ≤ theta D t L P j * R.nr N f := by
    have := d0 j
    --> this : 0 ≤ D (t + j)
    grw [e.decay (hx j) (hy j) (hD j), theta, ← hP, ← hL, exp_nat_mul, exp_log l0]; /-> ⊢ D (t + j) * (l ^ (t + j) * (R.nr N) U ^ 2) * (R.nr N) f ≤ D (t + j) * (l ^ t * (R.nr N) U ^ 2 * l ^ j) * (R.nr N) f -/ exact le_of_eq (by ring)
  have tel (t : ℕ) (f) : R.nr N (f - (R.T N ^ t) f) ≤ ∑ j ∈ range t, R.nr N ((R.T N ^ j) (R.T N f - f)) := by
    induction' t with t ih
    --> hn : ∀ j < t, R.Op N j (n j);  hP : l ^ t * (R.nr N) U ^ 2 ≤ P;  h1 : theta D t L P k < 1
    --> h2 : cond n D t k L P * r ≤ K;  hx : ∀ (j : ℕ), R.DMix N (t + j) (x j)
    --> hy : ∀ (j : ℕ), R.Up N l U (t + j) (y j)
    --> hD : ∀ (j : ℕ), max (rexp (y j) - 1) (1 - rexp (-x j)) ≤ D (t + j);  d0 : ∀ (j : ℕ), 0 ≤ D (t + j)
    --> dec : ∀ (j : ℕ) (f : Fn S), (R.nr N) ((R.T N ^ (t + j)) (f - (R.BB N U) f • U)) ≤ theta D t L P j * (R.nr N) f
    --> ⊢ (R.nr N) (f - (R.T N ^ 0) f) ≤ ∑ j ∈ range 0, (R.nr N) ((R.T N ^ j) ((R.T N) f - f))
    · simp
    --> ih : (R.nr N) (f - (R.T N ^ t) f) ≤ ∑ j ∈ range t, (R.nr N) ((R.T N ^ j) ((R.T N) f - f))
    --> ⊢ (R.nr N) (f - (R.T N ^ (t + 1)) f) ≤ ∑ j ∈ range (t + 1), (R.nr N) ((R.T N ^ j) ((R.T N) f - f))
    grw [sum_range_succ, ← ih, ← map_sub_le_add]; /-> ⊢ (R.nr N) (f - (R.T N ^ (t + 1)) f) ≤ (R.nr N) (f - (R.T N ^ t) f - (R.T N ^ t) ((R.T N) f - f)) -/ simp [pow_succ]
  set w := (R.T N ^ t) (u - R.BB N U u • U)
  have hw : R.nr N w ≤ (∑ j ∈ range (t + k), theta D t L P j) * r / (1 - theta D t L P k) := by
    have a := dec k w
    --> ha : (R.nr N) u ≤ a✝
    --> a : (R.nr N) ((R.T N ^ (t + k)) (w - (R.BB N U) w • U)) ≤ theta D t L P k * (R.nr N) w
    rw [show R.BB N U w = 0 by simp [w, e.left, e.one]; ring, zero_smul, sub_zero] at a
    --> a : (R.nr N) ((R.T N ^ (t + k)) w) ≤ theta D t L P k * (R.nr N) w
    have b := (tel (t + k) w).trans <| sum_le_sum (g := fun j => theta D t L P j * r) fun j _ =>
      le_of_eq_of_le (by
        --> j : ℕ;  x✝ : j ∈ range (t + k)
        --> ⊢ (R.nr N) ((R.T N ^ j) ((R.T N) w - w)) = (R.nr N) ((R.T N ^ (t + j)) ((R.T N) u - u - (R.BB N U) ((R.T N) u - u) • U))
        have (f : Fn S) : R.T N ((R.T N ^ t) f) = (R.T N ^ t) (R.T N f) := congr($(Commute.self_pow (R.T N) t) f)
        have k := e.left 1 u
        --> h1 : theta D t L P k✝ < 1;  h2 : cond n D t k✝ L P * r ≤ K
        --> a : (R.nr N) ((R.T N ^ (t + k✝)) w) ≤ theta D t L P k✝ * (R.nr N) w;  x✝ : j ∈ range (t + k✝)
        --> k : (R.BB N U) ((R.T N ^ 1) u) = l ^ 1 * (R.BB N U) u
        simp at k
        --> k : (R.BB N U) ((R.T N) u) = l * (R.BB N U) u
        rw [add_comm t, pow_add, Module.End.mul_apply]; congr 2
        --> ⊢ (R.T N) w - w = (R.T N ^ t) ((R.T N) u - u - (R.BB N U) ((R.T N) u - u) • U)
        simp [w, this, e.eq, k]; module) ((dec j _).trans (mul_le_mul_of_nonneg_left hr (mul_nonneg (d0 j) (by positivity))))
    --> hb : b✝ ≤ (R.BB N u) u;  h3 : K * K < b✝
    --> b : (R.nr N) (w - (R.T N ^ (t + k)) w) ≤ ∑ i ∈ range (t + k), theta D t L P i * r
    rw [le_div_iff₀ (by linarith), sum_mul]
    --> ⊢ (R.nr N) w * (1 - theta D t L P k) ≤ ∑ i ∈ range (t + k), theta D t L P i * r
    linarith [le_map_add_map_sub (R.nr N) w ((R.T N ^ (t + k)) w)]
  obtain ⟨c, v, hv, ev, hc⟩ : ∃ (c : ℝ) (v : _), R.nr N v ≤ K ∧ c • U = u - v ∧ c = l ^ t * R.BB N U u := by
    refine ⟨l ^ t * R.BB N U u, u - (R.T N ^ t) u + w, ?_, by simp [w, e.pow]; module, rfl⟩
    --> ⊢ (R.nr N) (u - (R.T N ^ t) u + w) ≤ K
    grw [map_add_le_add, hw, tel, sum_le_sum fun j h => hn j (mem_range.1 h) _, ← sum_mul, hr, ← h2, cond]; /-> ⊢ (∑ i ∈ range t, rexp (n i)) * r + (∑ j ∈ range (t + k), theta D t L P j) * r / (1 - theta D t L P k) ≤ (∑ j ∈ range t, rexp (n j) + (∑ j ∈ range (t + k), theta D t L P j) / (1 - theta D t L P k)) * r -/ exact le_of_eq (by ring)
  --> c : ℝ;  v : Fn S;  hv : (R.nr N) v ≤ K;  ev : c • U = u - v;  hc : c = l ^ t * (R.BB N U) u
  have K0 := (apply_nonneg _ _).trans hv
  --> K0 : 0 ≤ K
  have a0 := (apply_nonneg _ _).trans ha
  --> a0 : 0 ≤ a
  have bv {f x} (h : R.nr N f ≤ x) : |R.BB N v f| ≤ K * x := by grw [BB_le, hv, h]
  have ec (f) : c * R.BB N U f = R.BB N u f - R.BB N v f := by simp only [BB_sy _ _ _ f]; /-> ⊢ c * (R.BB N f) U = (R.BB N f) u - (R.BB N f) v -/ simpa using congr(R.BB N f $ev)
  refine ⟨fun h3 => ?_, ?_⟩
  --> h3 : K * a < b  ⊢ |l - 1| ≤ (d + K * r) / (b - K * a)
  · have h : b - K * a ≤ |c * R.BB N U u| := by grw [← le_abs_self, ec, hb, ← bv ha, ← le_abs_self]
    have k := e.left 1 u
    --> h1 : theta D t L P k✝ < 1;  h2 : cond n D t k✝ L P * r ≤ K
    --> hw : (R.nr N) w ≤ (∑ j ∈ range (t + k✝), theta D t L P j) * r / (1 - theta D t L P k✝)
    --> k : (R.BB N U) ((R.T N ^ 1) u) = l ^ 1 * (R.BB N U) u
    simp at k
    --> k : (R.BB N U) ((R.T N) u) = l * (R.BB N U) u
    grw [le_div_iff₀ (by nlinarith), h, ← hd, ← bv hr, ← abs_sub, ← ec, ← abs_mul, map_sub, k]
    --> ⊢ |(l - 1) * (c * (R.BB N U) u)| ≤ |c * (l * (R.BB N U) u - (R.BB N U) u)|
    ring_nf; /-> ⊢ |l * c * (R.BB N U) u - c * (R.BB N U) u| ≤ |l * c * (R.BB N U) u - c * (R.BB N U) u| -/ rfl
  --> ⊢ (l ^ t * (R.nr N) U) ^ 2 ≤ (a + K) ^ 2 / (b - K * K)
  have h : b - K * K ≤ R.BB N U u ^ 2 := by
    have := ec (c • U)
    --> this : c * (R.BB N U) (c • U) = (R.BB N u) (c • U) - (R.BB N v) (c • U)
    rw [map_smul, e.one, map_smul, BB_sy _ _ u, ev, map_sub] at this
    --> this : c * c • 1 = c • (R.BB N U) u - ((R.BB N v) u - (R.BB N v) v)
    have k := abs_le.1 (bv hv)
    --> h1 : theta D t L P k✝ < 1;  h2 : cond n D t k✝ L P * r ≤ K
    --> hw : (R.nr N) w ≤ (∑ j ∈ range (t + k✝), theta D t L P j) * r / (1 - theta D t L P k✝)
    --> k : -(K * K) ≤ (R.BB N v) v ∧ (R.BB N v) v ≤ K * K
    simp at this; /-> this : c * c = c * (R.BB N U) u - ((R.BB N v) u - (R.BB N v) v) -/ linarith only [this, ec u, k, hb, sq_nonneg (c - R.BB N U u)]
  grw [le_div_iff₀' (by linarith), h, ← ha, ← hv, ← map_sub_le_add, ← ev, map_smul_eq_mul, hc]; simp [mul_pow, abs_of_pos l0]; /-> ⊢ (R.BB N U) u ^ 2 * ((l ^ t) ^ 2 * (R.nr N) U ^ 2) ≤ (l ^ t) ^ 2 * (R.BB N U) u ^ 2 * (R.nr N) U ^ 2 -/ linarith only

theorem Eig.first (e : R.Eig N l U) (hn : R.Op N t c) (hD : R.DMix N t d) : log l ≤ c / t := by
  have := hD.1
  --> this : 2 * N + 2 ≤ t
  rw [le_div_iff₀' (by simp; omega), ← log_pow, log_le_iff_le_exp (pow_pos e.l0 _)]
  --> ⊢ l ^ t ≤ rexp c
  exact (e.proj hD hn).1
lemma log_near (h : |l - 1| ≤ d) (d1 : d < 1) : |log l| ≤ d / (1 - d) := by
  rw [abs_le] at *
  --> h : -d ≤ l - 1 ∧ l - 1 ≤ d  ⊢ -(d / (1 - d)) ≤ log l ∧ log l ≤ d / (1 - d)
  have l0 : 0 < l := by linarith
  rw [← sub_pos] at d1
  --> d1 : 0 < 1 - d
  exact ⟨le_trans (by field_simp; linarith) (one_sub_inv_le_log_of_pos l0), (log_le_sub_one_of_pos l0).trans (by field_simp; /-> ⊢ (l - 1) * (1 - d) ≤ d -/ nlinarith)⟩

end Rule
end Hx
end
end

section -- A.Fold


/-! Operator norms of powers of the transfer operator, through a partition function on four glued sheets. -/
noncomputable section
set_option maxHeartbeats 400000
open Real Finset Lp
namespace Hx
section
variable {S α : Type} [Fintype S] [Inhabited S] [DecidableEq α] (R : Rule S) (A : Finset α) (P : α → Prop) [DecidablePred P]
def Rule.mg (F : (α → S) → ℝ) (z : α → S) := R.E A fun s => F fun i => if i ∈ A then s i else z i
lemma Rule.mg_split (F z) : R.mg A F z = R.mg (A.filter (¬P ·)) (R.mg (A.filter P) F) z := by
  conv_lhs => rw [← filter_union_filter_not_eq P A, union_comm, mg, R.E_union (disjoint_filter_filter_not ..).symm]
  --> ⊢ (R.E ({a ∈ A | ¬P a}) fun s => R.E (filter P A) fun t => F fun i => if i ∈ {a ∈ A | ¬P a} ∪ filter P A then (fun i => if i ∈ {a ∈ A | ¬P a} then s i else t i) i else z i) = …
  unfold mg; congr! 6; /-> x✝ : α  ⊢ (if x✝ ∈ {a ∈ A | ¬P a} ∪ filter P A then (fun i => if i ∈ {a ∈ A | ¬P a} then x✝² i else x✝¹ i) x✝ else z x✝) = if x✝ ∈ filter P A then x✝¹ x✝ else (fun i => if i ∈ {x ∈ A | ¬P x} then x✝² i else z i) x✝ -/ grind
def dbl := (A ×ˢ univ).filter fun v : α × Bool => v.2 → P v.1
def two (F : (α → S) → ℝ) (s : α × Bool → S) := (F fun i => s (i, false)) * F fun i => s (i, P i)
lemma Rule.mg_two (F z) : R.mg (dbl A P) (two P F) (z ·.1) = R.mg (A.filter (¬P ·)) (R.mg (A.filter P) F · ^ 2) z := by
  rw [show dbl A P = A.filter (¬P ·) ×ˢ {false} ∪ (A.filter P ×ˢ {true} ∪ A.filter P ×ˢ {false}) by ext; unfold dbl; /-> a✝ : α × Bool  ⊢ a✝ ∈ {v ∈ A ×ˢ univ | v.2 = true → P v.1} ↔ a✝ ∈ … -/ grind,
    mg, R.E_union (disjoint_left.2 (by grind))]
  --> ⊢ (R.E ({x ∈ A | ¬P x} ×ˢ {false}) fun s => R.E (filter P A ×ˢ {true} ∪ filter P A ×ˢ {false}) fun t => two P F fun i => if i ∈ {x ∈ A | ¬P x} ×ˢ {false} ∪ (filter P A ×ˢ {true} ∪ filter P A ×ˢ {false}) then (fun i => if i ∈ {x ∈ A | ¬P x} ×ˢ {false} then s i else t i) i else z i.1) = …
  refine R.E_inv (·.1) (·, false) (by grind) (by grind) fun a _ => ?_
  --> a : α → S;  x✝ : a ∈ cfg ({x ∈ A | ¬P x})
  --> ⊢ (R.E … fun t => two P F fun i => if … then (fun i => if i ∈ {x ∈ A | ¬P x} ×ˢ {false} then res ({x ∈ A | ¬P x} ×ˢ {false}) (fun i => a i.1) i else t i) i else z i.1) = … fun i => if i ∈ {x ∈ A | ¬P x} then a i else z i
  rw [R.E_union (disjoint_left.2 (by grind))]; simp only [sq, mg, mul_E]; simp only [E_mul]
  --> ⊢ (R.E (filter P A ×ˢ {true}) fun s => R.E (filter P A ×ˢ {false}) fun t => two P F fun i => if … then if i ∈ {x ∈ A | ¬P x} ×ˢ {false} then … else if i ∈ filter P A ×ˢ {true} then s i else t i else z i.1) = R.E (filter P A) fun s => R.E (filter P A) fun s_1 => (F fun i => if i ∈ filter P A then s_1 i else …) * F fun i => if i ∈ filter P A then s i else if i ∈ {x ∈ A | ¬P x} then a i else z i
  refine R.E_inv (·.1) (·, true) (by grind) (by grind) fun b _ => R.E_inv (·.1) (·, false) (by grind) (by grind) fun c _ => ?_
  --> b : α → S;  x✝¹ : b ∈ cfg (filter P A);  c : α → S;  x✝ : c ∈ cfg (filter P A)
  --> ⊢ (two P F fun i => if … then if i ∈ {x ∈ A | ¬P x} ×ˢ {false} then … else if i ∈ filter P A ×ˢ {true} then res (filter P A ×ˢ {true}) (fun i => b i.1) i else res (filter P A ×ˢ {false}) (fun i => c i.1) i else z i.1) = (F fun i => if i ∈ filter P A then c i else …) * F fun i => if i ∈ filter P A then b i else …
  unfold two; /-> ⊢ ((F fun i => (fun i => …) (i, false)) * F fun i => (fun i => if i ∈ {x ∈ A | ¬P x} ×ˢ {false} ∪ (filter P A ×ˢ {true} ∪ filter P A ×ˢ {false}) then if i ∈ {x ∈ A | ¬P x} ×ˢ {false} then res ({x ∈ A | ¬P x} ×ˢ {false}) (fun i => a i.1) i else if i ∈ filter P A ×ˢ {true} then res (filter P A ×ˢ {true}) (fun i => b i.1) i else res (filter P A ×ˢ {false}) (fun i => c i.1) i else z i.1) (i, decide (P i))) = … -/ congr! 3 with i i <;> by_cases h : P i <;> by_cases k : i ∈ A <;> simp [res, h, k]
lemma Rule.mg_cs (f F : (α → S) → ℝ) (hf : ∀ s t, (∀ i, ¬P i → s i = t i) → f s = f t) (z) :
    R.mg A (fun s => f s * F s) z ^ 2 ≤ R.mg (A.filter (¬P ·)) (f · ^ 2) z * R.mg (dbl A P) (two P F) (z ·.1) := by
  rw [mg_two, R.mg_split A P, show R.mg (A.filter P) (fun s => f s * F s) = fun s => f s * R.mg (A.filter P) F s from
    funext fun s => ((R.mul_E _).trans (R.E_congr fun _ _ => congrArg (· * _) (hf _ _ (by grind)))).symm]
  --> ⊢ R.mg ({x ∈ A | ¬P x}) (fun s => f s * R.mg (filter P A) F s) z ^ 2 ≤ … * R.mg ({x ∈ A | ¬P x}) (fun x => R.mg (filter P A) F x ^ 2) z
  have := R.wt_pos (A.filter (¬P ·))
  --> this : ∀ (s : α → S), 0 < R.wt ({x ∈ A | ¬P x}) s
  exact sum_sq_le_sum_mul_sum_of_sq_eq_mul _ (fun _ _ => mul_nonneg (this _).le (sq_nonneg _))
    (fun _ _ => mul_nonneg (this _).le (sq_nonneg _)) fun _ _ => by ring
end

section
variable (N t : ℕ) (z : ℝ) (p : ℤ) (a b : Bool)
def mu (q : ℤ) : ℝ := ((if q < t then 1 else 0) + if 2 * N + 2 ≤ q then 1 else 0) / 2
def Ms (g : ℤ → ℝ) := ∑ q ∈ Ico 0 (t + 2 * N + 2 : ℤ), mu N t q * g q ^ 2
abbrev Ok (q : ℤ) := 0 ≤ q ∧ q < t + 2 * N + 2 ∧ (q < t ∨ 2 * N + 2 ≤ q) ∧ (a → 2 * N + 2 ≤ q) ∧ (b → q < t)
def Adm (g : ℤ → ℝ) := ∀ q, ¬Ok N t a b q → g q = 0
def Fv (g : ℤ → ℝ) := 2 * g p - 2 * En N t g - z * Ms N t g
/-- A diagonal entry of the resolvent on one sheet, which is odd or even at each end. -/
def Gs := sSup (Fv N t z p '' {g | Adm N t a b g})
variable {N t z p a b} {g f : ℤ → ℝ} {c : ℝ}
lemma Gs_le (h : ∀ g, Adm N t a b g → Fv N t z p g ≤ c) : Gs N t z p a b ≤ c :=
  csSup_le ⟨_, 0, fun _ _ => rfl, rfl⟩ (Set.forall_mem_image.2 h)
lemma En_le (h : Adm N t false false g) : En N t g ≤ 80 * Ms N t g := by
  have k (d) : ∑ s ∈ Ico (0 : ℤ) t, g (s + d) ^ 2 ≤ 2 * Ms N t g := by
    refine (sum_le_hasSum _ (fun _ _ => sq_nonneg _) ((hsum (A := Ico 0 (t + 2 * N + 2)) (fun s k => h s (by grind))
      (fun s => g (s + d)) d).cg (fun _ => (sq _).symm) rfl)).trans ?_
    --> ⊢ ∑ i ∈ Ico 0 (↑t + 2 * ↑N + 2), g i * g (i - d + d) ≤ 2 * Ms N t g
    rw [Ms, mul_sum]; gcongr 1 with q
    --> q : ℤ;  a✝ : q ∈ Ico 0 (↑t + 2 * ↑N + 2)  ⊢ g q * g (q - d + d) ≤ 2 * (mu N t q * g q ^ 2)
    by_cases o : Ok N t false false q
    --> o : Ok N t false false q
    · simp only [mu, sub_add_cancel]; /-> ⊢ g q * g q ≤ 2 * (((if q < ↑t then 1 else 0) + if 2 * ↑N + 2 ≤ q then 1 else 0) / 2 * g q ^ 2) -/ split_ifs <;> first | omega | linarith [sq_nonneg (g q)]
    --> o : ¬Ok N t false false q
    · simp [h q o]
  have f (a b c d) : ∑ s ∈ Ico (0 : ℤ) t, (g (s + a) + g (s + b) - g (s + c) - g (s + d)) ^ 2 ≤ 32 * Ms N t g := by
    have (a b c d : ℝ) : (a + b - c - d) ^ 2 ≤ 4 * (a ^ 2 + b ^ 2 + c ^ 2 + d ^ 2) := by
      linarith [sq_nonneg (a - b), sq_nonneg (c - d), sq_nonneg (a + b + c + d)]
    grw [sum_le_sum fun _ _ => this ..]; simp only [← mul_sum, sum_add_distrib]; /-> ⊢ 4 * (∑ x ∈ Ico 0 ↑t, g (x + a) ^ 2 + ∑ x ∈ Ico 0 ↑t, g (x + b) ^ 2 + ∑ x ∈ Ico 0 ↑t, g (x + c) ^ 2 + ∑ x ∈ Ico 0 ↑t, g (x + d) ^ 2) ≤ 32 * Ms N t g -/ linarith [k a, k b, k c, k d]
  refine le_trans (le_of_eq ?_) ((add_le_add_three (f N (N + 1) 0 (2 * N + 1)) (f (N + 1) (N + 2) 1 (2 * N + 2))
    (div_le_div_of_nonneg_right (f 0 (2 * N + 2) 1 (2 * N + 1)) zero_le_two)).trans_eq (by ring))
  --> ⊢ En (↑N) (↑t) g = ∑ s ∈ Ico 0 ↑t, (g (s + ↑N) + g (s + (↑N + 1)) - g (s + 0) - g (s + (2 * ↑N + 1))) ^ 2 + ∑ s ∈ Ico 0 ↑t, (g (s + (↑N + 1)) + g (s + (↑N + 2)) - g (s + 1) - g (s + (2 * ↑N + 2))) ^ 2 + (∑ s ∈ Ico 0 ↑t, (g (s + 0) + g (s + (2 * ↑N + 2)) - g (s + 1) - g (s + (2 * ↑N + 1))) ^ 2) / 2
  simp only [En, hl, Pl, Kk, sum_div, ← sum_add_distrib]; congr! 1; /-> x✝ : ℤ;  a✝ : x✝ ∈ Ico 0 ↑t  ⊢ (long) -/ ring_nf
variable (z0 : 0 < z)
include z0
lemma Fv_le (hg : Adm N t a b g) (hf : Adm N t a b f) : Fv N t z p f ≤ Fv N t z p g + 2 / z *
    ∑ q ∈ Ico 0 (t + 2 * N + 2 : ℤ), if Ok N t a b q then ((if q = p then 1 else 0) - Grad N t g q - z * mu N t q * g q) ^ 2 else 0 := by
  obtain ⟨y, rfl⟩ : ∃ y, g + y = f := add_left_surjective g f
  --> ⊢ Fv N t z p (g + y) ≤ …
  have h0 (q) (h : ¬Ok N t a b q) : y q = 0 := by simpa [hg q h] using hf q h
  have h1 (q) (h : q ∉ Ico 0 (t + 2 * N + 2 : ℤ)) := h0 q (by grind)
  --> h1 : ∀ q ∉ Ico 0 (↑t + 2 * ↑N + 2), y q = 0
  rw [Fv, En_expand h1, Pi.add_apply, show y p = ∑ q ∈ Ico 0 (t + 2 * N + 2 : ℤ), (if q = p then 1 else 0) * y q by simp; /-> ⊢ (0 ≤ p → ↑t + 2 * ↑N + 2 ≤ p) → y p = 0 -/ grind]
  --> ⊢ 2 * (g p + ∑ q ∈ Ico 0 (↑t + 2 * ↑N + 2), (if q = p then 1 else 0) * y q) - 2 * (En (↑N) (↑t) g + ∑ i ∈ Ico 0 (↑t + 2 * ↑N + 2), y i * Grad (↑N) (↑t) g i + En (↑N) (↑t) y) - z * Ms N t (g + y) ≤ …
  grw [← En_nn (x := y)]
  --> ⊢ … - 2 * (… + 0) - z * Ms N t (g + y) ≤ …
  have (a b c d e f g : ℝ) (h : 2 * b - 2 * d - e ≤ g - f) : 2 * (a + b) - 2 * (c + d + 0) - e ≤ 2 * a - 2 * c - f + g := by linarith
  apply this
  --> ⊢ 2 * … - 2 * … - z * Ms N t (g + y) ≤ (2 / z * …) - z * Ms N t g
  simp only [Ms, mul_sum, ← sum_sub_distrib]
  --> ⊢ ∑ x ∈ Ico 0 (↑t + 2 * ↑N + 2), (2 * ((if x = p then 1 else 0) * y x) - 2 * (y x * Grad (↑N) (↑t) g x) - z * (mu N t x * (g + y) x ^ 2)) ≤ ∑ x ∈ Ico 0 (↑t + 2 * ↑N + 2), ((2 / z * if Ok N t a b x then ((if x = p then 1 else 0) - Grad (↑N) (↑t) g x - z * mu N t x * g x) ^ 2 else 0) - z * (mu N t x * g x ^ 2))
  refine sum_le_sum fun q _ => ?_
  --> q : ℤ;  x✝ : q ∈ Ico 0 (↑t + 2 * ↑N + 2)
  --> ⊢ 2 * ((if q = p then 1 else 0) * y q) - 2 * (y q * Grad (↑N) (↑t) g q) - z * (mu N t q * (g + y) q ^ 2) ≤ (2 / z * if Ok N t a b q then ((if q = p then 1 else 0) - Grad (↑N) (↑t) g q - z * mu N t q * g q) ^ 2 else 0) - z * (mu N t q * g q ^ 2)
  by_cases o : Ok N t a b q
  --> o : Ok N t a b q
  · have : 1 / 2 ≤ mu N t q := by unfold mu; /-> ⊢ 1 / 2 ≤ ((if q < ↑t then 1 else 0) + if 2 * ↑N + 2 ≤ q then 1 else 0) / 2 -/ grind
    rw [if_pos o]; generalize (if q = p then 1 else 0 : ℝ) = d
    --> d : ℝ
    --> ⊢ 2 * (d * y q) - 2 * (y q * Grad (↑N) (↑t) g q) - z * (mu N t q * (g + y) q ^ 2) ≤ 2 / z * (d - Grad (↑N) (↑t) g q - z * mu N t q * g q) ^ 2 - z * (mu N t q * g q ^ 2)
    simp only [Pi.add_apply]; field_simp
    --> ⊢ z * (2 * y q * (d - Grad (↑N) (↑t) g q) - z * mu N t q * (g q + y q) ^ 2) ≤ 2 * … - z ^ 2 * mu N t q * g q ^ 2
    linear_combination 2 * sq_nonneg (d - Grad N t g q - z * mu N t q * g q - z * y q / 2) + (z * y q) ^ 2 * this
  --> o : ¬Ok N t a b q
  · simp [if_neg o, h0 q o]
lemma le_Gs (h : Adm N t a b g) : Fv N t z p g ≤ Gs N t z p a b :=
  le_csSup ⟨_, Set.forall_mem_image.2 fun _ => Fv_le z0 h⟩ ⟨g, h, rfl⟩
lemma Gs_rev {q} (h : p + q = t + 2 * N + 1) : Gs N t z p a b = Gs N t z q b a := by
  suffices ∀ {p q a b}, p + q = (t + 2 * N + 1 : ℤ) → Gs N t z p a b ≤ Gs N t z q b a from (this h).antisymm (this (by omega))
  refine fun h => Gs_le fun g k => le_of_eq_of_le ?_ (le_Gs z0 (g := fun i => g (t + 2 * N + 1 - i)) fun q o => k _ (by grind))
  --> h : p✝ + q✝ = ↑t + 2 * ↑N + 1;  g : ℤ → ℝ;  k : Adm N t a✝ b✝ g
  --> ⊢ Fv N t z p✝ g = Fv N t z q✝ fun i => g (↑t + 2 * ↑N + 1 - i)
  rw [Fv, Fv, En_rev]; congr 2; congr 2; /-> ⊢ p✝ = ↑t + 2 * ↑N + 1 - q✝ -/ omega
  --> ⊢ Ms N t g = Ms N t fun i => g (↑t + 2 * ↑N + 1 - i)
  exact sum_equiv (.subLeft (t + 2 * N + 1 : ℤ)) (by simp; omega) fun _ _ => by simp [mu]; /-> x✝ : x✝¹ ∈ Ico 0 (↑t + 2 * ↑N + 2)  ⊢ (((if x✝¹ < ↑t then 1 else 0) + if 2 * ↑N + 2 ≤ x✝¹ then 1 else 0) = (if ↑t + 2 * ↑N + 1 - x✝¹ < ↑t then 1 else 0) + if 2 * ↑N + 2 ≤ ↑t + 2 * ↑N + 1 - x✝¹ then 1 else 0) ∨ g x✝¹ = 0 -/ grind
lemma Gs_ext {s} (h : 2 * N + 2 ≤ s ∧ s ≤ t ∧ p < s + 2 * N + 2) :
    Gs N s z p a true ≤ Gs N t z p a b ∧ Gs N t z p a b ≤ Gs N s z p a false := by
  constructor <;> refine Gs_le fun g k => ?_
  --> g : ℤ → ℝ;  k : Adm N s a true g  ⊢ Fv N s z p g ≤ Gs N t z p a b
  · refine le_of_eq_of_le ?_ (le_Gs z0 fun q o => k q (by grind))
    --> ⊢ Fv N s z p g = Fv N t z p g
    unfold Fv; congrm _ - 2 * ?_ - z * ?_
    --> ⊢ En (↑N) (↑s) g = En (↑N) (↑t) g
    · exact sum_subset (by gcongr; omega) fun _ _ _ => hl_zero (by omega) fun _ _ => k _ (by grind)
    --> ⊢ Ms N s g = Ms N t g
    · refine sum_subset_zero_on_sdiff (by gcongr; omega) (fun q _ => by simp [k q (by grind)]) fun q _ => ?_
      --> q : ℤ;  x✝ : q ∈ Ico 0 (↑s + 2 * ↑N + 2)  ⊢ mu N s q * g q ^ 2 = mu N t q * g q ^ 2
      have := k q; simp [mu]; /-> this : ¬Ok N s a true q → g q = 0  ⊢ ((if q < ↑s then 1 else 0) = if q < ↑t then 1 else 0) ∨ g q = 0 -/ grind
  --> g : ℤ → ℝ;  k : Adm N t a b g  ⊢ Fv N t z p g ≤ Gs N s z p a false
  refine le_trans ?_ (le_Gs z0 (g := bl 0 (s + 2 * N + 2) g) fun q o => by have := k q; unfold bl; /-> q : ℤ;  o : ¬Ok N s a false q;  this : ¬Ok N t a b q → g q = 0  ⊢ (if q ∈ Ico 0 (↑s + 2 * ↑N + 2) then g q else 0) = 0 -/ grind)
  --> ⊢ Fv N t z p g ≤ Fv N s z p (bl 0 (↑s + 2 * ↑N + 2) g)
  rw [Fv, Fv, En_congr (x := bl _ _ _) (y := g) (by omega) (by unfold bl; /-> ⊢ ∀ (i : ℤ), 0 ≤ i → i < ↑s + 2 * ↑N + 2 → (if i ∈ Ico 0 (↑s + 2 * ↑N + 2) then g i else 0) = g i -/ grind)]
  --> ⊢ 2 * g p - 2 * En (↑N) (↑t) g - z * Ms N t g ≤ 2 * bl 0 (↑s + 2 * ↑N + 2) g p - 2 * En (↑N) (↑s) g - z * Ms N s (bl 0 (↑s + 2 * ↑N + 2) g)
  gcongr 2 * ?_ - 2 * ?_ - z * ?_
  --> ⊢ g p ≤ bl 0 (↑s + 2 * ↑N + 2) g p
  · have := k p; unfold bl; /-> this : ¬Ok N t a b p → g p = 0  ⊢ g p ≤ if p ∈ Ico 0 (↑s + 2 * ↑N + 2) then g p else 0 -/ grind
  --> ⊢ En (↑N) (↑s) g ≤ En (↑N) (↑t) g
  · exact sum_le_sum_of_subset_of_nonneg (by gcongr; omega) fun _ _ _ => hl_nn
  --> ⊢ Ms N s (bl 0 (↑s + 2 * ↑N + 2) g) ≤ Ms N t g
  refine le_trans (sum_le_sum fun q hq => ?_) (sum_le_sum_of_subset_of_nonneg (by gcongr; omega) fun _ _ _ => by unfold mu; /-> x✝¹ : x✝² ∈ Ico 0 (↑t + 2 * ↑N + 2);  x✝ : x✝² ∉ Ico 0 (↑s + 2 * ↑N + 2)  ⊢ 0 ≤ ((if x✝² < ↑t then 1 else 0) + if 2 * ↑N + 2 ≤ x✝² then 1 else 0) / 2 * g x✝² ^ 2 -/ positivity)
  --> q : ℤ;  hq : q ∈ Ico 0 (↑s + 2 * ↑N + 2)
  --> ⊢ mu N s q * bl 0 (↑s + 2 * ↑N + 2) g q ^ 2 ≤ mu N t q * g q ^ 2
  rw [bl, if_pos hq]; gcongr; unfold mu; /-> ⊢ ((if q < ↑s then 1 else 0) + if 2 * ↑N + 2 ≤ q then 1 else 0) / 2 ≤ ((if q < ↑t then 1 else 0) + if 2 * ↑N + 2 ≤ q then 1 else 0) / 2 -/ grind
lemma Gs_mid {s q} (h : 2 * N + 2 ≤ s ∧ 0 ≤ q ∧ q < (s + 2 * N + 2 : ℤ) ∧ q ≤ p ∧ p + s ≤ t + q) :
    Gs N s z q true true ≤ Gs N t z p a b ∧ Gs N t z p a b ≤ Gs N s z q false false := by
  have h1 := Gs_ext z0 (N := N) (t := t) (p := p) (a := a) (b := b) (s := s + (p - q).toNat) (by omega)
  --> h1 : Gs N (s + (p - q).toNat) z p a true ≤ Gs N t z p a b ∧ Gs N t z p a b ≤ Gs N (s + (p - q).toNat) z p a false
  have h2 (b) := Gs_ext z0 (N := N) (t := s + (p - q).toNat) (p := s + 2 * N + 1 - q) (a := b) (b := a) (s := s) (by omega)
  --> h2 : ∀ (b : Bool), Gs N s z (↑s + 2 * ↑N + 1 - q) b true ≤ Gs N (s + (p - q).toNat) z (↑s + 2 * ↑N + 1 - q) b a ∧ Gs N (s + (p - q).toNat) z (↑s + 2 * ↑N + 1 - q) b a ≤ Gs N s z (↑s + 2 * ↑N + 1 - q) b false
  simp (disch := omega) only [← Gs_rev z0 (p := q) (t := s) (q := s + 2 * N + 1 - q), ← Gs_rev z0 (p := p) (q := s + 2 * N + 1 - q)] at h2
  --> h2 : ∀ (b : Bool), Gs N s z q true b ≤ Gs N (s + (p - q).toNat) z p a b ∧ Gs N (s + (p - q).toNat) z p a b ≤ Gs N s z q false b
  exact ⟨(h2 _).1.trans h1.1, h1.2.trans (h2 _).2⟩
end

variable (N t : ℕ)
def VV := dbl (dbl ((Ico 0 (t + 2 * N + 2 : ℤ)).filter fun q => q < (t : ℤ) ∨ (2 * N + 2 : ℤ) ≤ q) ((2 * N + 2 : ℤ) ≤ ·)) (·.1 < (t : ℤ))
def sheet (f : (ℤ × Bool) × Bool → ℝ) (e : Bool × Bool) (q : ℤ) := f ((q, e.2 && (2 * N + 2 : ℤ) ≤ q), e.1 && q < (t : ℤ))
def exV : (VV N t → ℝ) →ₗ[ℝ] (ℤ × Bool) × Bool → ℝ := .pi fun v => if h : v ∈ VV N t then .proj ⟨v, h⟩ else 0
lemma exV_eq (y v) : exV N t y v = if h : v ∈ VV N t then y ⟨v, h⟩ else 0 := by simp only [exV, LinearMap.pi_apply]; /-> ⊢ (if h : v ∈ VV N t then LinearMap.proj ⟨v, h⟩ else 0) y = if h : v ∈ VV N t then y ⟨v, h⟩ else 0 -/ split <;> rfl
lemma mem_VV (q a b) : ((q, a), b) ∈ VV N t ↔ Ok N t a b q := by simp [VV, dbl]; /-> ⊢ (((0 ≤ q ∧ q < ↑t + 2 * ↑N + 2) ∧ (q < ↑t ∨ 2 * ↑N + 2 ≤ q)) ∧ (a = true → 2 * ↑N + 2 ≤ q)) ∧ (b = true → q < ↑t) ↔ Ok N t a b q -/ grind
lemma sheet_adm (y e) : Adm N t false false (sheet N t (exV N t y) e) := fun q h => by
  --> ⊢ sheet N t ((exV N t) y) e q = 0
  rw [sheet, exV_eq, dif_neg]; rw [mem_VV]; /-> ⊢ ¬Ok N t (e.2 && decide (2 * ↑N + 2 ≤ q)) (e.1 && decide (q < ↑t)) q -/ grind
lemma sheet_sq (y : VV N t → ℝ) : ∑ i, y i ^ 2 = ∑ e, Ms N t (sheet N t (exV N t y) e) := by
  trans ∑ v ∈ (Ico 0 (t + 2 * N + 2 : ℤ) ×ˢ univ) ×ˢ univ, exV N t y v ^ 2
  --> ⊢ ∑ i, y i ^ 2 = ∑ v ∈ (Ico 0 (↑t + 2 * ↑N + 2) ×ˢ univ) ×ˢ univ, (exV N t) y v ^ 2
  · rw [← sum_subset (s₁ := VV N t) (fun _ => by unfold VV dbl; grind) (by simp +contextual [exV_eq]), ← sum_coe_sort (VV N t)]; /-> ⊢ ∑ i, y i ^ 2 = ∑ i, (exV N t) y ↑i ^ 2 -/ simp [exV_eq]
  --> ⊢ ∑ v ∈ (Ico 0 (↑t + 2 * ↑N + 2) ×ˢ univ) ×ˢ univ, (exV N t) y v ^ 2 = ∑ e, Ms N t (sheet N t ((exV N t) y) e)
  simp only [Ms, sum_product]; rw [sum_comm (s := univ)]; congr! 1 with q
  --> q : ℤ;  a✝ : q ∈ Ico 0 (↑t + 2 * ↑N + 2)
  --> ⊢ ∑ y_1, ∑ y_2, (exV N t) y ((q, y_1), y_2) ^ 2 = ∑ x, mu N t q * sheet N t ((exV N t) y) x q ^ 2
  have k (a b) (h : ¬Ok N t a b q) : exV N t y ((q, a), b) = 0 := by rw [exV_eq, dif_neg (by rwa [mem_VV])]
  by_cases a : q < (t : ℤ) <;> by_cases b : (2 * N + 2 : ℤ) ≤ q <;> simp [Fintype.sum_prod_type, sheet, mu, a, b, k, Ok] <;> ring
lemma VV_sum (b : ℤ → ℝ) : ∑ i : VV N t, b i.1.1.1 = 4 * ∑ q ∈ Ico 0 (t + 2 * N + 2 : ℤ), mu N t q * b q := by
  rw [sum_coe_sort (VV N t) (b ·.1.1)]
  --> ⊢ ∑ i ∈ VV N t, b i.1.1 = 4 * ∑ q ∈ Ico 0 (↑t + 2 * ↑N + 2), mu N t q * b q
  simp only [VV, dbl, sum_filter, sum_product, mul_sum]; congr! 1 with q
  --> q : ℤ;  a✝ : q ∈ Ico 0 (↑t + 2 * ↑N + 2)
  --> ⊢ (if q < ↑t ∨ 2 * ↑N + 2 ≤ q then ∑ x, if x = true → 2 * ↑N + 2 ≤ q then ∑ x, if x = true → q < ↑t then b q else 0 else 0 else 0) = 4 * (mu N t q * b q)
  by_cases a : q < (t : ℤ) <;> by_cases b : (2 * N + 2 : ℤ) ≤ q <;> simp [mu, a, b] <;> ring

lemma res_eq {z G : ℝ} (z0 : 0 < z) (i : VV N t) (h : IsGreatest (Set.range fun y : VV N t → ℝ =>
    2 * y i - 2 * ∑ e, En N t (sheet N t (exV N t y) e) - z * ∑ j, y j ^ 2) G) : G = (∑ e : Bool × Bool, Gs N t z i.1.1.1 e.1 e.2) / 4 := by
  obtain ⟨⟨⟨p, b⟩, a⟩, hi⟩ := i
  --> a : Bool;  p : ℤ;  b : Bool;  hi : ((p, b), a) ∈ VV N t
  --> h : IsGreatest (Set.range fun y => 2 * y ⟨((p, b), a), hi⟩ - … - z * ∑ j, y j ^ 2) G
  --> ⊢ G = (∑ e, Gs N t z (↑⟨((p, b), a), hi⟩).1.1 e.1 e.2) / 4
  let X (c e : Bool × Bool) : ℝ := (if c.2 && e.1 != a then -1 else 1) * if c.1 && e.2 != b then -1 else 1
  let F (y) (c q) := ∑ e, X c e * sheet N t (exV N t y) e q
  have key (y : VV N t → ℝ) : 2 * y ⟨_, hi⟩ - 2 * ∑ e, En N t (sheet N t (exV N t y) e) - z * ∑ j, y j ^ 2 = (∑ c, Fv N t z p (F y c)) / 4 := by
    rw [sheet_sq, show y _ = sheet N t (exV N t y) (a, b) p from
      ((exV_eq ..).trans (dif_pos hi)).symm.trans (congrArg _ (by have := (mem_VV ..).1 hi; /-> this : Ok N t b a p  ⊢ ((p, b), a) = ((p, (a, b).2 && decide (2 * ↑N + 2 ≤ p)), (a, b).1 && decide (p < ↑t)) -/ simpa using this.2.2.2))]
    --> ⊢ 2 * sheet N t ((exV N t) y) (a, b) p - … - z * ∑ e, Ms N t (sheet N t ((exV N t) y) e) = (∑ c, Fv N t z p (F y c)) / 4
    unfold F; generalize sheet N t (exV N t y) = f
    --> f : Bool × Bool → ℤ → ℝ
    --> ⊢ 2 * f (a, b) p - 2 * ∑ e, En (↑N) (↑t) (f e) - z * ∑ e, Ms N t (f e) = (∑ c, Fv N t z p fun q => ∑ e, X c e * f e q) / 4
    have h0 (f : Bool × Bool → ℝ) : ∑ c, ∑ e, X c e * f e = 4 * f (a, b) ∧ ∑ c, (∑ e, X c e * f e) ^ 2 = 4 * ∑ e, f e ^ 2 := by
      cases a <;> cases b <;> simp [X, Fintype.sum_prod_type] <;> constructor <;> ring
    simp only [Fv, sum_sub_distrib, ← mul_sum, En, Ms, sum_comm (s := (univ : Finset (Bool × Bool))) (t := Ico (0 : ℤ) _), hl]
    simp only [show ∀ c s, Pl N (fun q => ∑ e, X c e * f e q) s = ∑ e, X c e * Pl N (f e) s ∧ Kk N (fun q => ∑ e, X c e * f e q) s = ∑ e, X c e * Kk N (f e) s by
      simp [Pl, Kk, mul_add, mul_sub, sum_add_distrib], sum_add_distrib, ← sum_div, ← mul_sum, h0, mul_left_comm (mu ..) 4]
    ring
  --> key : ∀ (y : ↥(VV N t) → ℝ), 2 * y ⟨((p, b), a), hi⟩ - 2 * ∑ e, En (↑N) (↑t) (sheet N t ((exV N t) y) e) - z * ∑ j, y j ^ 2 = (∑ c, Fv N t z p (F y c)) / 4
  simp only [key] at h
  --> h : IsGreatest (Set.range fun y => (∑ c, Fv N t z p (F y c)) / 4) G
  apply le_antisymm
  --> ⊢ G ≤ (∑ e, Gs N t z (↑⟨((p, b), a), hi⟩).1.1 e.1 e.2) / 4
  · obtain ⟨y, rfl⟩ := h.1
    --> y : ↥(VV N t) → ℝ
    --> h : IsGreatest (Set.range fun y => (∑ c, Fv N t z p (F y c)) / 4) ((fun y => (∑ c, Fv N t z p (F y c)) / 4) y)
    --> ⊢ (fun y => (∑ c, Fv N t z p (F y c)) / 4) y ≤ (∑ e, Gs N t z (↑⟨((p, b), a), hi⟩).1.1 e.1 e.2) / 4
    beta_reduce; gcongr with c
    --> c : Bool × Bool;  a✝ : c ∈ univ  ⊢ Fv N t z p (F y c) ≤ Gs N t z (↑⟨((p, b), a), hi⟩).1.1 c.1 c.2
    refine le_Gs z0 fun q o => ?_
    --> q : ℤ;  o : ¬Ok N t c.1 c.2 q  ⊢ F y c q = 0
    obtain k | k | k : ¬Ok N t false false q ∨ (c.1 ∧ ¬(2 * N + 2 : ℤ) ≤ q) ∨ c.2 ∧ ¬q < (t : ℤ) := by clear * - o; grind
    · simp [F, sheet_adm _ _ _ _ _ k]
    all_goals obtain ⟨_ | _, _ | _⟩ := c <;> cases k.1 <;> cases a <;> cases b <;> simp [F, X, sheet, Fintype.sum_prod_type, k.2] <;> ring
  --> ⊢ (∑ e, Gs N t z (↑⟨((p, b), a), hi⟩).1.1 e.1 e.2) / 4 ≤ G
  rw [div_le_iff₀ four_pos]
  --> ⊢ ∑ e, Gs N t z (↑⟨((p, b), a), hi⟩).1.1 e.1 e.2 ≤ G * 4
  refine le_of_forall_pos_le_add fun d d0 => ?_
  --> d : ℝ;  d0 : 0 < d  ⊢ ∑ e, Gs N t z (↑⟨((p, b), a), hi⟩).1.1 e.1 e.2 ≤ G * 4 + d
  have (c : Bool × Bool) : ∃ g, Adm N t c.1 c.2 g ∧ Gs N t z p c.1 c.2 - d / 4 < Fv N t z p g := by
    by_contra! k; /-> k : ∀ (g : ℤ → ℝ), Adm N t c.1 c.2 g → Fv N t z p g ≤ Gs N t z p c.1 c.2 - d / 4  ⊢ False -/ linarith [Gs_le k]
  choose g hg lt using this
  --> g : Bool × Bool → ℤ → ℝ;  hg : ∀ (c : Bool × Bool), Adm N t c.1 c.2 (g c)
  --> lt : ∀ (c : Bool × Bool), Gs N t z p c.1 c.2 - d / 4 < Fv N t z p (g c)
  let f (v : (ℤ × Bool) × Bool) := ∑ c, X c (v.2, v.1.2) * g c v.1.1 / 4
  have s (e q) : sheet N t (exV N t (f ·)) e q = f ((q, e.2), e.1) := by
    rw [sheet, exV_eq]; split_ifs with k
    --> k : ((q, e.2 && decide (2 * ↑N + 2 ≤ q)), e.1 && decide (q < ↑t)) ∈ VV N t
    --> ⊢ f ↑⟨((q, e.2 && decide (2 * ↑N + 2 ≤ q)), e.1 && decide (q < ↑t)), k⟩ = f ((q, e.2), e.1)
    · refine sum_congr rfl fun c _ => ?_
      --> c : Bool × Bool;  x✝ : c ∈ univ
      --> ⊢ X c ((↑…).2, (↑⟨((q, e.2 && decide (2 * ↑N + 2 ≤ q)), e.1 && decide (q < ↑t)), k⟩).1.2) * g c (↑⟨((q, e.2 && decide (2 * ↑N + 2 ≤ q)), e.1 && decide (q < ↑t)), k⟩).1.1 / 4 = X c (((q, e.2), e.1).2, ((q, e.2), e.1).1.2) * g c ((q, e.2), e.1).1.1 / 4
      by_cases o : Ok N t c.1 c.2 q
      --> o : Ok N t c.1 c.2 q
      · unfold X; /-> ⊢ ((if (c.2 && ….1 != a) = true then -1 else 1) * if (c.1 && (….2, (↑⟨((q, e.2 && decide (2 * ↑N + 2 ≤ q)), e.1 && decide (q < ↑t)), k⟩).1.2).2 != b) = true then -1 else 1) * g c (↑⟨((q, e.2 && decide (2 * ↑N + 2 ≤ q)), e.1 && decide (q < ↑t)), k⟩).1.1 / 4 = ((if (c.2 && ….1 != a) = true then -1 else 1) * if (c.1 && (((q, e.2), e.1).2, ((q, e.2), e.1).1.2).2 != b) = true then -1 else 1) * g c ((q, e.2), e.1).1.1 / 4 -/ congr 4 <;> clear * - o <;> grind
      --> o : ¬Ok N t c.1 c.2 q
      · simp [hg c q o]
    --> k : ((q, e.2 && decide (2 * ↑N + 2 ≤ q)), e.1 && decide (q < ↑t)) ∉ VV N t  ⊢ 0 = f ((q, e.2), e.1)
    · exact (sum_eq_zero fun c _ => by rw [mem_VV] at k; simp [hg c q (by clear * - k; grind)]).symm
  have e : F (f ·) = g := by
    ext ⟨_ | _, _ | _⟩ q <;> simp only [F, s] <;> cases a <;> cases b <;> simp [f, X, Fintype.sum_prod_type] <;> ring
  have k := sum_le_sum (s := univ) fun c _ => (lt c).le
  --> k : ∑ i, (Gs N t z p i.1 i.2 - d / 4) ≤ ∑ i, Fv N t z p (g i)
  have := h.2 ⟨(f ·), rfl⟩
  --> this : ((fun y => (∑ c, Fv N t z p (F y c)) / 4) fun x => f ↑x) ≤ G
  simp [e] at k this ⊢; /-> k : ∑ x, Gs N t z p x.1 x.2 ≤ ∑ i, Fv N t z p (g i) + 4 * (d / 4);  this : (∑ x, Fv N t z p (g x)) / 4 ≤ G  ⊢ ∑ x, Gs N t z p x.1 x.2 ≤ G * 4 + d -/ linarith only [k, this]

variable {S : Type} [Fintype S] [Inhabited S] (R : Rule S) {P : Design} (ok : P.OK) {b : ℤ → ℝ}
def Rule.SB (P : Design) (p : ℤ) (b : ℝ) := ∀ G : ℕ → ℝ, (∀ k < P.n, G k = (∑ e : Bool × Bool, Gs N t (P.z k) p e.1 e.2) / 4) → Val R.x R.w P G b
variable {N t R} (hb : ∀ p, Ok N t false false p → R.SB N t P p (b p))
include ok hb
lemma fold_le (z) : R.mg (VV N t) (two (·.1 < (t : ℤ)) (two ((2 * N + 2 : ℤ) ≤ ·) (R.bw N t))) z ≤ exp (4 * ∑ q ∈ Ico 0 (t + 2 * N + 2 : ℤ), mu N t q * b q) := by
  let pr (e : Bool × Bool) (q : ℤ) := LinearMap.proj ((q, e.2 && (2 * N + 2 : ℤ) ≤ q), e.1 && q < (t : ℤ)) ∘ₗ exV N t
  let sq (f : (VV N t → ℝ) →ₗ[ℝ] ℝ) := QuadraticMap.linMulLin f f
  let pl (e s) := sq (pr e (s + N) + pr e (s + N + 1) - pr e s - pr e (s + 2 * N + 1))
  obtain ⟨Q, hQ⟩ : ∃ Q : QuadraticForm ℝ (VV N t → ℝ), ∀ y, Q y = ∑ e, En N t (sheet N t (exV N t y) e) :=
    ⟨∑ e, ∑ s ∈ Ico (0 : ℤ) t, (pl e s + pl e (s + 1) + (2⁻¹ : ℝ) • sq (pr e s - pr e (s + 2 * N + 1) - pr e (s + 1) + pr e (s + 2 * N + 2))),
      by simp [pl, show ∀ f y, sq f y = f y * f y from fun _ _ => rfl, pr, En, hl, Pl, Kk, sheet, pow_two, div_eq_inv_mul]⟩
  let x (v) := if v ∈ VV N t then 0 else R.x (z v)
  rw [← VV_sum]
  --> ⊢ R.mg (VV N t) (two (fun x => x.1 < ↑t) (two (fun x => 2 * ↑N + 2 ≤ x) (R.bw N ↑t))) z ≤ rexp (∑ i, b (↑i).1.1)
  refine le_of_eq_of_le ?_ (lpa (x := R.x) ok R.w0 Q (∑ e, ∑ q ∈ Ico 0 (t + 2 * N + 2 : ℤ), Grad N t (sheet N t x e) q • pr e q)
    (H := fun y => ∑ e, En N t (sheet N t (x + exV N t y) e)) (h0 := ∑ e, En N t (sheet N t x e))
    (fun y => ?_) (fun _ => sum_nonneg fun _ _ => En_nn) (fun y => ?_) fun i G h =>
      hb _ (by have := (mem_VV ..).1 i.2; clear * - this; grind) G fun k hk => res_eq _ _ (ok.z0 k hk) i (by simpa only [hQ] using h k hk))
  --> ⊢ … = ∑ s, (∏ i, R.w (s i)) * rexp (-∑ e, En (↑N) (↑t) (sheet N t (x + (exV N t) fun i => R.x (s i)) e))
  · refine sum_nbij (fun s i => s i) (by simp) (fun s hs t ht e => cfg_ext hs ht fun i h => congrFun e ⟨i, h⟩)
      (fun s _ => ⟨fun i => if h : i ∈ VV N t then s ⟨i, h⟩ else default, mem_cfg.2 fun _ h => dif_neg h, by simp⟩) fun s _ => ?_
    --> s : (ℤ × Bool) × Bool → S;  x✝ : s ∈ cfg (VV N t)
    --> ⊢ R.wt (VV N t) s * (fun s => two (fun x => x.1 < ↑t) … fun i => if i ∈ VV N t then s i else z i) s = (∏ i, R.w ((fun i => s ↑i) i)) * rexp (-∑ e, En (↑N) (↑t) (sheet N t (x + (exV N t) fun i => R.x ((fun i => s ↑i) i)) e))
    congr 1
    --> ⊢ R.wt (VV N t) s = ∏ i, R.w ((fun i => s ↑i) i)
    · exact (prod_coe_sort ..).symm
    --> ⊢ (fun s => two (fun x => x.1 < ↑t) (two (fun x => 2 * ↑N + 2 ≤ x) (R.bw N ↑t)) fun i => if i ∈ VV N t then s i else z i) s = rexp (-∑ e, En (↑N) (↑t) (sheet N t (x + (exV N t) fun i => R.x ((fun i => s ↑i) i)) e))
    rw [show x + exV N t _ = fun v => R.x (if v ∈ VV N t then s v else z v) by ext v; /-> v : (ℤ × Bool) × Bool  ⊢ (x + (exV N t) fun i => R.x ((fun i => s ↑i) i)) v = R.x (if v ∈ VV N t then s v else z v) -/ by_cases h : v ∈ VV N t <;> simp [x, exV_eq, h]]
    --> ⊢ … = rexp (-∑ e, En (↑N) (↑t) (sheet N t (fun v => R.x (if v ∈ VV N t then s v else z v)) e))
    unfold sheet; /-> ⊢ … = rexp (-∑ e, En ↑N ↑t fun q => … ((q, e.2 && decide (2 * ↑N + 2 ≤ q)), e.1 && decide (q < ↑t))) -/ simp [two, Rule.bw, ← exp_add, Fintype.sum_prod_type]
  --> y : ↥(VV N t) → ℝ  ⊢ 0 ≤ Q y ∧ Q y ≤ 80 * ∑ i, y i ^ 2
  · rw [hQ, sheet_sq, mul_sum]; /-> ⊢ 0 ≤ ∑ e, En (↑N) (↑t) (sheet N t ((exV N t) y) e) ∧ ∑ e, En (↑N) (↑t) (sheet N t ((exV N t) y) e) ≤ ∑ i, 80 * Ms N t (sheet N t ((exV N t) y) i) -/ exact ⟨sum_nonneg fun _ _ => En_nn, sum_le_sum fun _ _ => En_le (sheet_adm _ _ _ _)⟩
  --> y : ↥(VV N t) → ℝ
  --> ⊢ ∑ e, En (↑N) (↑t) (sheet N t (x + (exV N t) y) e) = ∑ e, En (↑N) (↑t) (sheet N t x e) + (∑ e, ∑ q ∈ Ico 0 (↑t + 2 * ↑N + 2), Grad (↑N) (↑t) (sheet N t x e) q • pr e q) y + Q y
  · simp only [hQ, LinearMap.sum_apply, ← sum_add_distrib]
    --> ⊢ … = ∑ x_1, (En (↑N) (↑t) (sheet N t x x_1) + ∑ d ∈ Ico 0 (↑t + 2 * ↑N + 2), (Grad (↑N) (↑t) (sheet N t x x_1) d • pr x_1 d) y + En (↑N) (↑t) (sheet N t ((exV N t) y) x_1))
    refine sum_congr rfl fun e _ => (En_expand (x := sheet N t x e) (A := Ico 0 (t + 2 * N + 2)) fun q h => sheet_adm N t y e q (by clear * - h; grind)).trans ?_
    --> e : Bool × Bool;  x✝ : e ∈ univ
    --> ⊢ En (↑N) (↑t) (sheet N t x e) + ∑ i ∈ Ico 0 (↑t + 2 * ↑N + 2), sheet N t ((exV N t) y) e i * Grad (↑N) (↑t) (sheet N t x e) i + En (↑N) (↑t) (sheet N t ((exV N t) y) e) = En (↑N) (↑t) (sheet N t x e) + ∑ d ∈ Ico 0 (↑t + 2 * ↑N + 2), (Grad (↑N) (↑t) (sheet N t x e) d • pr e d) y + En (↑N) (↑t) (sheet N t ((exV N t) y) e)
    congr! 3; /-> x✝ : ℤ;  a✝ : x✝ ∈ Ico 0 (↑t + 2 * ↑N + 2)  ⊢ sheet N t ((exV N t) y) e x✝ * Grad (↑N) (↑t) (sheet N t x e) x✝ = (Grad (↑N) (↑t) (sheet N t x e) x✝ • pr e x✝) y -/ exact mul_comm ..

theorem op_of : R.Op N t (∑ q ∈ Ico 0 (t + 2 * N + 2 : ℤ), mu N t q * b q) := by
  have Z := fold_le ok hb
  --> Z : ∀ (z : (ℤ × Bool) × Bool → S), R.mg (VV N t) (two (fun x => x.1 < ↑t) (two (fun x => 2 * ↑N + 2 ≤ x) (R.bw N ↑t))) z ≤ rexp (4 * ∑ q ∈ Ico 0 (↑t + 2 * ↑N + 2), mu N t q * b q)
  clear ok hb
  generalize ∑ q ∈ Ico 0 (t + 2 * N + 2 : ℤ), mu N t q * b q = c at Z
  --> c : ℝ;  Z : ∀ (z : (ℤ × Bool) × Bool → S), … ≤ rexp (4 * c)  ⊢ R.Op N t c
  intro f
  --> f : Fn S  ⊢ (R.nr N) ((R.T N ^ t) f) ≤ rexp c * (R.nr N) f
  let I := Ico 0 (t + 2 * N + 2 : ℤ)
  let p (q : ℤ) := q < (t : ℤ) ∨ (2 * N + 2 : ℤ) ≤ q
  let w (f : Fn S) (d : ℤ) (s : ℤ → S) := f (res (𝕄 N) fun i => s (i + d))
  have wc (f d s u) (h : ∀ i ∈ 𝕄 N, s (i + d) = u (i + d)) : w f d s = w f d u :=
    congrArg f (cfg_ext (res_mem _) (res_mem _) (by simp +contextual only [res, h, implies_true]))
  have hw (f d s) : w f d s = f (res (𝕄 N) fun i => s (i + d)) := rfl
  clear_value w
  have key (g z) : 2 * R.mg (I.filter p) (fun s => w f 0 s * (w g t s * R.bw N t s)) z ≤
      exp c ^ 2 * R.mg ((I.filter p).filter (¬(2 * N + 2 : ℤ) ≤ ·)) (w f 0 · ^ 2) z + R.mg ((I.filter p).filter (¬· < (t : ℤ))) (w g t · ^ 2) z := by
    have h1 := R.mg_cs (I.filter p) ((2 * N + 2 : ℤ) ≤ ·) (w f 0) (fun s => w g t s * R.bw N t s) (fun _ _ h => wc _ _ _ _ fun _ _ => h _ (by grind)) z
    --> h1 : R.mg (filter p I) (fun s => w f 0 s * (w g (↑t) s * R.bw N (↑t) s)) z ^ 2 ≤ R.mg ({x ∈ filter p I | ¬2 * ↑N + 2 ≤ x}) (fun x => w f 0 x ^ 2) z * R.mg (dbl (filter p I) fun x => 2 * ↑N + 2 ≤ x) (two (fun x => 2 * ↑N + 2 ≤ x) fun s => w g (↑t) s * R.bw N (↑t) s) fun x => z x.1
    have h2 := R.mg_cs (dbl (I.filter p) ((2 * N + 2 : ℤ) ≤ ·)) (·.1 < (t : ℤ)) (two ((2 * N + 2 : ℤ) ≤ ·) (w g t)) (two ((2 * N + 2 : ℤ) ≤ ·) (R.bw N t))
      (fun _ _ h => by unfold two; congr 1 <;> refine wc g t _ _ fun i k => ?_ <;> exact h _ (by simp [(mem_Ico.1 k).1])) (z ·.1)
    have h3 := R.mg_two ((I.filter p).filter (¬· < (t : ℤ))) ((2 * N + 2 : ℤ) ≤ ·) (w g t · ^ 2) z
    --> h3 : (R.mg (dbl ({x ∈ filter p I | ¬x < ↑t}) fun x => 2 * ↑N + 2 ≤ x) (two (fun x => 2 * ↑N + 2 ≤ x) fun x => w g (↑t) x ^ 2) fun x => z x.1) = R.mg ({x ∈ {x ∈ filter p I | ¬x < ↑t} | ¬2 * ↑N + 2 ≤ x}) (fun x => R.mg ({x ∈ {x ∈ filter p I | ¬x < ↑t} | 2 * ↑N + 2 ≤ x}) (fun x => w g (↑t) x ^ 2) x ^ 2) z
    rw [show dbl _ _ = (dbl (I.filter p) ((2 * N + 2 : ℤ) ≤ ·)).filter (¬·.1 < (t : ℤ)) by ext; simp [dbl]; /-> a✝ : ℤ × Bool  ⊢ ((a✝.1 ∈ I ∧ p a✝.1) ∧ ↑t ≤ a✝.1) ∧ (a✝.2 = true → 2 * ↑N + 2 ≤ a✝.1) ↔ ((a✝.1 ∈ I ∧ p a✝.1) ∧ (a✝.2 = true → 2 * ↑N + 2 ≤ a✝.1)) ∧ ↑t ≤ a✝.1 -/ tauto,
      filter_false_of_mem (s := filter _ (filter _ I)) (by simp [p]; omega), filter_true_of_mem (s := filter _ (filter _ I)) (by simp [p]; /-> h3 : (R.mg ({x ∈ dbl (filter p I) fun x => 2 * ↑N + 2 ≤ x | ¬x.1 < ↑t}) … fun x => z x.1) = R.mg ∅ … z  ⊢ ∀ x ∈ I, x < ↑t ∨ 2 * ↑N + 2 ≤ x → ↑t ≤ x → 2 * ↑N + 2 ≤ x -/ omega),
      Rule.mg.eq_1 R ∅, R.E_empty] at h3
    --> h3 : (R.mg ({x ∈ dbl (filter p I) fun x => 2 * ↑N + 2 ≤ x | ¬x.1 < ↑t}) … fun x => z x.1) = (R.mg ({x ∈ filter p I | ¬x < ↑t}) (fun x => w g (↑t) x ^ 2) fun i => if i ∈ ∅ then (fun x => default) i else z i) ^ 2
    have m (f g : Fn S) : two ((2 * N + 2 : ℤ) ≤ ·) (fun s => f s * g s) = fun s => two ((2 * N + 2 : ℤ) ≤ ·) f s * two ((2 * N + 2 : ℤ) ≤ ·) g s :=
      funext fun _ => mul_mul_mul_comm ..
    have n (A) (f : Fn S) : 0 ≤ R.mg A (f · ^ 2) z := R.E_nn fun _ => sq_nonneg _
    have fin {X Y a b B Z : ℝ} (a0 : 0 ≤ a) (b0 : 0 ≤ b) (h1 : X ^ 2 ≤ a * Y) (h2 : Y ^ 2 ≤ B * Z) (h3 : B = b ^ 2) (h4 : Z ≤ exp (4 * c)) : 2 * X ≤ exp c ^ 2 * a + b := by
      grw [h3, h4, show exp (4 * c) = _ from exp_nat_mul c 4] at h2
      --> h2 : Y ^ 2 ≤ b ^ 2 * rexp c ^ 4
      grw [le_of_sq_le_sq (a := Y) (b := b * exp c ^ 2) (by linarith only [h2]) (by positivity)] at h1
      --> h1 : X ^ 2 ≤ a * (b * rexp c ^ 2)
      exact le_of_sq_le_sq (by linarith only [h1, sq_nonneg (exp c ^ 2 * a - b)]) (by positivity)
    exact fin (n ..) (n ..) (m .. ▸ h1) h2 (by simpa [sq, m] using h3) (Z (z ·.1.1))
  have nm (f : Fn S) (d : ℤ) (q : ℤ → Prop) [DecidablePred q] (h : ∀ i, i ∈ I ∧ (p i → q i) ↔ i - d ∈ 𝕄 N) :
      R.mg (I.filter (¬p ·)) (R.mg ((I.filter p).filter q) (w f d · ^ 2)) default = R.nr N f ^ 2 := by
    trans R.mg (I.filter fun i => p i → q i) (w f d · ^ 2) default
    --> ⊢ … = R.mg ({i ∈ I | p i → q i}) (fun x => w f d x ^ 2) default
    · rw [eq_comm, R.mg_split _ p]; /-> ⊢ R.mg ({x ∈ {i ∈ I | p i → q i} | ¬p x}) (R.mg (filter p ({i ∈ I | p i → q i})) fun x => w f d x ^ 2) default = … -/ congrm R.mg ?_ (R.mg ?_ _) _ <;> ext <;> simp only [mem_filter] <;> tauto
    --> ⊢ R.mg ({i ∈ I | p i → q i}) (fun x => w f d x ^ 2) default = (R.nr N) f ^ 2
    rw [Rule.nr_sq]
    --> ⊢ R.mg ({i ∈ I | p i → q i}) (fun x => w f d x ^ 2) default = R.E (Ico 0 (2 * ↑N + 2)) fun x => f x ^ 2
    refine R.E_inv (· - d) (· + d) (by simp [h]) (by simp [h]) fun s hs => ?_
    --> s : ℤ → S;  hs : s ∈ cfg (Ico 0 (2 * ↑N + 2))
    --> ⊢ ((fun x => w f d x ^ 2) fun i => if i ∈ {i ∈ I | p i → q i} then res ({i ∈ I | p i → q i}) (fun i => s (i - d)) i else default i) = f s ^ 2
    simp only [hw]; congrm f ?_ ^ 2; refine cfg_ext (res_mem _) hs ?_; /-> ⊢ ∀ i ∈ Ico 0 (2 * ↑N + 2), res (Ico 0 (2 * ↑N + 2)) (fun i => if i + d ∈ {i ∈ I | p i → q i} then res ({i ∈ I | p i → q i}) (fun i => s (i - d)) (i + d) else default (i + d)) i = s i -/ simp +contextual [res, h]
  have : 2 * R.nr N ((R.T N ^ t) f) ^ 2 ≤ exp c ^ 2 * R.nr N f ^ 2 + R.nr N ((R.T N ^ t) f) ^ 2 := by
    conv_rhs => rw [← nm f 0 (¬(2 * N + 2 : ℤ) ≤ ·) (by simp [I, p]; omega), ← nm _ t (¬· < (t : ℤ)) (by simp [I, p]; omega), Rule.mg, Rule.mg, R.mul_E, ← R.E_add]
    --> ⊢ 2 * (R.nr N) ((R.T N ^ t) f) ^ 2 ≤ R.E ({x ∈ I | ¬p x}) fun s => (rexp c ^ 2 * R.mg ({x ∈ filter p I | ¬2 * ↑N + 2 ≤ x}) (fun x => w f 0 x ^ 2) fun i => if i ∈ {x ∈ I | ¬p x} then s i else default i) + R.mg ({x ∈ filter p I | ¬x < ↑t}) (fun x => w ((R.T N ^ t) f) (↑t) x ^ 2) fun i => if i ∈ {x ∈ I | ¬p x} then s i else default i
    refine le_of_eq_of_le ?_ (R.E_mono fun _ _ => key ..)
    --> ⊢ 2 * (R.nr N) ((R.T N ^ t) f) ^ 2 = R.E ({x ∈ I | ¬p x}) fun x => 2 * R.mg (filter p I) (fun s => w f 0 s * (w ((R.T N ^ t) f) (↑t) s * R.bw N (↑t) s)) fun i => if i ∈ {x ∈ I | ¬p x} then x i else default i
    rw [← R.mul_E, ← Rule.mg, ← R.mg_split, Rule.mg, R.E_cat t (2 * N + 2) (by omega), R.E_comm, R.nr_sq]
    --> ⊢ (2 * R.E (Ico 0 (2 * ↑N + 2)) fun x => (R.T N ^ t) f x ^ 2) = 2 * R.E (Ico 0 (2 * ↑N + 2)) fun t_1 => R.E (Ico 0 ↑t) fun x => (w f 0 fun i => if i ∈ I then cat (↑t) x t_1 i else default i) * ((w ((R.T N ^ t) f) ↑t fun i => if i ∈ I then cat (↑t) x t_1 i else default i) * R.bw N ↑t fun i => if i ∈ I then cat (↑t) x t_1 i else default i)
    refine congrArg _ (R.E_congr fun x hx => ?_)
    --> x : ℤ → S;  hx : x ∈ cfg (Ico 0 (2 * ↑N + 2))
    --> ⊢ (R.T N ^ t) f x ^ 2 = R.E (Ico 0 ↑t) fun x_1 => (w f 0 fun i => if i ∈ I then cat (↑t) x_1 x i else default i) * ((w ((R.T N ^ t) f) ↑t fun i => if i ∈ I then cat (↑t) x_1 x i else default i) * R.bw N ↑t fun i => if i ∈ I then cat (↑t) x_1 x i else default i)
    nth_rw 1 [sq, R.T_pow _ _ _ hx, R.TT_eq, R.E_mul]
    --> ⊢ (R.E (Ico 0 ↑t) fun s => R.bw N (↑t) (cat (↑t) s x) * f (res (Ico 0 (2 * ↑N + 2)) (cat (↑t) s x)) * (R.T N ^ t) f x) = …
    refine R.E_congr fun s _ => (mul_rotate ..).trans ((mul_assoc ..).trans ?_)
    --> s : ℤ → S;  x✝ : s ∈ cfg (Ico 0 ↑t)
    --> ⊢ … * ((R.T N ^ t) f x * R.bw N (↑t) (cat (↑t) s x)) = (w f 0 fun i => if i ∈ I then cat (↑t) s x i else default i) * ((w ((R.T N ^ t) f) ↑t fun i => if i ∈ I then cat (↑t) s x i else default i) * R.bw N ↑t fun i => if i ∈ I then cat (↑t) s x i else default i)
    beta_reduce
    rw [hw, hw]; clear key nm Z wc hw
    --> ⊢ … = f (res (Ico 0 (2 * ↑N + 2)) fun i => if i + 0 ∈ I then cat (↑t) s x (i + 0) else default (i + 0)) * ((R.T N ^ t) f (res (Ico 0 (2 * ↑N + 2)) fun i => if i + ↑t ∈ I then cat (↑t) s x (i + ↑t) else default (i + ↑t)) * …)
    congrm f ?_ * ((R.T N ^ t) f ?_ * ?_)
    --> ⊢ res (Ico 0 (2 * ↑N + 2)) (cat (↑t) s x) = res (Ico 0 (2 * ↑N + 2)) …
    · ext; unfold I; /-> x✝ : ℤ  ⊢ res (Ico 0 (2 * ↑N + 2)) (cat (↑t) s x) x✝ = res (Ico 0 (2 * ↑N + 2)) (fun i => if i + 0 ∈ Ico 0 (↑t + 2 * ↑N + 2) then cat (↑t) s x (i + 0) else default (i + 0)) x✝ -/ cf
    --> ⊢ x = res (Ico 0 (2 * ↑N + 2)) fun i => if i + ↑t ∈ I then cat (↑t) s x (i + ↑t) else default (i + ↑t)
    · refine cfg_ext hx (res_mem _) ?_; unfold I; /-> ⊢ ∀ i ∈ Ico 0 (2 * ↑N + 2), x i = res (Ico 0 (2 * ↑N + 2)) (fun i => if i + ↑t ∈ Ico 0 (↑t + 2 * ↑N + 2) then cat (↑t) s x (i + ↑t) else default (i + ↑t)) i -/ cf
    --> ⊢ R.bw N (↑t) (cat (↑t) s x) = R.bw N ↑t fun i => if i ∈ I then cat (↑t) s x i else default i
    · refine R.bw_congr N ?_; unfold I; /-> ⊢ ∀ (i : ℤ), 0 ≤ i → i < ↑t + 2 * ↑N + 2 → cat (↑t) s x i = if i ∈ Ico 0 (↑t + 2 * ↑N + 2) then cat (↑t) s x i else default i -/ cf
  exact le_of_sq_le_sq (by linarith) (by positivity)

end Hx
end
end

section -- A.Cert1


/-! The certificates for quadrature and mixing. -/
noncomputable section
open Real Finset Numerics MeasureTheory Filter Topology
namespace Ct
variable (F : Facts)
abbrev Sp := Fin (ip 0 + 1)
lemma sum_sp (f : ℕ → ℝ) : ∑ a ∈ range n, f a = ∑ a : Sp, f a := sum_range f
def RR : Hx.Rule Sp := ⟨(qx ·), (qw ·), fun a => (F.Qua0 a a.2).1, fun a => (F.Qua0 a a.2).2.1⟩
lemma mom_eq (k) : mom 0 k = ∫ a in (-1 : ℝ)..1, a ^ k * exp (-10 * a ^ 2) := by
  rw [← intervalIntegral.integral_add_adjacent_intervals (b := -0), ← intervalIntegral.integral_comp_neg]
  --> ⊢ mom 0 k = (∫ (x : ℝ) in 0..1, (-x) ^ k * rexp (-10 * (-x) ^ 2)) + ∫ (x : ℝ) in -0..1, x ^ k * rexp (-10 * x ^ 2)
  · obtain h | h := k.even_or_odd
    --> h : Even k
    · simp [mom, boys, h.neg_pow, Nat.even_iff.1 h, Nat.two_mul_div_two_of_even h, two_mul (α := ℝ)]
    --> h : Odd k
    · simp [mom, h.neg_pow, Nat.odd_iff.1 h]
  --> ⊢ IntervalIntegrable (fun a => a ^ k * rexp (-10 * a ^ 2)) volume (-1) (-0)
  all_goals exact Continuous.intervalIntegrable (by fun_prop) _ _

theorem quad : Hx.Quad (RR F) f0 eq := by
  obtain ⟨q0, -, h0, h1, k⟩ := F.Qua1
  --> q0 : 88 ≤ nq;  h0 : qh 0 ≤ -44;  h1 : 44 < qh 1200
  --> k : ∀ i < 1200, ∀ s < 2, qrem * (rexp eq * mom (1 - s) 0 + mom s 0) ≤ qlow s (qh i) (qh (i + 1) - qh i)
  intro h hh
  --> h : ℝ;  hh : |h| ≤ 44
  --> ⊢ Hx.Cls eq (∫ (a : ℝ) in -1..1, rexp (h * a - 10 * a ^ 2)) (rexp f0 * ∑ a, (RR F).w a * rexp (h * (RR F).x a - 10 * (RR F).x a ^ 2))
  obtain ⟨i, hi, i0, i1⟩ := HS.exists_step qh (h0.trans (abs_le.1 hh).1) ((abs_le.1 hh).2.trans_lt h1)
  --> i : ℕ;  hi : i < 1200;  i0 : qh i ≤ h;  i1 : h ≤ qh (i + 1)
  let p (s) := ∑ k ∈ range nq, h ^ k / k.factorial * mom s k
  have lo (s) : qlow s (qh i) (qh (i + 1) - qh i) ≤ exp eq * p (1 - s) - p s := by
    trans ∑ j ∈ range nq, (∑ k ∈ range nq, qco s k j * qh i ^ (k - j)) * (h - qh i) ^ j
    --> ⊢ qlow s (qh i) (qh (i + 1) - qh i) ≤ ∑ j ∈ range nq, (∑ k ∈ range nq, qco s k j * qh i ^ (k - j)) * (h - qh i) ^ j
    · refine sum_le_sum fun j _ => ?_
      --> j : ℕ;  x✝ : j ∈ range nq
      --> ⊢ (if j = 0 then (fun j => ∑ k ∈ range nq, qco s k j * (fun k => qh i ^ k) (k - j)) 0 else -|(fun j => ∑ k ∈ range nq, qco s k j * (fun k => qh i ^ k) (k - j)) j| * (qh (i + 1) - qh i) ^ j) ≤ …
      split_ifs with j0; /-> j0 : j = 0  ⊢ (fun j => ∑ k ∈ range nq, qco s k j * (fun k => qh i ^ k) (k - j)) 0 ≤ (∑ k ∈ range nq, qco s k j * qh i ^ (k - j)) * (h - qh i) ^ j -/ simp [j0]
      --> j0 : ¬j = 0
      --> ⊢ -|(fun j => ∑ k ∈ range nq, qco s k j * (fun k => qh i ^ k) (k - j)) j| * (qh (i + 1) - qh i) ^ j ≤ (∑ k ∈ range nq, qco s k j * qh i ^ (k - j)) * (h - qh i) ^ j
      have := sub_nonneg.2 i0
      --> this : 0 ≤ h - qh i
      grw [← neg_abs_le (∑ _ ∈ _, _), neg_mul, neg_mul]; /-> ⊢ -(… * (qh (i + 1) - qh i) ^ j) ≤ -(|∑ x ∈ range nq, qco s x j * qh i ^ (x - j)| * (h - qh i) ^ j) -/ gcongr
    --> ⊢ ∑ j ∈ range nq, (∑ k ∈ range nq, qco s k j * qh i ^ (k - j)) * (h - qh i) ^ j ≤ rexp eq * p (1 - s) - p s
    simp only [p, sum_mul, mul_sum]; rw [sum_comm, ← sum_sub_distrib]
    --> ⊢ ∑ y ∈ range nq, ∑ x ∈ range nq, qco s y x * qh i ^ (y - x) * (h - qh i) ^ x ≤ ∑ x ∈ range nq, (rexp eq * (h ^ x / ↑x.factorial * mom (1 - s) x) - h ^ x / ↑x.factorial * mom s x)
    refine sum_le_sum fun k hk => le_of_eq ?_
    --> k : ℕ;  hk : k ∈ range nq
    --> ⊢ ∑ x ∈ range nq, qco s k x * qh i ^ (k - x) * (h - qh i) ^ x = rexp eq * (h ^ k / ↑k.factorial * mom (1 - s) k) - h ^ k / ↑k.factorial * mom s k
    have := (add_pow (h - qh i) (qh i) k).trans (sum_subset (s₂ := range nq) (by simpa using hk) fun j _ h => by
      --> hh : |h✝| ≤ 44;  i0 : qh i ≤ h✝;  i1 : h✝ ≤ qh (i + 1);  j : ℕ;  x✝ : j ∈ range nq
      --> h : j ∉ range (k + 1)  ⊢ (h✝ - qh i) ^ j * qh i ^ (k - j) * ↑(k.choose j) = 0
      simp [Nat.choose_eq_zero_of_lt (show k < j by simpa using h)])
    --> this : (h - qh i + qh i) ^ k = ∑ x ∈ range nq, (h - qh i) ^ x * qh i ^ (k - x) * ↑(k.choose x)
    rw [sub_add_cancel] at this
    --> this : h ^ k = ∑ x ∈ range nq, (h - qh i) ^ x * qh i ^ (k - x) * ↑(k.choose x)
    simp only [this, sum_div, sum_mul, mul_sum, ← sum_sub_distrib, qco]; congr! 1; /-> a✝ : x✝ ∈ range nq  ⊢ (rexp eq * mom (1 - s) k - mom s k) / ↑k.factorial * ↑(k.choose x✝) * qh i ^ (k - x✝) * (h - qh i) ^ x✝ = rexp eq * ((h - qh i) ^ x✝ * qh i ^ (k - x✝) * ↑(k.choose x✝) / ↑k.factorial * mom (1 - s) k) - (h - qh i) ^ x✝ * qh i ^ (k - x✝) * ↑(k.choose x✝) / ↑k.factorial * mom s k -/ ring
  have tay (a : ℝ) (ha : |a| ≤ 1) : |exp (h * a - 10 * a ^ 2) - ∑ k ∈ range nq, h ^ k / k.factorial * (a ^ k * exp (-10 * a ^ 2))| ≤
      qrem * (a ^ 0 * exp (-10 * a ^ 2)) := by
    have b : |h * a| ≤ 44 := by grw [abs_mul, hh, ha, mul_one]
    have := Complex.exp_bound' (x := (h * a : ℝ)) (n := nq) (by grw [Complex.norm_real, norm_eq_abs, b, Nat.cast_succ, ← q0]; /-> ⊢ 44 / (↑88 + 1) ≤ 1 / 2 -/ norm_num)
    --> this : ‖Complex.exp ↑(h * a) - ∑ m ∈ range nq, ↑(h * a) ^ m / ↑m.factorial‖ ≤ ‖↑(h * a)‖ ^ nq / ↑nq.factorial * 2
    norm_cast at this
    --> this : ‖rexp (h * a) - ∑ i ∈ range nq, (h * a) ^ i / ↑i.factorial‖ ≤ ‖h * a‖ ^ nq / ↑nq.factorial * 2
    grw [norm_eq_abs, norm_eq_abs, b] at this
    --> this : |rexp (h * a) - ∑ i ∈ range nq, (h * a) ^ i / ↑i.factorial| ≤ 44 ^ nq / ↑nq.factorial * 2
    grw [qrem, ← this, pow_zero, one_mul]; nth_rw 2 [← abs_exp (-10 * _)]
    --> ⊢ … ≤ |rexp (h * a) - ∑ i ∈ range nq, (h * a) ^ i / ↑i.factorial| * |rexp (-10 * a ^ 2)|
    rw [← abs_mul, sub_mul, sum_mul, ← exp_add]; apply le_of_eq; /-> ⊢ … = |rexp (h * a + -10 * a ^ 2) - ∑ i ∈ range nq, (h * a) ^ i / ↑i.factorial * rexp (-10 * a ^ 2)| -/ congr! 3 <;> ring
  have e0 : |(∫ a in (-1 : ℝ)..1, exp (h * a - 10 * a ^ 2)) - p 0| ≤ qrem * mom 0 0 := by
    simp only [p, mom_eq, ← intervalIntegral.integral_const_mul]
    --> ⊢ |… - ∑ x ∈ range nq, ∫ (x_1 : ℝ) in -1..1, h ^ x / ↑x.factorial * (x_1 ^ x * rexp (-10 * x_1 ^ 2))| ≤ ∫ (x : ℝ) in -1..1, qrem * (x ^ 0 * rexp (-10 * x ^ 2))
    rw [← intervalIntegral.integral_finset_sum, ← intervalIntegral.integral_sub, ← norm_eq_abs]
    --> ⊢ ‖∫ (x : ℝ) in -1..1, rexp (h * x - 10 * x ^ 2) - ∑ i ∈ range nq, h ^ i / ↑i.factorial * (x ^ i * rexp (-10 * x ^ 2))‖ ≤ …
    refine intervalIntegral.norm_integral_le_of_norm_le (by simp) (.of_forall fun a ha => tay a (abs_le.2 ⟨ha.1.le, ha.2⟩)) ?_
    --> ⊢ IntervalIntegrable (fun x => qrem * (x ^ 0 * rexp (-10 * x ^ 2))) volume (-1) 1
    all_goals intros; exact Continuous.intervalIntegrable (by fun_prop) _ _
  have e1 : |exp f0 * ∑ a ∈ range n, qw a * exp (h * qx a - 10 * qx a ^ 2) - p 1| ≤ qrem * mom 1 0 := by
    simp only [p, mom, one_ne_zero, if_false, mul_sum]; grw [sum_comm, ← sum_sub_distrib, abs_sum_le_sum_abs]
    --> ⊢ ∑ i ∈ range n, |rexp f0 * (qw i * rexp (h * qx i - 10 * qx i ^ 2)) - ∑ x ∈ range nq, h ^ x / ↑x.factorial * (rexp f0 * (qw i * (qx i ^ x * rexp (-10 * qx i ^ 2))))| ≤ ∑ i ∈ range n, qrem * (rexp f0 * (qw i * (qx i ^ 0 * rexp (-10 * qx i ^ 2))))
    gcongr with a ha
    --> a : ℕ;  ha : a ∈ range n
    --> ⊢ |rexp f0 * (qw a * rexp (h * qx a - 10 * qx a ^ 2)) - ∑ x ∈ range nq, h ^ x / ↑x.factorial * (rexp f0 * (qw a * (qx a ^ x * rexp (-10 * qx a ^ 2))))| ≤ qrem * (rexp f0 * (qw a * (qx a ^ 0 * rexp (-10 * qx a ^ 2))))
    obtain ⟨w, x, -⟩ := F.Qua0 a (mem_range.1 ha)
    --> w : 0 < qw a;  x : |qx a| ≤ 1
    simp only [mul_left_comm _ (exp f0), mul_left_comm (_ / _) (qw a), ← mul_sum, ← mul_sub]
    --> ⊢ |rexp f0 * (qw a * (rexp (h * qx a - 10 * qx a ^ 2) - ∑ i ∈ range nq, h ^ i / ↑i.factorial * (qx a ^ i * rexp (-10 * qx a ^ 2))))| ≤ rexp f0 * (qrem * …)
    grw [abs_mul, abs_mul, tay _ x, abs_exp, abs_of_pos w]; /-> ⊢ rexp f0 * (qw a * (qrem * (qx a ^ 0 * rexp (-10 * qx a ^ 2)))) ≤ … -/ linarith only
  have k0 := (k i hi 0 (by simp)).trans (lo 0)
  --> k0 : qrem * (rexp eq * mom (1 - 0) 0 + mom 0 0) ≤ rexp eq * p (1 - 0) - p 0
  have k1 := (k i hi 1 (by simp)).trans (lo 1)
  --> k1 : qrem * (rexp eq * mom (1 - 1) 0 + mom 1 0) ≤ rexp eq * p (1 - 1) - p 1
  simp only [abs_le, sum_sp, RR] at e0 e1 ⊢
  --> e0 : -(qrem * mom 0 0) ≤ … ∧ (∫ (a : ℝ) in -1..1, rexp (h * a - 10 * a ^ 2)) - p 0 ≤ qrem * mom 0 0
  --> e1 : -(qrem * mom 1 0) ≤ rexp f0 * ∑ a, qw ↑a * rexp (h * qx ↑a - 10 * qx ↑a ^ 2) - p 1 ∧ rexp f0 * ∑ a, qw ↑a * rexp (h * qx ↑a - 10 * qx ↑a ^ 2) - p 1 ≤ qrem * mom 1 0
  --> ⊢ Hx.Cls eq … (rexp f0 * ∑ a, qw ↑a * rexp (h * qx ↑a - 10 * qx ↑a ^ 2))
  exact ⟨by linear_combination k0 + e0.2 + exp eq * e1.1, by linear_combination k1 + e1.2 + exp eq * e0.1⟩

include F
lemma h1 (f) (hf : f < 2) : HS.H1 (hS f) (fun t => hp f (HS.cell hK t)) fun t => hU f (HS.cell hK t) := by
  obtain ⟨K0, t0, t1, g⟩ := F.Har0
  --> K0 : 0 < hK;  t0 : ht 0 = -1;  t1 : ht hn = 1
  --> g : ∀ i < hn, ht i < ht (i + 1) ∧ hc i ≤ 2 * hK ∧ ↑(hc i) ≤ ↑hK * (ht i + 1) ∧ ↑hK * (ht (i + 1) + 1) ≤ ↑(hc i) + 1
  obtain ⟨s0, h0, h1, a, b⟩ := F.Har1 f hf
  --> s0 : 0 ≤ hS f;  h0 : tilt f 0 ≤ -50;  h1 : 50 ≤ tilt f (ip (4 + f))
  --> a : ∀ c < 2 * hK + 1, 0 < hp f c ∧ 1 / hp f c + hS f + hU f c ≤ 50
  --> b : ∀ k < ip (4 + f), hbad f k = 0
  refine .of K0 s0 (fun c h => a c (by omega)) t0 t1 h0 h1 fun k hk => ⟨hbad.g f k, fun i hi => ⟨hc i, ?_⟩⟩
  --> k : ℕ;  hk : k < ip (4 + f);  i : ℕ;  hi : i < hn
  --> ⊢ HS.Step hK (hS f) (hp f) (hU f) (tilt f k) (tilt f (k + 1)) (ht i) (ht (i + 1)) (hbad.g f k i) (hbad.g f k (i + 1)) (hc i)
  obtain ⟨g1, g2, g3, g4⟩ := g i hi
  --> g1 : ht i < ht (i + 1);  g2 : hc i ≤ 2 * hK;  g3 : ↑(hc i) ≤ ↑hK * (ht i + 1)
  --> g4 : ↑hK * (ht (i + 1) + 1) ≤ ↑(hc i) + 1
  exact ⟨g1, g2, g3, g4, zero_ne_one.ite_eq_left_iff.1 (sum_eq_zero_iff.1 (b k hk) i (mem_range.2 hi))⟩

def PP : Hx.Pot where
  y := hy
  lam := hlam
  a := _
  b := _
  U t := hp 2 (HS.cell hK t)
  P t := hp 3 (HS.cell hK t)
  nd t := hp 4 (HS.cell hK t)
  h1 := h1 F 0 (by simp)
  h2 := h1 F 1 (by simp)
  ab t :=
    have c : HS.cell hK t < 2 * hK + 1 := by simp [HS.cell]
    ⟨((F.Har1 0 (by simp)).2.2.2.1 _ c).1, ((F.Har1 1 (by simp)).2.2.2.1 _ c).1, F.Har2 _ c⟩
  blk t x t1 x1 h := by
    --> ⊢ hp 4 (HS.cell hK t) ≤ hp 3 (HS.cell hK x)
    refine (F.Har3 _ (by simp [HS.cell]) _ (by simp [HS.cell])).resolve_right fun k => h.not_ge ?_
    --> k : |↑(HS.cell hK x) + 0.5 - ↑hK - (↑(HS.cell hK t) + 0.5 - ↑hK) * hy| + 0.5 + 0.5 * |hy| ≤ ↑hK * (1 - |hy|)
    --> ⊢ |x - t * hy| ≤ 1 - |hy|
    have K0 : (0 : ℝ) < hK := by simp [F.Har0.1]
    have c {t : ℝ} (h : |t| ≤ 1) : ∃ d : ℝ, |d| ≤ 0.5 ∧ hK * t = HS.cell hK t + 0.5 - hK + d := by
      rw [abs_le] at h
      --> h : -1 ≤ t ∧ t ≤ 1
      refine ⟨_, ?_, (add_sub_cancel ..).symm⟩
      --> ⊢ |↑hK * t - (↑(HS.cell hK t) + 0.5 - ↑hK)| ≤ 0.5
      rw [HS.cell, min_eq_left (Nat.floor_le_of_le (by push_cast; nlinarith)), abs_le]
      --> ⊢ -0.5 ≤ ↑hK * t - (↑⌊↑hK * (t + 1)⌋₊ + 0.5 - ↑hK) ∧ ↑hK * t - (↑⌊↑hK * (t + 1)⌋₊ + 0.5 - ↑hK) ≤ 0.5
      constructor <;> linarith [Nat.lt_floor_add_one (hK * (t + 1)), Nat.floor_le (a := hK * (t + 1)) (by nlinarith)]
    obtain ⟨d, d1, e⟩ := c t1
    --> d : ℝ;  d1 : |d| ≤ 0.5;  e : ↑hK * t = ↑(HS.cell hK t) + 0.5 - ↑hK + d
    obtain ⟨d', d2, e'⟩ := c x1
    --> d' : ℝ;  d2 : |d'| ≤ 0.5;  e' : ↑hK * x = ↑(HS.cell hK x) + 0.5 - ↑hK + d'
    refine le_of_mul_le_mul_left (le_trans ?_ k) K0
    --> ⊢ ↑hK * |x - t * hy| ≤ |↑(HS.cell hK x) + 0.5 - ↑hK - (↑(HS.cell hK t) + 0.5 - ↑hK) * hy| + 0.5 + 0.5 * |hy|
    generalize (HS.cell hK t + 0.5 - hK : ℝ) = u, (HS.cell hK x + 0.5 - hK : ℝ) = v at e e'
    --> u v : ℝ;  e : ↑hK * t = u + d;  e' : ↑hK * x = v + d'
    --> ⊢ ↑hK * |x - t * hy| ≤ |v - u * hy| + 0.5 + 0.5 * |hy|
    nth_grw 1 [← d2, ← d1, ← abs_of_pos K0, ← abs_mul, ← abs_mul, ← abs_add_le, ← abs_sub]
    --> ⊢ |↑hK * (x - t * hy)| ≤ |v - u * hy + d' - d * hy|
    exact le_of_eq (congrArg _ (by linear_combination e' - hy * e))

lemma win (w) (hw : w < 3) (d) (h : ∀ p ∈ range 13, ∀ q ∈ range 13, |wM w p q - wK w d p q| ≤ 1e-8 / 13) :
    Hx.Win (PP F) (exp (wp w 0)) (exp (wp w 0 + d)) (wp w 1) (wp w 2) := by
  have ps {D : ℕ → ℝ} (k : psd 13 fun p q => wM w p q + if p = q then D p - 0.00000001 else 0) (v : ℕ → ℝ) :
      0 ≤ ∑ p ∈ range 13, ∑ q ∈ range 13, v p * wK w d p q * v q + ∑ p ∈ range 13, D p * v p ^ 2 := by
    have : ∑ p ∈ range 13, ∑ q ∈ range 13, v p * (wM w p q + if p = q then D p - 0.00000001 else 0) * v q ≤
        ∑ p ∈ range 13, ∑ q ∈ range 13, (v p * wK w d p q * v q + 1e-8 / 26 * (v p ^ 2 + v q ^ 2) + if p = q then D p * v p ^ 2 - 1e-8 * v p ^ 2 else 0) := by
      gcongr with p hp q hq
      --> p : ℕ;  hp : p ∈ range 13;  q : ℕ;  hq : q ∈ range 13
      --> ⊢ v p * (wM w p q + if p = q then D p - 1e-8 else 0) * v q ≤ v p * wK w d p q * v q + 1e-8 / 26 * (v p ^ 2 + v q ^ 2) + if p = q then D p * v p ^ 2 - 1e-8 * v p ^ 2 else 0
      have k := abs_le.1 (h p hp q hq)
      --> k : -(1e-8 / 13) ≤ wM w p q - wK w d p q ∧ wM w p q - wK w d p q ≤ 1e-8 / 13
      split_ifs with e
      --> e : p = q  ⊢ v p * (wM w p q + (D p - 1e-8)) * v q ≤ … + (D p * v p ^ 2 - 1e-8 * v p ^ 2)
      · subst e; /-> hq : p ∈ range 13;  k : -(1e-8 / 13) ≤ wM w p p - wK w d p p ∧ wM w p p - wK w d p p ≤ 1e-8 / 13  ⊢ v p * (wM w p p + (D p - 1e-8)) * v p ≤ v p * wK w d p p * v p + 1e-8 / 26 * (v p ^ 2 + v p ^ 2) + (D p * v p ^ 2 - 1e-8 * v p ^ 2) -/ linear_combination v p ^ 2 * k.2
      --> e : ¬p = q
      --> ⊢ v p * (wM w p q + 0) * v q ≤ v p * wK w d p q * v q + 1e-8 / 26 * (v p ^ 2 + v q ^ 2) + 0
      · linear_combination (v p + v q) ^ 2 / 4 * k.2 + (v p - v q) ^ 2 / 4 * k.1
    simp only [sum_add_distrib, ← mul_sum, sum_ite_eq, sum_ite_mem, inter_self, sum_sub_distrib, sum_const, card_range, nsmul_eq_mul, Nat.cast_ofNat] at this
    --> this : … ≤ ∑ x ∈ range 13, ∑ x_1 ∈ range 13, v x * wK w d x x_1 * v x_1 + 1e-8 / 26 * (13 * ∑ x ∈ range 13, v x ^ 2 + 13 * ∑ x ∈ range 13, v x ^ 2) + (∑ x ∈ range 13, D x * v x ^ 2 - 1e-8 * ∑ x ∈ range 13, v x ^ 2)
    linarith only [this, k v]
  have k (t i hi) := ps (F.Loc1 w hw (HS.cell hK t) (by simp [HS.cell]) i hi)
  refine ⟨wK w d, fun N r => ?_, fun v => (k 0 0 (by simp) v).trans_eq (congrArg _ (by simp [sum_range_succ, PP])),
    fun v t i hi => (k t (i + 1) (by omega) v).trans_eq ?_⟩
  swap
  --> v : ℕ → ℝ;  t : ℝ;  i : ℕ;  hi : i < 4
  --> ⊢ ∑ p ∈ range 13, ∑ q ∈ range 13, v p * wK w d p q * v q + ∑ p ∈ range 13, (if p = 0 then if i + 1 = 0 then hlam else hp 2 (HS.cell hK t) else if p = i + 1 then hp 4 (HS.cell hK t) else 0) * v p ^ 2 = ∑ p ∈ range 13, ∑ q ∈ range 13, v p * wK w d p q * v q + (PP F).U t * v 0 ^ 2 + (PP F).nd t * v (i + 1) ^ 2
  · rw [add_assoc]; congr 1; /-> ⊢ … = (PP F).U t * v 0 ^ 2 + (PP F).nd t * v (i + 1) ^ 2 -/ interval_cases i <;> simp [sum_range_succ, PP]
  --> N : ℤ;  r : ℤ → ℝ
  --> ⊢ ∑ p ∈ range 13, ∑ q ∈ range 13, (wK w d p q + wp w 2 * Hx.lc (rexp (wp w 0)) (rexp (wp w 0 + d)) (wp w 1) p * Hx.lc (rexp (wp w 0)) (rexp (wp w 0 + d)) (wp w 1) q) * r (Hx.off N q - Hx.off N p) = ∑ p ∈ range 13, Hx.qw (rexp (wp w 0)) (rexp (wp w 0 + d)) p * r (Hx.off N p)
  have z : ∑ p ∈ range 13, ∑ q ∈ range 13, wZ w p q * r (Hx.off N q - Hx.off N p) = 0 := by
    have b : ∀ p ∈ range 13, wx p < 5 ∧ wy p < 5 := by decide
    rw [← sum_product', ← sum_fiberwise_of_maps_to (t := range 9 ×ˢ range 9) (g := fun p => (wx p.2 + 4 - wx p.1, wy p.2 + 4 - wy p.1)) (by clear * - b; /-> ⊢ ∀ i ∈ range 13 ×ˢ range 13, (wx i.2 + 4 - wx i.1, wy i.2 + 4 - wy i.1) ∈ range 9 ×ˢ range 9 -/ grind)]
    --> ⊢ ∑ j ∈ range 9 ×ˢ range 9, ∑ i ∈ range 13 ×ˢ range 13 with (wx i.2 + 4 - wx i.1, wy i.2 + 4 - wy i.1) = j, wZ w i.1 i.2 * r (Hx.off N i.2 - Hx.off N i.1) = 0
    refine sum_eq_zero fun x hx => ?_
    --> x : ℕ × ℕ;  hx : x ∈ range 9 ×ˢ range 9  ⊢ ∑ i ∈ range 13 ×ˢ range 13 with … = x, … = 0
    simp at hx
    --> hx : x.1 < 9 ∧ x.2 < 9
    rw [← zero_mul (r ((x.1 - 4) * N + (x.2 - 4) * (N + 1))), ← F.Loc0 w hw _ hx.1 _ hx.2, ← sum_product', sum_mul, sum_filter]
    --> ⊢ (∑ a ∈ range 13 ×ˢ range 13, if (wx a.2 + 4 - wx a.1, wy a.2 + 4 - wy a.1) = x then wZ w a.1 a.2 * r (Hx.off N a.2 - Hx.off N a.1) else 0) = ∑ i ∈ range 13 ×ˢ range 13, (if wx i.2 + 4 = wx i.1 + x.1 ∧ wy i.2 + 4 = wy i.1 + x.2 then wZ w i.1 i.2 else 0) * r ((↑x.1 - 4) * N + (↑x.2 - 4) * (N + 1))
    refine sum_congr rfl fun p hp => ?_
    --> p : ℕ × ℕ;  hp : p ∈ range 13 ×ˢ range 13
    --> ⊢ (if (wx p.2 + 4 - wx p.1, wy p.2 + 4 - wy p.1) = x then wZ w p.1 p.2 * r (Hx.off N p.2 - Hx.off N p.1) else 0) = (if wx p.2 + 4 = wx p.1 + x.1 ∧ wy p.2 + 4 = wy p.1 + x.2 then wZ w p.1 p.2 else 0) * …
    rw [ite_zero_mul]; clear * - b hp
    --> ⊢ … = if … then wZ w p.1 p.2 * … else 0
    refine ite_congr (by grind) (fun e => ?_) fun _ => rfl
    --> e : wx p.2 + 4 = wx p.1 + x.1 ∧ wy p.2 + 4 = wy p.1 + x.2
    --> ⊢ wZ w p.1 p.2 * r (Hx.off N p.2 - Hx.off N p.1) = wZ w p.1 p.2 * r ((↑x.1 - 4) * N + (↑x.2 - 4) * (N + 1))
    congr 2; change (wx p.2 - 2) * N + (wy p.2 - 2) * _ - ((wx p.1 - 2) * N + (wy p.1 - 2) * _) = _
    --> ⊢ (↑(wx p.2) - 2) * N + (↑(wy p.2) - 2) * (N + 1) - ((↑(wx p.1) - 2) * N + (↑(wy p.1) - 2) * (N + 1)) = (↑x.1 - 4) * N + (↑x.2 - 4) * (N + 1)
    zify at e; /-> e : ↑(wx p.2) + 4 = ↑(wx p.1) + ↑x.1 ∧ ↑(wy p.2) + 4 = ↑(wy p.1) + ↑x.2 -/ linear_combination N * e.1 + (N + 1) * e.2
  simp [wK, show wl = Hx.lc from rfl, show wq = Hx.qw from rfl, add_mul, sum_add_distrib, z]

theorem mixAll (w) (hw : w < 2) : Hx.MixAll (wN w) (wp w 0) (wB w) := by
  obtain ⟨-, g0, N0, -⟩ := F.Loc2 w (by omega)
  --> g0 : 0 < wp w 2;  N0 : 9 ≤ wN w
  refine ⟨by omega, fun t ht => Hx.mix (P := PP F) (z := wp w 1) (c := wp w 0 / wN w) N0 ?_ g0 (by omega)⟩
  --> t : ℕ;  ht : 4 * wN w + 4 ≤ t
  --> ⊢ Hx.Win (PP F) (rexp (wp w 0 / ↑(wN w) * ↑(wN w))) (rexp (wp w 0 / ↑(wN w) * (↑(wN w) + 1))) (wp w 1) (wp w 2)
  rw [mul_add_one, div_mul_cancel₀ _ (by positivity)]
  --> ⊢ Hx.Win (PP F) (rexp (wp w 0)) (rexp (wp w 0 + wp w 0 / ↑(wN w))) (wp w 1) (wp w 2)
  exact win F w (by omega) _ (by norm_num [wM, hw])

theorem asym : Hx.Asym (wp 2 0) (((2 * (2 + |wp 2 1 - 8|)) ^ 2 + 26) / wp 2 2) := by
  obtain ⟨c0, g0, -, c1⟩ := F.Loc2 2 (by omega)
  --> c0 : 0 < wp 2 0;  g0 : 0 < wp 2 2;  c1 : rexp (wp 2 0) < 1.25
  have e1 : ∀ᶠ d in 𝓝 0, ∀ p ∈ range 13, ∀ q ∈ range 13, |wM 2 p q - wK 2 d p q| ≤ 1e-8 / 13 := by
    simp only [eventually_all_finset]
    --> ⊢ ∀ i ∈ range 13, ∀ i_1 ∈ range 13, ∀ᶠ (x : ℝ) in 𝓝 0, |wM 2 i i_1 - wK 2 x i i_1| ≤ 1e-8 / 13
    refine fun p _ q _ => (ContinuousAt.tendsto ?_).eventually_le_const (by norm_num [wM])
    --> p : ℕ;  x✝¹ : p ∈ range 13;  q : ℕ;  x✝ : q ∈ range 13
    --> ⊢ ContinuousAt (fun x => |wM 2 p q - wK 2 x p q|) 0
    simp only [wK, wl]; /-> ⊢ ContinuousAt (fun x => |wM 2 p q - ((wZ 2 p q + if p = 0 then wq (rexp (wp 2 0)) (rexp (wp 2 0 + x)) q else 0) - (wp 2 2 * if p = 0 then -wp 2 1 else if p < 5 then if p % 2 = 1 then rexp (wp 2 0) else rexp (wp 2 0 + x) else 0) * if q = 0 then -wp 2 1 else if q < 5 then if q % 2 = 1 then rexp (wp 2 0) else rexp (wp 2 0 + x) else 0)|) 0 -/ split_ifs <;> (try unfold wq) <;> fun_prop (disch := positivity)
  have e2 : ∀ᶠ d in 𝓝 0, exp (wp 2 0 + d) ≤ 1.25 := (ContinuousAt.tendsto (by fun_prop)).eventually_le_const (by simpa)
  refine ⟨c0.le, by positivity, ?_⟩
  --> ⊢ ∀ᶠ (N : ℕ) in atTop, Hx.MixAll N (wp 2 0) (((2 * (2 + |wp 2 1 - 8|)) ^ 2 + 26) / wp 2 2 * ↑N)
  set m := 2 + |wp 2 1 - 8|
  --> ⊢ ∀ᶠ (N : ℕ) in atTop, Hx.MixAll N (wp 2 0) (((2 * m) ^ 2 + 26) / wp 2 2 * ↑N)
  set m0 := (2 * (m + |2 - exp (wp 2 0) ^ 2|)) ^ 2
  filter_upwards [(tendsto_const_div_atTop_nhds_zero_nat (wp 2 0)).eventually (e1.and e2), eventually_ge_atTop 9,
    tendsto_natCast_atTop_atTop.eventually_ge_atTop (m0 + 25)] with N ⟨h1, h2⟩ N0 N1
  --> N : ℕ;  h1 : ∀ p ∈ range 13, ∀ q ∈ range 13, |wM 2 p q - wK 2 (wp 2 0 / ↑N) p q| ≤ 1e-8 / 13
  --> h2 : rexp (wp 2 0 + wp 2 0 / ↑N) ≤ 1.25;  N0 : 9 ≤ N;  N1 : m0 + 25 ≤ ↑N
  have N2 : (N : ℝ) ≠ 0 := by positivity
  have W := win F 2 (by simp) _ h1
  --> W : Hx.Win (PP F) (rexp (wp 2 0)) (rexp (wp 2 0 + wp 2 0 / ↑N)) (wp 2 1) (wp 2 2)
  refine ⟨by omega, fun t ht x x' y y' u v hx hy => (Hx.mix (P := PP F) (z := wp 2 1) (c := wp 2 0 / N) N0
    (by rwa [mul_add_one, div_mul_cancel₀ _ N2]) g0 (by omega) x x' y y' u v hx hy).trans ?_⟩
  --> t : ℕ;  ht : 4 * N + 4 ≤ t;  x x' y y' u v : ℤ → ℝ;  hx : ∀ (s : ℤ), |x s - x' s| + |x s - u s| ≤ 2
  --> hy : ∀ (s : ℤ), |y s - y' s| + |y s - v s| ≤ 2
  --> ⊢ Hx.srcB N (wp 2 0 / ↑N) (wp 2 1) (wp 2 2) * rexp (-(wp 2 0 / ↑N) * (↑↑t - 2 * ↑N - 1)) ≤ ((2 * m) ^ 2 + 26) / wp 2 2 * ↑N * rexp (-(wp 2 0 / ↑N) * (↑t - 2 * ↑N - 1))
  rw [div_mul_eq_mul_div, Hx.srcB, show 2 * N + 2 = N + 1 + (N + 1) by ring, sum_range_add, sum_range_succ', Int.cast_natCast]; gcongr
  --> ⊢ ∑ k ∈ range N, Hx.srcm N (wp 2 0 / ↑N) (wp 2 1) (k + 1) ^ 2 + Hx.srcm N (wp 2 0 / ↑N) (wp 2 1) 0 ^ 2 + ∑ x ∈ range (N + 1), Hx.srcm N (wp 2 0 / ↑N) (wp 2 1) (N + 1 + x) ^ 2 ≤ ((2 * m) ^ 2 + 26) * ↑N
  have a (k : ℕ) (h : k ≤ N) : exp (wp 2 0 / N * (k - N)) ≤ 1 := by grw [h]; /-> ⊢ rexp (wp 2 0 / ↑N * (↑N - ↑N)) ≤ 1 -/ simp
  have b (k : ℕ) (h : k ≤ 2 * N + 1) : exp (wp 2 0 / N * (k - N)) ≤ 1.25 := by grw [h, ← h2]; simp; field_simp; /-> ⊢ ↑N * 2 + 1 - ↑N ≤ ↑N + 1 -/ linarith only
  trans ∑ _ ∈ range N, (2 * m) ^ 2 + m0 + ∑ _ ∈ range (N + 1), 25
  --> ⊢ … ≤ ∑ x ∈ range N, (2 * m) ^ 2 + m0 + ∑ x ∈ range (N + 1), 25
  · refine add_le_add_three (sum_le_sum fun k h => ?_) ?_ (sum_le_sum fun k h => ?_) <;> unfold Hx.srcm
    --> k : ℕ;  h : k ∈ range N
    --> ⊢ (2 * rexp (wp 2 0 / ↑N * (↑(k + 1) - ↑N)) * ((2 + if k + 1 ≤ N then |wp 2 1 - 8| else 0) + if k + 1 = 0 then |2 - rexp (wp 2 0 / ↑N * ↑N) ^ 2| else 0)) ^ 2 ≤ (2 * m) ^ 2
    · simp at h; grw [a _ h]; /-> h : k < N  ⊢ (2 * 1 * …) ^ 2 ≤ (2 * m) ^ 2 -/ simp [h, m]
    --> ⊢ (2 * rexp (wp 2 0 / ↑N * (↑0 - ↑N)) * ((2 + if 0 ≤ N then |wp 2 1 - 8| else 0) + if 0 = 0 then |2 - rexp (wp 2 0 / ↑N * ↑N) ^ 2| else 0)) ^ 2 ≤ m0
    · grw [a _ (by simp)]; /-> ⊢ (2 * 1 * …) ^ 2 ≤ m0 -/ simp [m0, m, N2]
    --> k : ℕ;  h : k ∈ range (N + 1)
    --> ⊢ (2 * rexp (wp 2 0 / ↑N * (↑(N + 1 + k) - ↑N)) * ((2 + if N + 1 + k ≤ N then |wp 2 1 - 8| else 0) + if N + 1 + k = 0 then |2 - rexp (wp 2 0 / ↑N * ↑N) ^ 2| else 0)) ^ 2 ≤ 25
    · simp at h; grw [b _ (by omega), if_neg (by omega)]; /-> h : k ≤ N  ⊢ (2 * 1.25 * (2 + 0 + if N + 1 + k = 0 then |2 - rexp (wp 2 0 / ↑N * ↑N) ^ 2| else 0)) ^ 2 ≤ 25 -/ norm_num
  --> ⊢ ∑ x ∈ range N, (2 * m) ^ 2 + m0 + ∑ x ∈ range (N + 1), 25 ≤ ((2 * m) ^ 2 + 26) * ↑N
  simp; /-> ⊢ ↑N * (2 * m) ^ 2 + m0 + (↑N + 1) * 25 ≤ ((2 * m) ^ 2 + 26) * ↑N -/ linarith only [N1]

theorem fsize (w) (hw : w < 2) {l U} (e : (RR F).Eig (wN w) l U) : |value - (f0 + log l)| ≤ fse w :=
  (quad F).finite_size (le_trans (by simp) (F.Loc2 w (by omega)).2.2.1) e (asym F)
theorem dmix (w) (hw : w < 2) (t) (h : 4 * wN w + 4 ≤ t) : (RR F).DMix (wN w) t (Dl w t) :=
  (quad F).dmix F.Qua1.2.1 (mixAll F w hw).1 (by omega) ((mixAll F w hw).2 t h)
theorem eigen (w) : ∃ l U, (RR F).Eig (wN w) l U ∧ (w < 2 → ∀ t, 4 * wN w + 4 ≤ t → (RR F).Up (wN w) l U t (Dh w t / 2 + 4 * t * eq)) := by
  obtain ⟨l, U, e, h⟩ := (RR F).perron2 (wN w) Fin.rev (by simp) (fun a => by simp [RR, qx, n, Nat.sub_sub_self a.is_le]) fun a => by simp [RR, qw, half, n, Nat.sub_sub_self a.is_le, min_comm]
  --> l : ℝ;  U : Hx.Fn Sp;  e : (RR F).Eig (wN w) l U
  --> h : ∀ (t : ℕ) (D : ℝ), 2 * wN w + 2 ≤ t → (RR F).DMix2 (wN w) t D → (RR F).Up (wN w) l U t D
  exact ⟨l, U, e, fun hw t p => h _ _ (by omega) ((quad F).dmix2 F.Qua1.2.1 (mixAll F w hw).1 (by omega) ((mixAll F w hw).2 t p)).2⟩

end Ct
end
end

section -- A.Gibbs

/-! Comparing one-site functions on a grid, by convexity. -/
noncomputable section
open Real Finset
namespace Lp
variable {S : Type} [Fintype S] [Nonempty S] (x : S → ℝ) {s : ℝ}
def av (l f : S → ℝ) := (∑ a, exp (l a) * f a) / ∑ a, exp (l a)
lemma av_le {l f : S → ℝ} {b} (h : ∀ a, f a ≤ b) : av l f ≤ b := by
  rw [av, div_le_iff₀' (by positivity), sum_mul]; gcongr; /-> a : S;  a✝ : a ∈ univ  ⊢ f a ≤ b -/ exact h _
lemma av_lin (l f g h : S → ℝ) (a b c : ℝ) (e : ∀ i, h i = a * f i + b * g i + c) : av l h = a * av l f + b * av l g + c := by
  simp only [av, e, mul_add, sum_add_distrib, mul_left_comm (exp _), ← mul_sum, ← sum_mul]; /-> ⊢ (a * ∑ i, rexp (l i) * f i + b * ∑ i, rexp (l i) * g i + (∑ i, rexp (l i)) * c) / ∑ i, rexp (l i) = a * ((∑ a, rexp (l a) * f a) / ∑ i, rexp (l i)) + b * ((∑ a, rexp (l a) * g a) / ∑ i, rexp (l i)) + c -/ field_simp
def low (s : ℝ) (l : S → ℝ) (p : ℝ × (S → ℝ)) := p.1 * (log (∑ a, exp (l a)) - log s / 2 - av l l) + av l p.2
def dq (s : ℝ) (l : S → ℝ) (y : ℝ) := av l fun a => (y - x a) ^ 2 / (2 * s)
lemma dq_eq (l y) : dq x s l y = -y / s * av l x + 1 * dq x s l 0 + y ^ 2 / (2 * s) := av_lin _ _ _ _ _ _ _ fun _ => by ring
lemma low_eq (l y) {p : ℝ × (S → ℝ)} (v0 : 0 < p.1) (k : ℝ) : low s l p - dq x s l y =
    p.1 * (log (∑ a, exp (l a)) - k + av l fun a => (p.2 a - (y - x a) ^ 2 / (2 * s)) / p.1 - l a + k) - p.1 / 2 * log s := by
  rw [av_lin l (fun a => p.2 a - (y - x a) ^ 2 / (2 * s)) l (fun a => _ + k) p.1⁻¹ (-1) k fun _ => by ring,
    av_lin l p.2 (fun a => (y - x a) ^ 2 / (2 * s)) (fun a => _ - _) 1 (-1) 0 fun _ => by ring, low, dq]
  --> ⊢ (p.1 * (log (∑ a, rexp (l a)) - log s / 2 - av l l) + av l p.2 - av l fun a => (y - x a) ^ 2 / (2 * s)) = p.1 * (log (∑ a, rexp (l a)) - k + (p.1⁻¹ * ((1 * av l p.2 + -1 * av l fun a => (y - x a) ^ 2 / (2 * s)) + 0) + -1 * av l l + k)) - p.1 / 2 * log s
  field_simp; /-> ⊢ (p.1 * (log (∑ a, rexp (l a)) * 2 - log s - 2 * av l l) + 2 * av l p.2 - 2 * …) = 2 * (p.1 * (log (∑ a, rexp (l a)) - k) + ((av l p.2 + -…) + 0 + -(p.1 * av l l) + p.1 * k)) - p.1 * log s -/ ring
lemma low_le (l y) {p : ℝ × (S → ℝ)} (v0 : 0 < p.1) : low s l p - dq x s l y ≤ us x p.1 p.2 s y := by
  let f (a) := (p.2 a - (y - x a) ^ 2 / (2 * s)) / p.1
  rw [low_eq x l y v0 (log (∑ a, exp (l a)) - log (∑ a, exp (f a))), us_eq]; gcongr
  --> ⊢ (log (∑ a, rexp (l a)) - (log (∑ a, rexp (l a)) - log (∑ a, rexp (f a))) + av l fun a => (p.2 a - (y - x a) ^ 2 / (2 * s)) / p.1 - l a + (log (∑ a, rexp (l a)) - log (∑ a, rexp (f a)))) ≤ log (∑ a, rexp ((p.2 a - (y - x a) ^ 2 / (2 * s)) / p.1))
  rw [sub_sub_cancel]
  --> ⊢ (log (∑ a, rexp (f a)) + …) ≤ …
  refine add_le_of_nonpos_right (div_nonpos_of_nonpos_of_nonneg ?_ (by positivity))
  --> ⊢ ∑ a, rexp (l a) * (fun a => …) a ≤ 0
  refine (sum_le_sum (g := fun a => exp (f a) * ((∑ a, exp (l a)) / ∑ a, exp (f a)) - exp (l a)) fun a _ => ?_).trans ?_
  --> a : S;  x✝ : a ∈ univ  ⊢ … ≤ rexp (f a) * ((∑ a, rexp (l a)) / ∑ a, rexp (f a)) - rexp (l a)
  · change _ * (f a - _ + _) ≤ _
    --> ⊢ rexp (l a) * (f a - l a + …) ≤ …
    grw [le_sub_right_of_add_le (add_one_le_exp (_ + _)), exp_add, exp_sub, exp_sub, exp_log (by positivity), exp_log (by positivity)]
    --> ⊢ rexp (l a) * (rexp (f a) / rexp (l a) * … - 1) ≤ rexp (f a) * ((∑ a, rexp (l a)) / ∑ a, rexp (f a)) - rexp (l a)
    field_simp; /-> ⊢ rexp (f a) * ∑ a, rexp (l a) - rexp (l a) * ∑ a, rexp (f a) ≤ rexp (f a) * ∑ a, rexp (l a) - rexp (l a) * ∑ a, rexp (f a) -/ rfl
  --> ⊢ ∑ i, (rexp (f i) * ((∑ a, rexp (l a)) / ∑ a, rexp (f a)) - rexp (l i)) ≤ 0
  · rw [sum_sub_distrib, ← sum_mul]; field_simp; /-> ⊢ (∑ a, rexp (l a)) * (1 - 1) ≤ 0 -/ simp
lemma low_seg (s l) {p q r : ℝ × (S → ℝ)} (h : r ∈ segment ℝ p q) : low s l r ∈ Set.uIcc (low s l p) (low s l q) := by
  obtain ⟨a, b, a0, b0, ab, rfl⟩ := h
  --> a b : ℝ;  a0 : 0 ≤ a;  b0 : 0 ≤ b;  ab : a + b = 1
  --> ⊢ low s l (a • p + b • q) ∈ Set.uIcc (low s l p) (low s l q)
  refine segment_subset_uIcc _ _ ⟨a, b, a0, b0, ab, ?_⟩
  --> ⊢ a • low s l p + b • low s l q = low s l (a • p + b • q)
  unfold low; rw [av_lin l p.2 q.2 (a • p + b • q).2 a b 0 (by simp)]; simp; /-> ⊢ a * (p.1 * (log (∑ a, rexp (l a)) - log s / 2 - av l l) + av l p.2) + b * (q.1 * (log (∑ a, rexp (l a)) - log s / 2 - av l l) + av l q.2) = (a * p.1 + b * q.1) * (log (∑ a, rexp (l a)) - log s / 2 - av l l) + (a * av l p.2 + b * av l q.2) -/ ring

lemma us_dual {p q r : ℝ × (S → ℝ)} (h : r ∈ segment ℝ p q) (p0 : 0 < p.1) (q0 : 0 < q.1) (r0 : 0 < r.1) (y) :
    ∃ l A, us x r.1 r.2 s y = A - dq x s l y ∧ ∀ z, A - dq x s l z ≤ max (us x p.1 p.2 s z) (us x q.1 q.2 s z) := by
  let l (a) := (r.2 a - (y - x a) ^ 2 / (2 * s)) / r.1
  refine ⟨l, low s l r, by simp [low_eq x l y r0 0, us_eq, l, av], fun z => ?_⟩
  --> z : ℝ  ⊢ low s l r - dq x s l z ≤ max (us x p.1 p.2 s z) (us x q.1 q.2 s z)
  grw [(low_seg s l h).2, ← low_le x l z p0, ← low_le x l z q0, max_sub_sub_right]

/-- `u` is even, and the maximum of parabolas below `U`. -/
def Env (s : ℝ) (u U : ℝ → ℝ) := ∀ y, ∃ l A, u y = A - dq x s l |y| ∧ ∀ z, A - dq x s l z ≤ U z
variable {x} {u U : ℝ → ℝ} {Y : ℕ → ℝ} {m : ℕ}
lemma cover {y : ℝ} (a : Y 0 ≤ y) (m) : (∃ k < m, Y k ≤ y ∧ y ≤ Y (k + 1)) ∨ Y m ≤ y := by induction m <;> grind
lemma aff (a b : ℝ) {y y0 y1 : ℝ} (h0 : y0 ≤ y) (h1 : y ≤ y1) (k0 : a * y0 ≤ b) (k1 : a * y1 ≤ b) : a * y ≤ b := by
  rcases le_total a 0 with h | h <;> nlinarith

lemma Env.junction (h : Env x s u U) (s0 : 0 < s) {p q r : ℝ × (S → ℝ)} (hr : r ∈ segment ℝ p q) (r0 : 0 < r.1) (Y0 : Y 0 ≤ 0)
    (hi : ∀ i < m, ∃ l, 0 ≤ min (low s l p) (low s l q) - max (U (Y i) + dq x s l (Y i)) (U (Y (i + 1)) + dq x s l (Y (i + 1))))
    (a) (ha : ∀ b, x b ≤ x a) (hp : U (Y m) ≤ p.2 a - (Y m - x a) ^ 2 / (2 * s) - p.1 / 2 * log s)
    (hq : U (Y m) ≤ q.2 a - (Y m - x a) ^ 2 / (2 * s) - q.1 / 2 * log s) (y) : u y ≤ us x r.1 r.2 s |y| := by
  obtain ⟨l, A, e, k⟩ := h y
  --> l : S → ℝ;  A : ℝ;  e : u y = A - dq x s l |y|;  k : ∀ (z : ℝ), A - dq x s l z ≤ U z
  obtain ⟨i, im, i0, i1⟩ | g := cover (Y0.trans (abs_nonneg y)) m
  --> i : ℕ;  im : i < m;  i0 : Y i ≤ |y|;  i1 : |y| ≤ Y (i + 1)
  · obtain ⟨l', g⟩ := hi i im
    --> l' : S → ℝ
    --> g : 0 ≤ min (low s l' p) (low s l' q) - max (U (Y i) + dq x s l' (Y i)) (U (Y (i + 1)) + dq x s l' (Y (i + 1)))
    grw [(low_seg s l' hr).1, ← k, ← k, sub_nonneg, max_le_iff] at g
    --> g : A - dq x s l (Y i) + dq x s l' (Y i) ≤ low s l' r ∧ A - dq x s l (Y (i + 1)) + dq x s l' (Y (i + 1)) ≤ low s l' r
    grw [e, ← low_le x l' _ r0]
    --> ⊢ A - dq x s l |y| ≤ low s l' r - dq x s l' |y|
    simp +singlePass only [dq_eq] at g ⊢
    --> g : A - (-Y i / s * av l x + 1 * dq x s l 0 + Y i ^ 2 / (2 * s)) + (-Y i / s * av l' x + 1 * dq x s l' 0 + Y i ^ 2 / (2 * s)) ≤ low s l' r ∧ A - (-Y (i + 1) / s * av l x + 1 * dq x s l 0 + Y (i + 1) ^ 2 / (2 * s)) + (-Y (i + 1) / s * av l' x + 1 * dq x s l' 0 + Y (i + 1) ^ 2 / (2 * s)) ≤ low s l' r
    --> ⊢ A - (-|y| / s * av l x + 1 * dq x s l 0 + |y| ^ 2 / (2 * s)) ≤ low s l' r - (-|y| / s * av l' x + 1 * dq x s l' 0 + |y| ^ 2 / (2 * s))
    linear_combination aff ((av l x - av l' x) / s) (low s l' r - A + dq x s l 0 - dq x s l' 0) i0 i1 (by linear_combination g.1) (by linear_combination g.2)
  --> g : Y m ≤ |y|
  have : U (Y m) ≤ r.2 a - (Y m - x a) ^ 2 / (2 * s) - r.1 / 2 * log s := by
    obtain ⟨a, b, a0, b0, ab, rfl⟩ := hr
    --> ha : ∀ (b : S), x b ≤ x a✝;  hp : U (Y m) ≤ p.2 a✝ - (Y m - x a✝) ^ 2 / (2 * s) - p.1 / 2 * log s
    --> hq : U (Y m) ≤ q.2 a✝ - (Y m - x a✝) ^ 2 / (2 * s) - q.1 / 2 * log s;  a b : ℝ;  a0 : 0 ≤ a
    --> b0 : 0 ≤ b;  ab : a + b = 1;  r0 : 0 < (a • p + b • q).1
    --> ⊢ U (Y m) ≤ (a • p + b • q).2 a✝ - (Y m - x a✝) ^ 2 / (2 * s) - (a • p + b • q).1 / 2 * log s
    obtain rfl := eq_sub_of_add_eq ab
    --> a : S;  ha : ∀ (b : S), x b ≤ x a;  hp : U (Y m) ≤ p.2 a - (Y m - x a) ^ 2 / (2 * s) - p.1 / 2 * log s
    --> hq : U (Y m) ≤ q.2 a - (Y m - x a) ^ 2 / (2 * s) - q.1 / 2 * log s;  a0 : 0 ≤ 1 - b
    --> ab : 1 - b + b = 1;  r0 : 0 < ((1 - b) • p + b • q).1
    --> ⊢ U (Y m) ≤ ((1 - b) • p + b • q).2 a - (Y m - x a) ^ 2 / (2 * s) - ((1 - b) • p + b • q).1 / 2 * log s
    simp; /-> ⊢ U (Y m) ≤ (1 - b) * p.2 a + b * q.2 a - (Y m - x a) ^ 2 / (2 * s) - ((1 - b) * p.1 + b * q.1) / 2 * log s -/ linear_combination (1 - b) * hp + b * hq
  grw [← k, dq_eq] at this
  --> this : A - (-Y m / s * av l x + 1 * dq x s l 0 + Y m ^ 2 / (2 * s)) ≤ …
  grw [e, dq_eq, us_eq, ← single_le_sum (fun _ _ => exp_nonneg _) (mem_univ a), log_exp, mul_div_cancel₀ _ r0.ne']
  --> ⊢ A - (-|y| / s * av l x + 1 * dq x s l 0 + |y| ^ 2 / (2 * s)) ≤ r.2 a - (|y| - x a) ^ 2 / (2 * s) - r.1 / 2 * log s
  linear_combination this + mul_le_mul_of_nonneg_left (av_le (l := l) ha) (sub_nonneg.2 g) / s

lemma Env.final (h : Env x s u U) (s0 : 0 < s) {B z : ℝ} (z0 : 0 < z) (Y0 : Y 0 ≤ 0) (ha : ∀ b, x b ≤ Y m) (hm : 0 ≤ B + z / 2 * Y m ^ 2 - U (Y m))
    (hi : ∀ i < m, (1 / s + z) * (Y (i + 1) - Y i) ^ 2 / 8 ≤ min (B + z / 2 * Y i ^ 2 - U (Y i)) (B + z / 2 * Y (i + 1) ^ 2 - U (Y (i + 1)))) (Y1 : 0 ≤ Y m) (y) :
    u y ≤ B + z / 2 * y ^ 2 := by
  obtain ⟨l, A, e, k⟩ := h y
  --> l : S → ℝ;  A : ℝ;  e : u y = A - dq x s l |y|;  k : ∀ (z : ℝ), A - dq x s l z ≤ U z
  rw [e, dq_eq, ← sq_abs y]
  --> ⊢ A - (-|y| / s * av l x + 1 * dq x s l 0 + |y| ^ 2 / (2 * s)) ≤ B + z / 2 * |y| ^ 2
  simp +singlePass only [dq_eq] at k
  --> k : ∀ (z : ℝ), A - (-z / s * av l x + 1 * dq x s l 0 + z ^ 2 / (2 * s)) ≤ U z
  obtain ⟨i, im, g⟩ | g := cover (Y0.trans (abs_nonneg y)) m
  --> i : ℕ;  im : i < m;  g : Y i ≤ |y| ∧ |y| ≤ Y (i + 1)
  · obtain ⟨a, b, a0, b0, ab, e⟩ := Icc_subset_segment g
    --> a b : ℝ;  a0 : 0 ≤ a;  b0 : 0 ≤ b;  ab : a + b = 1;  e : a • Y i + b • Y (i + 1) = |y|
    obtain rfl := eq_sub_of_add_eq ab
    --> a0 : 0 ≤ 1 - b;  ab : 1 - b + b = 1;  e : (1 - b) • Y i + b • Y (i + 1) = |y|
    have := le_min_iff.1 (hi i im)
    --> this : (1 / s + z) * (Y (i + 1) - Y i) ^ 2 / 8 ≤ B + z / 2 * Y i ^ 2 - U (Y i) ∧ (1 / s + z) * (Y (i + 1) - Y i) ^ 2 / 8 ≤ B + z / 2 * Y (i + 1) ^ 2 - U (Y (i + 1))
    simp only [← e, smul_eq_mul]
    --> ⊢ A - (-((1 - b) * Y i + b * Y (i + 1)) / s * av l x + 1 * dq x s l 0 + ((1 - b) * Y i + b * Y (i + 1)) ^ 2 / (2 * s)) ≤ B + z / 2 * ((1 - b) * Y i + b * Y (i + 1)) ^ 2
    linear_combination (1 - b) * (this.1 + k (Y i)) + b * (this.2 + k (Y (i + 1))) + (1 / s + z) / 8 * sq_nonneg ((Y (i + 1) - Y i) * (2 * b - 1))
  --> g : Y m ≤ |y|
  linear_combination k (Y m) + hm + z / 2 * pow_le_pow_left₀ Y1 g 2 + (mul_le_mul_of_nonneg_left (av_le (l := l) ha) (sub_nonneg.2 g) + sq_nonneg (|y| - Y m) / 2) / s

end Lp
end
end

section -- A.Cert2


/-! The certificates for the norms of powers of the transfer operator. -/
noncomputable section
set_option maxHeartbeats 400000
open Real Finset Numerics Lp Hx
namespace Ct
variable (F : Facts) {D : ℕ} (hD : D < nD)
def DD (D : ℕ) : Design := ⟨nz D, nJ D, lz D 0, ls0 D, lz D, ls D, lco D (nJ D), lco D⟩
lemma ite0 {p : Prop} [Decidable p] (h : (if p then 0 else 1) = 0) : p := zero_ne_one.ite_eq_left_iff.1 h
section
include F hD
lemma design : (DD D).OK := by
  obtain ⟨n0, J0, s0, s1, l1, z0, lt, k⟩ := F.Lay0 D hD
  --> n0 : 0 < nz D;  J0 : 0 < nJ D;  s0 : 0 < ls0 D;  s1 : ls0 D < ls D 0;  l1 : 160 < ll nl
  --> z0 : ∀ k < nz D, 0 < lz D k;  lt : ∀ j < nJ D, 0 < ls D j ∧ ls D j < ls D (j + 1)
  --> k : ∀ i < nl, ∀ j < nJ D + 1, 0 ≤ ll i ∧ lbad D j i = 0
  have key (l) (hl : l ∈ Set.Icc (0 : ℝ) 160) (j) (hj : j < nJ D + 1) : let r := rat (nz D) (lco D j) fun k => 1 / (l + lz D k)
      if j < nJ D then r ∈ Set.Icc 0 1 else -log (l + lz D 0) / 2 ≤ r := by
    obtain ⟨i, hi, i0, i1⟩ := HS.exists_step ll hl.1 (hl.2.trans_lt l1)
    --> i : ℕ;  hi : i < nl;  i0 : ll i ≤ l;  i1 : l ≤ ll (i + 1)
    obtain ⟨l0, h⟩ := k i hi j hj
    --> l0 : 0 ≤ ll i;  h : lbad D j i = 0
    clear k
    unfold lbad at h; extract_lets d r a b e c at h
    --> d : ℝ;  r : ℕ → ℝ;  a b e c : ℝ
    --> h : (if if j < nJ D then e ≤ min a b ∧ max a b + e ≤ 1 else c ≤ a ∧ c - d / (ll (i + 1) + lz D 0) / 2 ≤ b then 0 else 1) = 0
    replace h := ite0 h
    --> h : if j < nJ D then e ≤ min a b ∧ max a b + e ≤ 1 else c ≤ a ∧ c - d / (ll (i + 1) + lz D 0) / 2 ≤ b
    obtain ⟨t, t0, rfl⟩ := exists_nonneg_add_of_le i0
    --> t : ℝ;  t0 : 0 ≤ t;  hl : ll i + t ∈ Set.Icc 0 160;  i0 : ll i ≤ ll i + t;  i1 : ll i + t ≤ ll (i + 1)
    --> ⊢ let r := rat (nz D) (lco D j) fun k => 1 / (ll i + t + lz D k); if j < nJ D then r ∈ Set.Icc 0 1 else -log (ll i + t + lz D 0) / 2 ≤ r
    have t1 : t ≤ d := le_sub_left_of_add_le i1
    have r0 (k) (h : k ∈ range (nz D)) : 0 < ll i + lz D k := by linarith only [l0, z0 k (mem_range.1 h)]
    intro x
    --> x : ℝ  ⊢ if j < nJ D then x ∈ Set.Icc 0 1 else -log (ll i + t + lz D 0) / 2 ≤ x
    set g := ∑ k ∈ range (nz D), lco D j k * r k ^ 2
    have : |x - (a - t * g)| ≤ e := by
      rw [show x - (a - t * g) = t ^ 2 * ∑ k ∈ range (nz D), lco D j k * r k ^ 3 - t ^ 3 * ∑ k ∈ range (nz D), lco D j k * r k ^ 4 +
          t ^ 4 * ∑ k ∈ range (nz D), lco D j k * (r k ^ 4 * (1 / (ll i + lz D k + t))) by
        simp only [x, rat, a, g, add_sub_assoc, add_sub_add_left_eq_sub, mul_sum, ← sum_sub_distrib, ← sum_add_distrib, r, add_right_comm _ t]
        --> ⊢ lco D j (nz D) + (∑ x ∈ range (nz D), lco D j x * (1 / (ll i + lz D x + t)) - (lco D j (nz D) + ∑ x ∈ range (nz D), (lco D j x * (1 / (ll i + lz D x)) - t * (lco D j x * (1 / (ll i + lz D x)) ^ 2)))) = ∑ x ∈ range (nz D), (t ^ 2 * (lco D j x * (1 / (ll i + lz D x)) ^ 3) - t ^ 3 * (lco D j x * (1 / (ll i + lz D x)) ^ 4) + t ^ 4 * (lco D j x * ((1 / (ll i + lz D x)) ^ 4 * (1 / (ll i + lz D x + t)))))
        rw [show ∀ a b c d : ℝ, a + (b - (a + c)) = b - c by intros; ring, ← sum_sub_distrib]; swap; /-> ⊢ ℝ -/ exact 0
        --> ⊢ ∑ x ∈ range (nz D), (… - …) = …
        congr! 1 with k hk; specialize r0 k hk; generalize ll i + lz D k = u at r0; field_simp; /-> k : ℕ;  hk : k ∈ range (nz D);  u : ℝ;  r0 : 0 < u  ⊢ lco D j k * u ^ 2 * (u ^ 2 - (u + t) * (u - t)) = lco D j k * t ^ 2 * ((u + t) * (u - t) + t ^ 2) -/ ring]
      --> ⊢ |t ^ 2 * ∑ k ∈ range (nz D), lco D j k * r k ^ 3 - t ^ 3 * ∑ k ∈ range (nz D), lco D j k * r k ^ 4 + t ^ 4 * ∑ k ∈ range (nz D), lco D j k * (r k ^ 4 * (1 / (ll i + lz D k + t)))| ≤ e
      grw [abs_add_le, abs_sub]; simp only [abs_mul, abs_pow, abs_of_nonneg t0, e]; gcongr
      --> ⊢ |…| ≤ ∑ k ∈ range (nz D), |lco D j k| * r k ^ 5
      grw [abs_sum_le_sum_abs]; gcongr with k hk; specialize r0 k hk
      --> k : ℕ;  r0 : 0 < ll i + lz D k;  hk : k ∈ range (nz D)
      --> ⊢ |lco D j k * (r k ^ 4 * (1 / (ll i + lz D k + t)))| ≤ |lco D j k| * r k ^ 5
      rw [abs_mul, abs_of_pos (a := _ * _) (by positivity), pow_succ _ 4]; unfold r; gcongr _ * (_ * (1 / ?_)); /-> ⊢ ll i + lz D k ≤ ll i + lz D k + t -/ simpa
    rw [abs_le] at this
    --> this : -e ≤ x - (a - t * g) ∧ x - (a - t * g) ≤ e
    have k := aff g (a - e) t0 t1
    --> k : g * 0 ≤ a - e → g * d ≤ a - e → g * t ≤ a - e
    split_ifs at h ⊢
    --> h✝ : j < nJ D;  h : e ≤ min a b ∧ max a b + e ≤ 1  ⊢ x ∈ Set.Icc 0 1
    · rw [le_min_iff, ← max_add_add_right, max_le_iff] at h
      --> h : (e ≤ a ∧ e ≤ b) ∧ a + e ≤ 1 ∧ b + e ≤ 1
      exact ⟨by linarith only [this, k (by linarith only [h.1]) (by linarith! only [h.1])],
        by linarith only [this, aff (-g) (1 - a - e) t0 t1 (by linarith only [h.2]) (by linarith! only [h.2])]⟩
    --> h✝ : ¬j < nJ D;  h : c ≤ a ∧ c - d / (ll (i + 1) + lz D 0) / 2 ≤ b
    --> ⊢ -log (ll i + t + lz D 0) / 2 ≤ x
    have p := r0 0 (by simpa)
    --> p : 0 < ll i + lz D 0
    have q : 0 < ll i + t + lz D 0 := by linarith only [p, t0]
    have w := one_sub_inv_le_log_of_pos (div_pos q p)
    --> w : 1 - ((ll i + t + lz D 0) / (ll i + lz D 0))⁻¹ ≤ log ((ll i + t + lz D 0) / (ll i + lz D 0))
    grw [log_div q.ne' p.ne', inv_div, show 1 - _ = t / (ll i + t + lz D 0) by field_simp; ring, ← div_le_div_of_nonneg_left t0 q (add_le_add i1 le_rfl)] at w
    --> w : t / (ll (i + 1) + lz D 0) ≤ log (ll i + t + lz D 0) - log (ll i + lz D 0)
    unfold c b at h
    --> h : e - log (ll i + lz D 0) / 2 ≤ a ∧ e - log (ll i + lz D 0) / 2 - d / (ll (i + 1) + lz D 0) / 2 ≤ a - d * ∑ k ∈ range (nz D), lco D j k * r k ^ 2
    linear_combination this.1 + w / 2 + aff (g - 1 / (ll (i + 1) + lz D 0) / 2) (a - e + log (ll i + lz D 0) / 2) t0 t1 (by linear_combination h.1) (by linear_combination (norm := (unfold g; ring_nf; rfl)) h.2)
  refine ⟨⟨z0 0 n0, s0, s1⟩, z0, fun j h => (lt j h).2, fun l hl j (h : j < nJ D) => ?_, fun l => ?_, fun l hl => ?_⟩ <;> dsimp only [DD]
  --> l : ℝ;  hl : l ∈ Set.Icc 0 160;  j : ℕ;  h : j < nJ D
  --> ⊢ (rat (nz D) (lco D j) fun k => 1 / (l + lz D k)) ∈ Set.Icc 0 1
  · simpa [h] using key l hl j (by omega)
  --> l : ℝ
  --> ⊢ (ls0 D + ∑ j ∈ range (nJ D), (ls D (j + 1) - ls D j) * rat (nz D) (lco D j) fun k => 1 / (l + lz D k)) = 1 / (l + lz D 0)
  · let f (j) := rat (nz D) (lcum D j) fun k => 1 / (l + lz D k)
    rw [(sum_congr rfl fun j h => _).trans (sum_range_sub f _)]
    --> ⊢ ls0 D + (f (nJ D) - f 0) = 1 / (l + lz D 0)
    · simp [f, rat, lcum, J0.ne', n0, n0.ne']
    --> ⊢ ∀ j ∈ range (nJ D), ((ls D (j + 1) - ls D j) * …) = f (j + 1) - f j
    simp only [mem_range]; intro j h
    --> j : ℕ;  h : j < nJ D
    simp only [f, rat, lco, h, if_true, mul_add, mul_sum, ← mul_assoc, mul_div_cancel₀ _ (sub_pos.2 (lt j h).2).ne']; simp [sub_mul]; /-> ⊢ lcum D (j + 1) (nz D) - lcum D j (nz D) + (∑ x ∈ range (nz D), lcum D (j + 1) x * (l + lz D x)⁻¹ - ∑ x ∈ range (nz D), lcum D j x * (l + lz D x)⁻¹) = lcum D (j + 1) (nz D) + ∑ x ∈ range (nz D), lcum D (j + 1) x * (l + lz D x)⁻¹ - (lcum D j (nz D) + ∑ x ∈ range (nz D), lcum D j x * (l + lz D x)⁻¹) -/ ring
  --> l : ℝ;  hl : l ∈ Set.Icc 0 160
  --> ⊢ -log (l + lz D 0) / 2 ≤ rat (nz D) (lco D (nJ D)) fun k => 1 / (l + lz D k)
  · simpa using key l hl (nJ D) (by omega)

lemma klass {c} (hc : c < nc D) {v : ℕ → ℝ} (hv : ∀ j < nJ D, v j ∈ Set.Icc (Numerics.cv D c j 0) (Numerics.cv D c j 1)) :
    Reach (RR F).x (RR F).w (DD D) v (nJ D) fun y => cB D c + lz D 0 / 2 * y ^ 2 := by
  obtain ⟨n0, J0, s0, s1, -, z0, lt, -⟩ := F.Lay0 D hD
  --> n0 : 0 < nz D;  J0 : 0 < nJ D;  s0 : 0 < ls0 D;  s1 : ls0 D < ls D 0;  z0 : ∀ k < nz D, 0 < lz D k
  --> lt : ∀ j < nJ D, 0 < ls D j ∧ ls D j < ls D (j + 1)
  obtain ⟨v0, k⟩ := F.One0 D hD
  --> v0 : ∀ c < nc D, ∀ j < nJ D, 0 < Numerics.cv D c j 0;  k : ∀ c < nc D, ∀ j < nJ D + 1, sbad D c j = 0
  let p (j e) : ℝ × (Sp → ℝ) := (sv D c j e, (sc D c j e ·))
  let u (j) (r : ℝ × (Sp → ℝ)) (y) := us (RR F).x r.1 r.2 (ls D j) y + if j = 0 then (log (ls D 0) - log (ls0 D)) / 2 else 0
  have sp (j) (h : j ≤ nJ D) : 0 < ls D j := by cases j; /-> h : 0 ≤ nJ D  ⊢ 0 < ls D 0 -/ exacts [s0.trans s1, (lt _ h).1.trans (lt _ h).2]
  have ev {j r} (h : r ∈ segment ℝ (p j 0) (p j 1)) (s y) : us (RR F).x r.1 r.2 s |y| = us (RR F).x r.1 r.2 s y := by
    obtain e | e := abs_choice y <;> rw [e]
    --> e : |y| = -y  ⊢ us (RR F).x r.1 r.2 s (-y) = us (RR F).x r.1 r.2 s y
    obtain ⟨a, b, -, -, -, rfl⟩ := h
    --> a b : ℝ
    --> ⊢ us (RR F).x (a • p j 0 + b • p j 1).1 (a • p j 0 + b • p j 1).2 s (-y) = us (RR F).x (a • p j 0 + b • p j 1).1 (a • p j 0 + b • p j 1).2 s y
    rw [us_eq, us_eq, ← Equiv.sum_comp Fin.revPerm]; congr! 6 with a
    --> a : Fin (ip 0 + 1);  a✝ : a ∈ univ
    --> ⊢ (a✝¹ • p j 0 + b • p j 1).2 (Fin.revPerm a) - (-y - (RR F).x (Fin.revPerm a)) ^ 2 / (2 * s) = (a✝¹ • p j 0 + b • p j 1).2 a - (y - (RR F).x a) ^ 2 / (2 * s)
    have e : qx (ip 0 - a) = -qx a ∧ half (ip 0 - a) = half a := by simp [qx, half, n, Nat.sub_sub_self a.is_le, min_comm]
    simp [p, sc, RR, e, Numerics.qw]; /-> ⊢ (-y + qx ↑a) ^ 2 / (2 * s) = (y - qx ↑a) ^ 2 / (2 * s) -/ ring
  have env {j r} (hj : j ≤ nJ D) (h : r ∈ segment ℝ (p j 0) (p j 1)) (r0 : 0 < r.1) : Env (RR F).x (ls D j) (u j r) (Numerics.sup D c j) := fun y => by
    --> j : ℕ;  r : ℝ × (Sp → ℝ);  hj : j ≤ nJ D;  h : r ∈ segment ℝ (p j 0) (p j 1);  r0 : 0 < r.1;  y : ℝ
    --> ⊢ ∃ l A, u j r y = A - dq (RR F).x (ls D j) l |y| ∧ ∀ (z : ℝ), A - dq (RR F).x (ls D j) l z ≤ Numerics.sup D c j z
    have : 0 < sv D c j 0 ∧ 0 < sv D c j 1 := by
      cases j; simp [sv]; /-> hj : n✝ + 1 ≤ nJ D;  h : r ∈ segment ℝ (p (n✝ + 1) 0) (p (n✝ + 1) 1)  ⊢ 0 < sv D c (n✝ + 1) 0 ∧ 0 < sv D c (n✝ + 1) 1 -/ exact ⟨v0 c hc _ hj, (v0 c hc _ hj).trans_le ((hv _ hj).1.trans (hv _ hj).2)⟩
    obtain ⟨l, A, e, k⟩ := us_dual (s := ls D j) (RR F).x h this.1 this.2 r0 |y|
    --> l : Sp → ℝ;  A : ℝ;  e : us (RR F).x r.1 r.2 (ls D j) |y| = A - dq (RR F).x (ls D j) l |y|
    --> k : ∀ (z : ℝ), A - dq (RR F).x (ls D j) l z ≤ max (us (RR F).x (p j 0).1 (p j 0).2 (ls D j) z) (us (RR F).x (p j 1).1 (p j 1).2 (ls D j) z)
    exact ⟨l, A + _, by unfold u; rw [← ev h, e, add_sub_right_comm], fun z => (add_sub_right_comm ..).trans_le (add_le_add (by simpa only [us_eq, sum_sp, p, RR] using k z) le_rfl)⟩
  have (j : ℕ) (hj : j ≤ nJ D) : ∃ r ∈ segment ℝ (p j 0) (p j 1), 0 < r.1 ∧ ∀ f : ℝ → ℝ, (∀ y, u j r y ≤ f y) → Reach (RR F).x (RR F).w (DD D) v j f := by
    induction' j with j ih
    --> hj : 0 ≤ nJ D
    --> ⊢ ∃ r ∈ segment ℝ (p 0 0) (p 0 1), 0 < r.1 ∧ ∀ (f : ℝ → ℝ), (∀ (y : ℝ), u 0 r y ≤ f y) → Reach (RR F).x (RR F).w (DD D) v 0 f
    · refine ⟨_, left_mem_segment .., one_pos, fun f h y => le_trans ?_ (h y)⟩
      --> f : ℝ → ℝ;  h : ∀ (y : ℝ), u 0 (p 0 0) y ≤ f y;  y : ℝ
      --> ⊢ us (RR F).x 1 (fun a => log ((RR F).w a) + (DD D).m / 2 * (RR F).x a ^ 2) (DD D).s0 y ≤ u 0 (p 0 0) y
      simp only [u, p, sv, sc, if_true, us_eq, DD, RR]; rw [sub_add]
      --> ⊢ 1 * log (∑ a, rexp ((log (Numerics.qw ↑a) + lz D 0 / 2 * qx ↑a ^ 2 - (y - qx ↑a) ^ 2 / (2 * ls0 D)) / 1)) - 1 / 2 * log (ls0 D) ≤ 1 * log (∑ x, rexp ((log (Numerics.qw ↑x) + lz D 0 / 2 * qx ↑x ^ 2 - (y - qx ↑x) ^ 2 / (2 * ls D 0)) / 1)) - (1 / 2 * log (ls D 0) - (log (ls D 0) - log (ls0 D)) / 2)
      exact sub_le_sub (by gcongr) (by linarith only)
    --> ih : j ≤ nJ D → ∃ r ∈ segment ℝ (p j 0) (p j 1), 0 < r.1 ∧ ∀ (f : ℝ → ℝ), (∀ (y : ℝ), u j r y ≤ f y) → Reach (RR F).x (RR F).w (DD D) v j f
    --> hj : j + 1 ≤ nJ D
    --> ⊢ ∃ r ∈ segment ℝ (p (j + 1) 0) (p (j + 1) 1), 0 < r.1 ∧ ∀ (f : ℝ → ℝ), (∀ (y : ℝ), u (j + 1) r y ≤ f y) → Reach (RR F).x (RR F).w (DD D) v (j + 1) f
    obtain ⟨r, hr, r0, ih⟩ := ih (by omega)
    --> r : ℝ × (Sp → ℝ);  hr : r ∈ segment ℝ (p j 0) (p j 1);  r0 : 0 < r.1
    --> ih : ∀ (f : ℝ → ℝ), (∀ (y : ℝ), u j r y ≤ f y) → Reach (RR F).x (RR F).w (DD D) v j f
    obtain ⟨a, b, a0, b0, ab, e⟩ := Icc_subset_segment (hv j hj)
    --> a b : ℝ;  a0 : 0 ≤ a;  b0 : 0 ≤ b;  ab : a + b = 1
    --> e : a • Numerics.cv D c j 0 + b • Numerics.cv D c j 1 = v j
    have hq : (v j, _) ∈ segment ℝ (p (j + 1) 0) (p (j + 1) 1) := ⟨a, b, a0, b0, ab, Prod.ext e rfl⟩
    --> hq : (v j, (a • p (j + 1) 0).2 + (b • p (j + 1) 1).2) ∈ segment ℝ (p (j + 1) 0) (p (j + 1) 1)
    have q0 := (v0 c hc j hj).trans_le (hv j hj).1
    --> q0 : 0 < v j
    obtain ⟨y0, h⟩ := ite0 (k c hc j (by omega))
    --> y0 : (fun i => (knot D j (64 * i / cn D c j) * ↑(cn D c j - 64 * i % cn D c j) + knot D j (64 * i / cn D c j + 1) * ↑(64 * i % cn D c j)) / ↑(cn D c j)) 0 ≤ 0
    rw [if_pos (Nat.lt_of_succ_le hj)] at h
    exact ⟨_, hq, q0, fun f hf => ⟨_, q0, ih _ fun y => ((env (by omega) hr r0).junction (m := cn D c j) (sp j (by omega)) hq q0
      (Y := fun i => (knot D j (64 * i / cn D c j) * (cn D c j - 64 * i % cn D c j : ℕ) + knot D j (64 * i / cn D c j + 1) * (64 * i % cn D c j : ℕ)) / cn D c j) y0
      (fun i hi => by have := h.1 i hi; simp only [sgap, sum_sp] at this; /-> f : ℝ → ℝ;  hf : ∀ (y : ℝ), u (j + 1) (v j, (a • p (j + 1) 0).2 + (b • p (j + 1) 1).2) y ≤ f y;  y : ℝ;  i : ℕ;  hi : i < cn D c j  ⊢ (long) -/ exact ⟨_, this⟩)
      (Fin.last _) (fun a => (F.Qua0 a a.2).2.2) (h.2 0 two_pos) (h.2 1 one_lt_two) y).trans_eq (ev hq ..), by simpa [u, DD] using hf⟩⟩
  obtain ⟨r, hr, r0, ih⟩ := this _ le_rfl
  --> r : ℝ × (Sp → ℝ);  hr : r ∈ segment ℝ (p (nJ D) 0) (p (nJ D) 1);  r0 : 0 < r.1
  --> ih : ∀ (f : ℝ → ℝ), (∀ (y : ℝ), u (nJ D) r y ≤ f y) → Reach (RR F).x (RR F).w (DD D) v (nJ D) f
  have h := k c hc (nJ D) (by omega)
  --> h : sbad D c (nJ D) = 0
  unfold sbad at h; extract_lets m y at h
  --> m : ℕ;  y : ℕ → ℝ
  --> h : (if y 0 ≤ 0 ∧ if nJ D < nJ D then (∀ i < m, 0 ≤ sgap D c (nJ D) (y i) (y (i + 1)) (u✝ i) (u✝ (i + 1))) ∧ ∀ e < 2, u✝ m ≤ sc D c (nJ D + 1) e (ip 0) - (y m - qx (ip 0)) ^ 2 / (2 * ls D (nJ D)) - sv D c (nJ D + 1) e / 2 * log (ls D (nJ D)) else 1 ≤ y m ∧ 0 ≤ room✝ m ∧ ∀ i < m, (1 / ls D (nJ D) + lz D 0) * (y (i + 1) - y i) ^ 2 / 8 ≤ min (room✝ i) (room✝ (i + 1)) then 0 else 1) = 0
  obtain ⟨y0, h⟩ := ite0 h
  --> y0 : y 0 ≤ 0
  --> h : if nJ D < nJ D then (∀ i < m, 0 ≤ sgap D c (nJ D) (y i) (y (i + 1)) (u✝ i) (u✝ (i + 1))) ∧ ∀ e < 2, u✝ m ≤ sc D c (nJ D + 1) e (ip 0) - (y m - qx (ip 0)) ^ 2 / (2 * ls D (nJ D)) - sv D c (nJ D + 1) e / 2 * log (ls D (nJ D)) else 1 ≤ y m ∧ 0 ≤ room✝ m ∧ ∀ i < m, (1 / ls D (nJ D) + lz D 0) * (y (i + 1) - y i) ^ 2 / 8 ≤ min (room✝ i) (room✝ (i + 1))
  rw [if_neg (lt_irrefl _)] at h
  --> h : 1 ≤ y m ∧ 0 ≤ room✝ m ∧ ∀ i < m, (1 / ls D (nJ D) + lz D 0) * (y (i + 1) - y i) ^ 2 / 8 ≤ min (room✝ i) (room✝ (i + 1))
  exact ih _ ((env le_rfl hr r0).final (Y := y) (sp _ le_rfl) (z0 0 n0) y0 (fun a => (le_of_abs_le ((RR F).x1 a)).trans h.1) h.2.1 h.2.2 (zero_le_one.trans h.1))
end

lemma sqr_dist (a b) : (sqr (Numerics.dist a b) : ℝ) = (a - b) ^ 2 := by
  rcases le_total a b with h | h <;> simp [sqr, Numerics.dist, h] <;> ring
lemma sum_Z (n : ℕ) {m : ℤ} (h : m = n) (f : ℤ → ℝ) : ∑ q ∈ Ico 0 m, f q = ∑ q ∈ range n, f q := by
  simp [h, Int.Ico_eq_finset_map]
lemma mu_eq (N t q : ℕ) : mu N t q = mu2 N t q / 2 := by simp [mu, mu2]; /-> ⊢ (if 2 * ↑N + 2 ≤ ↑q then 1 else 0) = if 2 * N + 2 ≤ q then 1 else 0 -/ norm_cast
lemma test_vec {N t p z c : ℕ} (G : ℕ → ℕ) (P Q : ℕ → Prop) [DecidablePred P] [DecidablePred Q]
    (hP : ∀ s, P s → [s, s + 1, s + N, s + N + 1, s + N + 2, s + 2 * N + 1, s + 2 * N + 2].Forall (G · = 4294967296))
    (hQ : ∀ q, Q q → q ≠ p ∧ G q = 4294967296 ∧ [1, N, N + 1, 2 * N, 2 * N + 1, 2 * N + 2].Forall fun d => G (q + d) = 4294967296 ∧ G (q - d) = 4294967296)
    (z0 : 0 < (z / 16 : ℝ)) (hG : ∀ q, live N t c q = 0 → G q = 4294967296) {lo : ℝ}
    (hl : lo = 2 * (G p / 1073741824 - 4) - ((∑ s ∈ range t, if P s then 0 else (2 * sqr (Numerics.dist (G (s + N) + G (s + N + 1)) (G s + G (s + 2 * N + 1))) +
      2 * sqr (Numerics.dist (G (s + N + 1) + G (s + N + 2)) (G (s + 1) + G (s + 2 * N + 2))) + sqr (Numerics.dist (G s + G (s + 2 * N + 2)) (G (s + 1) + G (s + 2 * N + 1)))) : ℕ) +
      z / 16 / 2 * (∑ q ∈ range (t + 2 * N + 2), mu2 N t q * sqr (Numerics.dist (G q) 4294967296) : ℕ)) / 1152921504606846976) :
    Gs N t (z / 16) p (2 ≤ c) (c % 2 = 1) ∈ Set.Icc lo (lo + 2 / (z / 16) * ((∑ q ∈ range (t + 2 * N + 2), if Q q then 0 else if live N t c q = 0 then 0 else
      sqr (sten N t q (z * mu2 N t q * G q) (z * mu2 N t q * 4294967296 + if q = p then 34359738368 else 0) (G q) (G (q + 1)) (G (q - 1)) (G (q + N)) (G (q - N))
        (G (q + (N + 1))) (G (q - (N + 1))) (G (q + 2 * N)) (G (q - 2 * N)) (G (q + (2 * N + 1))) (G (q - (2 * N + 1))) (G (q + (2 * N + 2))) (G (q - (2 * N + 2)))) : ℕ) / 1180591620717411303424)) := by
  simp only [List.Forall] at hP hQ
  --> hP : ∀ (s : ℕ), P s → G s = 4294967296 ∧ G (s + 1) = 4294967296 ∧ G (s + N) = 4294967296 ∧ G (s + N + 1) = 4294967296 ∧ G (s + N + 2) = 4294967296 ∧ G (s + 2 * N + 1) = 4294967296 ∧ G (s + 2 * N + 2) = 4294967296
  --> hQ : ∀ (q : ℕ), Q q → q ≠ p ∧ G q = 4294967296 ∧ (G (q + 1) = 4294967296 ∧ G (q - 1) = 4294967296) ∧ (G (q + N) = 4294967296 ∧ G (q - N) = 4294967296) ∧ (G (q + (N + 1)) = 4294967296 ∧ G (q - (N + 1)) = 4294967296) ∧ (G (q + 2 * N) = 4294967296 ∧ G (q - 2 * N) = 4294967296) ∧ (G (q + (2 * N + 1)) = 4294967296 ∧ G (q - (2 * N + 1)) = 4294967296) ∧ G (q + (2 * N + 2)) = 4294967296 ∧ G (q - (2 * N + 2)) = 4294967296
  rw [sum_congr (s₁ := range t) rfl fun s _ => ite_eq_right_iff.2 fun h => by simp [hP s h, sqr, Numerics.dist]] at hl
  --> hl : lo = 2 * (↑(G p) / 1073741824 - 4) - (↑(∑ s ∈ range t, (… + …)) + …) / 1152921504606846976
  rw [sum_congr rfl fun s _ => ite_eq_right_iff.2 fun h => by
    --> s : ℕ;  x✝ : s ∈ range (t + 2 * N + 2);  h : Q s
    --> ⊢ 0 = if live N t c s = 0 then 0 else sqr (sten N t s (z * mu2 N t s * G s) (z * mu2 N t s * 4294967296 + if s = p then 34359738368 else 0) (G s) (G (s + 1)) (G (s - 1)) (G (s + N)) (G (s - N)) (G (s + (N + 1))) (G (s - (N + 1))) (G (s + 2 * N)) (G (s - 2 * N)) (G (s + (2 * N + 1))) (G (s - (2 * N + 1))) (G (s + (2 * N + 2))) (G (s - (2 * N + 2))))
    simp only [hQ s h, if_false, add_zero]; generalize 4294967296 = g; /-> g : ℕ  ⊢ 0 = if live N t c s = 0 then 0 else sqr (sten N t s (z * mu2 N t s * g) (z * mu2 N t s * g) g g g g g g g g g g g g g) -/ simp [sten, sqr, Numerics.dist]]
  --> ⊢ … ∈ Set.Icc lo (lo + 2 / (↑z / 16) * (↑(∑ q ∈ range (t + 2 * N + 2), …) / 1180591620717411303424))
  clear hP hQ
  have lv (q : ℕ) : live N t c q = 0 ↔ ¬Ok N t (2 ≤ c) (c % 2 = 1) q := by simp [live]; /-> ⊢ q < t + 2 * N + 2 → q < t ∨ 2 * N + 2 ≤ q → c ≤ 1 ∨ 2 * N + 2 ≤ q → c % 2 = 1 ∧ t ≤ q ↔ ↑q < ↑t + 2 * ↑N + 2 → q < t ∨ 2 * ↑N + 2 ≤ ↑q → (2 ≤ c → 2 * ↑N + 2 ≤ ↑q) → c % 2 = 1 ∧ t ≤ q -/ omega
  obtain ⟨g, ad, e⟩ : ∃ g, Adm N t (2 ≤ c) (c % 2 = 1) g ∧ ∀ q : ℕ, G q = (g q + 4) * 1073741824 := by
    refine ⟨fun q => if 0 ≤ q then G q.toNat / 1073741824 - 4 else 0, fun q h => ite_eq_right_iff.2 fun k => ?_, by simp⟩
    --> q : ℤ;  h : ¬Ok N t (decide (2 ≤ c)) (decide (c % 2 = 1)) q;  k : 0 ≤ q
    --> ⊢ ↑(G q.toNat) / 1073741824 - 4 = 0
    lift q to ℕ using k; /-> q : ℕ;  h : ¬Ok N t (decide (2 ≤ c)) (decide (c % 2 = 1)) ↑q  ⊢ ↑(G (↑q).toNat) / 1073741824 - 4 = 0 -/ norm_num [hG q ((lv q).2 h)]
  obtain rfl : lo = Fv N t (z / 16) p g := by
    rw [hl, Fv, En, Ms, sum_Z t rfl, sum_Z (t + 2 * N + 2) (by simp), add_div, sub_sub, e]
    simp only [Nat.cast_sum, mul_sum, sum_div]
    congrm ?_ - (∑ s ∈ _, ?_ + ∑ q ∈ _, ?_) <;> push_cast [sqr_dist, e, mu_eq, Hx.hl, Pl, Kk] <;> ring_nf
  --> ⊢ … ∈ Set.Icc (Fv N t (↑z / 16) (↑p) g) (Fv N t (↑z / 16) (↑p) g + …)
  refine ⟨le_Gs z0 ad, Gs_le fun f h => (Fv_le z0 ad h).trans_eq ?_⟩
  --> f : ℤ → ℝ;  h : Adm N t (decide (2 ≤ c)) (decide (c % 2 = 1)) f
  --> ⊢ (Fv N t (↑z / 16) (↑p) g + 2 / (↑z / 16) * ∑ q ∈ Ico 0 (↑t + 2 * ↑N + 2), if Ok N t (decide (2 ≤ c)) (decide (c % 2 = 1)) q then ((if q = ↑p then 1 else 0) - Grad (↑N) (↑t) g q - ↑z / 16 * mu N t q * g q) ^ 2 else 0) = Fv N t (↑z / 16) (↑p) g + …
  rw [sum_Z (t + 2 * N + 2) (by simp), Nat.cast_sum, sum_div]
  congrm _ + _ * ∑ q ∈ _, ?_
  --> q : ℕ
  --> ⊢ (if Ok N t (decide (2 ≤ c)) (decide (c % 2 = 1)) ↑q then ((if ↑q = ↑p then 1 else 0) - Grad (↑N) (↑t) g ↑q - ↑z / 16 * mu N t ↑q * g ↑q) ^ 2 else 0) = ↑(if live N t c q = 0 then 0 else …) / 1180591620717411303424
  simp only [lv, ite_not]; split; swap; /-> h✝ : ¬Ok N t (decide (2 ≤ c)) (decide (c % 2 = 1)) ↑q  ⊢ 0 = ↑0 / 1180591620717411303424 -/ simp
  --> h✝ : Ok N t (decide (2 ≤ c)) (decide (c % 2 = 1)) ↑q  ⊢ … = ↑(sqr …) / 1180591620717411303424
  have o (d : ℕ) (a b s : ℤ) (f x) (h : b = t + a ∧ s = q - d + a) (k : d ≤ q → f s = x) : bl a b f s = Numerics.on t q d * x := by
    unfold bl Numerics.on; clear * - h k; push_cast; /-> ⊢ (if s ∈ Ico a b then f s else 0) = (if d ≤ q ∧ q < t + d then 1 else 0) * x -/ grind
  let H (d : ℕ) := g (q - d : ℕ)
  rw [sten, sqr_dist, Grad, Adj]
  rw [o N 0 _ (q - N) _ (g q + g (q + 1) - H N - g (q + (N + 1))), o (N + 1) 1 _ (q - N) _ (g q + g (q + 1) - H N - g (q + (N + 1))),
    o (N + 1) 0 _ (q - N - 1) _ (g q + H 1 - H (N + 1) - g (q + N)), o (N + 2) 1 _ (q - N - 1) _ (g q + H 1 - H (N + 1) - g (q + N)),
    o 0 0 _ q (Pl _ _) (Pl N g q), o 1 1 _ q _ (Pl N g q), o 0 0 _ q _ (Kk N g q),
    o (2 * N + 1) 0 _ _ (Pl _ _) (H N + H (N + 1) - g q - H (2 * N + 1)), o (2 * N + 2) 1 _ _ _ (H N + H (N + 1) - g q - H (2 * N + 1)),
    o (2 * N + 1) 0 _ _ _ (H (2 * N + 1) - g q - H (2 * N) + g (q + 1)), o 1 0 _ _ _ (H 1 - g q - g (q + 2 * N) + g (q + (2 * N + 1))),
    o (2 * N + 2) 0 _ _ _ (g q + H (2 * N + 2) - H 1 - H (2 * N + 1))]
  · by_cases k : q = p <;> simp only [H, Nat.cast_inj, k] <;> push_cast [e, mu_eq, Pl, Kk] <;> ring_nf
  --> ⊢ ↑t = ↑t + 0 ∧ ↑q - 2 * ↑N - 2 = ↑q - ↑(2 * N + 2) + 0
  all_goals clear * - H; first | omega | (intro h; simp (disch := omega) only [H, Pl, Kk, Nat.cast_sub] <;> push_cast <;> ring_nf)

include F
include hD in lemma site_ok {N s p x cl t : ℕ} {q : ℤ} (h : site D N s p x cl < 9)
    (k : ∀ z > 0, ∑ e : Bool × Bool, Gs N t z q e.1 e.2 ∈ Set.Icc (∑ e : Bool × Bool, Gs N s z p (e.1 || 2 ≤ x) (e.2 || x ≠ 0))
      (∑ e : Bool × Bool, Gs N s z p (e.1 && x < 2) (e.2 && x = 0))) : (RR F).SB N t (DD D) q (site D N s p x cl) := by
  intro g hg
  --> g : ℕ → ℝ;  hg : ∀ k < (DD D).n, g k = (∑ e, Gs N t ((DD D).z k) q e.1 e.2) / 4
  --> ⊢ Val (RR F).x (RR F).w (DD D) g (site D N s p x cl)
  revert h; unfold site; extract_lets L top _ far far1 far2 _ _ _ _ _ G lo hi lin
  --> L top : ℕ;  pol✝ far far1 far2 slot✝ : ℕ → ℕ;  seek✝ seek4✝ : ℕ → ℕ → ℕ → ℕ;  pos✝ : ℕ → ℕ
  --> comb✝ G : ℕ → ℕ → ℕ;  lo hi : ℕ → ℝ;  lin : ℕ → ℝ → ℝ
  --> ⊢ (if cl < nc D ∧ ∀ j < nJ D, lin j (-1) ≤ -Numerics.cv D cl j 0 ∧ lin j 1 ≤ Numerics.cv D cl j 1 then cB D cl + lin (nJ D) 1 else 9) < 9 → Val (RR F).x (RR F).w (DD D) g (if cl < nc D ∧ ∀ j < nJ D, lin j (-1) ≤ -Numerics.cv D cl j 0 ∧ lin j 1 ≤ Numerics.cv D cl j 1 then cB D cl + lin (nJ D) 1 else 9)
  split_ifs with h; swap; /-> h : ¬(cl < nc D ∧ ∀ j < nJ D, lin j (-1) ≤ -Numerics.cv D cl j 0 ∧ lin j 1 ≤ Numerics.cv D cl j 1)  ⊢ 9 < 9 → Val (RR F).x (RR F).w (DD D) g 9 -/ simp
  --> h : cl < nc D ∧ ∀ j < nJ D, lin j (-1) ≤ -Numerics.cv D cl j 0 ∧ lin j 1 ≤ Numerics.cv D cl j 1
  --> ⊢ cB D cl + lin (nJ D) 1 < 9 → Val (RR F).x (RR F).w (DD D) g (cB D cl + lin (nJ D) 1)
  have b (i) (hi' : i < nz D) : g i ∈ Set.Icc ((∑ c ∈ range 4, lo (4 * i + if x = 0 then c else if x = 1 then c / 2 * 2 + 1 else 3)) / 4)
      ((∑ c ∈ range 4, hi (4 * i + if x = 0 then c else if x = 1 then c / 2 * 2 else 0)) / 4) := by
    have z0 := (design F hD).z0 i hi'
    --> z0 : 0 < (DD D).z i
    have v (c) (hc : c < 4) : Gs N s (lz D i) p (2 ≤ c) (c % 2 = 1) ∈ Set.Icc (lo (4 * i + c)) (hi (4 * i + c)) := by
      generalize e : 4 * i + c = k
      --> k : ℕ;  e : 4 * i + c = k
      --> ⊢ Gs N s (lz D i) (↑p) (decide (2 ≤ c)) (decide (c % 2 = 1)) ∈ Set.Icc (lo k) (hi k)
      obtain ⟨rfl, rfl⟩ : i = k / 4 ∧ c = k % 4 := by omega
      --> ⊢ Gs N s (lz D (k / 4)) (↑p) (decide (2 ≤ k % 4)) (decide (k % 4 % 2 = 1)) ∈ Set.Icc (lo k) (hi k)
      exact test_vec (G k) (rad D (k / 4) < far1 ·) (fun q => rad D (k / 4) < far2 q ∧ q ≠ p) (by simp +contextual [far1, G]) (by simp +contextual [far2, min13, G]) z0 (fun q h => if_pos (.inr h)) rfl
    rw [hg i hi']
    --> ⊢ (∑ e, Gs N t ((DD D).z i) q e.1 e.2) / 4 ∈ …
    specialize k _ z0
    --> k : ∑ e, Gs N t ((DD D).z i) q e.1 e.2 ∈ Set.Icc (∑ e, Gs N s ((DD D).z i) (↑p) (e.1 || decide (2 ≤ x)) (e.2 || decide (x ≠ 0))) (∑ e, Gs N s ((DD D).z i) (↑p) (e.1 && decide (x < 2)) (e.2 && decide (x = 0)))
    clear_value lin hi lo
    rcases x with _ | _ | x <;> simp [sum_range_succ, Fintype.sum_prod_type, DD, Nat.forall_lt_succ_right, -Order.lt_two_iff, add_assoc] at k v ⊢ <;>
      constructor <;> linarith only [k, v]
  have l (j s) : s * rat (nz D) (lco D j) g ≤ lin j s := by
    rw [rat, mul_add, mul_sum]
    --> ⊢ s * lco D j (nz D) + ∑ i ∈ range (nz D), s * (lco D j i * g i) ≤ lin j s
    exact add_le_add le_rfl (sum_le_sum fun i h => mul_assoc s .. ▸ aff _ _ (b i (mem_range.1 h)).1 (b i (mem_range.1 h)).2 (le_max_left ..) (le_max_right ..))
  clear_value lin
  refine fun _ => ⟨_, klass F hD h.1 fun j hj => ⟨?_, ?_⟩, add_le_add le_rfl (by simpa [DD] using l (nJ D) 1)⟩ <;>
    dsimp only [DD] <;> linarith only [l j 1, l j (-1), h.2 j hj]

lemma job_ok {j t} (hj : j < ip 11) (h : job j 1 ≤ t ∧ (job j 3 = 0 → t = job j 1)) : (RR F).Op (job j 0) t
    ((∑ q ∈ range (t + 2 * job j 0 + 2), mu2 (job j 0) t q * sb j (min (min q (t + 2 * job j 0 + 1 - q)) (job j 2))) / 2) := by
  obtain ⟨hD, m, x, k⟩ := F.Nor0 j hj
  --> hD : job j 4 < nD;  m : job j 2 = (job j 1 + 2 * job j 0 + 1) / 2
  --> x : job j 3 = 0 ∨ 2 * job j 0 + 2 ≤ job j 1;  k : ∀ p < job j 2 + 1, sb j p < 9
  have one (p : ℕ) (o : Ok (job j 0) t false false p) (hp : 2 * p ≤ t + 2 * job j 0 + 1) : (RR F).SB (job j 0) t (DD (job j 4)) p (sb j (min p (job j 2))) := by
    specialize k (min p (job j 2)) (by omega)
    --> k : sb j (min p (job j 2)) < 9
    rw [sb, if_pos (by omega)] at k ⊢
    --> k : site (job j 4) (job j 0) (job j 1) (min p (job j 2)) (if job j 3 = 0 then 0 else if min p (job j 2) < job j 2 then 1 else 2) (jcl j (min p (job j 2))) < 9
    --> ⊢ Rule.SB (job j 0) t (RR F) (DD (job j 4)) (↑p) (site (job j 4) (job j 0) (job j 1) (min p (job j 2)) (if job j 3 = 0 then 0 else if min p (job j 2) < job j 2 then 1 else 2) (jcl j (min p (job j 2))))
    refine site_ok F hD k fun z z0 => (fun h : ∀ e, _ ∧ _ => ⟨sum_le_sum fun e _ => (h e).1, sum_le_sum fun e _ => (h e).2⟩) fun e => ?_
    --> z : ℝ;  z0 : z > 0;  e : Bool × Bool  ⊢ (long)
    split_ifs with a b
    --> a : job j 3 = 0
    --> ⊢ Gs (job j 0) (job j 1) z (↑(min p (job j 2))) (e.1 || decide (2 ≤ 0)) (e.2 || decide (0 ≠ 0)) ≤ Gs (job j 0) t z (↑p) e.1 e.2 ∧ Gs (job j 0) t z (↑p) e.1 e.2 ≤ Gs (job j 0) (job j 1) z (↑(min p (job j 2))) (e.1 && decide (0 < 2)) (e.2 && decide (0 = 0))
    · rw [min_eq_left (by omega)]; /-> ⊢ Gs (job j 0) (job j 1) z (↑p) (e.1 || decide (2 ≤ 0)) (e.2 || decide (0 ≠ 0)) ≤ Gs (job j 0) t z (↑p) e.1 e.2 ∧ Gs (job j 0) t z (↑p) e.1 e.2 ≤ Gs (job j 0) (job j 1) z (↑p) (e.1 && decide (0 < 2)) (e.2 && decide (0 = 0)) -/ simp [h.2 a]
    --> a : ¬job j 3 = 0;  b : min p (job j 2) < job j 2
    --> ⊢ Gs (job j 0) (job j 1) z (↑(min p (job j 2))) (e.1 || decide (2 ≤ 1)) (e.2 || decide (1 ≠ 0)) ≤ Gs (job j 0) t z (↑p) e.1 e.2 ∧ Gs (job j 0) t z (↑p) e.1 e.2 ≤ Gs (job j 0) (job j 1) z (↑(min p (job j 2))) (e.1 && decide (1 < 2)) (e.2 && decide False)
    · simpa [show p ≤ job j 2 by omega] using Gs_ext z0 (by omega)
    --> a : ¬job j 3 = 0;  b : ¬min p (job j 2) < job j 2
    --> ⊢ Gs (job j 0) (job j 1) z (↑(min p (job j 2))) (e.1 || decide (2 ≤ 2)) (e.2 || decide (2 ≠ 0)) ≤ Gs (job j 0) t z (↑p) e.1 e.2 ∧ Gs (job j 0) t z (↑p) e.1 e.2 ≤ Gs (job j 0) (job j 1) z (↑(min p (job j 2))) (e.1 && decide (2 < 2)) (e.2 && decide False)
    · simpa [show job j 2 ≤ p by omega] using Gs_mid z0 (by omega)
  refine (op_of (design F hD) (b := fun q => sb j (min (min q.toNat (t + 2 * job j 0 + 1 - q.toNat)) (job j 2))) fun p o g hg => ?_).mono ?_
  --> p : ℤ;  o : Ok (job j 0) t false false p;  g : ℕ → ℝ
  --> hg : ∀ k < (DD (job j 4)).n, g k = (∑ e, Gs (job j 0) t ((DD (job j 4)).z k) p e.1 e.2) / 4
  --> ⊢ Val (RR F).x (RR F).w (DD (job j 4)) g (sb j (min (min p.toNat (t + 2 * job j 0 + 1 - p.toNat)) (job j 2)))
  · refine one _ (by simp only [Ok, Bool.false_eq_true, false_imp_iff, and_true] at o ⊢; omega) (by omega) g fun k hk => ?_
    --> k : ℕ;  hk : k < (DD (job j 4)).n
    --> ⊢ g k = (∑ e, Gs (job j 0) t ((DD (job j 4)).z k) (↑(min p.toNat (t + 2 * job j 0 + 1 - p.toNat))) e.1 e.2) / 4
    obtain e | e := min_choice p.toNat (t + 2 * job j 0 + 1 - p.toNat) <;> rw [hg k hk, e]
    --> e : min p.toNat (t + 2 * job j 0 + 1 - p.toNat) = p.toNat
    --> ⊢ (∑ e, Gs (job j 0) t ((DD (job j 4)).z k) p e.1 e.2) / 4 = (∑ e, Gs (job j 0) t ((DD (job j 4)).z k) (↑p.toNat) e.1 e.2) / 4
    · simp [o.1]
    --> e : min p.toNat (t + 2 * job j 0 + 1 - p.toNat) = t + 2 * job j 0 + 1 - p.toNat
    --> ⊢ (∑ e, Gs (job j 0) t ((DD (job j 4)).z k) p e.1 e.2) / 4 = (∑ e, Gs (job j 0) t ((DD (job j 4)).z k) (↑(t + 2 * job j 0 + 1 - p.toNat)) e.1 e.2) / 4
    congr 1; /-> ⊢ ∑ e, … = ∑ e, … -/ exact Fintype.sum_equiv (.prodComm ..) _ _ fun e => Gs_rev ((design F hD).z0 k hk) (by omega)
  --> ⊢ ∑ q ∈ Ico 0 (↑t + 2 * ↑(job j 0) + 2), mu (job j 0) t q * sb j (min (min q.toNat (t + 2 * job j 0 + 1 - q.toNat)) (job j 2)) ≤ … / 2
  · rw [sum_Z (t + 2 * job j 0 + 2) (by simp)]; /-> ⊢ ∑ q ∈ range (t + 2 * job j 0 + 2), mu (job j 0) t ↑q * sb j (min (min (↑q).toNat (t + 2 * job j 0 + 1 - (↑q).toNat)) (job j 2)) ≤ … -/ simp [sum_div, mu_eq, div_mul_eq_mul_div]

theorem norms (w) (hw : w < 2) (t) (ht : t < nT) : (RR F).Op (wN w) t (nt w t) := by
  induction' t using Nat.strong_induction_on with t ih
  --> ih : ∀ m < t, m < nT → (RR F).Op (wN w) m (nt w m)
  rw [nt]; split_ifs with t0; rw [t0]; /-> t0 : t = 0  ⊢ (RR F).Op (wN w) 0 0 -/ exact .zero
  --> t0 : ¬t = 0  ⊢ (RR F).Op (wN w) t (jb w t + nt w (t - 1 - (plen w t - 1)))
  obtain ⟨a, b, c, d⟩ := (F.Nor1 w hw t ht).resolve_left t0
  --> a : pick w t < ip 11;  b : job (pick w t) 0 = wN w;  c : 0 < job (pick w t) 1
  --> d : job (pick w t) 1 ≤ t
  have := job_ok F (t := plen w t) a (by unfold plen; /-> ⊢ (job (pick w t) 1 ≤ if job (pick w t) 3 = 0 then job (pick w t) 1 else t) ∧ (job (pick w t) 3 = 0 → (if job (pick w t) 3 = 0 then job (pick w t) 1 else t) = job (pick w t) 1) -/ split <;> omega)
  --> this : (RR F).Op (job (pick w t) 0) (plen w t) ((∑ q ∈ range (plen w t + 2 * job (pick w t) 0 + 2), ↑(mu2 (job (pick w t) 0) (plen w t) q) * sb (pick w t) (min (min q (plen w t + 2 * job (pick w t) 0 + 1 - q)) (job (pick w t) 2))) / 2)
  nth_rw 1 [b] at this
  --> this : (RR F).Op (wN w) (plen w t) …
  nth_rw 1 [show t = plen w t + (t - 1 - (plen w t - 1)) by unfold plen; /-> ⊢ t = (if job (pick w t) 3 = 0 then job (pick w t) 1 else t) + (t - 1 - ((if job (pick w t) 3 = 0 then job (pick w t) 1 else t) - 1)) -/ split <;> omega]
  --> ⊢ (RR F).Op (wN w) (plen w t + (t - 1 - (plen w t - 1))) (jb w t + nt w (t - 1 - (plen w t - 1)))
  exact .add (this.mono (by rw [b, jb])) (ih _ (by omega) (by omega))

theorem bounds (tri : ∀ w < 2, (RR F).Trial (wN w) (ta w) (tb w) (tr w) (td w)) : |value - f0| ≤ err := by
  choose l U e up using eigen F
  --> l : ℕ → ℝ;  U : ℕ → Fn Sp;  e : ∀ (w : ℕ), (RR F).Eig (wN w) (l w) (U w)
  --> up : ∀ w < 2, ∀ (t : ℕ), 4 * wN w + 4 ≤ t → (RR F).Up (wN w) (l w) (U w) t (Dh w t / 2 + 4 * ↑t * eq)
  have st {w s L P} (hw : w < 2) (h : ebad w s L P (eK w s L P) = 0) (hL : log (l w) ≤ L) (hP : l w ^ et s 0 * (RR F).nr (wN w) (U w) ^ 2 ≤ P) :=
    have h := ite0 h
    ((e w).step (n := nt w) (D := Dt w) (k := et s 1) (K := eK w s L P) (tri w hw) (fun j k => norms F w hw j (k.trans h.2.1)) (fun j => ⟨_, _, dmix F w hw _ (by omega), up w hw _ (by omega), le_rfl⟩) hL hP
      ⟨h.2.2.2.1, le_rfl, h.2.2.2.2.1⟩).imp_left fun k (p : s ≠ 1) => Rule.log_near (k (h.2.2.2.2.2.resolve_left p)) h.2.2.1
  --> st : ∀ {w s : ℕ} {L P : ℝ}, w < 2 → ebad w s L P (eK w s L P) = 0 → log (l w) ≤ L → l w ^ et s 0 * ((RR F).nr (wN w)) (U w) ^ 2 ≤ P → (s ≠ 1 → |log (l w)| ≤ eta w (eK w s L P) / (1 - eta w (eK w s L P))) ∧ (l w ^ et s 0 * ((RR F).nr (wN w)) (U w)) ^ 2 ≤ (ta w + eK w s L P) ^ 2 / (tb w - eK w s L P * eK w s L P)
  have pr {w s L P K} (hw : w < 2) (h : ebad w s L P K = 0) := And.intro (norms F w hw _ (ite0 h).2.1) (dmix F w hw _ (ite0 h).1)
  --> pr : ∀ {w s : ℕ} {L P K : ℝ}, w < 2 → ebad w s L P K = 0 → (RR F).Op (wN w) (et s 0) (nt w (et s 0)) ∧ (RR F).DMix (wN w) (et s 0) (Dl w (et s 0))
  obtain ⟨n, h0, h1, h2⟩ := F.Fro0
  --> n : 4 * wN 0 + 4 ≤ 6999 ∧ 6999 < nT;  h0 : ebad 0 0 eL0 eP0 eK0 = 0;  h1 : ebad 1 1 eL1 eP1 eK1 = 0
  --> h2 : ebad 1 2 eL1 eP2 eK2 = 0
  have p0 := pr two_pos h0
  --> p0 : (RR F).Op (wN 0) (et 0 0) (nt 0 (et 0 0)) ∧ (RR F).DMix (wN 0) (et 0 0) (Dl 0 (et 0 0))
  have p1 := pr one_lt_two h1
  --> p1 : (RR F).Op (wN 1) (et 1 0) (nt 1 (et 1 0)) ∧ (RR F).DMix (wN 1) (et 1 0) (Dl 1 (et 1 0))
  have a : |log (l 0)| ≤ eta 0 eK0 / (1 - eta 0 eK0) := (st two_pos h0 ((e 0).first (norms F 0 two_pos _ n.2) (dmix F 0 two_pos _ n.1)) ((e 0).proj p0.2 p0.1).2).1 (by simp)
  have f (w hw) := abs_le.1 (fsize F w hw (e w))
  --> f : ∀ w < 2, -fse w ≤ value - (f0 + log (l w)) ∧ value - (f0 + log (l w)) ≤ fse w
  obtain ⟨L, L'⟩ : log (l 1) ≤ eL1 ∧ -log (l 1) ≤ eL1 := by unfold eL1; /-> ⊢ log (l 1) ≤ eta 0 eK0 / (1 - eta 0 eK0) + fse 0 + fse 1 ∧ -log (l 1) ≤ eta 0 eK0 / (1 - eta 0 eK0) + fse 0 + fse 1 -/ constructor <;> linarith only [abs_le.1 a, f 0 two_pos, f 1 one_lt_two]
  have c : |log (l 1)| ≤ eta 1 eK2 / (1 - eta 1 eK2) := (st one_lt_two h2 L (by
    --> ⊢ l 1 ^ et 2 0 * ((RR F).nr (wN 1)) (U 1) ^ 2 ≤ eP2
    grw [eP2, eK1, ← (st one_lt_two h1 L ((e 1).proj p1.2 p1.1).2).2, mul_pow, ← mul_assoc, ← exp_log (e 1).l0]; gcongr
    --> ⊢ rexp (log (l 1)) ^ et 2 0 ≤ rexp ((↑(et 2 0) + 2 * ↑(et 1 0)) * eL1) * (rexp (log (l 1)) ^ et 1 0) ^ 2
    simp [← exp_nat_mul, ← exp_add]; linear_combination (et 2 0 : ℝ) * L + 2 * (et 1 0 : ℝ) * L')).1 (by simp)
  rw [abs_le, err]; /-> ⊢ -(eta 1 eK2 / (1 - eta 1 eK2) + fse 1) ≤ value - f0 ∧ value - f0 ≤ eta 1 eK2 / (1 - eta 1 eK2) + fse 1 -/ constructor <;> linarith only [abs_le.1 c, f 1 one_lt_two]

end Ct
end
end

section -- A.Main



/-! The trial vector, and the result. -/
noncomputable section
set_option maxHeartbeats 400000
open Real Finset Numerics Mp Matrix Kronecker
namespace Fx
lemma act_eq {σ} [Fintype σ] {U : Mat σ} {X : σ → Mat Bd} (e : σ ≃ σ) (h : ∀ p q, U (e p) (e q) = U p q) : act U X ∘ e = act U (X ∘ e) :=
  funext fun _ => (e.sum_comp _).symm.trans (by simp [h, act])
lemma ob_mul {σ τ} [Fintype σ] [Fintype τ] {X : σ → Mat Bd} {Y : τ → Mat Bd} {a b d} {c : ℝ} (h : OB X a (c • b)) (g : OB Y b d) : OB (X ⊠ Y) a (c • d) := h.mul (g.smul c)
variable (F : Facts)
include F
lemma NN_ob {X : Q4 S → Mat Bd} {a b} (h : OB X a b) : OB (NN X) a b := fun v => by
  --> ⊢ ∑ s, ∑ i, (a i * ∑ j, NN X s i j * v j) ^ 2 ≤ ∑ j, (b j * v j) ^ 2
  grw [← h v, sum_comm, sum_comm (γ := Q4 S)]; gcongr 1 with i
  --> i : Bd;  a✝ : i ∈ univ
  --> ⊢ ∑ x, (a i * ∑ j, NN X x i j * v j) ^ 2 ≤ ∑ x, (a i * ∑ j, X x i j * v j) ^ 2
  let f : Mat Bd →ₗ[ℝ] ℝ := a i • ∑ j, v j • entryLinearMap ℝ ℝ i j
  simp only [show ∀ x : Mat Bd, a i * ∑ j, x i j * v j = f x by simp [f, mul_comm], NN_map, ← L2_sq]; gcongr
  --> ⊢ L2 (NN fun x => f (X x)) ≤ L2 fun s => f (X s)
  have (e : Q4 S ≃ Q4 S) (x) : L2 (x ∘ e) = L2 x := by rw [L2_eq x, ← e.sum_comp, L2_eq]; /-> ⊢ √(∑ s, (x ∘ ⇑e) s ^ 2) = √(∑ i, x (e i) ^ 2) -/ rfl
  rw [NN, this]; iterate 8 grw [stg_le F]
  --> ⊢ L2 ((fun x => f (X x)) ∘ ⇑pm1) ≤ L2 fun s => f (X s)
  rw [this]
variable (R : Hx.Rule S) (hR : ∀ a, R.x a = qx a ∧ R.w a = qw a)
include hR
lemma state (k) : ∃ u : (Q4 S → Mat Bd) → Hx.Fn S, R.nr (k + 2) (R.T (k + 2) (u (MM ⊠ GG)) - u (MM ⊠ GG) - u Res) ≤ tK * R.nr (k + 2) (u (MM ⊠ GG)) ∧ ∀ X,
    R.nr (k + 2) (u X) ^ 2 ≤ str (tf MM MM ^ k * tf (X ⊠ MM) (X ⊠ MM)) ∧ R.BB (k + 2) (u (MM ⊠ GG)) (u X) = str (tf MM (mir MM) ^ k * tf (X ⊠ MM) (Y6 MM (NN (GG ⊠ MM)))) := by
  have o {σ τ : Type} [Fintype σ] [Fintype τ] [DecidableEq σ] [DecidableEq τ] {U : Mat σ} {V : Mat τ} (h : Uᵀ * U = 1) (g : Vᵀ * V = 1) : (U ⊗ₖ V)ᵀ * U ⊗ₖ V = 1 := by
    rw [← kroneckerMap_transpose, ← mul_kronecker_mul, h, g, one_kronecker_one]
  have n := NN_eq R hR (GG ⊠ MM); have u := UM_ok'
  --> n : NN (GG ⊠ MM) = act (kroneckerMap (fun x1 x2 => x1 * x2) (kroneckerMap (fun x1 x2 => x1 * x2) (UM 20) (UM 20)) (kroneckerMap (fun x1 x2 => x1 * x2) 1 (UM 20)))ᵀ (Sop R (fun x1 x2 x3 => ee ↑x1 ↑x2 ↑x3) (act (kroneckerMap (fun x1 x2 => x1 * x2) (kroneckerMap (fun x1 x2 => x1 * x2) 1 (UM 20)) (kroneckerMap (fun x1 x2 => x1 * x2) (UM 20) (UM 20))) (GG ⊠ MM)))
  --> u : (UM 20)ᵀ * UM 20 = 1
  rw [Res]; generalize UM 20 = U, NN (GG ⊠ MM) = N at n u ⊢
  --> U : Mat S;  N : Q4 S → Matrix Bd Bd ℝ
  --> n : N = act (kroneckerMap (fun x1 x2 => x1 * x2) (kroneckerMap (fun x1 x2 => x1 * x2) U U) (kroneckerMap (fun x1 x2 => x1 * x2) 1 U))ᵀ (Sop R (fun x1 x2 x3 => ee ↑x1 ↑x2 ↑x3) (act (kroneckerMap (fun x1 x2 => x1 * x2) (kroneckerMap (fun x1 x2 => x1 * x2) 1 U) (kroneckerMap (fun x1 x2 => x1 * x2) U U)) (GG ⊠ MM)))
  --> u : Uᵀ * U = 1
  --> ⊢ ∃ u, (R.nr (k + 2)) (… - u (Kop KK N - MM ⊠ GG)) ≤ tK * (R.nr (k + 2)) (u (MM ⊠ GG)) ∧ ∀ (X : Q4 S → Mat Bd), … ∧ (R.BB (k + 2) (u (MM ⊠ GG))) (u X) = str (tf MM (mir MM) ^ k * tf (X ⊠ MM) (Y6 MM N))
  have v := o (o u u) (o (U := (1 : Mat S)) (by simp) u)
  --> v : (kroneckerMap (fun x1 x2 => x1 * x2) (kroneckerMap (fun x1 x2 => x1 * x2) U U) (kroneckerMap (fun x1 x2 => x1 * x2) 1 U))ᵀ * kroneckerMap (fun x1 x2 => x1 * x2) (kroneckerMap (fun x1 x2 => x1 * x2) U U) (kroneckerMap (fun x1 x2 => x1 * x2) 1 U) = 1
  replace n : act (U ⊗ₖ U ⊗ₖ ((1 : Mat S) ⊗ₖ U)) N = Sop R (ee · · ·) (act ((1 : Mat S) ⊗ₖ U) GG ⊠ act (U ⊗ₖ U) MM) := by
    rw [n, act_mul, mul_eq_one_comm.1 v, act_mu]; ext1; rw [act]; /-> x✝ : (S × S) × S × S  ⊢ ∑ s, 1 x✝ s • Sop R (fun x1 x2 x3 => ee ↑x1 ↑x2 ↑x3) (act (kroneckerMap (fun x1 x2 => x1 * x2) … …) (GG ⊠ MM)) s = Sop R (fun x1 x2 x3 => ee ↑x1 ↑x2 ↑x3) (act (kroneckerMap (fun x1 x2 => x1 * x2) (kroneckerMap (fun x1 x2 => x1 * x2) 1 U) (kroneckerMap (fun x1 x2 => x1 * x2) U U)) (GG ⊠ MM)) x✝ -/ simp [Matrix.one_apply]
  refine ⟨fun X => Phi R (ee · · ·) (act (U ⊗ₖ U) MM) k (act (U ⊗ₖ U ⊗ₖ ((1 : Mat S) ⊗ₖ U)) X), ?_, fun X => ⟨?_, ?_⟩⟩ <;> beta_reduce
  · rw [← act_mu, tK, sum_range]; simp only [← (hR _).2]
    refine le_of_eq_of_le ?_ (Phi_T R _ KK _ _ k fun a c b d => by simpa only [hR, Ke, sum_range, KK, of_apply] using F.Ope0 a a.2 c c.2 b b.2 d d.2)
    rw [← n, show act _ (_ - _) = Kop KK (act (U ⊗ₖ U ⊗ₖ ((1 : Mat S) ⊗ₖ U)) N) - act (U ⊗ₖ U ⊗ₖ ((1 : Mat S) ⊗ₖ U)) (MM ⊠ GG) from ?_, Phi_sub, act_mu, sub_sub_sub_cancel_right]
    ext1; simp [act, smul_sub, Kop, Fintype.sum_prod_type, Matrix.one_apply, smul_sum]
    --> x✝ : Q4 S
    --> ⊢ ∑ x, ∑ x_1, ∑ x_2, ∑ x_3, (U x✝.1.1 x * U x✝.1.2 x_1 * U x✝.2.2 x_2) • KK x✝.2.1 x_3 • N ((x, x_1), x_3, x_2) = ∑ x, ∑ x_1, ∑ x_2, ∑ x_3, KK x✝.2.1 x • (U x✝.1.1 x_1 * U x✝.1.2 x_2 * U x✝.2.2 x_3) • N ((x_1, x_2), x, x_3)
    rw [eq_comm, ← sum_comm_cycle]; congr! 2; rw [sum_comm]; congr! 2; /-> x✝³ : S;  a✝³ : x✝³ ∈ univ;  x✝² : S;  a✝² : x✝² ∈ univ;  x✝¹ : S;  a✝¹ : x✝¹ ∈ univ;  x✝ : S;  a✝ : x✝ ∈ univ  ⊢ KK x✝⁴.2.1 x✝ • (U x✝⁴.1.1 x✝³ * U x✝⁴.1.2 x✝² * U x✝⁴.2.2 x✝¹) • N ((x✝³, x✝²), x✝, x✝¹) = (U x✝⁴.1.1 x✝³ * U x✝⁴.1.2 x✝² * U x✝⁴.2.2 x✝¹) • KK x✝⁴.2.1 x✝ • N ((x✝³, x✝²), x✝, x✝¹) -/ module
  --> X : Q4 S → Mat Bd
  --> ⊢ (R.nr (k + 2)) (Phi R (fun x1 x2 x3 => ee ↑x1 ↑x2 ↑x3) (act (kroneckerMap (fun x1 x2 => x1 * x2) U U) MM) k (act (kroneckerMap (fun x1 x2 => x1 * x2) (kroneckerMap (fun x1 x2 => x1 * x2) U U) (kroneckerMap (fun x1 x2 => x1 * x2) 1 U)) X)) ^ 2 ≤ …
  · grw [Phi_nr R _ _ k fun a d g z => by simpa only [phi, pw1, P1, sw, hR, mul_assoc] using Con.psd (F.Ope1 a a.2 d d.2 g g.2) z, act_mu, tf_act (o u u), tf_act (o v (o u u))]
  --> X : Q4 S → Mat Bd  ⊢ (long)
  rw [← act_mu, Phi_BB, ← n, Y6_eq, act_mu, act_mu, act_tp, act_eq e6 (by intros; simp only [e6, Equiv.coe_fn_mk, kroneckerMap_apply, Prod.swap]; ring), tf_act (o v (o u u)), ← Y6_eq,
    show mir (act _ _) = tp (act (U ⊗ₖ U) MM) ∘ Equiv.prodComm S S from rfl, act_tp, act_eq _ fun _ _ => mul_comm .., tf_act (o u u)]; /-> ⊢ str (tf MM (tp MM ∘ ⇑(Equiv.prodComm S S)) ^ k * tf (X ⊠ MM) (Y6 MM N)) = … -/ rfl
theorem trial (w) (hw : w < 2) : R.Trial (wN w) (ta w) (tb w) (tr w) (td w) := by
  obtain ⟨n5, N, t, b0⟩ := F.Tri0 w hw
  --> n5 : 5 ≤ nS;  N : 2 * nS + 3 ≤ wN w;  t : ∀ j < nS + 1, (↑(tk w j) + 1) * loss < 1 ∧ 0 < tG w j (-1)
  --> b0 : 0 < tb w
  obtain ⟨u, T, s⟩ := state F R hR (wN w - 2)
  --> u : (Q4 S → Mat Bd) → Hx.Fn S
  --> T : (R.nr (wN w - 2 + 2)) ((R.T (wN w - 2 + 2)) (u (MM ⊠ GG)) - u (MM ⊠ GG) - u Res) ≤ tK * (R.nr (wN w - 2 + 2)) (u (MM ⊠ GG))
  --> s : ∀ (X : Q4 S → Mat Bd), (R.nr (wN w - 2 + 2)) (u X) ^ 2 ≤ str (tf MM MM ^ (wN w - 2) * tf (X ⊠ MM) (X ⊠ MM)) ∧ (R.BB (wN w - 2 + 2) (u (MM ⊠ GG))) (u X) = str (tf MM (mir MM) ^ (wN w - 2) * tf (X ⊠ MM) (Y6 MM (NN (GG ⊠ MM))))
  rw [Nat.sub_add_cancel (by omega)] at T s
  --> T : (R.nr (wN w)) ((R.T (wN w)) (u (MM ⊠ GG)) - u (MM ⊠ GG) - u Res) ≤ tK * (R.nr (wN w)) (u (MM ⊠ GG))
  --> s : ∀ (X : Q4 S → Mat Bd), (R.nr (wN w)) (u X) ^ 2 ≤ … ∧ (R.BB (wN w) (u (MM ⊠ GG))) (u X) = …
  have n (j) (h : j ≤ nS) : wN w - 2 = tk w j + 2 * j + 1 := by unfold tk; /-> ⊢ wN w - 2 = wN w - 3 - 2 * j + 2 * j + 1 -/ omega
  have C := cell F; have c5 := (ccp F 5).le; have c6 := (ccp F 6).le; have m4 := (mr0 F 4).le; have l0 := (mr0 F 5).le
  --> C : Cell MM (W 0) (fun x1 x2 => da x1 ↑x2) nS hs;  c5 : 0 ≤ cc 5;  c6 : 0 ≤ cc 6;  m4 : 0 ≤ mr 4
  --> l0 : 0 ≤ mr 5
  have g6 : OB GG (W 0) (cc 6 • W 0) := (iso1 F 4).mul (iso F 6)
  have g5 : OB (tp GG) (W 0) (cc 5 • W 0) := .mulT (TT_tp 4 ▸ iso F 5) (TT_tp 6 ▸ iso1 F 7)
  have x6 := ob_mul (C.l.mul g6) C.l
  --> x6 : OB (MM ⊠ GG ⊠ MM) (W 0) (cc 6 • W 0)
  have f {X : Q4 S × S × S → Mat Bd} (h : OB X (W 0) (cc 6 • W 0)) (g : OB (tp X) (W 0) (cc 5 • W 0)) (j) : wn (ι := Bd) (da j ·) (da j ·) X ≤ tF j := by
    grw [h.mid (l := dr j 0) (n := dr j 1) (W1 F 0) g c6 c5 fun _ => ?_, C.z]; /-> ⊢ √(dr j 0 ^ 4 * (↑(Fintype.card Bd) * cc 6 * cc 5) + (dr j 0 * dr j 1) ^ 2 * (cc 6 ^ 2 + cc 5 ^ 2) * ∑ i, W 0 i ^ 2 + dr j 1 ^ 4 * (cc 6 * 1) ^ 2) ≤ tF j -/ simp [tF, sum_range, W]
    --> x✝ : Bd  ⊢ da j ↑x✝ ^ 2 = dr j 0 ^ 2 + (dr j 1 * W 0 x✝) ^ 2
    unfold da; split_ifs with q; simp [q, F.Gra8.1, F.Gra8.2.1]; /-> q : ¬j = 0  ⊢ √(dr j 0 ^ 2 + (dr j 1 * ww 0 ↑x✝) ^ 2) ^ 2 = dr j 0 ^ 2 + (dr j 1 * W 0 x✝) ^ 2 -/ exact sq_sqrt (by positivity)
  have x := f x6 (((C.r.smul _).mulT g5).mulT C.r)
  --> x : ∀ (j : ℕ), (wn (fun x => da j ↑x) fun x => da j ↑x) (MM ⊠ GG ⊠ MM) ≤ tF j
  obtain ⟨Z, Y, z1, z2, z⟩ := overlap F
  --> Z : (S × S) × S × S → Mat Bd;  Y : Mat Bd;  z1 : |B4 (MM ⊠ GG) (OO 0) Z Y - psum 1| ≤ 1000 * psum 3
  --> z2 : |B4 Res (OO 0) Z Y - psum 2| ≤ psum 3
  --> z : ∀ (X : Q4 S → Mat Bd) (x : ℝ), (wn (W 0) (W 1)) (X ⊠ TT 0) ≤ x → |B4 (X ⊠ MM) (OO 0) (Y6 MM (NN (GG ⊠ MM))) (OO 1) - B4 X (OO 0) Z Y| ≤ x * tW
  have y6 := NN_ob F (ob_mul g6 C.l)
  --> y6 : OB (NN (GG ⊠ MM)) (W 0) (cc 6 • W 0)
  have y5 := NN_ob F (g5.mulT C.r)
  --> y5 : OB (NN (tp (GG ⊠ MM))) (W 0) (cc 5 • W 0)
  rw [← show tp (NN (GG ⊠ MM)) = NN (tp (GG ⊠ MM)) from funext (NN_map (GG ⊠ MM) (transposeLinearEquiv Bd Bd ℝ ℝ).1)] at y5
  --> y5 : OB (tp (NN (GG ⊠ MM))) (W 0) (cc 5 • W 0)
  generalize NN (GG ⊠ MM) = Q at s z y5 y6
  --> Q : Q4 S → Matrix Bd Bd ℝ
  --> s : ∀ (X : Q4 S → Mat Bd), … ∧ (R.BB (wN w) (u (MM ⊠ GG))) (u X) = str (tf MM (mir MM) ^ (wN w - 2) * tf (X ⊠ MM) (Y6 MM Q))
  --> z : ∀ (X : Q4 S → Mat Bd) (x : ℝ), (wn (W 0) (W 1)) (X ⊠ TT 0) ≤ x → |B4 (X ⊠ MM) (OO 0) (Y6 MM Q) (OO 1) - B4 X (OO 0) Z Y| ≤ x * tW
  --> y5 : OB (tp Q) (W 0) (cc 5 • W 0);  y6 : OB Q (W 0) (cc 6 • W 0)
  replace y6 := (ob_mul y6 C.l).equiv (Y := tp (Y6 MM Q)) e6 fun _ => by rw [Y6_eq]; /-> x✝ : Q4 S × S × S  ⊢ tp (tp (Q ⊠ MM) ∘ ⇑e6) x✝ = (Q ⊠ MM) (e6 x✝) -/ rfl
  --> y6 : OB (tp (Y6 MM Q)) (W 0) (cc 6 • W 0)
  replace y5 := (y5.mulT C.r).equiv e6 (congrFun (Y6_eq (M := MM) Q))
  --> y5 : OB (Y6 MM Q) (W 0) (cc 5 • W 0)
  generalize Y6 MM _ = V at s z y5 y6
  --> V : Q4 S × S × S → Matrix Bd Bd ℝ
  --> s : ∀ (X : Q4 S → Mat Bd), … ∧ (R.BB (wN w) (u (MM ⊠ GG))) (u X) = str (tf MM (mir MM) ^ (wN w - 2) * tf (X ⊠ MM) V)
  --> z : ∀ (X : Q4 S → Mat Bd) (x : ℝ), (wn (W 0) (W 1)) (X ⊠ TT 0) ≤ x → |B4 (X ⊠ MM) (OO 0) V (OO 1) - B4 X (OO 0) Z Y| ≤ x * tW
  --> y5 : OB V (W 0) (cc 5 • W 0);  y6 : OB (tp V) (W 0) (cc 6 • W 0)
  have y (j) := wn_tp.ge.trans (f y6 y5 j)
  --> y : ∀ (j : ℕ), (wn (fun x => da j ↑x) fun x => da j ↑x) V ≤ tF j
  have P {X x y} (j) (h : j ≤ nS) (x1 : wn (W 0) (W 0) (X ⊠ MM) ≤ x) (x2 : wn (ι := Bd) (da j ·) (da j ·) (X ⊠ MM) ≤ y) : R.nr (wN w) (u X) ≤ tC w j x y := by
    unfold tC; /-> ⊢ (R.nr (wN w)) (u X) ≤ √((x ^ 2 + gth 0 ^ tk w j * hs * y ^ 2) / (1 - (↑(tk w j) + 1) * loss)) -/ exact C.pure (gap (e := 0) F two_pos) (loss_ok F) (tk w j) h x1 x2 (by rw [← n j h]; exact (s X).1) (t j (by omega)).1
  have g := gap F one_lt_two; have e0 := env F 0 two_pos; have e1 := env F 1 one_lt_two
  --> g : Gap (tf MM (ME 1)) (gth 1)
  --> e0 : Env (ME 0) (ME (1 - 0)) (W 0) (IW 0) (OO 0) (mr 5) (mr (6 + 0)) (mr 8)
  --> e1 : Env (ME 1) (ME (1 - 1)) (W 0) (IW 0) (OO 1) (mr 5) (mr (6 + 1)) (mr 8)
  rw [Nat.sub_zero] at e0; rw [ME1] at g e0 e1
  --> g : Gap (tf MM (mir MM)) (gth 1)
  --> e0 : Env (ME 0) (mir MM) (W 0) (IW 0) (OO 0) (mr 5) (mr (6 + 0)) (mr 8)
  --> e1 : Env (mir MM) (ME (1 - 1)) (W 0) (IW 0) (OO 1) (mr 5) (mr (6 + 1)) (mr 8)
  have (M : S × S → Mat Bd) (x) : tf (tp M) (tp (mir M)) x = tf (mir M) M x := by rw [tf_eq, tf_eq]; /-> ⊢ ∑ s, (tp M s)ᵀ * x * tp (mir M) s = ∑ s, (mir M s)ᵀ * x * M s -/ exact Fintype.sum_equiv (.prodComm ..) _ _ fun _ => rfl
  have M {X : Q4 S → Mat Bd} {x y} (j h) := C.mixed (X := X ⊠ MM) (x := x) (y := y) (j := j) (O' := OO 1) (W1 F 0) g l0 (mr0 F 6).le (mr0 F 7).le c6 c5 e0
    ⟨by rw [this]; exact e1.1, e1.2, e1.3, e1.4⟩ y6 y5 (tk w j) h
  rw [show dt (OO 1) (OO 0) = odot by rw [← cl_OO F 0 two_pos]; simp [odot, dt, sum_range, cl, cut, OO]] at M
  have D (X : Q4 S × S × S → Mat Bd) := wn_mono (ι := Bd) (X := X) (a := (da nS ·)) (b := (da nS ·)) (a' := W 0) (b' := W 0) m4 m4 (fun a => (F.Gra8.2.2 a a.2).1) fun a => (F.Gra8.2.2 a a.2).1
  --> D : ∀ (X : Q4 S × S × S → Mat Bd), (wn (fun x => da nS ↑x) fun x => da nS ↑x) X ≤ mr 4 * mr 4 * (wn (W 0) (W 0)) X
  have r : wn (W 0) (W 0) (Res ⊠ MM) ≤ mr 9 := (wn_assoc (TT_tp 2 ▸ iso1 F 3)).trans (small F).1
  have a : _ ≤ ta w := P 5 n5 (x6.fro c6 C.z) (x 5)
  --> a : (R.nr (wN w)) (u (MM ⊠ GG)) ≤ ta w
  have a0 := (apply_nonneg ..).trans a
  --> a0 : 0 ≤ ta w
  have K : 0 ≤ tK := mul_nonneg (mr0 F 3).le (sum_nonneg fun a h => (hR ⟨a, mem_range.1 h⟩).2 ▸ (R.w0 _).le)
  have l (j : ℕ) : 0 ≤ tl w j := by unfold tl; /-> ⊢ 0 ≤ mr 5 ^ (tk w j + j + 1) * mr 5 ^ (tk w j + j) -/ positivity
  grw [a] at T
  --> T : (R.nr (wN w)) ((R.T (wN w)) (u (MM ⊠ GG)) - u (MM ⊠ GG) - u Res) ≤ tK * ta w
  refine ⟨_, a, ?_, by grw [le_map_add_map_sub _ _ (u Res), T, P nS le_rfl r (by grw [D, r] : _ ≤ mr 4 * mr 4 * mr 9)]; rfl, ?_⟩
  --> ⊢ tb w ≤ (R.BB (wN w) (u (MM ⊠ GG))) (u (MM ⊠ GG))
  · obtain ⟨γ, p, q⟩ := M 5 n5 (x6.fro c6 C.z) (mul_le_mul (x 5) (y 5) (by simp) (sqrt_nonneg _))
    --> γ : ℝ;  p : |γ - mr 5 ^ tk w 5 * odot| ≤ mr 8 * mr 6
    --> q : |str (tf MM (mir MM) ^ (tk w 5 + 2 * 5 + 1) * tf (MM ⊠ GG ⊠ MM) V) * γ - mr 5 ^ (tk w 5 + 5 + 1) * mr 5 ^ (tk w 5 + 5) * B4 (MM ⊠ GG ⊠ MM) (OO 0) V (OO 1)| ≤ gth 1 ^ tk w 5 * mr 8 * mr 8 * hs * (tF 5 * tF 5) + cc 6 * (cc 6 * mr 6 + mr 5 ^ (tk w 5 + 5 + 1) * cc 5 * mr 7)
    nth_rw 1 [← n 5 n5, ← (s _).2] at q; change |_ - tl w 5 * _| ≤ tE w 5 _ _ at q
    --> q : |(R.BB (wN w) (u (MM ⊠ GG))) (u (MM ⊠ GG)) * γ - tl w 5 * B4 (MM ⊠ GG ⊠ MM) (OO 0) V (OO 1)| ≤ tE w 5 (cc 6) (tF 5 * tF 5)
    specialize z (MM ⊠ GG) (2 * cc 6) ((ob_mul (C.l.mul g6) (iso1 F 0)).wn.trans (by grw [smul_mul_assoc, map_smul_eq_mul, L2_eq, show ∑ s, (W (bond (fl 0)) * W 1) s ^ 2 = ∑ a ∈ range 2000, ww 1 a ^ 4 by rw [sum_range]; congr! 1; simp [W, bond, fl]; ring, F.Ten2.2.1 1 one_lt_two]; /-> ⊢ ‖cc 6‖ * √↑((1 + 1) ^ 2) ≤ 2 * cc 6 -/ norm_num [abs_of_nonneg c6, mul_comm]))
    --> z : |B4 (MM ⊠ GG ⊠ MM) (OO 0) V (OO 1) - B4 (MM ⊠ GG) (OO 0) Z Y| ≤ 2 * cc 6 * tW
    have G := (t 5 (by omega)).2
    --> G : 0 < tG w 5 (-1)
    unfold tb tG at *; rw [abs_le] at p q z z1
    --> t : ∀ j < nS + 1, (↑(tk w j) + 1) * loss < 1 ∧ 0 < mr 5 ^ tk w j * odot + -1 * (mr 8 * mr 6)
    --> b0 : 0 < (tl w 5 * (psum 1 - 1000 * psum 3 - 2 * cc 6 * tW) - tE w 5 (cc 6) (tF 5 * tF 5)) / (mr 5 ^ tk w 5 * odot + 1 * (mr 8 * mr 6))
    --> z1 : -(1000 * psum 3) ≤ B4 (MM ⊠ GG) (OO 0) Z Y - psum 1 ∧ B4 (MM ⊠ GG) (OO 0) Z Y - psum 1 ≤ 1000 * psum 3
    --> z : -(2 * cc 6 * tW) ≤ … ∧ B4 (MM ⊠ GG ⊠ MM) (OO 0) V (OO 1) - B4 (MM ⊠ GG) (OO 0) Z Y ≤ 2 * cc 6 * tW
    --> p : -(mr 8 * mr 6) ≤ γ - mr 5 ^ tk w 5 * odot ∧ γ - mr 5 ^ tk w 5 * odot ≤ mr 8 * mr 6
    --> q : -tE w 5 (cc 6) (tF 5 * tF 5) ≤ … ∧ (R.BB (wN w) (u (MM ⊠ GG))) (u (MM ⊠ GG)) * γ - tl w 5 * B4 (MM ⊠ GG ⊠ MM) (OO 0) V (OO 1) ≤ tE w 5 (cc 6) (tF 5 * tF 5)
    --> G : 0 < mr 5 ^ tk w 5 * odot + -1 * (mr 8 * mr 6)
    --> ⊢ (tl w 5 * (psum 1 - 1000 * psum 3 - 2 * cc 6 * tW) - tE w 5 (cc 6) (tF 5 * tF 5)) / (mr 5 ^ tk w 5 * odot + 1 * (mr 8 * mr 6)) ≤ …
    refine le_of_mul_le_mul_right ((mul_le_mul_of_nonneg_left (by linarith only [p]) b0.le).trans ((div_mul_cancel₀ _ (by linarith only [p, G])).trans_le ?_)) (by linarith only [p, G] : 0 < γ)
    --> ⊢ … - tE w 5 (cc 6) (tF 5 * tF 5) ≤ … * γ
    specialize l 5; /-> l : 0 ≤ tl w 5 -/ linear_combination q.1 + tl w 5 * (z.1 + z1.1)
  --> ⊢ |(R.BB (wN w) (u (MM ⊠ GG))) ((R.T (wN w)) (u (MM ⊠ GG)) - u (MM ⊠ GG))| ≤ td w
  obtain ⟨γ, p, q⟩ := M nS le_rfl r (by grw [D, r, y]; have := mr0 F 9; positivity : _ ≤ mr 4 * mr 4 * mr 9 * tF nS)
  --> γ : ℝ;  p : |γ - mr 5 ^ tk w nS * odot| ≤ mr 8 * mr 6
  --> q : |str (tf MM (mir MM) ^ (tk w nS + 2 * nS + 1) * tf (Res ⊠ MM) V) * γ - mr 5 ^ (tk w nS + nS + 1) * mr 5 ^ (tk w nS + nS) * B4 (Res ⊠ MM) (OO 0) V (OO 1)| ≤ gth 1 ^ tk w nS * mr 8 * mr 8 * hs * (mr 4 * mr 4 * mr 9 * tF nS) + mr 9 * (cc 6 * mr 6 + mr 5 ^ (tk w nS + nS + 1) * cc 5 * mr 7)
  rw [← n _ le_rfl, ← (s _).2] at q; change |_ - tl w nS * _| ≤ tE w nS _ _ at q
  --> q : |(R.BB (wN w) (u (MM ⊠ GG))) (u Res) * γ - tl w nS * B4 (Res ⊠ MM) (OO 0) V (OO 1)| ≤ tE w nS (mr 9) (mr 4 * mr 4 * mr 9 * tF nS)
  grw [← add_sub_cancel (u Res) (_ - _), map_add, abs_add_le, R.BB_le _ _ (_ - _), T, a]
  --> ⊢ |(R.BB (wN w) (u (MM ⊠ GG))) (u Res)| + ta w * (tK * ta w) ≤ td w
  have G := (t nS (by omega)).2
  --> G : 0 < tG w nS (-1)
  refine add_le_add ((le_div_iff₀ G).2 ?_) (by linarith only)
  --> ⊢ … * tG w nS (-1) ≤ tl w nS * (|psum 2| + psum 3 + mr 9 * tW) + tE w nS (mr 9) (mr 4 * mr 4 * mr 9 * tF nS)
  specialize l nS
  --> l : 0 ≤ tl w nS
  grw [← q, ← z2, ← z _ _ (small F).1, ← abs_add_le, ← abs_add_le, show tG w nS (-1) ≤ |γ| by unfold tG; /-> ⊢ mr 5 ^ tk w nS * odot + -1 * (mr 8 * mr 6) ≤ |γ| -/ linarith only [abs_le.1 p, le_abs_self γ]]
  --> ⊢ … * |γ| ≤ tl w nS * |psum 2 + (B4 Res (OO 0) Z Y - psum 2) + (B4 (Res ⊠ MM) (OO 0) V (OO 1) - B4 Res (OO 0) Z Y)| + |(R.BB (wN w) (u (MM ⊠ GG))) (u Res) * γ - tl w nS * B4 (Res ⊠ MM) (OO 0) V (OO 1)|
  nth_rw 1 [← abs_of_nonneg l]; grw [← abs_mul, ← abs_mul, ← abs_add_le]; /-> ⊢ |…| ≤ |tl w nS * (psum 2 + (B4 Res (OO 0) Z Y - psum 2) + (B4 (Res ⊠ MM) (OO 0) V (OO 1) - B4 Res (OO 0) Z Y)) + ((R.BB (wN w) (u (MM ⊠ GG))) (u Res) * γ - …)| -/ simp
omit hR in theorem result : |value - f0| ≤ err := by
  have (n : ℕ) (h : n = 19) (R : Hx.Rule (Fin (n + 1))) (hR : ∀ a, R.x a = qx a ∧ R.w a = qw a) : ∀ w < 2, R.Trial (wN w) (ta w) (tb w) (tr w) (td w) := by subst h; /-> R : Hx.Rule (Fin (19 + 1));  hR : ∀ (a : Fin (19 + 1)), R.x a = qx ↑a ∧ R.w a = qw ↑a -/ exact trial F R hR
  exact Ct.bounds F (this _ F.Ten2.1 _ fun _ => ⟨rfl, rfl⟩)

end Fx
end
end

section -- A.Lower

theorem main : Facts → Lower (-0.31937541671433722) :=
  fun F => by unfold Lower; /-> ⊢ -0.31937541671433722 ≤ value -/ linarith only [abs_le.1 (Fx.result F), F.Fro1]

end
```

## Numerical facts for the upper bound

The proof assumes some finite numerical facts, as the proposition `Facts`, with their definitions in the namespace `Numerics`. They were checked in ball arithmetic by a generated program, which isn't shown.

Some assertions are random. `Passes d` says that those hold for a draw `d` of independent uniform numbers, whose law is `Chance.law`. Of them, `Facts` says only that they hold with probability above 10⁻⁹.

## Proof for the upper bound

What is the same as in the lower bound's proof, or nearly so, is left out.

```lean
-- Left out here: 848 repetitive declarations (Qua0, Qua1, Har0, …, result).
section

theorem main : Facts → Upper (-0.31937541671391023) :=
  fun F => by unfold Upper; /-> ⊢ value ≤ -0.31937541671391023 -/ linarith only [abs_le.1 (Fx.result F), F.Fro1]

end
```
